# Smallest contagious set of a random 4-regular graph: bounds proved in Lean

## Problem

Two independent uniform permutations of n vertices give a random 4-regular graph, in which each vertex is joined to its image under each permutation. Some vertices are infected at the start, and a vertex becomes infected once two of its four edges lead to infected vertices (bootstrap percolation). A starting set is contagious if every vertex is infected in the end. The number is the limit superior, as n goes to infinity, of the expected size of the smallest contagious set, divided by n.

## Result

The exact value is between 0.06579434 and 0.06689856. The gap is 1.7% of its size. The upper bound is probabilistic: some of the numerical facts use random numbers, and the proof shows that the chance of a false bound passing is at most 10⁻⁹.

## The claim in Lean 4

```lean
import Mathlib

namespace Problem

noncomputable section

open scoped BigOperators

abbrev RegularGraph (n : ℕ) := Equiv.Perm (Fin n) × Equiv.Perm (Fin n)

def neighbour {n : ℕ} (G : RegularGraph n) (i : Fin n) : Fin 4 → Fin n :=
  ![G.1 i, G.1.symm i, G.2 i, G.2.symm i]

inductive Infected {n : ℕ} (G : RegularGraph n) (S : Finset (Fin n)) : Fin n → Prop
  | seed {i} : i ∈ S → Infected G S i
  | spread {i a b} : a ≠ b → Infected G S (neighbour G i a) → Infected G S (neighbour G i b) →
      Infected G S i

def smallest {n : ℕ} (G : RegularGraph n) : ℕ := sInf (Finset.card '' {S | ∀ i, Infected G S i})

def meanSmallest (n : ℕ) : ℝ := 𝔼 G : RegularGraph n, (smallest G : ℝ)

end

end Problem

noncomputable def value : ℝ :=
  Filter.limsup (fun n : ℕ => Problem.meanSmallest n / (n : ℝ)) Filter.atTop

def Lower (b : ℝ) : Prop := b ≤ value

def Upper (b : ℝ) : Prop := value ≤ b
```

## Numerical facts for the lower bound

These assertions were checked in ball arithmetic. The proof assumes them, as the proposition `Facts` about exact real numbers, with their definitions in the namespace `Numerics`. A body of `...` stands for an array in the certificate.

```python
def xl(x: Real) -> Real:
    return 0 if x == 0 else x * log(x) - x

def ends(a: Real, c: Real, lo: Real, hi: Real) -> Real:
    return max(a * xl(lo) + c * lo, a * xl(hi) + c * hi)

def coreZ(d: Real, x: Real, z: Real) -> Real:
    return z ** 4 / 24 + x * z ** 3 / 6 + d * (x ** 2 * (x ** 2 / 24 + x * z / 6 + z ** 2 / 4) - log(d))

def pickZ(b: Real, u: Real) -> Real:
    return sqrt(sqrt(6 * max(u - 3 * b, (u + 3 * b) / 100)))

# Bounds on a box for the entropy of a core + (a - 1) xl(b) - xl(u) / 2 + p b + q u.
def plain(d: Real, b0: Real, b1: Real, u0: Real, u1: Real, a: Real, p: Real, q: Real, lx: Real, lz: Real) -> Real:
    return coreZ(d, exp(lx), exp(lz)) + ends(a, p - lx, b0, b1) + ends(1 / 2, q - lz, u0, u1)

def forest(b0: Real, b1: Real, u0: Real, u1: Real, a: Real, p: Real, q: Real, lt: Real, lz: Real, ll: Real) -> Real:
    g = 2 * lt + log(9 / 2)
    return (exp(lt) + exp(lz) ** 4 / 24 - exp(ll) + max(u1 - 3 * b0 + 0.000000001 - exp(ll), exp(ll) - u0 + 3 * b1) ** 2 / exp(ll)
        + ends(a, p + g - 3 * (ll - lz), b0, b1) + ends(0, q + (log(4 / 3) - log(2) - lt) / 2 + ll - lz, u0, u1)
        + ends(0, 20 - g + 4 * (ll - lz), 0, 0.00000000000000000001))

def side(d: Real, b0: Real, b1: Real, u0: Real, u1: Real, a: Real, p: Real, q: Real) -> Real:
    b = (b0 + b1) / 2
    u = (u0 + u1) / 2
    lz = log(pickZ(b, u))
    s = plain(d, b0, b1, u0, u1, a, p, q, log(6 * b) - 3 * lz, lz)
    return min(s, forest(b0, b1, u0, u1, a, p, q, log(max(u / 2 - 2 * b, 0.01)), lz, 4 * lz - log(6))) if 0.1 < b0 and u1 + 0.000001 < 6 * b0 else s

# Whether the entropy of covers is negative on a box of (cut, inner ports of each core).
def leaf(d: Real, b0: Real, b1: Real, u0: Real, u1: Real, v0: Real, v1: Real, w: Real, c: Real) -> Nat:
    t = (w + 8 / real(100000) ** 2) ** 2 / 2
    return 1 if 0 < w and c <= 1 / 2 and b1 * t <= c * (1 - c) and (
        d * log(100000) + (-(c * (1 - c) * log(1 - c)) - c ** 2 / 2) / t - 2 * log(w)
        + side(d, b0, b1, u0, u1, 0, log(w), log(w) / 2) + side(d, max(0, b0 - d), b1, v0, v1, 1, 0, log(w) / 2) + 0.000000005 <= log(2 / 3) - 1) else 0

def box(k: Nat, d: Real, m: Real, b0: Real, b1: Real, u0: Real, u1: Real, v0: Real, v1: Real) -> Nat:
    b = (b0 + b1) / 2
    u = (u0 + u1) / 2
    v = (v0 + v1) / 2
    f = max(4 - 2 * b - u - v, b / 100)
    c = min(0.499, f / (2 * b + f))
    return (0 if k == 0 else
        1 if b1 + u1 < m or b1 + v1 < m or 4.001 < 2 * b0 + u0 + v0
        or leaf(d, b0, b1, u0, u1, v0, v1, sqrt(2 * c * (1 - c) / b1) - 0.000000001, c) != 0 else
        box(k - 1, d, m, b0, b, u0, u1, v0, v1) * box(k - 1, d, m, b, b1, u0, u1, v0, v1) if (b1 - b0) * 10 > (u1 - u0) ** 2 / u1 + (v1 - v0) ** 2 / v1 else
        box(k - 1, d, m, b0, b1, u0, u, v0, v1) * box(k - 1, d, m, b0, b1, u, u1, v0, v1) if 1.001 * (u1 - u0) ** 2 / u1 > (v1 - v0) ** 2 / v1 else
        box(k - 1, d, m, b0, b1, u0, u1, v0, v) * box(k - 1, d, m, b0, b1, u0, u1, v, v1))

assert box(30, 0.01, 1.6, 0, 0.01, 0, 4, 0, 4) != 0
assert box(90, 0.000000000001, 0.009, 0, 0.26317736, 0, 4, 0, 4) != 0
```

## Proof for the lower bound

Comments that start with `-->` or `/->` are Lean's own output: what is new in the first goal and its hypotheses before the next tactic, apart from very long entries. In them, … is a subterm that hasn't changed since that goal or hypothesis was last shown.

```lean
section -- C.Graph


/-! 4-regular multigraphs as multiplicity matrices, and their cut function. -/
namespace CS
open Finset

@[ext] structure Gr (n : ℕ) where
  m : Fin n → Fin n → ℕ
  symm : ∀ u v, m u v = m v u
  reg : ∀ v, ∑ u, m v u = 4
  loop : ∀ v, 2 ∣ m v v

scoped macro "VS " n:term:max : term => `(Finset (Fin $n))

variable {n : ℕ}

def ofPerm (π : Problem.RegularGraph n) : Gr n where
  m v u := #{a | Problem.neighbour π v a = u}
  symm u v := by
    --> ⊢ #{a | Problem.neighbour π u a = v} = #{a | Problem.neighbour π v a = u}
    rw [card_filter, card_filter, Fin.sum_univ_four, Fin.sum_univ_four]
    --> ⊢ ((((if Problem.neighbour π u 0 = v then 1 else 0) + if Problem.neighbour π u 1 = v then 1 else 0) + if Problem.neighbour π u 2 = v then 1 else 0) + if Problem.neighbour π u 3 = v then 1 else 0) = (((if Problem.neighbour π v 0 = u then 1 else 0) + if Problem.neighbour π v 1 = u then 1 else 0) + if Problem.neighbour π v 2 = u then 1 else 0) + if Problem.neighbour π v 3 = u then 1 else 0
    simp [Problem.neighbour, Equiv.eq_symm_apply, eq_comm]
    --> ⊢ ((((if v = π.1 u then 1 else 0) + if u = π.1 v then 1 else 0) + if v = π.2 u then 1 else 0) + if u = π.2 v then 1 else 0) = (((if u = π.1 v then 1 else 0) + if v = π.1 u then 1 else 0) + if u = π.2 v then 1 else 0) + if v = π.2 u then 1 else 0
    omega
  reg v := by rw [← card_eq_sum_card_fiberwise (by simp)]; /-> ⊢ #univ = 4 -/ simp
  loop v := by
    --> ⊢ 2 ∣ #{a | Problem.neighbour π v a = v}
    rw [card_filter, Fin.sum_univ_four]
    --> ⊢ 2 ∣ (((if Problem.neighbour π v 0 = v then 1 else 0) + if Problem.neighbour π v 1 = v then 1 else 0) + if Problem.neighbour π v 2 = v then 1 else 0) + if Problem.neighbour π v 3 = v then 1 else 0
    simp [Problem.neighbour, Equiv.eq_symm_apply, eq_comm]
    --> ⊢ 2 ∣ (((if v = π.1 v then 1 else 0) + if v = π.1 v then 1 else 0) + if v = π.2 v then 1 else 0) + if v = π.2 v then 1 else 0
    omega

namespace Gr
variable (G : Gr n)

def deg (S : VS n) (v : Fin n) : ℕ := ∑ u ∈ S, G.m v u
def cut (S : VS n) : ℕ := ∑ v ∈ S, G.deg Sᶜ v

/-- `S` can be reduced to a subset of `T` by deleting vertices of degree at most two. -/
def Peels (S T : VS n) : Prop := ∀ U ⊆ S, (∀ v ∈ U, v ∉ T → 3 ≤ G.deg U v) → U ⊆ T

lemma deg_compl (S : VS n) (v) : G.deg S v + G.deg Sᶜ v = 4 := by
  rw [deg, deg, sum_add_sum_compl, G.reg]

lemma deg_le (S : VS n) (v) : G.deg S v ≤ 4 := by have := G.deg_compl S v; /-> this : G.deg S v + G.deg Sᶜ v = 4 -/ omega

lemma deg_mono {S T : VS n} (h : S ⊆ T) (v) : G.deg S v ≤ G.deg T v := sum_le_sum_of_subset h

@[simp] lemma deg_empty (v) : G.deg ∅ v = 0 := rfl
@[simp] lemma deg_univ (v) : G.deg univ v = 4 := G.reg v
@[simp] lemma cut_empty : G.cut ∅ = 0 := rfl

lemma sum_deg (S T : VS n) : ∑ v ∈ S, G.deg T v = ∑ v ∈ T, G.deg S v := by
  unfold deg; rw [sum_comm]; /-> ⊢ ∑ y ∈ T, ∑ x ∈ S, G.m x y = ∑ v ∈ T, ∑ u ∈ S, G.m v u -/ simp only [G.symm]

@[simp] lemma cut_compl (S : VS n) : G.cut Sᶜ = G.cut S := by rw [cut, compl_compl, sum_deg, cut]

lemma sum_deg_le (S T : VS n) : ∑ v ∈ S, G.deg T v ≤ 4 * #S := by
  simpa [mul_comm] using sum_le_card_nsmul S _ 4 fun v _ => G.deg_le T v

lemma cut_le (S : VS n) : G.cut S ≤ 4 * #S := G.sum_deg_le _ _

lemma cut_sub {X Y : VS n} (h : X ⊆ Y) :
    G.cut Y + ∑ v ∈ Y \ X, G.deg X v = G.cut X + ∑ v ∈ Y \ X, G.deg Yᶜ v := by
  have e : Xᶜ \ Yᶜ = Y \ X := by ext; /-> a✝ : Fin n  ⊢ a✝ ∈ Xᶜ \ Yᶜ ↔ a✝ ∈ Y \ X -/ simp [and_comm]
  rw [← G.cut_compl X, cut, cut, ← sum_sdiff h, ← sum_sdiff (compl_subset_compl.2 h), e, compl_compl,
    G.sum_deg X]
  --> ⊢ ∑ x ∈ Y \ X, G.deg Yᶜ x + ∑ v ∈ Yᶜ, G.deg X v + ∑ v ∈ Y \ X, G.deg X v = ∑ x ∈ Y \ X, G.deg X x + ∑ x ∈ Yᶜ, G.deg X x + ∑ v ∈ Y \ X, G.deg Yᶜ v
  omega

lemma cut_insert {S : VS n} {v} (h : v ∉ S) :
    G.cut (insert v S) + 2 * G.deg S v + G.m v v = G.cut S + 4 := by
  have h1 := G.cut_sub (subset_insert v S)
  --> h1 : G.cut (insert v S) + ∑ v ∈ insert v S \ S, G.deg S v = G.cut S + ∑ v_1 ∈ insert v S \ S, G.deg (insert v S)ᶜ v_1
  have h2 := G.deg_compl (insert v S) v
  --> h2 : G.deg (insert v S) v + G.deg (insert v S)ᶜ v = 4
  have h3 : G.deg (insert v S) v = G.m v v + G.deg S v := sum_insert h
  rw [insert_sdiff_cancel h, sum_singleton, sum_singleton] at h1
  --> h1 : G.cut (insert v S) + G.deg S v = G.cut S + G.deg (insert v S)ᶜ v
  omega

lemma cut_eq_sum (S : VS n) : G.cut S = ∑ v, ∑ u, if v ∈ S ∧ u ∈ Sᶜ then G.m v u else 0 := by
  simp only [ite_and, sum_ite_irrel, sum_const_zero, sum_ite_mem, univ_inter, cut, deg]

lemma cut_submod (X Y : VS n) : G.cut (X ∪ Y) + G.cut (X ∩ Y) ≤ G.cut X + G.cut Y := by
  simp only [cut_eq_sum, ← sum_add_distrib]
  --> ⊢ ∑ x, ∑ x_1, ((if x ∈ X ∪ Y ∧ x_1 ∈ (X ∪ Y)ᶜ then G.m x x_1 else 0) + if x ∈ X ∩ Y ∧ x_1 ∈ (X ∩ Y)ᶜ then G.m x x_1 else 0) ≤ ∑ x, ∑ x_1, ((if x ∈ X ∧ x_1 ∈ Xᶜ then G.m x x_1 else 0) + if x ∈ Y ∧ x_1 ∈ Yᶜ then G.m x x_1 else 0)
  refine sum_le_sum fun v _ => sum_le_sum fun u _ => ?_
  --> v : Fin n;  x✝¹ : v ∈ univ;  u : Fin n;  x✝ : u ∈ univ
  --> ⊢ ((if v ∈ X ∪ Y ∧ u ∈ (X ∪ Y)ᶜ then G.m v u else 0) + if v ∈ X ∩ Y ∧ u ∈ (X ∩ Y)ᶜ then G.m v u else 0) ≤ (if v ∈ X ∧ u ∈ Xᶜ then G.m v u else 0) + if v ∈ Y ∧ u ∈ Yᶜ then G.m v u else 0
  by_cases v ∈ X <;> by_cases v ∈ Y <;> by_cases u ∈ X <;> by_cases u ∈ Y <;> simp [*]

end Gr

lemma deg_ofPerm (π : Problem.RegularGraph n) (S : VS n) (v) :
    (ofPerm π).deg S v = #{a | Problem.neighbour π v a ∈ S} := by
  rw [← sum_card_fiberwise_eq_card_filter]; /-> ⊢ (ofPerm π).deg S v = ∑ j ∈ S, #{i | Problem.neighbour π v i = j} -/ rfl

lemma contagious_iff (π : Problem.RegularGraph n) (S : VS n) :
    (∀ v, Problem.Infected π S v) ↔ (ofPerm π).Peels Sᶜ ∅ := by
  classical
  have key (U : VS n) (v) : (ofPerm π).deg U v < 3 ↔
      ∃ a, Problem.neighbour π v a ∉ U ∧ ∃ b, Problem.neighbour π v b ∉ U ∧ a ≠ b := by
    have := (ofPerm π).deg_compl U v
    --> this : (ofPerm π).deg U v + (ofPerm π).deg Uᶜ v = 4
    rw [show (ofPerm π).deg U v < 3 ↔ 1 < (ofPerm π).deg Uᶜ v by omega, deg_ofPerm, one_lt_card]
    --> ⊢ (∃ a ∈ {a | Problem.neighbour π v a ∈ Uᶜ}, ∃ b ∈ {a | Problem.neighbour π v a ∈ Uᶜ}, a ≠ b) ↔ …
    simp
  constructor
  --> ⊢ (∀ (v : Fin n), Problem.Infected π S v) → (ofPerm π).Peels Sᶜ ∅
  · intro h U hU h3 v hv
    --> h : ∀ (v : Fin n), Problem.Infected π S v;  U : Finset (Fin n);  hU : U ⊆ Sᶜ
    --> h3 : ∀ v ∈ U, v ∉ ∅ → 3 ≤ (ofPerm π).deg U v;  v : Fin n;  hv : v ∈ U  ⊢ v ∈ ∅
    exfalso
    --> ⊢ False
    induction h v with
    --> hi : i✝ ∈ S;  hv : i✝ ∈ U
    | seed hi => exact mem_compl.1 (hU hv) hi
    --> a✝² b✝ : Fin 4;  hab : a✝² ≠ b✝;  a✝¹ : Problem.Infected π S (Problem.neighbour π i✝ a✝²)
    --> a✝ : Problem.Infected π S (Problem.neighbour π i✝ b✝);  ha : Problem.neighbour π i✝ a✝² ∈ U → False
    --> hb : Problem.neighbour π i✝ b✝ ∈ U → False;  hv : i✝ ∈ U
    | spread hab _ _ ha hb => exact (h3 _ hv (by simp)).not_gt ((key _ _).2 ⟨_, ha, _, hb, hab⟩)
  --> ⊢ (ofPerm π).Peels Sᶜ ∅ → ∀ (v : Fin n), Problem.Infected π S v
  · intro h
    --> h : (ofPerm π).Peels Sᶜ ∅
    have := h (univ.filter (¬Problem.Infected π S ·))
      (fun v hv => mem_compl.2 fun hs => (mem_filter.1 hv).2 (.seed hs)) fun v hv _ => not_lt.1 fun hl => by
        --> v : Fin n;  hv : v ∈ {x | ¬Problem.Infected π S x};  x✝ : v ∉ ∅
        --> hl : (ofPerm π).deg {x | ¬Problem.Infected π S x} v < 3  ⊢ False
        obtain ⟨a, ha, b, hb, hab⟩ := (key _ _).1 hl
        --> a : Fin 4;  ha : Problem.neighbour π v a ∉ {x | ¬Problem.Infected π S x};  b : Fin 4
        --> hb : Problem.neighbour π v b ∉ {x | ¬Problem.Infected π S x};  hab : a ≠ b
        exact (mem_filter.1 hv).2 (.spread hab (by simpa using ha) (by simpa using hb))
    --> this : {x | ¬Problem.Infected π S x} ⊆ ∅
    simpa using this

lemma smallest_le {π : Problem.RegularGraph n} {S : VS n} (h : (ofPerm π).Peels Sᶜ ∅) :
    Problem.smallest π ≤ #S := Nat.sInf_le ⟨S, (contagious_iff π S).2 h, rfl⟩

lemma smallest_le_n (π : Problem.RegularGraph n) : Problem.smallest π ≤ n :=
  Nat.sInf_le ⟨univ, fun _ => .seed (mem_univ _), by simp⟩

lemma exists_smallest (π : Problem.RegularGraph n) :
    ∃ S : VS n, (ofPerm π).Peels Sᶜ ∅ ∧ #S = Problem.smallest π := by
  obtain ⟨S, h, e⟩ := Nat.sInf_mem (s := Finset.card '' {S | ∀ i, Problem.Infected π S i})
    ⟨_, univ, fun _ => .seed (mem_univ _), rfl⟩
  --> S : Finset (Fin n);  h : S ∈ {S | ∀ (i : Fin n), Problem.Infected π S i}
  --> e : #S = sInf (card '' {S | ∀ (i : Fin n), Problem.Infected π S i})
  exact ⟨S, (contagious_iff π S).1 h, e⟩

lemma mean_mem (n : ℕ) : Problem.meanSmallest n / n ∈ Set.Icc (0 : ℝ) 1 :=
  ⟨div_nonneg (expect_nonneg fun _ _ => by positivity) (by positivity),
    div_le_one_of_le₀ (expect_le univ_nonempty fun π _ => by exact_mod_cast smallest_le_n π) (by positivity)⟩

open Classical in
/-- Probability in the permutation model. -/
noncomputable def Pr (Q : Problem.RegularGraph n → Prop) : ℝ :=
  (#{π | Q π} : ℝ) / Fintype.card (Problem.RegularGraph n)

def Rare (Q : ∀ n, Gr n → Prop) : Prop :=
  ∀ ε > (0 : ℝ), ∀ᶠ n in Filter.atTop, Pr (fun π => Q n (ofPerm π)) ≤ ε

lemma Rare.mono {Q R : ∀ n, Gr n → Prop} (h : Rare R) (i : ∀ᶠ n in Filter.atTop, ∀ G, Q n G → R n G) :
    Rare Q := fun ε hε => by
  --> ⊢ ∀ᶠ (n : ℕ) in Filter.atTop, (Pr fun π => Q n (ofPerm π)) ≤ ε
  filter_upwards [h ε hε, i] with n h i
  --> n : ℕ;  h : (Pr fun π => R n (ofPerm π)) ≤ ε;  i : ∀ (G : Gr n), Q n G → R n G
  refine le_trans ?_ h
  --> ⊢ (Pr fun π => Q n (ofPerm π)) ≤ Pr fun π => R n (ofPerm π)
  unfold Pr; gcongr; /-> π : Problem.RegularGraph n;  a✝ : π ∈ univ  ⊢ (fun π => Q n (ofPerm π)) π → (fun π => R n (ofPerm π)) π -/ exact i _

lemma Rare.or {Q R : ∀ n, Gr n → Prop} (h : Rare Q) (i : Rare R) : Rare fun n G => Q n G ∨ R n G :=
  fun ε hε => by
  --> ⊢ ∀ᶠ (n : ℕ) in Filter.atTop, (Pr fun π => (fun n G => Q n G ∨ R n G) n (ofPerm π)) ≤ ε
  classical
  filter_upwards [h _ (half_pos hε), i _ (half_pos hε)] with n h i
  --> n : ℕ;  h : (Pr fun π => Q n (ofPerm π)) ≤ ε / 2;  i : (Pr fun π => R n (ofPerm π)) ≤ ε / 2
  --> ⊢ (Pr fun π => Q n (ofPerm π) ∨ R n (ofPerm π)) ≤ ε
  refine le_trans ?_ ((add_le_add h i).trans (add_halves ε).le)
  --> ⊢ (Pr fun π => Q n (ofPerm π) ∨ R n (ofPerm π)) ≤ (Pr fun π => Q n (ofPerm π)) + Pr fun π => R n (ofPerm π)
  unfold Pr; rw [← add_div]; gcongr; norm_cast
  --> ⊢ #{π | (fun π => Q n (ofPerm π) ∨ R n (ofPerm π)) π} ≤ #{π | (fun π => Q n (ofPerm π)) π} + #{π | (fun π => R n (ofPerm π)) π}
  exact le_trans (card_le_card fun x => by simp) (card_union_le _ _)

lemma Rare.exists_le {Q : ℕ → ∀ n, Gr n → Prop} (k : ℕ) (h : ∀ i ≤ k, Rare (Q i)) :
    Rare fun n G => ∃ i ≤ k, Q i n G := by
  induction k with
  --> h : ∀ i ≤ 0, Rare (Q i)  ⊢ Rare fun n G => ∃ i ≤ 0, Q i n G
  | zero => simpa using h
  | succ k ih =>
    --> ih : (∀ i ≤ k, Rare (Q i)) → Rare fun n G => ∃ i ≤ k, Q i n G;  h : ∀ i ≤ k + 1, Rare (Q i)
    --> ⊢ Rare fun n G => ∃ i ≤ k + 1, Q i n G
    refine ((ih fun i hi => h i (by omega)).or (h _ le_rfl)).mono (.of_forall fun n G ⟨i, hi, q⟩ => ?_)
    --> n : ℕ;  G : Gr n;  x✝ : ∃ i ≤ k + 1, Q i n G;  i : ℕ;  hi : i ≤ k + 1;  q : Q i n G
    --> ⊢ (∃ i ≤ k, Q i n G) ∨ Q (k + 1) n G
    rcases Nat.le_succ_iff.1 hi with h | rfl
    --> h : i ≤ k
    exacts [.inl ⟨i, h, q⟩, .inr q]

open scoped BigOperators in
lemma expect_le_of_Pr {Q : Problem.RegularGraph n → Prop} {f : Problem.RegularGraph n → ℝ} {a b : ℝ}
    (h1 : ∀ π, f π ≤ a + b) (h2 : ∀ π, ¬Q π → f π ≤ a) : 𝔼 π, f π ≤ a + b * Pr Q := by
  classical
  refine (expect_le_expect (g := fun π => a + b * if Q π then 1 else 0) fun π _ => ?_).trans ?_
  --> π : Problem.RegularGraph n;  x✝ : π ∈ univ  ⊢ f π ≤ a + b * if Q π then 1 else 0
  · by_cases h : Q π <;> simp [h, h1, h2]
  --> ⊢ 𝔼 i, (a + b * if Q i then 1 else 0) ≤ a + b * Pr Q
  · rw [expect_add_distrib, ← mul_expect, Fintype.expect_const, expect_eq_sum_div_card, sum_boole, Pr, card_univ]

end CS

end

section -- C.Xl


/-! The function `x log x - x` and factorials. -/
namespace CS
open Finset Real Filter
open scoped Nat

noncomputable def xl (x : ℝ) : ℝ := x * log x - x

/-- The error allowed for subexponential factors. -/
noncomputable def eps : ℝ := 1 / 10 ^ 14

lemma eps_pos : 0 < eps := by unfold eps; /-> ⊢ 0 < 1 / 10 ^ 14 -/ positivity

@[simp] lemma xl_zero : xl 0 = 0 := by simp [xl]

lemma xl_div (x : ℝ) {n : ℝ} (hn : 0 < n) : n * xl (x / n) = xl x - x * log n := by
  rcases eq_or_ne x 0 with rfl | hx
  --> ⊢ n * xl (0 / n) = xl 0 - 0 * log n
  · simp
  --> hx : x ≠ 0
  unfold xl; rw [log_div hx hn.ne']; field_simp; /-> ⊢ log x - log n - 1 = log x - 1 - log n -/ ring

lemma xl_ge {x w : ℝ} (hx : 0 ≤ x) (hw : 0 < w) : x * log w - w ≤ xl x := by
  rcases hx.eq_or_lt with rfl | hx
  --> hx : 0 ≤ 0  ⊢ 0 * log w - w ≤ xl 0
  · simp [hw.le]
  --> hx : 0 < x
  have := mul_le_mul_of_nonneg_left (log_le_sub_one_of_pos (div_pos hw hx)) hx.le
  --> this : x * log (w / x) ≤ x * (w / x - 1)
  rw [log_div hw.ne' hx.ne', mul_sub x _ 1, mul_div_cancel₀ _ hx.ne'] at this
  --> this : x * (log w - log x) ≤ w - x * 1
  unfold xl; /-> ⊢ x * log w - w ≤ x * log x - x -/ linarith

/-- A convex function is largest at an end. -/
lemma xl_ends {a lo hi x : ℝ} (c : ℝ) (ha : 0 ≤ a) (h0 : 0 ≤ lo) (h1 : lo ≤ x) (h2 : x ≤ hi) :
    a * xl x + c * x ≤ max (a * xl lo + c * lo) (a * xl hi + c * hi) := by
  have h := ((convexOn_mul_log.smul ha).add ((LinearMap.mul ℝ ℝ (c - a)).convexOn (convex_Ici 0))).le_max_of_mem_Icc
    h0 (h0.trans (h1.trans h2)) ⟨h1, h2⟩
  --> h : ((fun x => a • (x * log x)) + ⇑((LinearMap.mul ℝ ℝ) (c - a))) x ≤ max (((fun x => a • (x * log x)) + ⇑((LinearMap.mul ℝ ℝ) (c - a))) lo) (((fun x => a • (x * log x)) + ⇑((LinearMap.mul ℝ ℝ) (c - a))) hi)
  have e (y : ℝ) : a * xl y + c * y = a * (y * log y) + (c - a) * y := by unfold xl; /-> ⊢ a * (y * log y - y) + c * y = a * (y * log y) + (c - a) * y -/ ring
  simp only [e]; /-> ⊢ a * (x * log x) + (c - a) * x ≤ max (a * (lo * log lo) + (c - a) * lo) (a * (hi * log hi) + (c - a) * hi) -/ exact h

lemma xl_le_log_fact (k : ℕ) : xl k ≤ log k ! := by
  rcases k.eq_zero_or_pos with rfl | hk
  --> ⊢ xl ↑0 ≤ log ↑0!
  · simp
  --> hk : k > 0
  have := log_le_log (by positivity) (pow_div_factorial_le_exp (k : ℝ) k.cast_nonneg k)
  --> this : log (↑k ^ k / ↑k !) ≤ log (rexp ↑k)
  rw [log_div (by positivity) (by positivity), log_pow, log_exp] at this
  --> this : ↑k * log ↑k - log ↑k ! ≤ ↑k
  unfold xl; /-> ⊢ ↑k * log ↑k - ↑k ≤ log ↑k ! -/ linarith

lemma log_fact_le (k : ℕ) : log k ! ≤ xl k + log k + 1 := by
  induction k with
  --> ⊢ log ↑0! ≤ xl ↑0 + log ↑0 + 1
  | zero => simp
  | succ k ih =>
    --> ih : log ↑k ! ≤ xl ↑k + log ↑k + 1  ⊢ log ↑(k + 1)! ≤ xl ↑(k + 1) + log ↑(k + 1) + 1
    rcases k.eq_zero_or_pos with rfl | hk
    --> ih : log ↑0! ≤ xl ↑0 + log ↑0 + 1  ⊢ log ↑(0 + 1)! ≤ xl ↑(0 + 1) + log ↑(0 + 1) + 1
    · simp [xl]
    --> hk : k > 0
    have := xl_ge (x := k + 1) (w := k) (by positivity) (by positivity)
    --> this : (↑k + 1) * log ↑k - ↑k ≤ xl (↑k + 1)
    rw [Nat.factorial_succ, Nat.cast_mul, log_mul (by positivity) (by positivity)]
    --> ⊢ log ↑(k + 1) + log ↑k ! ≤ xl ↑(k + 1) + log ↑(k + 1) + 1
    unfold xl at *; push_cast; /-> ih : log ↑k ! ≤ ↑k * log ↑k - ↑k + log ↑k + 1;  this : (↑k + 1) * log ↑k - ↑k ≤ (↑k + 1) * log (↑k + 1) - (↑k + 1)  ⊢ log (↑k + 1) + log ↑k ! ≤ (↑k + 1) * log (↑k + 1) - (↑k + 1) + log (↑k + 1) + 1 -/ linarith

lemma ev_le_mul (C : ℝ) {ε : ℝ} (hε : 0 < ε) : ∀ᶠ n : ℕ in atTop, C ≤ n * ε :=
  (tendsto_natCast_atTop_atTop.atTop_mul_const hε).eventually_ge_atTop C

lemma ev_log {ε : ℝ} (hε : 0 < ε) : ∀ᶠ n : ℕ in atTop, ∀ k : ℕ, k ≤ 4 * n + 1 → log k + 1 ≤ n * ε := by
  filter_upwards [ev_le_mul (-log (ε / 10)) (half_pos hε), ev_le_mul 1 hε, eventually_ge_atTop 1] with n h h1 hn k hk
  --> n : ℕ;  h : -log (ε / 10) ≤ ↑n * (ε / 2);  h1 : 1 ≤ ↑n * ε;  hn : 1 ≤ n;  k : ℕ;  hk : k ≤ 4 * n + 1
  rcases k.eq_zero_or_pos with rfl | h0
  --> hk : 0 ≤ 4 * n + 1  ⊢ log ↑0 + 1 ≤ ↑n * ε
  · simpa
  --> h0 : k > 0
  have := log_le_sub_one_of_pos (x := k * (ε / 10)) (by positivity)
  --> this : log (↑k * (ε / 10)) ≤ ↑k * (ε / 10) - 1
  rw [log_mul (by positivity) (by positivity)] at this
  --> this : log ↑k + log (ε / 10) ≤ ↑k * (ε / 10) - 1
  have : (k : ℝ) ≤ 5 * n := by norm_cast; /-> ⊢ k ≤ 5 * n -/ omega
  nlinarith

lemma ev_fact {ε : ℝ} (hε : 0 < ε) :
    ∀ᶠ n : ℕ in atTop, ∀ k : ℕ, k ≤ 4 * n → log k ! ≤ n * (xl (k / n) + ε) + k * log n := by
  filter_upwards [ev_log hε, eventually_gt_atTop 0] with n h hn k hk
  --> n : ℕ;  h : ∀ k ≤ 4 * n + 1, log ↑k + 1 ≤ ↑n * ε;  hn : 0 < n;  k : ℕ;  hk : k ≤ 4 * n
  linarith [h k (by omega), log_fact_le k, xl_div k (n := n) (by positivity)]

lemma fact_ge {n : ℕ} (hn : 0 < n) (k : ℕ) : n * xl (k / n) + k * log n ≤ log k ! := by
  linarith [xl_le_log_fact k, xl_div k (n := n) (by positivity)]

lemma ev_poly (d : ℕ) {ε : ℝ} (hε : 0 < ε) : ∀ᶠ n : ℕ in atTop, (4 * n + 1 : ℝ) ^ d ≤ exp (n * ε) := by
  filter_upwards [ev_log (ε := ε / (d + 1)) (by positivity)] with n h
  --> n : ℕ;  h : ∀ k ≤ 4 * n + 1, log ↑k + 1 ≤ ↑n * (ε / (↑d + 1))
  have h1 := h _ le_rfl
  --> h1 : log ↑(4 * n + 1) + 1 ≤ ↑n * (ε / (↑d + 1))
  have h2 := log_natCast_nonneg (4 * n + 1)
  --> h2 : 0 ≤ log ↑(4 * n + 1)
  rw [← mul_div_assoc, le_div_iff₀ (by positivity)] at h1
  --> h1 : (log ↑(4 * n + 1) + 1) * (↑d + 1) ≤ ↑n * ε
  rw [← log_le_iff_le_exp (by positivity), log_pow]
  --> ⊢ ↑d * log (4 * ↑n + 1) ≤ ↑n * ε
  push_cast at *
  --> h1 : (log (4 * ↑n + 1) + 1) * (↑d + 1) ≤ ↑n * ε;  h2 : 0 ≤ log (4 * ↑n + 1)
  nlinarith [d.cast_nonneg (α := ℝ)]

lemma sum_le_sum_of_injOn {α β : Type*} [DecidableEq β] {s : Finset α} {t : Finset β} {f : α → ℝ} {g : β → ℝ}
    (e : α → β) (he : Set.InjOn e s) (ht : s.image e ⊆ t) (h : ∀ i ∈ s, f i ≤ g (e i)) (hg : ∀ a ∈ t, 0 ≤ g a) :
    ∑ i ∈ s, f i ≤ ∑ j ∈ t, g j :=
  (sum_le_sum h).trans ((sum_image he).ge.trans (sum_le_sum_of_subset_of_nonneg ht fun a ha _ => hg a ha))

section
variable {α Λ : Type*} [DecidableEq α] [DecidableEq Λ]

lemma sum_pc_succ (P : Finset α) (k : ℕ) (f : Finset α → ℝ) :
    (k + 1) * ∑ T ∈ P.powersetCard (k + 1), f T = ∑ p ∈ P, ∑ T ∈ (P.erase p).powersetCard k, f (insert p T) := by
  have : (k + 1) * ∑ T ∈ P.powersetCard (k + 1), f T = ∑ T ∈ P.powersetCard (k + 1), ∑ _p ∈ T, f T := by
    rw [mul_sum]; /-> ⊢ ∑ i ∈ powersetCard (k + 1) P, (↑k + 1) * f i = ∑ T ∈ powersetCard (k + 1) P, ∑ _p ∈ T, f T -/ exact sum_congr rfl fun T hT => by simp [(mem_powersetCard.1 hT).2]
  rw [this, sum_sigma', sum_sigma']
  --> ⊢ ∑ x ∈ (powersetCard (k + 1) P).sigma fun T => T, f x.fst = ∑ x ∈ P.sigma fun p => powersetCard k (P.erase p), f (insert x.fst x.snd)
  refine sum_nbij' (fun x => ⟨x.2, x.1.erase x.2⟩) (fun x => ⟨insert x.1 x.2, x.1⟩) ?_ ?_ ?_ ?_ ?_ <;>
    simp +contextual [subset_erase, insert_subset_iff]
  --> ⊢ ∀ (a : (_ : Finset α) × α), a.fst ⊆ P → #a.fst = k + 1 → a.snd ∈ a.fst → a.snd ∈ P ∧ a.fst.erase a.snd ⊆ P
  exact fun a h _ h2 => ⟨h h2, (erase_subset _ _).trans h⟩

/-- How many elements of `P` have the label `a`. -/
def cnt (l : α → Λ) (P : Finset α) (a : Λ) : ℕ := #{p ∈ P | l p = a}

lemma sum_cnt {l : α → Λ} {P : Finset α} {L : Finset Λ} (h : ∀ p ∈ P, l p ∈ L) (f : Λ → ℝ) :
    ∑ p ∈ P, f (l p) = ∑ a ∈ L, cnt l P a * f a := by
  rw [← sum_fiberwise_of_maps_to' h]; /-> ⊢ ∑ j ∈ L, ∑ i ∈ P with l i = j, f j = ∑ a ∈ L, ↑(cnt l P a) * f a -/ simp [cnt]

lemma cnt_insert (l : α → Λ) {P : Finset α} {p} (h : p ∉ P) (a) :
    cnt l (insert p P) a = cnt l P a + if l p = a then 1 else 0 := by
  simp only [cnt, card_filter, sum_insert h, add_comm]

lemma cnt_pos (l : α → Λ) {P : Finset α} {p} (h : p ∈ P) : 0 < cnt l P (l p) :=
  card_pos.2 ⟨p, by simp [h]⟩

/-- The reciprocal of a product of Poisson weights. -/
noncomputable def Fac (L : Finset Λ) (l : α → Λ) (z : Λ → ℝ) (P : Finset α) : ℝ :=
  ∏ a ∈ L, (cnt l P a)! / z a ^ cnt l P a

variable {L : Finset Λ} {l : α → Λ} {z : Λ → ℝ} {P : Finset α}

@[simp] lemma Fac_empty : Fac L l z ∅ = 1 := by simp [Fac, cnt]

lemma Fac_insert {p} (h : p ∉ P) (hp : l p ∈ L) :
    Fac L l z (insert p P) = Fac L l z P * ((cnt l P (l p) + 1) / z (l p)) := by
  rw [← prod_ite_eq_of_mem L (l p) (fun a => (cnt l P a + 1) / z a) hp, Fac, Fac, ← prod_mul_distrib]
  --> ⊢ ∏ a ∈ L, ↑(cnt l (insert p P) a)! / z a ^ cnt l (insert p P) a = ∏ x ∈ L, ↑(cnt l P x)! / z x ^ cnt l P x * if l p = x then (↑(cnt l P x) + 1) / z x else 1
  refine prod_congr rfl fun a _ => ?_
  --> a : Λ;  x✝ : a ∈ L
  --> ⊢ … = ↑(cnt l P a)! / z a ^ cnt l P a * if l p = a then (↑(cnt l P a) + 1) / z a else 1
  rw [cnt_insert l h]
  --> ⊢ ↑(cnt l P a + if l p = a then 1 else 0)! / z a ^ (cnt l P a + if l p = a then 1 else 0) = …
  split_ifs
  --> h✝ : l p = a
  --> ⊢ ↑(cnt l P a + 1)! / z a ^ (cnt l P a + 1) = ↑(cnt l P a)! / z a ^ cnt l P a * ((↑(cnt l P a) + 1) / z a)
  · rw [Nat.factorial_succ]; push_cast; /-> ⊢ (↑(cnt l P a) + 1) * ↑(cnt l P a)! / z a ^ (cnt l P a + 1) = … -/ ring
  --> h✝ : ¬l p = a  ⊢ ↑(cnt l P a + 0)! / z a ^ (cnt l P a + 0) = ↑(cnt l P a)! / z a ^ cnt l P a * 1
  · simp

lemma Fac_nonneg (hz : ∀ a ∈ L, 0 ≤ z a) : 0 ≤ Fac L l z P :=
  prod_nonneg fun a ha => by have := hz a ha; /-> this : 0 ≤ z a  ⊢ 0 ≤ ↑(cnt l P a)! / z a ^ cnt l P a -/ positivity

lemma Fac_erase {p} (h : p ∈ P) (hp : l p ∈ L) (hz : 0 < z (l p)) :
    Fac L l z (P.erase p) = Fac L l z P * z (l p) / cnt l P (l p) := by
  conv_rhs => rw [← insert_erase h, Fac_insert (by simp) hp, cnt_insert l (by simp), if_pos rfl]
  --> ⊢ Fac L l z (P.erase p) = Fac L l z (P.erase p) * ((↑(cnt l (P.erase p) (l p)) + 1) / z (l p)) * z (l p) / ↑(cnt l (P.erase p) (l p) + 1)
  push_cast; /-> ⊢ Fac L l z (P.erase p) = … / (↑(cnt l (P.erase p) (l p)) + 1) -/ field_simp

lemma pick (hP : ∀ p ∈ P, l p ∈ L ∧ 0 < z (l p)) (hz : ∀ a ∈ L, 0 ≤ z a) (g : Λ → ℝ) (hg : ∀ a ∈ L, 0 ≤ g a) :
    ∑ p ∈ P, g (l p) * Fac L l z (P.erase p) ≤ (∑ a ∈ L, z a * g a) * Fac L l z P := by
  rw [sum_congr rfl fun p hp => by rw [Fac_erase hp (hP p hp).1 (hP p hp).2],
    sum_cnt (fun p hp => (hP p hp).1) fun a => g a * (Fac L l z P * z a / cnt l P a), sum_mul]
  --> ⊢ ∑ a ∈ L, ↑(cnt l P a) * (g a * (Fac L l z P * z a / ↑(cnt l P a))) ≤ ∑ i ∈ L, z i * g i * Fac L l z P
  refine sum_le_sum fun a ha => ?_
  --> a : Λ;  ha : a ∈ L
  --> ⊢ ↑(cnt l P a) * (g a * (Fac L l z P * z a / ↑(cnt l P a))) ≤ z a * g a * Fac L l z P
  have := mul_le_of_le_one_left (mul_nonneg (mul_nonneg (hz a ha) (hg a ha)) (Fac_nonneg (l := l) (P := P) hz))
    (div_self_le_one (cnt l P a : ℝ))
  --> this : ↑(cnt l P a) / ↑(cnt l P a) * (z a * g a * Fac L l z P) ≤ z a * g a * Fac L l z P
  exact le_trans (le_of_eq (by ring)) this

noncomputable def DD (L : Finset Λ) (z : Λ → ℝ) : ℕ → (Multiset Λ → ℝ) → ℝ
  | 0, g => g 0
  | k + 1, g => ∑ a ∈ L, z a * DD L z k fun m => g (a ::ₘ m)

lemma DD_nonneg (hz : ∀ a ∈ L, 0 ≤ z a) (k) {g : Multiset Λ → ℝ} (hg : ∀ m, 0 ≤ g m) : 0 ≤ DD L z k g := by
  induction k generalizing g with
  --> ⊢ 0 ≤ DD L z 0 g
  | zero => exact hg _
  --> ih : ∀ {g : Multiset Λ → ℝ}, (∀ (m : Multiset Λ), 0 ≤ g m) → 0 ≤ DD L z k g  ⊢ 0 ≤ DD L z (k + 1) g
  | succ k ih => exact sum_nonneg fun a ha => mul_nonneg (hz a ha) (ih fun _ => hg _)

lemma picks (hP : ∀ p ∈ P, l p ∈ L ∧ 0 < z (l p)) (hz : ∀ a ∈ L, 0 ≤ z a) (k) (g : Multiset Λ → ℝ)
    (hg : ∀ m, 0 ≤ g m) :
    k ! * ∑ T ∈ P.powersetCard k, g (T.val.map l) * Fac L l z (P \ T) ≤ DD L z k g * Fac L l z P := by
  induction k generalizing P g with
  --> ⊢ ↑0! * ∑ T ∈ powersetCard 0 P, g (Multiset.map l T.val) * Fac L l z (P \ T) ≤ DD L z 0 g * Fac L l z P
  | zero => simp [DD]
  | succ k ih =>
    --> ih : ∀ {P : Finset α}, (∀ p ∈ P, l p ∈ L ∧ 0 < z (l p)) → ∀ (g : Multiset Λ → ℝ), (∀ (m : Multiset Λ), 0 ≤ g m) → ↑k ! * ∑ T ∈ powersetCard k P, g (Multiset.map l T.val) * Fac L l z (P \ T) ≤ DD L z k g * Fac L l z P
    --> ⊢ ↑(k + 1)! * ∑ T ∈ powersetCard (k + 1) P, … ≤ DD L z (k + 1) g * Fac L l z P
    rw [Nat.factorial_succ, mul_comm (k + 1)]; push_cast
    --> ⊢ ↑k ! * (↑k + 1) * … ≤ DD L z (k + 1) g * Fac L l z P
    rw [mul_assoc, sum_pc_succ, mul_sum]
    --> ⊢ ∑ i ∈ P, ↑k ! * ∑ T ∈ powersetCard k (P.erase i), g (Multiset.map l (insert i T).val) * Fac L l z (P \ insert i T) ≤ DD L z (k + 1) g * Fac L l z P
    refine le_trans (sum_le_sum fun p hp => le_trans (le_of_eq ?_)
      (ih (fun q hq => hP q (mem_of_mem_erase hq)) _ fun _ => hg _)) (pick hP hz _ fun _ _ => DD_nonneg hz _ fun _ => hg _)
    --> p : α;  hp : p ∈ P
    --> ⊢ ↑k ! * ∑ T ∈ powersetCard k (P.erase p), g (Multiset.map l (insert p T).val) * Fac L l z (P \ insert p T) = ↑k ! * ∑ T ∈ powersetCard k (P.erase p), g (l p ::ₘ Multiset.map l T.val) * Fac L l z (P.erase p \ T)
    congr 1
    --> ⊢ ∑ T ∈ powersetCard k (P.erase p), g (Multiset.map l (insert p T).val) * Fac L l z (P \ insert p T) = ∑ T ∈ powersetCard k (P.erase p), g (l p ::ₘ Multiset.map l T.val) * Fac L l z (P.erase p \ T)
    refine sum_congr rfl fun T hT => ?_
    --> T : Finset α;  hT : T ∈ powersetCard k (P.erase p)
    --> ⊢ g (Multiset.map l (insert p T).val) * Fac L l z (P \ insert p T) = g (l p ::ₘ Multiset.map l T.val) * Fac L l z (P.erase p \ T)
    rw [insert_val_of_notMem (subset_erase.1 (mem_powersetCard.1 hT).1).2, Multiset.map_cons, sdiff_insert,
      erase_sdiff_comm]

end
end CS

end

section -- C.Count



/-! The dual configuration model: the edges are fixed, and their ends (ports) are grouped into vertices. -/
namespace CS
open Finset Real Filter
open scoped Nat

abbrev Port (n : ℕ) := (Fin n × Bool) × Bool
scoped macro "PS " n:term:max : term => `(Finset (Port $n))

variable {n : ℕ}

def opp (p : Port n) : Port n := (p.1, !p.2)

@[simp, grind =] lemma opp_opp (p : Port n) : opp (opp p) = p := by simp [opp]
@[simp, grind .] lemma opp_ne (p : Port n) : opp p ≠ p := by simp [opp, Prod.ext_iff]
lemma opp_eq {p q : Port n} : opp p = q ↔ p = opp q := by grind
lemma card_port : Fintype.card (Port n) = 4 * n := by simp; /-> ⊢ n * 2 * 2 = 4 * n -/ ring
lemma card_ps (P : PS n) : #P ≤ 4 * n := card_port ▸ card_le_univ P

lemma card_opp {P Q : PS n} (h : ∀ p, p ∈ P ↔ opp p ∈ Q) : #P = #Q :=
  card_bijective opp (Function.Involutive.bijective opp_opp) h

/-- Ports of whole edges. -/
def inn (P : PS n) : PS n := {p ∈ P | opp p ∈ P}
/-- Ports of cut edges. -/
def bd (P : PS n) : PS n := {p ∈ P | opp p ∉ P}

@[simp, grind =] lemma mem_inn {P : PS n} {p} : p ∈ inn P ↔ p ∈ P ∧ opp p ∈ P := mem_filter
@[simp, grind =] lemma mem_bd {P : PS n} {p} : p ∈ bd P ↔ p ∈ P ∧ opp p ∉ P := mem_filter
lemma inn_add_bd (P : PS n) : #(inn P) + #(bd P) = #P := card_filter_add_card_filter_not _
lemma card_bd_compl (P : PS n) : #(bd Pᶜ) = #(bd P) := card_opp fun p => by simp [and_comm]

@[ext] structure Cfg (n : ℕ) where
  f : Port n → Fin n
  reg : ∀ v, #{p | f p = v} = 4

noncomputable instance : Fintype (Cfg n) := .ofInjective Cfg.f fun _ _ => Cfg.ext

namespace Cfg
variable (γ : Cfg n)

def fib (v : Fin n) : PS n := {p | γ.f p = v}
def ports (S : VS n) : PS n := {p | γ.f p ∈ S}
def blocks (P : PS n) : Finset (PS n) := P.image fun p => γ.fib (γ.f p)

@[simp, grind =] lemma mem_fib {p v} : p ∈ γ.fib v ↔ γ.f p = v := by simp [fib]
@[simp, grind =] lemma mem_ports {p S} : p ∈ γ.ports S ↔ γ.f p ∈ S := by simp [ports]
@[simp] lemma card_fib (v) : #(γ.fib v) = 4 := γ.reg v

lemma surj (v) : ∃ p, γ.f p = v :=
  (card_pos.1 (by simp : 0 < #(γ.fib v))).imp fun _ => γ.mem_fib.1

lemma card_filter_ports (S) (q : Port n → Prop) [DecidablePred q] :
    #{p ∈ γ.ports S | q p} = ∑ v ∈ S, #{p ∈ γ.fib v | q p} := by
  rw [card_eq_sum_card_fiberwise (f := γ.f) (t := S) fun p hp => by grind]
  --> ⊢ ∑ b ∈ S, #({a ∈ {p ∈ γ.ports S | q p} | γ.f a = b}) = ∑ v ∈ S, #({p ∈ γ.fib v | q p})
  exact sum_congr rfl fun v hv => by congr 1; /-> v : Fin n;  hv : v ∈ S  ⊢ {a ∈ {p ∈ γ.ports S | q p} | γ.f a = v} = {p ∈ γ.fib v | q p} -/ grind

@[simp] lemma card_ports (S) : #(γ.ports S) = 4 * #S := by
  simpa [mul_comm] using γ.card_filter_ports S fun _ => True

@[simp] lemma ports_univ : γ.ports univ = univ := by ext; /-> a✝ : Port n  ⊢ a✝ ∈ γ.ports univ ↔ a✝ ∈ univ -/ simp
lemma ports_compl (S) : γ.ports Sᶜ = (γ.ports S)ᶜ := by ext; /-> a✝ : Port n  ⊢ a✝ ∈ γ.ports Sᶜ ↔ a✝ ∈ (γ.ports S)ᶜ -/ simp
lemma ports_erase (S : VS n) (v) : γ.ports (S.erase v) = γ.ports S \ γ.fib v := by grind

def gr : Gr n where
  m v u := #{p ∈ γ.fib v | γ.f (opp p) = u}
  symm u v := card_opp fun p => by simp [and_comm]
  reg v := by rw [← card_eq_sum_card_fiberwise (by simp [Set.MapsTo])]; /-> ⊢ #(γ.fib v) = 4 -/ simp
  loop v := by
    --> ⊢ 2 ∣ #({p ∈ γ.fib v | γ.f (opp p) = v})
    rw [← ZMod.natCast_eq_zero_iff, cast_card]
    --> ⊢ ∑ x ∈ γ.fib v with γ.f (opp x) = v, 1 = 0
    exact sum_involution (fun p _ => opp p) (fun _ _ => rfl) (by simp) (by simp +contextual) (by simp)

lemma deg_eq (S v) : γ.gr.deg S v = #{p ∈ γ.fib v | γ.f (opp p) ∈ S} := by
  rw [← sum_card_fiberwise_eq_card_filter]; /-> ⊢ γ.gr.deg S v = ∑ j ∈ S, #({i ∈ γ.fib v | γ.f (opp i) = j}) -/ rfl

lemma card_bd (S) : #(bd (γ.ports S)) = γ.gr.cut S := by
  simp [bd, card_filter_ports, Gr.cut, deg_eq]

end Cfg

open Classical in
noncomputable def parts (P : PS n) (Q : Cfg n → Prop) : Finset (Finset (PS n)) :=
  (univ.filter Q).image (·.blocks P)

@[simp] lemma mem_parts {P : PS n} {Q G} : G ∈ parts P Q ↔ ∃ γ, Q γ ∧ γ.blocks P = G := by simp [parts]

/-- The normalised number of ways in which a graph satisfying `Q` can group the ports `P`. -/
noncomputable def NN (P : PS n) (Q : Cfg n → Prop) : ℝ := #(parts P Q) / exp (3 / 4 * #P * log n)

variable {P : PS n} {Q R : Cfg n → Prop}

lemma NN_nonneg : 0 ≤ NN P Q := by unfold NN; /-> ⊢ 0 ≤ ↑(#(parts P Q)) / rexp (3 / 4 * ↑(#P) * log ↑n) -/ positivity

lemma NN_union {ι : Type*} (I : Finset ι) (R : ι → Cfg n → Prop) (h : ∀ γ, Q γ → ∃ i ∈ I, R i γ) :
    NN P Q ≤ ∑ i ∈ I, NN P (R i) := by
  unfold NN; rw [← sum_div]; gcongr; norm_cast
  --> ⊢ #(parts P Q) ≤ ∑ x ∈ I, #(parts P (R x))
  refine le_trans (card_le_card fun G hG => ?_) card_biUnion_le
  --> G : Finset (Finset (Port n));  hG : G ∈ parts P Q  ⊢ G ∈ I.biUnion fun x => parts P (R x)
  obtain ⟨γ, q, e⟩ := mem_parts.1 hG
  --> γ : Cfg n;  q : Q γ;  e : γ.blocks P = G
  obtain ⟨i, hi, r⟩ := h γ q
  --> i : ι;  hi : i ∈ I;  r : R i γ
  exact mem_biUnion.2 ⟨i, hi, mem_parts.2 ⟨γ, r, e⟩⟩

lemma NN_mono (h : ∀ γ, Q γ → R γ) : NN P Q ≤ NN P R := by
  simpa using NN_union (P := P) (Q := Q) {()} (fun _ => R) (by simpa)

lemma NN_or (R R' : Cfg n → Prop) (h : ∀ γ, Q γ → R γ ∨ R' γ) : NN P Q ≤ NN P R + NN P R' := by
  simpa using NN_union (P := P) (Q := Q) univ ![R, R'] (by simpa)

lemma NN_wlog {x : ℝ} (hx : 0 ≤ x) (h : ∀ γ, Q γ → NN P Q ≤ x) : NN P Q ≤ x := by
  by_cases e : ∃ γ, Q γ
  --> e : ∃ γ, Q γ
  · exact e.elim h
  --> e : ¬∃ γ, Q γ
  · exact (NN_union (∅ : Finset Unit) (fun _ => Q) (by simpa using e)).trans hx

lemma NN_empty : NN ∅ Q ≤ 1 := by
  have : #(parts ∅ Q) ≤ 1 := card_le_one.2 (by simp [Cfg.blocks])
  simpa [NN]

lemma NN_split {T : PS n} (h : T ⊆ P) : NN P Q ≤ NN (P \ T) Q * NN T Q := by
  unfold NN
  --> ⊢ ↑(#(parts P Q)) / rexp (3 / 4 * ↑(#P) * log ↑n) ≤ ↑(#(parts (P \ T) Q)) / rexp (3 / 4 * ↑(#(P \ T)) * log ↑n) * (↑(#(parts T Q)) / rexp (3 / 4 * ↑(#T) * log ↑n))
  rw [div_mul_div_comm, ← exp_add, ← add_mul, ← mul_add, ← Nat.cast_add, card_sdiff_add_card_eq_card h]
  --> ⊢ … ≤ ↑(#(parts (P \ T) Q)) * ↑(#(parts T Q)) / rexp (3 / 4 * ↑(#P) * log ↑n)
  gcongr; norm_cast
  --> ⊢ #(parts P Q) ≤ #(parts (P \ T) Q) * #(parts T Q)
  refine le_trans (card_le_card fun G hG => ?_) (card_image₂_le (· ∪ ·) _ _)
  --> G : Finset (Finset (Port n));  hG : G ∈ parts P Q
  --> ⊢ G ∈ image₂ (fun x1 x2 => x1 ∪ x2) (parts (P \ T) Q) (parts T Q)
  obtain ⟨γ, q, rfl⟩ := mem_parts.1 hG
  --> γ : Cfg n;  q : Q γ;  hG : γ.blocks P ∈ parts P Q
  --> ⊢ γ.blocks P ∈ image₂ (fun x1 x2 => x1 ∪ x2) (parts (P \ T) Q) (parts T Q)
  refine mem_image₂.2 ⟨_, mem_parts.2 ⟨γ, q, rfl⟩, _, mem_parts.2 ⟨γ, q, rfl⟩, ?_⟩
  --> ⊢ γ.blocks (P \ T) ∪ γ.blocks T = γ.blocks P
  simp only [Cfg.blocks, ← image_union, sdiff_union_of_subset h]

/-- Reveal the vertex of a port. -/
lemma NN_branch (hn : 0 < n) {ι : Type*} (I : Finset ι) (T : ι → PS n) (R : ι → Cfg n → Prop)
    (h : ∀ γ, Q γ → ∃ i ∈ I, ∃ v, γ.fib v = T i ∧ T i ⊆ P ∧ R i γ) :
    NN P Q ≤ (∑ i ∈ I, NN (P \ T i) (R i)) / n ^ 3 := by
  rw [sum_div]
  --> ⊢ NN P Q ≤ ∑ i ∈ I, NN (P \ T i) (R i) / ↑n ^ 3
  refine (NN_union I _ h).trans (sum_le_sum fun i _ => NN_wlog (div_nonneg NN_nonneg (by positivity)) ?_)
  --> i : ι;  x✝ : i ∈ I
  --> ⊢ ∀ (γ : Cfg n), (∃ v, γ.fib v = T i ∧ T i ⊆ P ∧ R i γ) → (NN P fun γ => ∃ v, γ.fib v = T i ∧ T i ⊆ P ∧ R i γ) ≤ NN (P \ T i) (R i) / ↑n ^ 3
  rintro γ ⟨v, e, s, -⟩
  --> γ : Cfg n;  v : Fin n;  e : γ.fib v = T i;  s : T i ⊆ P
  rw [div_eq_mul_one_div]
  --> ⊢ (NN P fun γ => ∃ v, γ.fib v = T i ∧ T i ⊆ P ∧ R i γ) ≤ NN (P \ T i) (R i) * (1 / ↑n ^ 3)
  refine (NN_split s).trans (mul_le_mul (NN_mono fun γ ⟨_, _, _, r⟩ => r) ?_ NN_nonneg NN_nonneg)
  --> ⊢ (NN (T i) fun γ => ∃ v, γ.fib v = T i ∧ T i ⊆ P ∧ R i γ) ≤ 1 / ↑n ^ 3
  have : exp (3 / 4 * #(T i) * log n) = n ^ 3 := by
    rw [← e, γ.card_fib, ← exp_log (by positivity : (0 : ℝ) < n ^ 3), log_pow]; /-> ⊢ rexp (3 / 4 * ↑4 * log ↑n) = rexp (↑3 * log ↑n) -/ norm_num
  rw [NN, this]; gcongr; norm_cast
  --> ⊢ #(parts (T i) fun γ => ∃ v, γ.fib v = T i ∧ T i ⊆ P ∧ R i γ) ≤ 1
  refine card_le_one_iff_subset_singleton.2 ⟨(T i).image fun _ => T i, fun G hG => ?_⟩
  --> G : Finset (Finset (Port n));  hG : G ∈ parts (T i) fun γ => ∃ v, γ.fib v = T i ∧ T i ⊆ P ∧ R i γ
  --> ⊢ G ∈ {image (fun x => T i) (T i)}
  obtain ⟨ψ, ⟨u, e, -⟩, rfl⟩ := mem_parts.1 hG
  --> ψ : Cfg n;  u : Fin n;  e : ψ.fib u = T i
  --> hG : ψ.blocks (T i) ∈ parts (T i) fun γ => ∃ v, γ.fib v = T i ∧ T i ⊆ P ∧ R i γ
  --> ⊢ ψ.blocks (T i) ∈ {image (fun x => T i) (T i)}
  exact mem_singleton.2 (image_congr fun p hp => by grind)

lemma Cfg.fib_eq (γ : Cfg n) {S : VS n} {p} (hp : p ∈ γ.ports S) :
    ∃ T ∈ ((γ.ports S).erase p).powersetCard 3, γ.fib (γ.f p) = insert p T ∧ insert p T ⊆ γ.ports S :=
  ⟨(γ.fib (γ.f p)).erase p, mem_powersetCard.2 ⟨by grind, by simp⟩, by grind, by grind⟩

variable {Λ : Type*} [Fintype Λ] [DecidableEq Λ]

lemma NN_static (hn : 0 < n) (l : Port n → Λ) {z : Λ → ℝ} (hz : ∀ a, 0 ≤ z a) {g : Multiset Λ → ℝ}
    (hg : ∀ m, 0 ≤ g m) (k : ℕ) {c : ℝ} (hc : 0 ≤ c) (hk : #P = 4 * k) (hP : ∀ p ∈ P, 0 < z (l p))
    (h : ∀ γ, Q γ → ∃ S, γ.ports S = P ∧ 1 ≤ c * ∏ v ∈ S, g ((γ.fib v).val.map l)) :
    NN P Q ≤ c * Fac univ l z P * ((DD univ z 4 g / 24 / n ^ 3) ^ k / k !) := by
  have hD : 0 ≤ DD univ z 4 g := DD_nonneg (fun a _ => hz a) _ hg
  induction k generalizing P Q c with
  | zero =>
    --> hk : #P = 4 * 0  ⊢ NN P Q ≤ c * Fac univ l z P * ((DD univ z 4 g / 24 / ↑n ^ 3) ^ 0 / ↑0!)
    obtain rfl := card_eq_zero.1 hk
    --> hk : #∅ = 4 * 0;  hP : ∀ p ∈ ∅, 0 < z (l p)
    --> h : ∀ (γ : Cfg n), Q γ → ∃ S, γ.ports S = ∅ ∧ 1 ≤ c * ∏ v ∈ S, g (Multiset.map l (γ.fib v).val)
    --> ⊢ NN ∅ Q ≤ c * Fac univ l z ∅ * ((DD univ z 4 g / 24 / ↑n ^ 3) ^ 0 / ↑0!)
    suffices NN ∅ Q ≤ c by simpa
    refine NN_wlog hc fun γ q => NN_empty.trans ?_
    --> γ : Cfg n;  q : Q γ  ⊢ 1 ≤ c
    obtain ⟨S, e, h⟩ := h γ q
    --> S : Finset (Fin n);  e : γ.ports S = ∅;  h : 1 ≤ c * ∏ v ∈ S, g (Multiset.map l (γ.fib v).val)
    obtain rfl : S = ∅ := by simpa [e] using γ.card_ports S
    simpa using h
  | succ k ih =>
    --> ih : ∀ {P : Finset (Port n)} {Q : Cfg n → Prop} {c : ℝ}, 0 ≤ c → #P = 4 * k → (∀ p ∈ P, 0 < z (l p)) → (∀ (γ : Cfg n), Q γ → ∃ S, γ.ports S = P ∧ 1 ≤ c * ∏ v ∈ S, g (Multiset.map l (γ.fib v).val)) → NN P Q ≤ c * Fac univ l z P * ((DD univ z 4 g / 24 / ↑n ^ 3) ^ k / ↑k !)
    --> hk : #P = 4 * (k + 1)
    --> ⊢ NN P Q ≤ c * Fac univ l z P * ((DD univ z 4 g / 24 / ↑n ^ 3) ^ (k + 1) / ↑(k + 1)!)
    set E := (DD univ z 4 g / 24 / n ^ 3) ^ k / k ! with hE
    have h1 (p) (hp : p ∈ P) : NN P Q ≤ c * E / n ^ 3 *
        ∑ T ∈ (P.erase p).powersetCard 3, g ((insert p T).val.map l) * Fac univ l z (P \ insert p T) := by
      refine (NN_branch hn ((P.erase p).powersetCard 3) (insert p)
        (fun T γ => Q γ ∧ γ.fib (γ.f p) = insert p T) fun γ q => ?_).trans ?_
      --> γ : Cfg n;  q : Q γ
      --> ⊢ ∃ i ∈ powersetCard 3 (P.erase p), ∃ v, γ.fib v = insert p i ∧ insert p i ⊆ P ∧ Q γ ∧ γ.fib (γ.f p) = insert p i
      · obtain ⟨S, rfl, -⟩ := h γ q
        --> S : Finset (Fin n);  hk : #(γ.ports S) = 4 * (k + 1);  hP : ∀ p ∈ γ.ports S, 0 < z (l p)
        --> h : ∀ (γ_1 : Cfg n), Q γ_1 → ∃ S_1, γ_1.ports S_1 = γ.ports S ∧ 1 ≤ c * ∏ v ∈ S_1, g (Multiset.map l (γ_1.fib v).val)
        --> hp : p ∈ γ.ports S
        --> ⊢ ∃ i ∈ powersetCard 3 ((γ.ports S).erase p), ∃ v, γ.fib v = insert p i ∧ insert p i ⊆ γ.ports S ∧ Q γ ∧ γ.fib (γ.f p) = insert p i
        obtain ⟨T, hT, e, s⟩ := γ.fib_eq hp
        --> T : Finset (Port n);  hT : T ∈ powersetCard 3 ((γ.ports S).erase p);  e : γ.fib (γ.f p) = insert p T
        --> s : insert p T ⊆ γ.ports S
        exact ⟨T, hT, _, e, s, q, e⟩
      --> ⊢ (∑ i ∈ powersetCard 3 (P.erase p), NN (P \ insert p i) fun γ => Q γ ∧ γ.fib (γ.f p) = insert p i) / ↑n ^ 3 ≤ …
      rw [mul_sum, sum_div]
      --> ⊢ ∑ i ∈ powersetCard 3 (P.erase p), (NN (P \ insert p i) …) / ↑n ^ 3 ≤ ∑ i ∈ powersetCard 3 (P.erase p), c * E / ↑n ^ 3 * (g (Multiset.map l (insert p i).val) * Fac univ l z (P \ insert p i))
      refine sum_le_sum fun T hT => ?_
      --> T : Finset (Port n);  hT : T ∈ powersetCard 3 (P.erase p)
      --> ⊢ (NN (P \ insert p T) fun γ => Q γ ∧ γ.fib (γ.f p) = insert p T) / ↑n ^ 3 ≤ c * E / ↑n ^ 3 * (g (Multiset.map l (insert p T).val) * Fac univ l z (P \ insert p T))
      obtain ⟨hT, h3⟩ := mem_powersetCard.1 hT
      --> hT : T ⊆ P.erase p;  h3 : #T = 3
      rw [subset_erase] at hT
      --> hT : T ⊆ P ∧ p ∉ T
      grw [ih (mul_nonneg hc (hg ((insert p T).val.map l))) _ (fun q hq => hP q (mem_sdiff.1 hq).1)]
      --> ⊢ c * g (Multiset.map l (insert p T).val) * Fac univ l z (P \ insert p T) * E / ↑n ^ 3 ≤ …
      · exact le_of_eq (by ring)
      --> ⊢ ∀ (γ : Cfg n), Q γ ∧ γ.fib (γ.f p) = insert p T → ∃ S, γ.ports S = P \ insert p T ∧ 1 ≤ c * g (Multiset.map l (insert p T).val) * ∏ v ∈ S, g (Multiset.map l (γ.fib v).val)
      · rintro γ ⟨q, e⟩
        --> γ : Cfg n;  q : Q γ;  e : γ.fib (γ.f p) = insert p T
        obtain ⟨S, rfl, i⟩ := h γ q
        --> S : Finset (Fin n);  i : 1 ≤ c * ∏ v ∈ S, g (Multiset.map l (γ.fib v).val)
        --> hk : #(γ.ports S) = 4 * (k + 1);  hP : ∀ p ∈ γ.ports S, 0 < z (l p)
        --> h : ∀ (γ_1 : Cfg n), Q γ_1 → ∃ S_1, γ_1.ports S_1 = γ.ports S ∧ 1 ≤ c * ∏ v ∈ S_1, g (Multiset.map l (γ_1.fib v).val)
        --> hp : p ∈ γ.ports S;  hT✝ : T ∈ powersetCard 3 ((γ.ports S).erase p);  hT : T ⊆ γ.ports S ∧ p ∉ T
        --> ⊢ ∃ S_1, γ.ports S_1 = γ.ports S \ insert p T ∧ 1 ≤ … * ∏ v ∈ S_1, g (Multiset.map l (γ.fib v).val)
        rw [← mul_prod_erase _ _ (γ.mem_ports.1 hp), ← mul_assoc] at i
        --> i : 1 ≤ c * g (Multiset.map l (γ.fib (γ.f p)).val) * ∏ x ∈ S.erase (γ.f p), g (Multiset.map l (γ.fib x).val)
        exact e ▸ ⟨_, γ.ports_erase _ _, i⟩
      --> ⊢ #(P \ insert p T) = 4 * k
      · rw [card_sdiff_of_subset (insert_subset hp hT.1), card_insert_of_notMem hT.2]; /-> ⊢ #P - (#T + 1) = 4 * k -/ omega
    have h2 := sum_le_sum h1
    --> h2 : ∑ i ∈ P, NN P Q ≤ ∑ i ∈ P, c * E / ↑n ^ 3 * ∑ T ∈ powersetCard 3 (P.erase i), g (Multiset.map l (insert i T).val) * Fac univ l z (P \ insert i T)
    rw [← mul_sum, ← sum_pc_succ P 3 fun T => g (T.val.map l) * Fac univ l z (P \ T), sum_const, hk,
      nsmul_eq_mul, ← le_div_iff₀' (by positivity)] at h2
    --> h2 : NN P Q ≤ c * E / ↑n ^ 3 * ((↑3 + 1) * ∑ T ∈ powersetCard (3 + 1) P, g (Multiset.map l T.val) * Fac univ l z (P \ T)) / ↑(4 * (k + 1))
    have h3 := picks (L := univ) (fun p hp => ⟨mem_univ _, hP p hp⟩) (fun a _ => hz a) 4 g hg
    --> h3 : ↑4! * ∑ T ∈ powersetCard 4 P, g (Multiset.map l T.val) * Fac univ l z (P \ T) ≤ DD univ z 4 g * Fac univ l z P
    rw [← le_div_iff₀' (by positivity)] at h3
    --> h3 : ∑ T ∈ powersetCard 4 P, g (Multiset.map l T.val) * Fac univ l z (P \ T) ≤ DD univ z 4 g * Fac univ l z P / ↑4!
    grw [h2, h3]
    --> ⊢ c * E / ↑n ^ 3 * ((↑3 + 1) * (DD univ z 4 g * Fac univ l z P / ↑4!)) / ↑(4 * (k + 1)) ≤ …
    simp only [hE, Nat.factorial_succ, Nat.factorial_zero, pow_succ _ k]
    --> ⊢ c * ((DD univ z 4 g / 24 / ↑n ^ 3) ^ k / ↑k !) / ↑n ^ 3 * ((↑3 + 1) * (DD univ z 4 g * Fac univ l z P / ↑((3 + 1) * ((2 + 1) * ((1 + 1) * ((0 + 1) * 1)))))) / ↑(4 * (k + 1)) ≤ c * Fac univ l z P * ((DD univ z 4 g / 24 / ↑n ^ 3) ^ k * (DD univ z 4 g / 24 / ↑n ^ 3) / ↑((k + 1) * k !))
    push_cast
    --> ⊢ … * ((3 + 1) * (DD univ z 4 g * Fac univ l z P / 24)) / (4 * (↑k + 1)) ≤ c * Fac univ l z P * (… / ((↑k + 1) * ↑k !))
    exact le_of_eq (by field_simp; /-> ⊢ c * DD univ z 4 g * (DD univ z 4 g / (24 * ↑n ^ 3)) ^ k * (3 + 1) * Fac univ l z P = c * DD univ z 4 g * (DD univ z 4 g / (24 * ↑n ^ 3)) ^ k * Fac univ l z P * 4 -/ ring)

variable (Λ) in
/-- The static first-moment bound. -/
lemma static : ∀ᶠ n : ℕ in atTop, ∀ (P : PS n) (Q : Cfg n → Prop) (l : Port n → Λ) (z : Λ → ℝ) (g : Multiset Λ → ℝ)
    (c : ℝ), (∀ a, 0 ≤ z a) → (∀ m, 0 ≤ g m) → (∀ p ∈ P, 0 < z (l p)) →
    (∀ γ, Q γ → ∃ S, γ.ports S = P ∧ 1 ≤ exp (n * c) * ∏ v ∈ S, g ((γ.fib v).val.map l)) →
    NN P Q ≤ exp (n * (c + DD univ z 4 g / 24 + ∑ a, (xl (cnt l P a / n) - cnt l P a / n * log (z a)) + eps)) := by
  have := eps_pos
  --> this : 0 < eps
  filter_upwards [eventually_gt_atTop 0, ev_fact (ε := eps / (Fintype.card Λ + 1)) (by positivity)]
    with n hn hf P Q l z g c hz hg hP h
  --> n : ℕ;  hn : 0 < n
  --> hf : ∀ k ≤ 4 * n, log ↑k ! ≤ ↑n * (xl (↑k / ↑n) + eps / (↑(Fintype.card Λ) + 1)) + ↑k * log ↑n
  --> P : Finset (Port n);  Q : Cfg n → Prop;  l : Port n → Λ;  z : Λ → ℝ;  g : Multiset Λ → ℝ;  c : ℝ
  --> hz : ∀ (a : Λ), 0 ≤ z a;  hg : ∀ (m : Multiset Λ), 0 ≤ g m;  hP : ∀ p ∈ P, 0 < z (l p)
  --> h : ∀ (γ : Cfg n), Q γ → ∃ S, γ.ports S = P ∧ 1 ≤ rexp (↑n * c) * ∏ v ∈ S, g (Multiset.map l (γ.fib v).val)
  refine NN_wlog (exp_pos _).le fun γ q => ?_
  --> γ : Cfg n;  q : Q γ
  obtain ⟨S, e, -⟩ := h γ q
  --> S : Finset (Fin n);  e : γ.ports S = P
  have hk : #P = 4 * #S := by simp [← e]
  have hD : 0 ≤ DD univ z 4 g := DD_nonneg (fun a _ => hz a) _ hg
  have h1 : (DD univ z 4 g / 24 / n ^ 3) ^ #S / (#S)! ≤ exp (n * (DD univ z 4 g / 24) - #P * log n) := by
    rw [exp_sub, exp_nat_mul (log n), exp_log (by positivity), hk, pow_mul]
    --> ⊢ (DD univ z 4 g / 24 / ↑n ^ 3) ^ #S / ↑(#S)! ≤ rexp (↑n * (DD univ z 4 g / 24)) / (↑n ^ 4) ^ #S
    grw [← pow_div_factorial_le_exp _ (by positivity) #S]
    --> ⊢ (DD univ z 4 g / 24 / ↑n ^ 3) ^ #S / ↑(#S)! ≤ (↑n * (DD univ z 4 g / 24)) ^ #S / ↑(#S)! / (↑n ^ 4) ^ #S
    rw [div_right_comm _ _ ((n ^ 4 : ℝ) ^ #S), ← div_pow]
    --> ⊢ (DD univ z 4 g / 24 / ↑n ^ 3) ^ #S / ↑(#S)! ≤ (↑n * (DD univ z 4 g / 24) / ↑n ^ 4) ^ #S / ↑(#S)!
    apply le_of_eq; congr 2; /-> ⊢ DD univ z 4 g / 24 / ↑n ^ 3 = ↑n * (DD univ z 4 g / 24) / ↑n ^ 4 -/ field_simp
  have h2 : Fac univ l z P ≤ exp (∑ a, (n * (xl (cnt l P a / n) - cnt l P a / n * log (z a)) +
      n * (eps / (Fintype.card Λ + 1)) + cnt l P a * log n)) := by
    rw [exp_sum]
    --> ⊢ Fac univ l z P ≤ ∏ x, rexp (↑n * (xl (↑(cnt l P x) / ↑n) - ↑(cnt l P x) / ↑n * log (z x)) + … + ↑(cnt l P x) * log ↑n)
    refine prod_le_prod (fun a _ => by have := hz a; positivity) fun a _ => ?_
    --> a : Λ;  x✝ : a ∈ univ
    --> ⊢ ↑(cnt l P a)! / z a ^ cnt l P a ≤ rexp (↑n * (xl (↑(cnt l P a) / ↑n) - ↑(cnt l P a) / ↑n * log (z a)) + … + ↑(cnt l P a) * log ↑n)
    have : 0 < z a ^ cnt l P a := by
      rcases (cnt l P a).eq_zero_or_pos with h | h
      --> h : cnt l P a = 0
      · simp [h]
      --> h : cnt l P a > 0
      obtain ⟨p, hp⟩ := card_pos.1 h
      --> p : Port n;  hp : p ∈ {p ∈ P | l p = a}
      exact pow_pos (by grind) _
    rw [← log_le_iff_le_exp (by positivity), log_div (by positivity) this.ne', log_pow]
    --> ⊢ log ↑(cnt l P a)! - ↑(cnt l P a) * log (z a) ≤ … + ↑(cnt l P a) * log ↑n
    grw [hf (cnt l P a) (card_ps _)]
    --> ⊢ ↑n * (xl (↑(cnt l P a) / ↑n) + eps / (↑(Fintype.card Λ) + 1)) + ↑(cnt l P a) * log ↑n - ↑(cnt l P a) * log (z a) ≤ …
    exact le_of_eq (by field_simp; /-> ⊢ ↑n * (xl (↑(cnt l P a) / ↑n) * (↑(Fintype.card Λ) + 1) + eps) + ↑(cnt l P a) * (↑(Fintype.card Λ) + 1) * log ↑n - ↑(cnt l P a) * (↑(Fintype.card Λ) + 1) * log (z a) = (↑(Fintype.card Λ) + 1) * (↑n * xl (↑(cnt l P a) / ↑n) - ↑(cnt l P a) * log (z a)) + ↑n * eps + ↑(cnt l P a) * (↑(Fintype.card Λ) + 1) * log ↑n -/ ring)
  grw [NN_static hn l hz hg _ (exp_pos _).le hk hP h, h2, h1, ← exp_add, ← exp_add, exp_le_exp, sum_add_distrib,
    sum_add_distrib, ← mul_sum, ← sum_cnt (by simp) fun _ => log n]
  --> ⊢ ↑n * c + (↑n * ∑ i, (xl (↑(cnt l P i) / ↑n) - ↑(cnt l P i) / ↑n * log (z i)) + ∑ x, ↑n * (eps / (↑(Fintype.card Λ) + 1)) + ∑ p ∈ P, log ↑n) + (↑n * (DD univ z 4 g / 24) - ↑(#P) * log ↑n) ≤ ↑n * …
  simp only [sum_const, nsmul_eq_mul, card_univ]
  --> ⊢ ↑n * c + (… + ↑(Fintype.card Λ) * (↑n * (eps / (↑(Fintype.card Λ) + 1))) + ↑(#P) * log ↑n) + … ≤ ↑n * (c + DD univ z 4 g / 24 + ∑ i, (xl (↑(cnt l P i) / ↑n) - ↑(cnt l P i) / ↑n * log (z i)) + eps)
  have : Fintype.card Λ * (n * (eps / (Fintype.card Λ + 1))) ≤ n * eps := by field_simp; /-> ⊢ ↑(Fintype.card Λ) ≤ ↑(Fintype.card Λ) + 1 -/ linarith
  linarith

lemma cnt_total (l : Port n → Λ) (hn : 0 < n) : ∑ a, (cnt l univ a / n : ℝ) = 4 := by
  have := sum_cnt (l := l) (P := univ) (L := univ) (by simp) fun _ => 1
  --> this : ∑ p, 1 = ∑ a, ↑(cnt l univ a) * 1
  simp only [mul_one, sum_const, card_univ, card_port] at this
  --> this : (4 * n) • 1 = ∑ x, ↑(cnt l univ x)
  rw [← sum_div, ← this]; /-> ⊢ (4 * n) • 1 / ↑n = 4 -/ simp [hn.ne']

variable (Λ) in
/-- The sum over all labellings of the edges. -/
lemma shtarkov : ∀ᶠ n : ℕ in atTop, ∀ (σ : Λ → Λ) (I : Finset (Port n → Λ)), (∀ l ∈ I, ∀ p, l (opp p) = σ (l p)) →
    ∑ l ∈ I, exp (n * ((∑ a, xl (cnt l univ a / n)) / 2)) ≤ exp (n * (xl 4 / 2 + eps)) := by
  filter_upwards [eventually_gt_atTop 0, ev_poly (Fintype.card Λ) eps_pos] with n hn hp σ I h
  --> n : ℕ;  hn : 0 < n;  hp : (4 * ↑n + 1) ^ Fintype.card Λ ≤ rexp (↑n * eps);  σ : Λ → Λ
  --> I : Finset (Port n → Λ);  h : ∀ l ∈ I, ∀ (p : Port n), l (opp p) = σ (l p)
  have h1 (l) (hl : l ∈ I) : exp (n * ((∑ a, xl (cnt l univ a / n)) / 2)) =
      ∏ e, cnt l univ (l (e, true)) / n / exp 1 := by
    have e1 (e) : cnt l univ (l (e, false)) = cnt l univ (l (e, true)) := card_opp fun p => by
      --> e : Fin n × Bool;  p : Port n  ⊢ p ∈ {p | l p = l (e, false)} ↔ opp p ∈ {p | l p = l (e, true)}
      have a : l (e, false) = _ := h l hl (e, true)
      --> a : l (e, false) = σ (l (e, true))
      have b : l (e, true) = _ := h l hl (e, false)
      --> b : l (e, true) = σ (l (e, false))
      have := h l hl p
      --> this : l (opp p) = σ (l p)
      have := h l hl (opp p)
      --> this : l (opp (opp p)) = σ (l (opp p))
      clear h; grind
    have e2 : n * ((∑ a, xl (cnt l univ a / n)) / 2) = (∑ p, (log (cnt l univ (l p) / n) - 1)) / 2 := by
      rw [sum_cnt (L := univ) (by simp) fun a => log (cnt l univ a / n) - 1, ← mul_div_assoc, mul_sum]
      --> ⊢ (∑ i, ↑n * xl (↑(cnt l univ i) / ↑n)) / 2 = (∑ a, ↑(cnt l univ a) * (log (↑(cnt l univ a) / ↑n) - 1)) / 2
      congr 2; ext a; unfold xl; /-> a : Λ  ⊢ ↑n * (↑(cnt l univ a) / ↑n * log (↑(cnt l univ a) / ↑n) - ↑(cnt l univ a) / ↑n) = … -/ field_simp
    rw [e2, Fintype.sum_prod_type, sum_div, exp_sum]
    --> ⊢ ∏ x, rexp ((∑ y, (log (↑(cnt l univ (l (x, y))) / ↑n) - 1)) / 2) = …
    refine prod_congr rfl fun e _ => ?_
    --> e : Fin n × Bool;  x✝ : e ∈ univ
    --> ⊢ rexp ((∑ y, (log (↑(cnt l univ (l (e, y))) / ↑n) - 1)) / 2) = ↑(cnt l univ (l (e, true))) / ↑n / rexp 1
    have := cnt_pos l (mem_univ (e, true))
    --> this : 0 < cnt l univ (l (e, true))
    rw [Fintype.sum_bool, e1, add_self_div_two, exp_sub, exp_log (by positivity)]
  rw [sum_congr rfl h1, ← sum_fiberwise_of_maps_to fun l hl => mem_image_of_mem (cnt · univ) hl, mul_add, exp_add,
    mul_comm]
  --> ⊢ ∑ j ∈ image (fun x => cnt x univ) I, ∑ i ∈ I with cnt i univ = j, ∏ e, ↑(cnt i univ (i (e, true))) / ↑n / rexp 1 ≤ rexp (↑n * eps) * rexp (↑n * (xl 4 / 2))
  refine (sum_le_card_nsmul _ _ (exp (n * (xl 4 / 2))) fun m hm => ?_).trans ?_
  --> m : Λ → ℕ;  hm : m ∈ image (fun x => cnt x univ) I
  --> ⊢ ∑ i ∈ I with cnt i univ = m, ∏ e, ↑(cnt i univ (i (e, true))) / ↑n / rexp 1 ≤ rexp (↑n * (xl 4 / 2))
  · obtain ⟨l0, -, rfl⟩ := mem_image.1 hm
    --> l0 : Port n → Λ;  hm : cnt l0 univ ∈ image (fun x => cnt x univ) I
    --> ⊢ ∑ i ∈ I with cnt i univ = cnt l0 univ, ∏ e, ↑(cnt i univ (i (e, true))) / ↑n / rexp 1 ≤ rexp (↑n * (xl 4 / 2))
    have : exp (n * (xl 4 / 2)) = ∏ _e : Fin n × Bool, ∑ a, cnt l0 univ a / n / exp 1 := by
      rw [← sum_div, cnt_total _ hn, prod_const, ← exp_log (by positivity : 0 < 4 / exp 1), ← exp_nat_mul]
      --> ⊢ rexp (↑n * (xl 4 / 2)) = rexp (↑(#univ) * log (4 / rexp 1))
      simp [xl, log_div]; /-> ⊢ ↑n * ((4 * log 4 - 4) / 2) = ↑n * 2 * (log 4 - 1) -/ ring
    rw [this, Fintype.prod_sum]
    --> ⊢ … ≤ ∑ x, ∏ i, ↑(cnt l0 univ (x i)) / ↑n / rexp 1
    refine sum_le_sum_of_injOn (fun l e => l (e, true)) (fun a ha b hb e => funext fun ⟨x, y⟩ => ?_) (subset_univ _)
      (fun l hl => by rw [(mem_filter.1 hl).2]) fun _ _ => by positivity
    --> a : Port n → Λ;  ha : a ∈ ↑({i ∈ I | cnt i univ = cnt l0 univ});  b : Port n → Λ
    --> hb : b ∈ ↑({i ∈ I | cnt i univ = cnt l0 univ})
    --> e : (fun l e => l (e, true)) a = (fun l e => l (e, true)) b;  x✝ : Port n;  x : Fin n × Bool
    --> y : Bool  ⊢ a (x, y) = b (x, y)
    cases y
    --> ⊢ a (x, false) = b (x, false)
    · exact (h a (mem_filter.1 ha).1 (x, true)).trans ((congrArg σ (congrFun e x)).trans
        (h b (mem_filter.1 hb).1 (x, true)).symm)
    --> ⊢ a (x, true) = b (x, true)
    · exact congrFun e x
  --> ⊢ #(image (fun x => cnt x univ) I) • rexp (↑n * (xl 4 / 2)) ≤ rexp (↑n * eps) * rexp (↑n * (xl 4 / 2))
  · grw [nsmul_eq_mul, ← hp]; gcongr; norm_cast
    --> ⊢ #(image (fun x => cnt x univ) I) ≤ (4 * n + 1) ^ Fintype.card Λ
    refine (card_le_card (t := Fintype.piFinset fun _ => range (4 * n + 1)) (image_subset_iff.2 fun l _ => ?_)).trans
      (by simp)
    --> l : Port n → Λ;  x✝ : l ∈ I  ⊢ cnt l univ ∈ Fintype.piFinset fun x => range (4 * n + 1)
    exact Fintype.mem_piFinset.2 fun a => mem_range_succ_iff.2 (card_ps _)

end CS

end

section -- C.Transfer


/-! What is exponentially rare in the configuration model is rare in the permutation model. -/
namespace CS
open Finset Real Filter
open scoped Nat

variable {n : ℕ}

lemma union_labels (Λ : Type*) [Fintype Λ] [DecidableEq Λ] :
    ∀ᶠ n : ℕ in atTop, ∀ (σ : Λ → Λ) (W : (Port n → Λ) → Cfg n → Prop) (s : ℝ),
    (∀ l γ, W l γ → (∀ p, l (opp p) = σ (l p)) ∧ NN univ (W l) ≤ exp (n * (s + (∑ a, xl (cnt l univ a / n)) / 2))) →
    ∑ l, NN univ (W l) ≤ exp (n * (s + (xl 4 / 2 + eps))) := by
  filter_upwards [shtarkov Λ] with n h σ W s hW
  --> n : ℕ
  --> h : ∀ (σ : Λ → Λ) (I : Finset (Port n → Λ)), (∀ l ∈ I, ∀ (p : Port n), l (opp p) = σ (l p)) → ∑ l ∈ I, rexp (↑n * ((∑ a, xl (↑(cnt l univ a) / ↑n)) / 2)) ≤ rexp (↑n * (xl 4 / 2 + eps))
  --> σ : Λ → Λ;  W : (Port n → Λ) → Cfg n → Prop;  s : ℝ
  --> hW : ∀ (l : Port n → Λ) (γ : Cfg n), W l γ → (∀ (p : Port n), l (opp p) = σ (l p)) ∧ NN univ (W l) ≤ rexp (↑n * (s + (∑ a, xl (↑(cnt l univ a) / ↑n)) / 2))
  grw [mul_add, exp_add, ← h σ {l | ∀ p, l (opp p) = σ (l p)} fun l hl => (mem_filter.1 hl).2, sum_filter, mul_sum]
  --> ⊢ ∑ l, NN univ (W l) ≤ ∑ i, rexp (↑n * s) * if ∀ (p : Port n), i (opp p) = σ (i p) then rexp (↑n * ((∑ a, xl (↑(cnt i univ a) / ↑n)) / 2)) else 0
  refine sum_le_sum fun l _ => NN_wlog (by positivity) fun γ w => ?_
  --> l : Port n → Λ;  x✝ : l ∈ univ;  γ : Cfg n;  w : W l γ
  --> ⊢ NN univ (W l) ≤ rexp (↑n * s) * if ∀ (p : Port n), l (opp p) = σ (l p) then rexp (↑n * ((∑ a, xl (↑(cnt l univ a) / ↑n)) / 2)) else 0
  rw [if_pos (hW l γ w).1, ← exp_add, ← mul_add]
  --> ⊢ NN univ (W l) ≤ rexp (↑n * (s + (∑ a, xl (↑(cnt l univ a) / ↑n)) / 2))
  exact (hW l γ w).2

/-- A colouring of the ports that presents the graph by two permutations. -/
def Sch (γ : Cfg n) (χ : Port n → Bool × Bool) : Prop :=
  (∀ p, χ (opp p) = ((χ p).1, !(χ p).2)) ∧ ∀ p q, γ.f p = γ.f q → χ p = χ q → p = q

def nod (m : Multiset (Bool × Bool)) : ℝ := if m.Nodup then 1 else 0

lemma nod_nonneg (m) : 0 ≤ nod m := by unfold nod; /-> ⊢ 0 ≤ if m.Nodup then 1 else 0 -/ positivity

lemma cll2 {a b c d x y z w k : ℝ} (h : a ^ 2 + b ^ 2 + (c ^ 2 + d ^ 2) ≤ k) (i : x ^ 2 + y ^ 2 + (z ^ 2 + w ^ 2) ≤ k) :
    (a * y + b * x) ^ 2 + (a * z + c * x) ^ 2 + (a * w + d * x) ^ 2 + (b * z + c * y) ^ 2 + (b * w + d * y) ^ 2 +
      (c * w + d * z) ^ 2 ≤ 3 / 2 * k ^ 2 := by
  have := mul_le_mul h i (by positivity) (le_trans (by positivity) h)
  --> this : (a ^ 2 + b ^ 2 + (c ^ 2 + d ^ 2)) * (x ^ 2 + y ^ 2 + (z ^ 2 + w ^ 2)) ≤ k * k
  have e (a b x y : ℝ) : 0 ≤ (a * y - b * x) ^ 2 + (a * x - b * y) ^ 2 := by positivity
  linarith [e a b x y, e a c x z, e a d x w, e b c y z, e b d y w, e c d z w]

/-- The Carlen–Lieb–Loss bound on a permanent. -/
lemma cll {z : (Bool × Bool) × Bool × Bool → ℝ} {κ : ℝ} (h : ∀ a, ∑ i, z (a, i) ^ 2 ≤ κ) (a b c d) :
    ∑ i, ∑ j, ∑ k, ∑ l, z (a, i) * z (b, j) * z (c, k) * z (d, l) * nod {i, j, k, l} ≤ 3 / 2 * κ ^ 2 := by
  simp only [Fintype.sum_prod_type, Fintype.sum_bool] at h
  --> h : ∀ (a : Bool × Bool), z (a, true, true) ^ 2 + z (a, true, false) ^ 2 + (z (a, false, true) ^ 2 + z (a, false, false) ^ 2) ≤ κ
  have e {a b c d e f x y z u v w k : ℝ} (h : a ^ 2 + b ^ 2 + c ^ 2 + d ^ 2 + e ^ 2 + f ^ 2 ≤ k)
      (i : w ^ 2 + v ^ 2 + u ^ 2 + z ^ 2 + y ^ 2 + x ^ 2 ≤ k) : a * x + b * y + c * z + d * u + e * v + f * w ≤ k := by
    linarith [sq_nonneg (a - x), sq_nonneg (b - y), sq_nonneg (c - z), sq_nonneg (d - u), sq_nonneg (e - v),
      sq_nonneg (f - w)]
  refine le_trans (le_of_eq ?_) (e (cll2 (h a) (h b)) (cll2 (h c) (h d)))
  simp +decide only [Fintype.sum_prod_type, Fintype.sum_bool, nod, if_true, if_false, mul_zero, mul_one, add_zero, zero_add]
  ring

lemma DD_prod {A B : Type} [Fintype A] [Fintype B] (z : A × B → ℝ) (f : Multiset A → ℝ) (g : Multiset B → ℝ) :
    DD univ z 4 (fun m => f (m.map Prod.fst) * g (m.map Prod.snd)) = ∑ a, ∑ b, ∑ c, ∑ d, f {a, b, c, d} *
      ∑ i, ∑ j, ∑ k, ∑ l, z (a, i) * z (b, j) * z (c, k) * z (d, l) * g {i, j, k, l} := by
  simp only [DD, Fintype.sum_prod_type, mul_sum, sum_comm (γ := B) (α := A)]
  congr! 8; simp; ring

lemma second_moment : ∀ᶠ n : ℕ in atTop, ∑ l : Port n → (Bool × Bool) × Bool × Bool,
    NN univ (fun γ => Sch γ (Prod.fst ∘ l) ∧ Sch γ (Prod.snd ∘ l)) ≤
      exp (n * (eps - log (2 / 3) - 1 + (xl 4 / 2 + eps))) := by
  filter_upwards [eventually_gt_atTop 0, union_labels ((Bool × Bool) × Bool × Bool),
    static ((Bool × Bool) × Bool × Bool)] with n hn hu hs
  --> n : ℕ;  hn : 0 < n
  --> hu : ∀ (σ : (Bool × Bool) × Bool × Bool → (Bool × Bool) × Bool × Bool) (W : (Port n → (Bool × Bool) × Bool × Bool) → Cfg n → Prop) (s : ℝ), (∀ (l : Port n → (Bool × Bool) × Bool × Bool) (γ : Cfg n), W l γ → (∀ (p : Port n), l (opp p) = σ (l p)) ∧ NN univ (W l) ≤ rexp (↑n * (s + (∑ a, xl (↑(cnt l univ a) / ↑n)) / 2))) → ∑ l, NN univ (W l) ≤ rexp (↑n * (s + (xl 4 / 2 + eps)))
  refine hu (fun a => ((a.1.1, !a.1.2), a.2.1, !a.2.2)) _ _ fun l γ ⟨h1, h2⟩ => ⟨fun p => Prod.ext (h1.1 p) (h2.1 p), ?_⟩
  --> l : Port n → (Bool × Bool) × Bool × Bool;  γ : Cfg n
  --> x✝ : Sch γ (Prod.fst ∘ l) ∧ Sch γ (Prod.snd ∘ l);  h1 : Sch γ (Prod.fst ∘ l)
  --> h2 : Sch γ (Prod.snd ∘ l)
  --> ⊢ (NN univ …) ≤ rexp (↑n * (eps - log (2 / 3) - 1 + (∑ a, xl (↑(cnt l univ a) / ↑n)) / 2))
  have hκ : 0 < √(2 / 3) := by positivity
  set z := fun a => √(cnt l univ a / n * √(2 / 3)) with hz
  grw [hs univ _ l z (fun m => nod (m.map Prod.fst) * nod (m.map Prod.snd)) 0 (fun _ => sqrt_nonneg _)
    (fun _ => mul_nonneg (nod_nonneg _) (nod_nonneg _)) fun p hp => by have := cnt_pos l hp; /-> p : Port n;  hp : p ∈ univ;  this : 0 < cnt l univ (l p)  ⊢ 0 < z (l p) -/ positivity]
  --> ⊢ rexp (↑n * (0 + (DD univ z 4 fun m => nod (Multiset.map Prod.fst m) * nod (Multiset.map Prod.snd m)) / 24 + ∑ a, (xl (↑(cnt l univ a) / ↑n) - ↑(cnt l univ a) / ↑n * log (z a)) + eps)) ≤ …
  · have row (a) : ∑ i, z (a, i) ^ 2 ≤ √(2 / 3) := by
      rw [sum_congr rfl fun i _ => sq_sqrt (by positivity), ← sum_mul, ← sum_div]
      --> ⊢ (∑ i, ↑(cnt l univ (a, i))) / ↑n * √(2 / 3) ≤ √(2 / 3)
      refine mul_le_of_le_one_left hκ.le (div_le_one_of_le₀ ?_ (by positivity))
      --> ⊢ ∑ i, ↑(cnt l univ (a, i)) ≤ ↑n
      have : #{p | (l p).1 = a} ≤ #(univ : VS n) :=
        card_le_card_of_injOn γ.f (by simp) fun p hp q hq e => h1.2 p q e ((mem_filter.1 hp).2.trans (mem_filter.1 hq).2.symm)
      rw [card_eq_sum_card_fiberwise (f := fun p => (l p).2) (t := univ) (by simp)] at this
      --> this : ∑ b, #({a ∈ {p | (l p).1 = a} | (l a).2 = b}) ≤ #univ
      norm_cast
      --> ⊢ ∑ x, cnt l univ (a, x) ≤ n
      simpa only [cnt, filter_filter, Prod.ext_iff, card_univ, Fintype.card_fin] using this
    have e1 : ∑ a, ∑ b, ∑ c, ∑ d, nod {a, b, c, d} = 24 := by unfold nod; /-> ⊢ (∑ a, ∑ b, ∑ c, ∑ d, if {a, b, c, d}.Nodup then 1 else 0) = 24 -/ norm_cast
    have e2 (x : ℝ) (hx : 0 ≤ x) : xl x - x * log √(x * √(2 / 3)) = xl x / 2 - x * (1 / 2 + log (2 / 3) / 4) := by
      rcases hx.eq_or_lt with rfl | hx
      --> hx : 0 ≤ 0  ⊢ xl 0 - 0 * log √(0 * √(2 / 3)) = xl 0 / 2 - 0 * (1 / 2 + log (2 / 3) / 4)
      · simp
      --> hx : 0 < x
      rw [log_sqrt (by positivity), log_mul hx.ne' hκ.ne', log_sqrt (by norm_num), xl]; /-> ⊢ x * log x - x - x * ((log x + log (2 / 3) / 2) / 2) = (x * log x - x) / 2 - x * (1 / 2 + log (2 / 3) / 4) -/ ring
    grw [DD_prod, cll row, sum_congr rfl fun a _ => e2 (cnt l univ a / n) (by positivity)]
    --> ⊢ rexp (↑n * (0 + (∑ a, ∑ b, ∑ c, ∑ d, nod {a, b, c, d} * (3 / 2 * √(2 / 3) ^ 2)) / 24 + ∑ a, (xl (↑(cnt l univ a) / ↑n) / 2 - ↑(cnt l univ a) / ↑n * (1 / 2 + log (2 / 3) / 4)) + eps)) ≤ …
    simp only [← sum_mul, e1, sum_sub_distrib, cnt_total l hn]
    --> ⊢ rexp (↑n * (0 + 24 * (3 / 2 * √(2 / 3) ^ 2) / 24 + (∑ x, xl (↑(cnt l univ x) / ↑n) / 2 - 4 * (1 / 2 + log (2 / 3) / 4)) + eps)) ≤ …
    rw [sq_sqrt (by norm_num), ← sum_div]
    --> ⊢ rexp (↑n * (0 + 24 * (3 / 2 * (2 / 3)) / 24 + ((∑ i, xl (↑(cnt l univ i) / ↑n)) / 2 - 4 * (1 / 2 + log (2 / 3) / 4)) + eps)) ≤ …
    exacts [exp_le_exp.2 (le_of_eq (by ring)), nod_nonneg _]
  --> ⊢ ∀ (γ : Cfg n), … → ∃ S, γ.ports S = univ ∧ 1 ≤ rexp (↑n * 0) * ∏ v ∈ S, nod (Multiset.map Prod.fst (Multiset.map l (γ.fib v).val)) * nod (Multiset.map Prod.snd (Multiset.map l (γ.fib v).val))
  · intro γ ⟨h1, h2⟩
    --> x✝ : Sch γ✝ (Prod.fst ∘ l) ∧ Sch γ✝ (Prod.snd ∘ l);  h1✝ : Sch γ✝ (Prod.fst ∘ l)
    --> h2✝ : Sch γ✝ (Prod.snd ∘ l)
    have {χ} (h : Sch γ χ) (v) : nod ((γ.fib v).val.map χ) = 1 :=
      if_pos ((γ.fib v).nodup.map_on fun p hp q hq => h.2 p q ((γ.mem_fib.1 hp).trans (γ.mem_fib.1 hq).symm))
    refine ⟨univ, γ.ports_univ, ?_⟩
    --> ⊢ 1 ≤ rexp (↑n * 0) * ∏ v, …
    simp only [Multiset.map_map, this h1, this h2]; /-> ⊢ 1 ≤ rexp (↑n * 0) * ∏ x, 1 * 1 -/ simp

abbrev Pres (n : ℕ) := Problem.RegularGraph n × Equiv.Perm (Fin n × Bool) × (Fin n × Bool → Bool)

/-- The vertex and colour of each port. -/
def presE (x : Pres n) : Port n ≃ Fin n × Bool × Bool where
  toFun p := (if p.2 ^^ x.2.2 p.1 then (if (x.2.1 p.1).2 then x.1.1 else x.1.2) (x.2.1 p.1).1 else (x.2.1 p.1).1,
    (x.2.1 p.1).2, p.2 ^^ x.2.2 p.1)
  invFun q := let e := x.2.1.symm (if q.2.2 then (if q.2.1 then x.1.1 else x.1.2).symm q.1 else q.1, q.2.1)
    (e, q.2.2 ^^ x.2.2 e)
  left_inv := fun ⟨e, b⟩ => by cases b <;> cases h : x.2.2 e <;> simp [h]
  right_inv := fun ⟨v, c, b⟩ => by cases b <;> simp

lemma presE_card (x : Pres n) (v) (q : Port n → Prop) [DecidablePred q] :
    #{p | (presE x p).1 = v ∧ q p} = #{c | q ((presE x).symm (v, c))} := by
  refine card_nbij' (fun p => (presE x p).2) (fun c => (presE x).symm (v, c)) ?_ ?_ ?_ ?_ <;> intro a <;> simp
  --> a : Port n  ⊢ ((presE x) a).1 = v → q a → q ((presE x).symm (v, ((presE x) a).2))
  all_goals rintro rfl; simp

def presC (x : Pres n) : Cfg n := ⟨fun p => (presE x p).1, fun v => by simpa using presE_card x v fun _ => True⟩

lemma presC_gr (x : Pres n) : (presC x).gr = ofPerm x.1 := by
  ext v u
  --> v u : Fin n  ⊢ (presC x).gr.m v u = (ofPerm x.1).m v u
  refine ((congrArg card (filter_filter _ _ _)).trans (presE_card x v fun p => (presE x (opp p)).1 = u)).trans ?_
  --> ⊢ #{c | ((presE x) (opp ((presE x).symm (v, c)))).1 = u} = (ofPerm x.1).m v u
  simp only [ofPerm]
  --> ⊢ #{c | ((presE x) (opp ((presE x).symm (v, c)))).1 = u} = #{a | Problem.neighbour x.1 v a = u}
  rw [card_filter, card_filter, Fin.sum_univ_four]
  --> ⊢ (∑ i, if ((presE x) (opp ((presE x).symm (v, i)))).1 = u then 1 else 0) = (((if Problem.neighbour x.1 v 0 = u then 1 else 0) + if Problem.neighbour x.1 v 1 = u then 1 else 0) + if Problem.neighbour x.1 v 2 = u then 1 else 0) + if Problem.neighbour x.1 v 3 = u then 1 else 0
  simp only [Fintype.sum_prod_type, Fintype.sum_bool]
  --> ⊢ ((if ((presE x) (opp ((presE x).symm (v, true, true)))).1 = u then 1 else 0) + if ((presE x) (opp ((presE x).symm (v, true, false)))).1 = u then 1 else 0) + ((if ((presE x) (opp ((presE x).symm (v, false, true)))).1 = u then 1 else 0) + if ((presE x) (opp ((presE x).symm (v, false, false)))).1 = u then 1 else 0) = …
  by_cases x.1.1 v = u <;> by_cases x.1.2 v = u <;> by_cases x.1.1.symm v = u <;> by_cases x.1.2.symm v = u <;>
    simp [presE, opp, Problem.neighbour, *]

lemma presE_inj : Function.Injective (presE (n := n)) := by
  rintro ⟨⟨a, b⟩, s, e⟩ ⟨⟨a', b'⟩, s', e'⟩ h
  --> a b : Equiv.Perm (Fin n);  s : Equiv.Perm (Fin n × Bool);  e : Fin n × Bool → Bool
  --> a' b' : Equiv.Perm (Fin n);  s' : Equiv.Perm (Fin n × Bool);  e' : Fin n × Bool → Bool
  --> h : presE ((a, b), s, e) = presE ((a', b'), s', e')  ⊢ ((a, b), s, e) = ((a', b'), s', e')
  replace h := Equiv.congr_fun h
  --> h : ∀ (x : Port n), (presE ((a, b), s, e)) x = (presE ((a', b'), s', e')) x
  simp only [presE, Equiv.coe_fn_mk, Prod.mk.injEq] at h
  --> h : ∀ (x : Port n), ((if (x.2 ^^ e x.1) = true then (if (s x.1).2 = true then a else b) (s x.1).1 else (s x.1).1) = if (x.2 ^^ e' x.1) = true then (if (s' x.1).2 = true then a' else b') (s' x.1).1 else (s' x.1).1) ∧ (s x.1).2 = (s' x.1).2 ∧ (x.2 ^^ e x.1) = (x.2 ^^ e' x.1)
  obtain rfl : e = e' := funext fun i => by simpa using (h (i, false)).2.2
  --> ⊢ ((a, b), s, e) = ((a', b'), s', e)
  obtain rfl : s = s' := Equiv.ext fun i => by simpa [Prod.ext_iff] using h (i, e i)
  --> ⊢ ((a, b), s, e) = ((a', b'), s, e)
  replace h i := (h (s.symm i, !e (s.symm i))).1
  obtain rfl : a = a' := Equiv.ext fun i => by simpa using h (i, true)
  --> ⊢ ((a, b), s, e) = ((a, b'), s, e)
  obtain rfl : b = b' := Equiv.ext fun i => by simpa using h (i, false)
  --> ⊢ ((a, b), s, e) = ((a, b), s, e)
  rfl

lemma exists_rep (G : Finset (PS n)) : ∃ f : Port n → Fin n, ∀ γ : Cfg n, γ.blocks univ = G →
    ∃ τ : Equiv.Perm (Fin n), ∀ p, γ.f p = τ (f p) := by
  by_cases! h : ∀ γ : Cfg n, γ.blocks univ ≠ G
  --> h : ∀ (γ : Cfg n), γ.blocks univ ≠ G
  · exact ⟨fun p => p.1.1, fun γ e => (h γ e).elim⟩
  --> h : ∃ γ, γ.blocks univ = G
  obtain ⟨δ, rfl⟩ := h
  --> δ : Cfg n  ⊢ ∃ f, ∀ (γ : Cfg n), γ.blocks univ = δ.blocks univ → ∃ τ, ∀ (p : Port n), γ.f p = τ (f p)
  refine ⟨δ.f, fun γ e => ?_⟩
  --> γ : Cfg n;  e : γ.blocks univ = δ.blocks univ  ⊢ ∃ τ, ∀ (p : Port n), γ.f p = τ (δ.f p)
  have this (v) : ∃ u, γ.fib u = δ.fib v := by
    obtain ⟨p, rfl⟩ := δ.surj v
    --> p : Port n  ⊢ ∃ u, γ.fib u = δ.fib (δ.f p)
    obtain ⟨q, -, h⟩ := mem_image.1 (e.ge (mem_image_of_mem _ (mem_univ p)))
    --> q : Port n;  h : γ.fib (γ.f q) = δ.fib (δ.f p)
    exact ⟨_, h⟩
  choose τ h using this
  --> τ : Fin n → Fin n;  h : ∀ (v : Fin n), γ.fib (τ v) = δ.fib v
  have this (p) : γ.f p = τ (δ.f p) := by rw [← γ.mem_fib, h]; /-> ⊢ p ∈ δ.fib (δ.f p) -/ simp
  exact ⟨.ofBijective τ (Finite.surjective_iff_bijective.1 fun v => (γ.surj v).elim fun p hp => ⟨_, this p ▸ hp⟩), this⟩

lemma transfer (Q : Gr n → Prop) : (Pr (fun ω => Q (ofPerm ω)) * (n ! * (n * 2)! * 2 ^ (n * 2))) ^ 2 ≤
    #(parts univ (Q ·.gr)) * ∑ l : Port n → (Bool × Bool) × Bool × Bool,
      (#(parts univ fun γ => Sch γ (Prod.fst ∘ l) ∧ Sch γ (Prod.snd ∘ l)) : ℝ) := by
  classical
  choose f hf using exists_rep (n := n)
  --> f : Finset (Finset (Port n)) → Port n → Fin n
  --> hf : ∀ (G : Finset (Finset (Port n))) (γ : Cfg n), γ.blocks univ = G → ∃ τ, ∀ (p : Port n), γ.f p = τ (f G p)
  choose τ hτ using fun γ => hf _ γ rfl
  --> τ : Cfg n → Equiv.Perm (Fin n);  hτ : ∀ (γ : Cfg n) (p : Port n), γ.f p = (τ γ) (f (γ.blocks univ) p)
  let C (G) : Finset (Port n → Bool × Bool) := {χ | ∃ γ : Cfg n, γ.blocks univ = G ∧ Sch γ χ}
  have h1 : #(({ω | Q (ofPerm ω)} : Finset _) ×ˢ univ : Finset (Pres n)) ≤
      #((parts univ (Q ·.gr)).sigma C ×ˢ (univ : Finset (Equiv.Perm (Fin n)))) := by
    refine card_le_card_of_injOn (fun x => (⟨(presC x).blocks univ, fun p => (presE x p).2⟩, τ (presC x)))
      (fun x hx => ?_) fun x _ y _ e => presE_inj (Equiv.ext fun p => ?_)
    --> x : Problem.RegularGraph n × Equiv.Perm (Fin n × Bool) × (Fin n × Bool → Bool)
    --> hx : x ∈ ↑({ω | Q (ofPerm ω)} ×ˢ univ)
    --> ⊢ (fun x => (⟨(presC x).blocks univ, fun p => ((presE x) p).2⟩, τ (presC x))) x ∈ ↑…
    · refine mem_product.2 ⟨mem_sigma.2 ⟨mem_parts.2 ⟨_, by simpa [presC_gr] using hx, rfl⟩,
        mem_filter.2 ⟨mem_univ _, _, rfl, fun p => by simp [presE, opp],
          fun p q a b => (presE x).injective (Prod.ext a b)⟩⟩, mem_univ _⟩
    --> x : Problem.RegularGraph n × Equiv.Perm (Fin n × Bool) × (Fin n × Bool → Bool)
    --> x✝¹ : x ∈ ↑({ω | Q (ofPerm ω)} ×ˢ univ)
    --> y : Problem.RegularGraph n × Equiv.Perm (Fin n × Bool) × (Fin n × Bool → Bool)
    --> x✝ : y ∈ ↑({ω | Q (ofPerm ω)} ×ˢ univ)
    --> e : (fun x => (⟨(presC x).blocks univ, fun p => ((presE x) p).2⟩, τ (presC x))) x = (fun x => (⟨(presC x).blocks univ, fun p => ((presE x) p).2⟩, τ (presC x))) y
    --> p : Port n  ⊢ (presE x) p = (presE y) p
    · simp only [Prod.mk.injEq, Sigma.mk.injEq, heq_eq_eq] at e
      --> e : ((presC x).blocks univ = (presC y).blocks univ ∧ (fun p => ((presE x) p).2) = fun p => ((presE y) p).2) ∧ τ (presC x) = τ (presC y)
      refine Prod.ext (?_ : (presC x).f p = (presC y).f p) (congrFun e.1.2 p)
      --> ⊢ (presC x).f p = (presC y).f p
      rw [hτ, hτ, e.1.1, e.2]
  --> h1 : #({ω | Q (ofPerm ω)} ×ˢ univ) ≤ #((parts univ fun x => Q x.gr).sigma C ×ˢ univ)
  have h2 : #((parts univ (Q ·.gr)).sigma fun G => C G ×ˢ C G) ≤
      #(univ.sigma fun l => parts univ fun γ : Cfg n => Sch γ (Prod.fst ∘ l) ∧ Sch γ (Prod.snd ∘ l)) := by
    refine card_le_card_of_surjOn (fun x => ⟨x.2, Prod.fst ∘ x.1, Prod.snd ∘ x.1⟩) fun ⟨G, a, b⟩ h => ?_
    --> x✝ : (_ : Finset (Finset (Port n))) × (Port n → Bool × Bool) × (Port n → Bool × Bool)
    --> G : Finset (Finset (Port n));  a b : Port n → Bool × Bool
    --> h : ⟨G, (a, b)⟩ ∈ ↑((parts univ fun x => Q x.gr).sigma fun G => C G ×ˢ C G)
    --> ⊢ ⟨G, (a, b)⟩ ∈ (fun x => ⟨x.snd, (Prod.fst ∘ x.fst, Prod.snd ∘ x.fst)⟩) '' ↑…
    simp only [C, mem_coe, mem_sigma, mem_product, mem_filter_univ] at h
    --> h : (G ∈ parts univ fun x => Q x.gr) ∧ (∃ γ, γ.blocks univ = G ∧ Sch γ a) ∧ ∃ γ, γ.blocks univ = G ∧ Sch γ b
    obtain ⟨-, ⟨γ, e, h⟩, δ, e', h'⟩ := h
    --> γ : Cfg n;  e : γ.blocks univ = G;  h : Sch γ a;  δ : Cfg n;  e' : δ.blocks univ = G;  h' : Sch δ b
    refine ⟨⟨fun p => (a p, b p), G⟩, mem_sigma.2 ⟨mem_univ _, mem_parts.2 ⟨γ, ⟨h, h'.1, fun p q i => h'.2 p q ?_⟩, e⟩⟩, rfl⟩
    --> p q : Port n;  i : γ.f p = γ.f q  ⊢ δ.f p = δ.f q
    simpa [hτ, e, e'] using i
  simp only [card_product, card_sigma, card_univ, Fintype.card_prod, Fintype.card_perm, Fintype.card_fin,
    Fintype.card_bool, Fintype.card_fun, ← sq] at h1 h2
  --> h1 : #{ω | Q (ofPerm ω)} * ((n * 2)! * 2 ^ (n * 2)) ≤ (∑ a ∈ parts univ fun x => Q x.gr, #(C a)) * n !
  --> h2 : ∑ x ∈ parts univ fun x => Q x.gr, #(C x) ^ 2 ≤ ∑ a, #(parts univ fun γ => Sch γ (Prod.fst ∘ a) ∧ Sch γ (Prod.snd ∘ a))
  have h3 := sq_sum_le_card_mul_sum_sq.trans (Nat.mul_le_mul_left _ h2)
  --> h3 : (∑ i ∈ parts univ fun x => Q x.gr, #(C i)) ^ 2 ≤ ↑(#(parts univ fun x => Q x.gr)) * ∑ a, #(parts univ fun γ => Sch γ (Prod.fst ∘ a) ∧ Sch γ (Prod.snd ∘ a))
  rify at h1 h3
  --> h1 : ↑(#{ω | Q (ofPerm ω)}) * (↑(n * 2)! * 2 ^ (n * 2)) ≤ (∑ x ∈ parts univ fun x => Q x.gr, ↑(#(C x))) * ↑n !
  --> h3 : (∑ x ∈ parts univ fun x => Q x.gr, ↑(#(C x))) ^ 2 ≤ ↑(#(parts univ fun x => Q x.gr)) * ∑ x, ↑(#(parts univ fun γ => Sch γ (Prod.fst ∘ x) ∧ Sch γ (Prod.snd ∘ x)))
  refine le_trans ?_ h3
  --> ⊢ … ≤ (∑ x ∈ parts univ fun x => Q x.gr, ↑(#(C x))) ^ 2
  rw [← div_le_iff₀ (by positivity)] at h1
  --> h1 : ↑(#{ω | Q (ofPerm ω)}) * (↑(n * 2)! * 2 ^ (n * 2)) / ↑n ! ≤ ∑ x ∈ parts univ fun x => Q x.gr, ↑(#(C x))
  grw [← h1]
  --> ⊢ … ≤ (↑(#{ω | Q (ofPerm ω)}) * (↑(n * 2)! * 2 ^ (n * 2)) / ↑n !) ^ 2
  apply le_of_eq; simp only [Pr, Fintype.card_prod, Fintype.card_perm, Fintype.card_fin]; push_cast; /-> ⊢ (↑(#{x | Q (ofPerm x)}) / (↑n ! * ↑n !) * (↑n ! * ↑(n * 2)! * 2 ^ (n * 2))) ^ 2 = (↑(#{x | Q (ofPerm x)}) * (↑(n * 2)! * 2 ^ (n * 2)) / ↑n !) ^ 2 -/ field_simp

/-- The entropy below which a structure is rare. -/
noncomputable def s0 : ℝ := log (2 / 3) - 1

lemma rare_of_NN {Q : ∀ n, Gr n → Prop}
    (h : ∀ᶠ n : ℕ in atTop, NN univ (Q n ·.gr) ≤ exp (n * (s0 - 4 * eps + (xl 4 / 2 + eps)))) : Rare Q := by
  intro ε hε
  --> ε : ℝ;  hε : ε > 0  ⊢ ∀ᶠ (n : ℕ) in atTop, (Pr fun «π» => Q n (ofPerm «π»)) ≤ ε
  filter_upwards [h, second_moment, eventually_gt_atTop 0, ev_le_mul (-2 * log ε) eps_pos] with n h1 h2 hn h3
  --> n : ℕ;  h1 : (NN univ fun x => Q n x.gr) ≤ rexp (↑n * (s0 - 4 * eps + (xl 4 / 2 + eps)))
  --> h2 : (∑ l, NN univ fun γ => Sch γ (Prod.fst ∘ l) ∧ Sch γ (Prod.snd ∘ l)) ≤ rexp (↑n * (eps - log (2 / 3) - 1 + (xl 4 / 2 + eps)))
  --> hn : 0 < n;  h3 : -2 * log ε ≤ ↑n * eps
  simp only [NN, ← sum_div, div_le_iff₀ (exp_pos _), ← exp_add, card_univ, card_port] at h1 h2
  --> h1 : ↑(#(parts univ fun x => Q n x.gr)) ≤ rexp (↑n * (s0 - 4 * eps + (xl 4 / 2 + eps)) + 3 / 4 * ↑(4 * n) * log ↑n)
  --> h2 : ∑ i, ↑(#(parts univ fun γ => Sch γ (Prod.fst ∘ i) ∧ Sch γ (Prod.snd ∘ i))) ≤ rexp (↑n * … + 3 / 4 * ↑(4 * n) * log ↑n)
  refine le_of_mul_le_mul_right (le_of_sq_le_sq ((transfer _).trans ?_) (by positivity)) (by positivity)
  --> ⊢ ↑(#(parts univ fun x => Q n x.gr)) * ∑ l, ↑(#(parts univ fun γ => Sch γ (Prod.fst ∘ l) ∧ Sch γ (Prod.snd ∘ l))) ≤ (ε * (↑n ! * ↑(n * 2)! * 2 ^ (n * 2))) ^ 2
  grw [h1, h2, ← exp_add, ← le_log_iff_exp_le (by positivity)]
  --> ⊢ ↑n * (s0 - 4 * eps + (xl 4 / 2 + eps)) + 3 / 4 * ↑(4 * n) * log ↑n + (↑n * (eps - log (2 / 3) - 1 + (xl 4 / 2 + eps)) + 3 / 4 * ↑(4 * n) * log ↑n) ≤ log (… ^ 2)
  simp (disch := positivity) only [log_pow, log_mul]
  --> ⊢ … ≤ ↑2 * (log ε + (log ↑n ! + log ↑(n * 2)! + ↑(n * 2) * log 2))
  grw [← xl_le_log_fact, ← xl_le_log_fact]
  --> ⊢ … ≤ ↑2 * (log ε + (xl ↑n + xl ↑(n * 2) + ↑(n * 2) * log 2))
  simp (disch := positivity) only [xl, s0, Nat.cast_mul, Nat.cast_ofNat, log_mul, log_div, log_four_eq]
  --> ⊢ ↑n * (log 2 - log 3 - 1 - 4 * eps + ((4 * (2 * log 2) - 4) / 2 + eps)) + 3 / 4 * (4 * ↑n) * log ↑n + (↑n * (eps - (log 2 - log 3) - 1 + ((4 * (2 * log 2) - 4) / 2 + eps)) + 3 / 4 * (4 * ↑n) * log ↑n) ≤ 2 * (log ε + (↑n * log ↑n - ↑n + (↑n * 2 * (log ↑n + log 2) - ↑n * 2) + ↑n * 2 * log 2))
  linarith

lemma rare_of_labels {Λ : Type*} [Fintype Λ] [DecidableEq Λ] {Q : ∀ n, Gr n → Prop} (σ : Λ → Λ)
    (h : ∀ᶠ n : ℕ in atTop, ∃ W : (Port n → Λ) → Cfg n → Prop, (∀ γ, Q n γ.gr → ∃ l, W l γ) ∧
      ∀ l γ, W l γ → (∀ p, l (opp p) = σ (l p)) ∧
        NN univ (W l) ≤ exp (n * (s0 - 4 * eps + (∑ a, xl (cnt l univ a / n)) / 2))) : Rare Q := by
  apply rare_of_NN
  --> ⊢ ∀ᶠ (n : ℕ) in atTop, (NN univ fun x => Q n x.gr) ≤ rexp (↑n * (s0 - 4 * eps + (xl 4 / 2 + eps)))
  filter_upwards [h, union_labels Λ] with n ⟨W, h1, h2⟩ hu
  --> n : ℕ;  W : (Port n → Λ) → Cfg n → Prop;  h1 : ∀ (γ : Cfg n), Q n γ.gr → ∃ l, W l γ
  --> h2 : ∀ (l : Port n → Λ) (γ : Cfg n), W l γ → (∀ (p : Port n), l (opp p) = σ (l p)) ∧ NN univ (W l) ≤ rexp (↑n * (s0 - 4 * eps + (∑ a, xl (↑(cnt l univ a) / ↑n)) / 2))
  --> hu : ∀ (σ : Λ → Λ) (W : (Port n → Λ) → Cfg n → Prop) (s : ℝ), (∀ (l : Port n → Λ) (γ : Cfg n), W l γ → (∀ (p : Port n), l (opp p) = σ (l p)) ∧ NN univ (W l) ≤ rexp (↑n * (s + (∑ a, xl (↑(cnt l univ a) / ↑n)) / 2))) → ∑ l, NN univ (W l) ≤ rexp (↑n * (s + (xl 4 / 2 + eps)))
  exact (NN_union univ W (by simpa using h1)).trans (hu σ W _ h2)

/-- The union bound over sets of ports. -/
lemma rare_of_sets {Q : ∀ n, Gr n → VS n → Prop}
    (h : ∀ᶠ n : ℕ in atTop, ∀ P : PS n, NN univ (fun γ => ∃ A, γ.ports A = P ∧ Q n γ.gr A) ≤
      exp (n * (s0 - 4 * eps + (xl (#(inn P) / n) / 2 + xl (#(inn Pᶜ) / n) / 2 + xl (#(bd P) / n))))) :
    Rare fun n G => ∃ A, Q n G A := by
  apply rare_of_labels (Λ := Bool × Bool) Prod.swap
  --> ⊢ ∀ᶠ (n : ℕ) in atTop, ∃ W, (∀ (γ : Cfg n), (∃ A, Q n γ.gr A) → ∃ l, W l γ) ∧ ∀ (l : Port n → Bool × Bool) (γ : Cfg n), W l γ → (∀ (p : Port n), l (opp p) = (l p).swap) ∧ NN univ (W l) ≤ rexp (↑n * (s0 - 4 * eps + (∑ a, xl (↑(cnt l univ a) / ↑n)) / 2))
  filter_upwards [h] with n h
  --> n : ℕ
  --> h : ∀ (P : Finset (Port n)), (NN univ fun γ => ∃ A, γ.ports A = P ∧ Q n γ.gr A) ≤ rexp (↑n * (s0 - 4 * eps + (xl (↑(#(inn P)) / ↑n) / 2 + xl (↑(#(inn Pᶜ)) / ↑n) / 2 + xl (↑(#(bd P)) / ↑n))))
  refine ⟨fun l γ => ∃ A, l = (fun p => (decide (p ∈ γ.ports A), decide (opp p ∈ γ.ports A))) ∧ Q n γ.gr A,
    fun γ ⟨A, q⟩ => ⟨_, A, rfl, q⟩, ?_⟩
  --> ⊢ ∀ (l : Port n → Bool × Bool) (γ : Cfg n), (fun l γ => ∃ A, (l = fun p => (decide (p ∈ γ.ports A), decide (opp p ∈ γ.ports A))) ∧ Q n γ.gr A) l γ → … ∧ NN univ ((fun l γ => ∃ A, (l = fun p => (decide (p ∈ γ.ports A), decide (opp p ∈ γ.ports A))) ∧ Q n γ.gr A) l) ≤ …
  rintro _ γ ⟨A, rfl, -⟩
  --> γ : Cfg n;  A : Finset (Fin n)
  --> ⊢ (∀ (p : Port n), (fun p => …) (opp p) = ((fun p => …) p).swap) ∧ NN univ ((fun l γ => ∃ A, (l = fun p => (decide (p ∈ γ.ports A), decide (opp p ∈ γ.ports A))) ∧ Q n γ.gr A) fun p => (decide (p ∈ γ.ports A), decide (opp p ∈ γ.ports A))) ≤ rexp (↑n * (s0 - 4 * eps + (∑ a, xl (↑(cnt (fun p => (decide (p ∈ γ.ports A), decide (opp p ∈ γ.ports A))) univ a) / ↑n)) / 2))
  generalize γ.ports A = P
  --> P : Finset (Port n)
  --> ⊢ (∀ (p : Port n), (fun p => (decide (p ∈ P), decide (opp p ∈ P))) (opp p) = ((fun p => (decide (p ∈ P), decide (opp p ∈ P))) p).swap) ∧ NN univ (… fun p => (decide (p ∈ P), decide (opp p ∈ P))) ≤ rexp (↑n * (s0 - 4 * eps + (∑ a, xl (↑(cnt (fun p => (decide (p ∈ P), decide (opp p ∈ P))) univ a) / ↑n)) / 2))
  refine ⟨by simp, le_trans (NN_mono ?_) ((h P).trans (le_of_eq ?_))⟩
  --> ⊢ ∀ (γ : Cfg n), … … γ → ∃ A, γ.ports A = P ∧ Q n γ.gr A
  · refine fun γ ⟨A, e, q⟩ => ⟨A, ?_, q⟩
    --> x✝ : (fun l γ => ∃ A, (l = fun p => (decide (p ∈ γ.ports A), decide (opp p ∈ γ.ports A))) ∧ Q n γ.gr A) (fun p => (decide (p ∈ P), decide (opp p ∈ P))) γ
    --> e : (fun p => (decide (p ∈ P), decide (opp p ∈ P))) = fun p => (decide (p ∈ γ.ports A), decide (opp p ∈ γ.ports A))
    --> q : Q n γ.gr A  ⊢ γ.ports A = P
    ext p; /-> p : Port n  ⊢ p ∈ γ.ports A ↔ p ∈ P -/ simpa using (congrArg (fun f => (f p).1) e).symm
  --> ⊢ rexp (↑n * (s0 - 4 * eps + (xl (↑(#(inn P)) / ↑n) / 2 + xl (↑(#(inn Pᶜ)) / ↑n) / 2 + xl (↑(#(bd P)) / ↑n)))) = …
  · set l := fun p => (decide (p ∈ P), decide (opp p ∈ P)) with hl
    --> ⊢ … = rexp (↑n * (s0 - 4 * eps + (∑ a, xl (↑(cnt l univ a) / ↑n)) / 2))
    have e : cnt l univ (true, true) = #(inn P) ∧ cnt l univ (true, false) = #(bd P) ∧
        cnt l univ (false, true) = #(bd Pᶜ) ∧ cnt l univ (false, false) = #(inn Pᶜ) := by
      and_intros <;> exact congrArg card (by ext; simp [hl])
    simp only [Fintype.sum_prod_type, Fintype.sum_bool, e, card_bd_compl]
    --> ⊢ … = rexp (↑n * (s0 - 4 * eps + (xl (↑(#(inn P)) / ↑n) + xl (↑(#(bd P)) / ↑n) + (xl (↑(#(bd P)) / ↑n) + xl (↑(#(inn Pᶜ)) / ↑n))) / 2))
    ring_nf

end CS

end

section -- C.Slab


/-! Counting approximate cores, and sets that peel to one with almost no change of the cut. -/
namespace CS
open Finset Real Filter
open scoped Nat

variable {n : ℕ}

def Gr.unst (G : Gr n) (S : VS n) : ℕ := #{v ∈ S | G.deg S v ≤ 2}

lemma Gr.cut_erase (G : Gr n) {S : VS n} {v} (h : v ∈ S) :
    G.cut (S.erase v) + 4 + G.m v v = G.cut S + 2 * G.deg S v := by
  have h1 := G.cut_insert (notMem_erase v S)
  --> h1 : G.cut (insert v (S.erase v)) + 2 * G.deg (S.erase v) v + G.m v v = G.cut (S.erase v) + 4
  have h2 : _ + G.deg (S.erase v) v = G.deg S v := add_sum_erase S _ h
  --> h2 : G.m v v + G.deg (S.erase v) v = G.deg S v
  rw [insert_erase h] at h1; /-> h1 : G.cut S + 2 * G.deg (S.erase v) v + G.m v v = G.cut (S.erase v) + 4 -/ omega

namespace Gr.Peels
variable {G : Gr n} {S T U : VS n}

lemma mono (h : G.Peels S T) (s : U ⊆ S) : G.Peels U T := fun V hV => h V (hV.trans s)

lemma step (h : G.Peels S T) (s : ¬S ⊆ T) : ∃ v ∈ S, v ∉ T ∧ G.deg S v < 3 := by
  by_contra! c; /-> c : ∀ v ∈ S, v ∉ T → 3 ≤ G.deg S v  ⊢ False -/ exact s (h S subset_rfl c)

lemma cut_le (h : G.Peels S T) (s : T ⊆ S) : G.cut T ≤ G.cut S := by
  induction S using Finset.strongInduction with | H S ih
  --> ih : ∀ t ⊂ S, G.Peels t T → T ⊆ t → G.cut T ≤ G.cut t
  by_cases e : S ⊆ T
  --> e : S ⊆ T
  · rw [s.antisymm e]
  --> e : ¬S ⊆ T
  obtain ⟨v, a, b, c⟩ := h.step e
  --> v : Fin n;  a : v ∈ S;  b : v ∉ T;  c : G.deg S v < 3
  have := ih _ (erase_ssubset a) (h.mono (erase_subset _ _)) (subset_erase.2 ⟨s, b⟩)
  --> this : G.cut T ≤ G.cut (S.erase v)
  have := G.cut_erase a
  --> this : G.cut (S.erase v) + 4 + G.m v v = G.cut S + 2 * G.deg S v
  omega

end Gr.Peels

noncomputable def coreZ (δ x z : ℝ) : ℝ := z ^ 4 / 24 + x * z ^ 3 / 6 + δ * (x ^ 2 * (x ^ 2 / 24 + x * z / 6 + z ^ 2 / 4) - log δ)

lemma core_count : ∀ᶠ n : ℕ in atTop, ∀ (P : PS n) (Q : Cfg n → Prop) (δ x z : ℝ), 0 < δ → δ ≤ 1 → 0 < x → 0 < z →
    (∀ γ, Q γ → ∃ S, γ.ports S = P ∧ γ.gr.unst S ≤ n * δ) →
    NN P Q ≤ exp (n * (coreZ δ x z + (xl (#(bd P) / n) - #(bd P) / n * log x) +
      (xl (#(inn P) / n) - #(inn P) / n * log z) + eps)) := by
  filter_upwards [static Bool] with n hs P Q δ x z h0 h1 hx hz h
  --> n : ℕ
  --> hs : ∀ (P : Finset (Port n)) (Q : Cfg n → Prop) (l : Port n → Bool) (z : Bool → ℝ) (g : Multiset Bool → ℝ) (c : ℝ), (∀ (a : Bool), 0 ≤ z a) → (∀ (m : Multiset Bool), 0 ≤ g m) → (∀ p ∈ P, 0 < z (l p)) → (∀ (γ : Cfg n), Q γ → ∃ S, γ.ports S = P ∧ 1 ≤ rexp (↑n * c) * ∏ v ∈ S, g (Multiset.map l (γ.fib v).val)) → NN P Q ≤ rexp (↑n * (c + DD univ z 4 g / 24 + ∑ a, (xl (↑(cnt l P a) / ↑n) - ↑(cnt l P a) / ↑n * log (z a)) + eps))
  --> P : Finset (Port n);  Q : Cfg n → Prop;  δ x z : ℝ;  h0 : 0 < δ;  h1 : δ ≤ 1;  hx : 0 < x;  hz : 0 < z
  --> h : ∀ (γ : Cfg n), Q γ → ∃ S, γ.ports S = P ∧ ↑(γ.gr.unst S) ≤ ↑n * δ
  grw [hs P Q (fun p => opp p ∈ P) (fun a => if a then z else x) (fun m => if m.count true ≤ 2 then δ else 1)
    (-(δ * log δ)) (fun _ => by positivity) (fun _ => by positivity) fun _ _ => by positivity]
  --> ⊢ rexp (↑n * (-(δ * log δ) + (DD univ (fun a => if a = true then z else x) 4 fun m => if Multiset.count true m ≤ 2 then δ else 1) / 24 + ∑ a, (xl (↑(cnt (fun p => decide (opp p ∈ P)) P a) / ↑n) - ↑(cnt (fun p => decide (opp p ∈ P)) P a) / ↑n * log (if a = true then z else x)) + eps)) ≤ …
  · gcongr exp (n * (?_ + _))
    --> ⊢ -(δ * log δ) + (DD univ (fun a => if a = true then z else x) 4 fun m => if Multiset.count true m ≤ 2 then δ else 1) / 24 + ∑ a, (xl (↑(cnt (fun p => decide (opp p ∈ P)) P a) / ↑n) - ↑(cnt (fun p => decide (opp p ∈ P)) P a) / ↑n * log (if a = true then z else x)) ≤ coreZ δ x z + (xl (↑(#(bd P)) / ↑n) - ↑(#(bd P)) / ↑n * log x) + (xl (↑(#(inn P)) / ↑n) - ↑(#(inn P)) / ↑n * log z)
    simp [DD, cnt, coreZ, inn, bd]
    linarith
  --> ⊢ ∀ (γ : Cfg n), Q γ → ∃ S, γ.ports S = P ∧ 1 ≤ rexp (↑n * -(δ * log δ)) * ∏ v ∈ S, if Multiset.count true (Multiset.map (fun p => decide (opp p ∈ P)) (γ.fib v).val) ≤ 2 then δ else 1
  · intro γ q
    --> γ : Cfg n;  q : Q γ
    obtain ⟨S, rfl, u⟩ := h γ q
    --> S : Finset (Fin n);  u : ↑(γ.gr.unst S) ≤ ↑n * δ
    --> h : ∀ (γ_1 : Cfg n), Q γ_1 → ∃ S_1, γ_1.ports S_1 = γ.ports S ∧ ↑(γ_1.gr.unst S_1) ≤ ↑n * δ
    --> ⊢ ∃ S_1, γ.ports S_1 = γ.ports S ∧ 1 ≤ rexp (↑n * -(δ * log δ)) * ∏ v ∈ S_1, if Multiset.count true (Multiset.map (fun p => decide (opp p ∈ γ.ports S)) (γ.fib v).val) ≤ 2 then δ else 1
    have e (v) : ((γ.fib v).val.map fun p => decide (opp p ∈ γ.ports S)).count true = γ.gr.deg S v := by
      rw [Multiset.count_map, ← filter_val, ← card_def, γ.deg_eq]; /-> ⊢ #({a ∈ γ.fib v | true = decide (opp a ∈ γ.ports S)}) = #({p ∈ γ.fib v | γ.f (opp p) ∈ S}) -/ simp
    refine ⟨S, rfl, ?_⟩
    --> ⊢ 1 ≤ rexp (↑n * -(δ * log δ)) * ∏ v ∈ S, …
    simp only [e, ← prod_filter, prod_const]
    --> ⊢ 1 ≤ rexp (↑n * -(δ * log δ)) * δ ^ #({a ∈ S | γ.gr.deg S a ≤ 2})
    rw [← log_nonneg_iff (by positivity), log_mul (by positivity) (by positivity), log_exp, log_pow, ← Gr.unst]
    --> ⊢ 0 ≤ ↑n * -(δ * log δ) + ↑(γ.gr.unst S) * log δ
    nlinarith [log_nonpos h0.le h1]

def SlabQ (F : Cfg n → VS n → Prop) (D : ℕ) (P K : PS n) (γ : Cfg n) : Prop :=
  ∃ S T, γ.ports S = P ∧ T ⊆ S ∧ γ.gr.Peels S T ∧ F γ T ∧ #(bd P) ≤ D ∧ K ⊆ bd P ∧
    ∀ p ∈ K, ∀ q ∈ K, γ.f p = γ.f q → γ.f p ∉ T → p = q

lemma slab_step (hn : 0 < n) (F D) {P K : PS n} {p} (hp : p ∈ bd P) (hK : p ∉ K) :
    NN P (SlabQ F D P K) ≤ NN P (SlabQ F D P (insert p K)) + (∑ q ∈ K, ∑ T ∈ ((P.erase p).erase q).powersetCard 2,
      NN ((P.erase p).erase q \ T) (SlabQ F D ((P.erase p).erase q \ T) (K.erase q \ T))) / n ^ 3 := by
  grw [NN_or (SlabQ F D P (insert p K)) (fun γ => SlabQ F D P K γ ∧ ¬SlabQ F D P (insert p K) γ) (by grind)]
  --> ⊢ (NN P (SlabQ F D P (insert p K)) + NN P fun γ => SlabQ F D P K γ ∧ ¬SlabQ F D P (insert p K) γ) ≤ …
  have e (q T) : (P.erase p).erase q \ T = P \ insert p (insert q T) := by grind
  simp only [e, sum_sigma', add_le_add_iff_left]
  --> ⊢ (NN P …) ≤ (∑ x ∈ K.sigma fun a => powersetCard 2 ((P.erase p).erase a), NN (P \ insert p (insert x.fst x.snd)) (SlabQ F D (P \ insert p (insert x.fst x.snd)) (K.erase x.fst \ x.snd))) / ↑n ^ 3
  clear e
  refine NN_branch hn _ _ _ ?_
  --> ⊢ ∀ (γ : Cfg n), … → ∃ i ∈ …, ∃ v, γ.fib v = insert p (insert i.fst i.snd) ∧ insert p (insert i.fst i.snd) ⊆ P ∧ SlabQ F D (P \ insert p (insert i.fst i.snd)) (K.erase i.fst \ i.snd) γ
  rintro γ ⟨⟨S, T, rfl, h1, h2, h3, h4, h5, h6⟩, h⟩
  --> γ : Cfg n;  S T : Finset (Fin n);  hp : p ∈ bd (γ.ports S);  h : ¬SlabQ F D (γ.ports S) (insert p K) γ
  --> h1 : T ⊆ S;  h2 : γ.gr.Peels S T;  h3 : F γ T;  h4 : #(bd (γ.ports S)) ≤ D;  h5 : K ⊆ bd (γ.ports S)
  --> h6 : ∀ p ∈ K, ∀ q ∈ K, γ.f p = γ.f q → γ.f p ∉ T → p = q
  --> ⊢ ∃ i ∈ K.sigma fun a => powersetCard 2 (((γ.ports S).erase p).erase a), ∃ v, … ∧ insert p (insert i.fst i.snd) ⊆ γ.ports S ∧ SlabQ F D (γ.ports S \ insert p (insert i.fst i.snd)) (K.erase i.fst \ i.snd) γ
  obtain ⟨q, hq, e, hT⟩ : ∃ q ∈ K, γ.f q = γ.f p ∧ γ.f p ∉ T := by
    by_contra c
    --> c : ¬∃ q ∈ K, γ.f q = γ.f p ∧ γ.f p ∉ T  ⊢ False
    exact h ⟨S, T, rfl, h1, h2, h3, h4, insert_subset hp h5, by grind⟩
  have hq' := h5 hq
  --> hq' : q ∈ bd (γ.ports S)
  have ne : q ≠ p := by grind
  have hS : γ.f p ∈ S := by grind
  have e2 : insert p (insert q (((γ.fib (γ.f p)).erase p).erase q)) = γ.fib (γ.f p) := by grind
  refine ⟨⟨q, ((γ.fib (γ.f p)).erase p).erase q⟩, mem_sigma.2 ⟨hq, mem_powersetCard.2 ⟨by grind, by simp [e, ne]⟩⟩,
    _, e2.symm, ?_⟩
  --> ⊢ insert p (insert ⟨q, ((γ.fib (γ.f p)).erase p).erase q⟩.fst ⟨q, ((γ.fib (γ.f p)).erase p).erase q⟩.snd) ⊆ γ.ports S ∧ SlabQ F D (γ.ports S \ insert p (insert ⟨q, ((γ.fib (γ.f p)).erase p).erase q⟩.fst ⟨q, ((γ.fib (γ.f p)).erase p).erase q⟩.snd)) (K.erase ⟨q, ((γ.fib (γ.f p)).erase p).erase q⟩.fst \ ⟨q, ((γ.fib (γ.f p)).erase p).erase q⟩.snd) γ
  simp only [e2]
  --> ⊢ γ.fib (γ.f p) ⊆ γ.ports S ∧ SlabQ F D (γ.ports S \ γ.fib (γ.f p)) (K.erase q \ ((γ.fib (γ.f p)).erase p).erase q) γ
  refine ⟨by grind, _, T, γ.ports_erase _ _, subset_erase.2 ⟨h1, hT⟩, h2.mono (erase_subset _ _), h3, ?_, ?_, by grind⟩
  --> ⊢ #(bd (γ.ports S \ γ.fib (γ.f p))) ≤ D
  · have : 1 < γ.gr.deg Sᶜ (γ.f p) := by
      rw [γ.deg_eq]; /-> ⊢ 1 < #({p ∈ γ.fib (γ.f p) | γ.f (opp p) ∈ Sᶜ}) -/ exact one_lt_card.2 ⟨q, by simp [e]; grind, p, by simp; grind, ne⟩
    have := γ.gr.deg_compl S (γ.f p)
    --> this : γ.gr.deg S (γ.f p) + γ.gr.deg Sᶜ (γ.f p) = 4
    have := γ.gr.cut_erase hS
    --> this : γ.gr.cut (S.erase (γ.f p)) + 4 + γ.gr.m (γ.f p) (γ.f p) = γ.gr.cut S + 2 * γ.gr.deg S (γ.f p)
    simp only [← γ.ports_erase, γ.card_bd] at h4 ⊢
    --> h4 : γ.gr.cut S ≤ D  ⊢ γ.gr.cut (S.erase (γ.f p)) ≤ D
    omega
  --> ⊢ K.erase q \ ((γ.fib (γ.f p)).erase p).erase q ⊆ bd (γ.ports S \ γ.fib (γ.f p))
  · intro r hr
    --> r : Port n;  hr : r ∈ K.erase q \ ((γ.fib (γ.f p)).erase p).erase q
    --> ⊢ r ∈ bd (γ.ports S \ γ.fib (γ.f p))
    have := h6 q hq r
    --> this : r ∈ K → γ.f q = γ.f r → γ.f q ∉ T → q = r
    have := @h5 r
    --> this : r ∈ K → r ∈ bd (γ.ports S)
    clear h6 h5 e2; grind

lemma erase_bd {P : PS n} {p} (h : p ∈ bd P) : inn (P.erase p) = inn P ∧ #(bd P) = #(bd (P.erase p)) + 1 :=
  ⟨by grind, by rw [← card_erase_add_one h]; congr 2; /-> ⊢ (bd P).erase p = bd (P.erase p) -/ grind⟩

lemma erase_inn {P : PS n} {p} (h : p ∈ inn P) :
    #(inn P) = #(inn (P.erase p)) + 2 ∧ #(bd (P.erase p)) = #(bd P) + 1 := by
  rw [show inn P = insert p (insert (opp p) (inn (P.erase p))) by grind,
    show bd (P.erase p) = insert (opp p) (bd P) by grind]
  --> ⊢ #(insert p (insert (opp p) (inn (P.erase p)))) = #(inn (P.erase p)) + 2 ∧ #(insert (opp p) (bd P)) = #(bd P) + 1
  simp [(mem_inn.1 h).1, (opp_ne p).symm]

lemma slab_abs (hn : 0 < n) (F D) {Φ R : ℕ → ℝ} {w ζ : ℝ} (hw : 0 < w) (hζ : 0 < ζ) (Φ0 : ∀ k, 0 ≤ Φ k)
    (R0 : ∀ k, 0 ≤ R k) (Φ1 : ∀ k : ℕ, (k + 2) * Φ k ≤ n * w * Φ (k + 2)) (R1 : ∀ k, R k ≤ 2 * R (k + 1))
    (R2 : ∀ k < D, R (k + 1) + k * ((w + 8 / ζ ^ 2) ^ 2 / 2 / n) * R (k - 1) ≤ R k) (R3 : Antitone R)
    (fin : ∀ P : PS n, NN P (fun γ => ∃ T, γ.ports T = P ∧ F γ T) ≤ Φ #(inn P) * ζ ^ #(bd P) * R D) (P K : PS n) :
    NN P (SlabQ F D P K) ≤ Φ #(inn P) * ζ ^ #(bd P) * R #K := by
  let Ψ (P K : PS n) := Φ #(inn P) * ζ ^ #(bd P) * R #K
  have Ψ0 (P K) : 0 ≤ Ψ P K := by have := Φ0 #(inn P); have := R0 #K; /-> this✝ : 0 ≤ Φ #(inn P);  this : 0 ≤ R #K -/ positivity
  have sub {P K : PS n} (h : K ⊆ bd P) (p) : K.erase p ⊆ bd (P.erase p) := fun q hq => by
    --> h : K ⊆ bd P;  p q : Port n;  hq : q ∈ K.erase p  ⊢ q ∈ bd (P.erase p)
    have := h (mem_of_mem_erase hq); simp_all only [mem_bd, mem_erase]; /-> hq : q ≠ p ∧ q ∈ K;  this : q ∈ P ∧ opp q ∉ P  ⊢ (q ≠ p ∧ True) ∧ ¬(opp q ≠ p ∧ False) -/ tauto
  have one {P K : PS n} (h : K ⊆ bd P) : ∑ r ∈ P, Ψ (P.erase r) (K.erase r) ≤ n * ζ * (w + 8 / ζ ^ 2) * Ψ P K := by
    have := Φ0 #(inn P); have := R0 #K
    --> this✝ : 0 ≤ Φ #(inn P);  this : 0 ≤ R #K
    have a : ∑ r ∈ inn P, Ψ (P.erase r) (K.erase r) ≤ ∑ r ∈ inn P, n * w * ζ * Ψ P K / #(inn P) := by
      refine sum_le_sum fun r hr => ?_
      --> r : Port n;  hr : r ∈ inn P  ⊢ Ψ (P.erase r) (K.erase r) ≤ ↑n * w * ζ * Ψ P K / ↑(#(inn P))
      simp only [Ψ, erase_inn hr, erase_eq_of_notMem fun c => (mem_bd.1 (h c)).2 (mem_inn.1 hr).2]
      --> ⊢ Φ #(inn (P.erase r)) * ζ ^ (#(bd P) + 1) * R #K ≤ ↑n * w * ζ * (Φ (#(inn (P.erase r)) + 2) * ζ ^ #(bd P) * R #K) / ↑(#(inn (P.erase r)) + 2)
      rw [le_div_iff₀ (by positivity)]; push_cast
      --> ⊢ … * (↑(#(inn (P.erase r))) + 2) ≤ …
      linear_combination (ζ ^ (#(bd P) + 1) * R #K) * Φ1 (inn (P.erase r)).card
    have b : ∑ r ∈ bd P, Ψ (P.erase r) (K.erase r) ≤ ∑ r ∈ bd P, 2 / ζ * Ψ P K := by
      refine sum_le_sum fun r hr => ?_
      --> r : Port n;  hr : r ∈ bd P  ⊢ Ψ (P.erase r) (K.erase r) ≤ 2 / ζ * Ψ P K
      have : R #(K.erase r) ≤ 2 * R #K := by
        by_cases c : r ∈ K
        --> c : r ∈ K
        · exact card_erase_add_one c ▸ R1 _
        --> c : r ∉ K
        · rw [erase_eq_of_notMem c]; /-> ⊢ R #K ≤ 2 * R #K -/ linarith
      simp only [Ψ, erase_bd hr]
      --> ⊢ Φ #(inn P) * ζ ^ #(bd (P.erase r)) * R #(K.erase r) ≤ 2 / ζ * (Φ #(inn P) * ζ ^ (#(bd (P.erase r)) + 1) * R #K)
      grw [this]; apply le_of_eq; field_simp; /-> ⊢ Φ #(inn P) * ζ ^ #(bd (P.erase r)) * R #K * ζ = Φ #(inn P) * R #K * ζ ^ (#(bd (P.erase r)) + 1) -/ ring
    rw [sum_const, nsmul_eq_mul] at a b
    --> a : ∑ r ∈ inn P, Ψ (P.erase r) (K.erase r) ≤ ↑(#(inn P)) * (↑n * w * ζ * Ψ P K / ↑(#(inn P)))
    --> b : ∑ r ∈ bd P, Ψ (P.erase r) (K.erase r) ≤ ↑(#(bd P)) * (2 / ζ * Ψ P K)
    grw [← sum_filter_add_sum_filter_not P (opp · ∈ P), ← inn, ← bd, a, b, mul_div_left_comm, div_self_le_one,
      card_ps (bd P)]
    --> ⊢ ↑n * w * ζ * Ψ P K * 1 + ↑(4 * n) * (2 / ζ * Ψ P K) ≤ ↑n * ζ * (w + 8 / ζ ^ 2) * Ψ P K
    apply le_of_eq; push_cast; field_simp; /-> ⊢ Ψ P K * (w * ζ ^ 2 + 4 * 2) = Ψ P K * (w * ζ ^ 2 + 8) -/ ring
  have two {P K : PS n} (h : K ⊆ bd P) :
      ∑ T ∈ P.powersetCard 2, Ψ (P \ T) (K \ T) ≤ (n * ζ * (w + 8 / ζ ^ 2)) ^ 2 / 2 * Ψ P K := by
    have := (sum_pc_succ P 1 fun T => Ψ (P \ T) (K \ T)).le
    --> this : (↑1 + 1) * ∑ T ∈ powersetCard (1 + 1) P, Ψ (P \ T) (K \ T) ≤ ∑ p ∈ P, ∑ T ∈ powersetCard 1 (P.erase p), Ψ (P \ insert p T) (K \ insert p T)
    simp only [powersetCard_one, sum_map, Function.Embedding.coeFn_mk, sdiff_insert, sdiff_singleton_eq_erase] at this
    --> this : … ≤ ∑ x ∈ P, ∑ x_1 ∈ P.erase x, Ψ ((P.erase x_1).erase x) ((K.erase x_1).erase x)
    conv_rhs at this => enter [2, p, 2, q]; rw [erase_right_comm, erase_right_comm (s := K)]
    --> this : … ≤ ∑ p ∈ P, ∑ q ∈ P.erase p, Ψ ((P.erase p).erase q) ((K.erase p).erase q)
    grw [sum_le_sum fun p _ => one (sub h p), ← mul_sum, one h] at this
    --> this : … ≤ ↑n * ζ * (w + 8 / ζ ^ 2) * (↑n * ζ * (w + 8 / ζ ^ 2) * Ψ P K)
    push_cast at this; /-> this : (1 + 1) * ∑ T ∈ powersetCard 2 P, Ψ (P \ T) (K \ T) ≤ … -/ linarith
  change _ ≤ Ψ P K
  --> ⊢ NN P (SlabQ F D P K) ≤ Ψ P K
  induction P using Finset.strongInduction generalizing K with | H P ih
  --> ih : ∀ t ⊂ P, ∀ (K : Finset (Port n)), NN t (SlabQ F D t K) ≤ Ψ t K
  induction K using WellFoundedGT.induction with | ind K ik
  --> ik : ∀ (y : Finset (Port n)), K ⊂ y → NN P (SlabQ F D P y) ≤ Ψ P y
  refine NN_wlog (Ψ0 _ _) fun _ ⟨_, _, _, _, _, _, hD, hK, _⟩ => ?_
  --> x✝¹ : Cfg n;  x✝ : SlabQ F D P K x✝¹;  w✝¹ w✝ : Finset (Fin n);  left✝³ : x✝¹.ports w✝¹ = P
  --> left✝² : w✝ ⊆ w✝¹;  left✝¹ : x✝¹.gr.Peels w✝¹ w✝;  left✝ : F x✝¹ w✝;  hD : #(bd P) ≤ D;  hK : K ⊆ bd P
  --> right✝ : ∀ p ∈ K, ∀ q ∈ K, x✝¹.f p = x✝¹.f q → x✝¹.f p ∉ w✝ → p = q
  obtain rfl | lt := hK.eq_or_lt
  --> ik : ∀ (y : Finset (Port n)), bd P ⊂ y → NN P (SlabQ F D P y) ≤ Ψ P y;  x✝ : SlabQ F D P (bd P) x✝¹
  --> hK : bd P ⊆ bd P;  right✝ : ∀ p ∈ bd P, ∀ q ∈ bd P, x✝¹.f p = x✝¹.f q → x✝¹.f p ∉ w✝ → p = q
  --> ⊢ NN P (SlabQ F D P (bd P)) ≤ Ψ P (bd P)
  · have := Φ0 #(inn P)
    --> this : 0 ≤ Φ #(inn P)
    refine (NN_mono ?_).trans ((fin P).trans (mul_le_mul_of_nonneg_left (R3 hD) (by positivity)))
    --> ⊢ ∀ (γ : Cfg n), SlabQ F D P (bd P) γ → ∃ T, γ.ports T = P ∧ F γ T
    clear * -
    rintro γ ⟨S, T, rfl, h1, h2, h3, -, -, h6⟩
    --> γ : Cfg n;  S T : Finset (Fin n);  h1 : T ⊆ S;  h2 : γ.gr.Peels S T;  h3 : F γ T
    --> h6 : ∀ p ∈ bd (γ.ports S), ∀ q ∈ bd (γ.ports S), γ.f p = γ.f q → γ.f p ∉ T → p = q
    --> ⊢ ∃ T, γ.ports T = γ.ports S ∧ F γ T
    refine ⟨T, congrArg _ (h1.antisymm (h2 S subset_rfl fun v a b => ?_)), h3⟩
    --> v : Fin n;  a : v ∈ S;  b : v ∉ T  ⊢ 3 ≤ γ.gr.deg S v
    have : γ.gr.deg Sᶜ v ≤ 1 := by rw [γ.deg_eq, card_le_one]; simp only [mem_compl]; /-> ⊢ ∀ a ∈ {x ∈ γ.fib v | γ.f (opp x) ∉ S}, ∀ b ∈ {x ∈ γ.fib v | γ.f (opp x) ∉ S}, a = b -/ grind
    have := γ.gr.deg_compl S v
    --> this : γ.gr.deg S v + γ.gr.deg Sᶜ v = 4
    omega
  --> lt : K ⊂ bd P
  obtain ⟨p, hp, hpK⟩ := exists_of_ssubset lt
  --> p : Port n;  hp : p ∈ bd P;  hpK : p ∉ K
  have hK' := sub hK p
  --> hK' : K.erase p ⊆ bd (P.erase p)
  rw [erase_eq_of_notMem hpK] at hK'
  --> hK' : K ⊆ bd (P.erase p)
  grw [slab_step hn F D hp hpK, ik _ (ssubset_insert hpK), sum_le_card_nsmul K _
    ((n * (w + 8 / ζ ^ 2)) ^ 2 / 2 * (Φ #(inn P) * ζ ^ #(bd P) * R (#K - 1)))]
  --> ⊢ Ψ P (insert p K) + #K • ((↑n * (w + 8 / ζ ^ 2)) ^ 2 / 2 * (Φ #(inn P) * ζ ^ #(bd P) * R (#K - 1))) / ↑n ^ 3 ≤ Ψ P K
  · have := Φ0 #(inn P)
    --> this : 0 ≤ Φ #(inn P)
    simp only [Ψ, card_insert_of_notMem hpK, nsmul_eq_mul]
    --> ⊢ Φ #(inn P) * ζ ^ #(bd P) * R (#K + 1) + ↑(#K) * … / ↑n ^ 3 ≤ Φ #(inn P) * ζ ^ #(bd P) * R #K
    grw [← R2 #K ((card_lt_card lt).trans_le hD)]
    --> ⊢ … ≤ Φ #(inn P) * ζ ^ #(bd P) * (R (#K + 1) + ↑(#K) * ((w + 8 / ζ ^ 2) ^ 2 / 2 / ↑n) * R (#K - 1))
    apply le_of_eq; /-> ⊢ Φ #(inn P) * ζ ^ #(bd P) * R (#K + 1) + ↑(#K) * ((↑n * (w + 8 / ζ ^ 2)) ^ 2 / 2 * (Φ #(inn P) * ζ ^ #(bd P) * R (#K - 1))) / ↑n ^ 3 = Φ #(inn P) * ζ ^ #(bd P) * (R (#K + 1) + ↑(#K) * ((w + 8 / ζ ^ 2) ^ 2 / 2 / ↑n) * R (#K - 1)) -/ field_simp
  --> ⊢ ∀ x ∈ K, ∑ T ∈ powersetCard 2 ((P.erase p).erase x), NN ((P.erase p).erase x \ T) (SlabQ F D ((P.erase p).erase x \ T) (K.erase x \ T)) ≤ (↑n * (w + 8 / ζ ^ 2)) ^ 2 / 2 * (Φ #(inn P) * ζ ^ #(bd P) * R (#K - 1))
  · intro q hq
    --> q : Port n;  hq : q ∈ K
    --> ⊢ ∑ T ∈ powersetCard 2 ((P.erase p).erase q), NN ((P.erase p).erase q \ T) (SlabQ F D ((P.erase p).erase q \ T) (K.erase q \ T)) ≤ …
    grw [sum_le_sum fun T _ => ih _ ((sdiff_subset.trans (erase_subset _ _)).trans_ssubset
      (erase_ssubset (mem_bd.1 hp).1)) _, two (sub hK' q)]
    --> ⊢ (↑n * ζ * (w + 8 / ζ ^ 2)) ^ 2 / 2 * Ψ ((P.erase p).erase q) (K.erase q) ≤ …
    simp only [Ψ, erase_bd hp, erase_bd (hK' hq), card_erase_of_mem hq]
    --> ⊢ (↑n * ζ * (w + 8 / ζ ^ 2)) ^ 2 / 2 * (Φ #(inn P) * ζ ^ #(bd ((P.erase p).erase q)) * R (#K - 1)) ≤ (↑n * (w + 8 / ζ ^ 2)) ^ 2 / 2 * (Φ #(inn P) * ζ ^ (#(bd ((P.erase p).erase q)) + 1 + 1) * R (#K - 1))
    apply le_of_eq; /-> ⊢ (↑n * ζ * (w + 8 / ζ ^ 2)) ^ 2 / 2 * (Φ #(inn P) * ζ ^ #(bd ((P.erase p).erase q)) * R (#K - 1)) = (↑n * (w + 8 / ζ ^ 2)) ^ 2 / 2 * (Φ #(inn P) * ζ ^ (#(bd ((P.erase p).erase q)) + 1 + 1) * R (#K - 1)) -/ ring

noncomputable def slabG (c : ℝ) : ℝ := -(c * (1 - c) * log (1 - c)) - c ^ 2 / 2

lemma slabG_le {a c : ℝ} (h0 : 0 ≤ a) (h1 : a ≤ c) (h2 : c ≤ 1 / 2) :
    slabG a - (c * (1 - c) - a * (1 - a)) * log (1 - a) ≤ slabG c := by
  have hc : 0 < 1 - c := by linarith
  have h := le_log_one_add_of_nonneg (div_nonneg (sub_nonneg.2 h1) hc.le)
  --> h : 2 * ((c - a) / (1 - c)) / ((c - a) / (1 - c) + 2) ≤ log (1 + (c - a) / (1 - c))
  rw [one_add_div hc.ne', sub_add_sub_cancel, log_div (by linarith) hc.ne'] at h
  --> h : 2 * ((c - a) / (1 - c)) / ((c - a) / (1 - c) + 2) ≤ log (1 - a) - log (1 - c)
  have : (c - a) * (c + a) / 2 ≤ c * (1 - c) * (log (1 - a) - log (1 - c)) := by
    have h3 := h0.trans h1
    --> h3 : 0 ≤ c
    have h4 := sub_nonneg.2 h1
    --> h4 : 0 ≤ c - a
    grw [← h]; field_simp
    --> ⊢ (c - a) * (c + a) * (c - a + 2 * (1 - c)) ≤ c * (c - a) * 2 ^ 2 * (1 - c)
    nlinarith [mul_nonneg (sq_nonneg (c - a)) (by linarith : 0 ≤ 2 - 3 * c - a)]
  unfold slabG; /-> ⊢ -(a * (1 - a) * log (1 - a)) - a ^ 2 / 2 - … ≤ -(c * (1 - c) * log (1 - c)) - c ^ 2 / 2 -/ linarith

lemma exists_R {τ c : ℝ} {D : ℕ} (hτ : 0 < τ) (h2 : c ≤ 1 / 2) (hD : D * τ ≤ c * (1 - c)) :
    ∃ R : ℕ → ℝ, (∀ k, 0 ≤ R k) ∧ (∀ k, R k ≤ 2 * R (k + 1)) ∧ (∀ k < D, R (k + 1) + k * τ * R (k - 1) ≤ R k) ∧
      Antitone R ∧ R 0 = 1 ∧ exp (-slabG c / τ) ≤ R D := by
  let a (k : ℕ) := (1 - √(1 - 4 * (k * τ))) / 2
  have mono : Monotone a := fun i j h => by unfold a; /-> i j : ℕ;  h : i ≤ j  ⊢ (1 - √(1 - 4 * (↑i * τ))) / 2 ≤ (1 - √(1 - 4 * (↑j * τ))) / 2 -/ gcongr
  have a0 : a 0 = 0 := by simp [a]
  have a1 (k) : 0 ≤ a k := a0 ▸ mono k.zero_le
  have a2 (k) : a k ≤ 1 / 2 := by unfold a; /-> ⊢ (1 - √(1 - 4 * (↑k * τ))) / 2 ≤ 1 / 2 -/ linarith [sqrt_nonneg (1 - 4 * (k * τ))]
  have a3 (k) (h : k ≤ D) : a k * (1 - a k) = k * τ := by
    unfold a; /-> ⊢ (1 - √(1 - 4 * (↑k * τ))) / 2 * (1 - (1 - √(1 - 4 * (↑k * τ))) / 2) = ↑k * τ -/ linarith [sq_sqrt (by grw [h, hD]; linarith [sq_nonneg (1 - 2 * c)] : 0 ≤ 1 - 4 * (k * τ))]
  have a4 : a D ≤ c := by unfold a; /-> ⊢ (1 - √(1 - 4 * (↑D * τ))) / 2 ≤ c -/ linarith [le_sqrt_of_sq_le (by linarith : (1 - 2 * c) ^ 2 ≤ 1 - 4 * (D * τ))]
  let R (k) := ∏ i ∈ range k, (1 - a i)
  have R0 (k) : 0 < R k := prod_pos fun i _ => by linarith [a2 i]
  have R1 (k) : R (k + 1) = R k * (1 - a k) := prod_range_succ ..
  refine ⟨R, fun k => (R0 k).le, fun k => by nlinarith [R0 k, R1 k, a2 k], fun k h => ?_,
    antitone_nat_of_succ_le fun k => by nlinarith [R0 k, R1 k, a1 k], rfl, ?_⟩
  --> k : ℕ;  h : k < D  ⊢ R (k + 1) + ↑k * τ * R (k - 1) ≤ R k
  · rw [← a3 k h.le]
    --> ⊢ R (k + 1) + a k * (1 - a k) * R (k - 1) ≤ R k
    rcases k with _ | k
    --> h : 0 < D  ⊢ R (0 + 1) + a 0 * (1 - a 0) * R (0 - 1) ≤ R 0
    · simp [R1, a0]
    --> h : k + 1 < D  ⊢ R (k + 1 + 1) + a (k + 1) * (1 - a (k + 1)) * R (k + 1 - 1) ≤ R (k + 1)
    simp only [R1, Nat.add_sub_cancel]
    --> ⊢ R k * (1 - a k) * (1 - a (k + 1)) + a (k + 1) * (1 - a (k + 1)) * R k ≤ R k * (1 - a k)
    linarith [mul_le_mul_of_nonneg_left (mono k.le_succ) (mul_nonneg (R0 k).le (a1 (k + 1)))]
  --> ⊢ rexp (-slabG c / τ) ≤ R D
  have key (k) (h : k ≤ D) : -slabG (a k) ≤ log (R k) * τ := by
    induction k with
    --> h : 0 ≤ D  ⊢ -slabG (a 0) ≤ log (R 0) * τ
    | zero => simp [a0, R, slabG]
    | succ k ih =>
      --> ih : k ≤ D → -slabG (a k) ≤ log (R k) * τ;  h : k + 1 ≤ D  ⊢ -slabG (a (k + 1)) ≤ log (R (k + 1)) * τ
      have := slabG_le (a1 k) (mono k.le_succ) (a2 _)
      --> this : slabG (a k) - (a k.succ * (1 - a k.succ) - a k * (1 - a k)) * log (1 - a k) ≤ slabG (a k.succ)
      rw [a3 _ h, a3 k (by omega)] at this
      --> this : slabG (a k) - (↑(k + 1) * τ - ↑k * τ) * log (1 - a k) ≤ slabG (a k.succ)
      rw [R1, log_mul (R0 k).ne' (by linarith [a2 k])]
      --> ⊢ -slabG (a (k + 1)) ≤ (log (R k) + log (1 - a k)) * τ
      push_cast at this; /-> this : slabG (a k) - ((↑k + 1) * τ - ↑k * τ) * log (1 - a k) ≤ slabG (a k.succ) -/ linarith [ih (by omega)]
  rw [← le_log_iff_exp_le (R0 D), div_le_iff₀ hτ]
  --> ⊢ -slabG c ≤ log (R D) * τ
  have := slabG_le (a1 D) a4 h2
  --> this : slabG (a D) - (c * (1 - c) - a D * (1 - a D)) * log (1 - a D) ≤ slabG c
  rw [a3 D le_rfl] at this
  --> this : slabG (a D) - (c * (1 - c) - ↑D * τ) * log (1 - a D) ≤ slabG c
  nlinarith [key D le_rfl, log_nonpos (x := 1 - a D) (by linarith) (by linarith [a1 D])]

def Has (R : Gr n → VS n → Prop) (P : PS n) (γ : Cfg n) : Prop := ∃ A, γ.ports A = P ∧ R γ.gr A

/-- A bound `s` on the entropy of a set with `b` cut and `q` inner ports whose core has `v` inner ports and satisfies `R`. -/
def SlabLe (R : Gr n → VS n → Prop) (δ b q v s : ℝ) : Prop := ∃ w c : ℝ, 0 < w ∧ c ≤ 1 / 2 ∧
  b * ((w + 8 / 100000 ^ 2) ^ 2 / 2) ≤ c * (1 - c) ∧ ∀ P, #(inn P) / n = v → b - δ ≤ #(bd P) / n → #(bd P) / n ≤ b →
    NN P (Has R P) ≤ exp (n * (s + eps + xl v / 2 - xl q / 2 + (q - v) / 2 * log w - δ * log 100000 - slabG c / ((w + 8 / 100000 ^ 2) ^ 2 / 2)))

/-- The number of inner ports. -/
def Gr.inn (G : Gr n) (S : VS n) : ℕ := 4 * #S - G.cut S

lemma Cfg.card_inn (γ : Cfg n) (S) : #(inn (γ.ports S)) = γ.gr.inn S := by
  have := inn_add_bd (γ.ports S)
  --> this : #(inn (γ.ports S)) + #(bd (γ.ports S)) = #(γ.ports S)
  rw [γ.card_bd, γ.card_ports] at this
  --> this : #(inn (γ.ports S)) + γ.gr.cut S = 4 * #S
  unfold Gr.inn; /-> ⊢ #(inn (γ.ports S)) = 4 * #S - γ.gr.cut S -/ omega

lemma Gr.inn_eq (G : Gr n) (S) : (G.inn S : ℝ) = 4 * #S - G.cut S := by simp [Gr.inn, G.cut_le]

lemma Gr.inn_total (G : Gr n) (S) : (G.inn S + G.inn Sᶜ + 2 * G.cut S : ℝ) = 4 * n := by
  have := card_add_card_compl S
  --> this : #S + #Sᶜ = Fintype.card (Fin n)
  rw [Fintype.card_fin] at this; rify at this
  --> this : ↑(#S) + ↑(#Sᶜ) = ↑n
  simp only [inn_eq, cut_compl]; /-> ⊢ 4 * ↑(#S) - ↑(G.cut S) + (4 * ↑(#Sᶜ) - ↑(G.cut S)) + 2 * ↑(G.cut S) = 4 * ↑n -/ linarith

lemma Gr.unst_le (G : Gr n) (S) : G.unst S ≤ G.cut S :=
  (card_filter _ _).trans_le (sum_le_sum fun v _ => by have := G.deg_compl S v; /-> this : G.deg S v + G.deg Sᶜ v = 4  ⊢ (if G.deg S v ≤ 2 then 1 else 0) ≤ G.deg Sᶜ v -/ split_ifs <;> omega)

def Gr.Stuck (G : Gr n) (δ : ℝ) (S T : VS n) : Prop :=
  T ⊆ S ∧ G.Peels S T ∧ G.unst T ≤ n * δ ∧ G.cut S ≤ G.cut T + n * δ

lemma slab_count (δ) : ∀ᶠ n : ℕ in atTop, ∀ R (P : PS n) (Q : Cfg n → Prop) (s : ℝ),
    (∀ γ, Q γ → ∃ S T, γ.ports S = P ∧ γ.gr.Stuck δ S T ∧ R γ.gr T ∧ SlabLe R δ (γ.gr.cut S / n) (γ.gr.inn S / n) (γ.gr.inn T / n) s) →
    NN P Q ≤ exp (n * (s + 4 * eps)) := by
  filter_upwards [eventually_gt_atTop 0, ev_fact eps_pos, ev_poly 1 eps_pos] with n hn hf hp C P Q s h
  --> n : ℕ;  hn : 0 < n;  hf : ∀ k ≤ 4 * n, log ↑k ! ≤ ↑n * (xl (↑k / ↑n) + eps) + ↑k * log ↑n
  --> hp : (4 * ↑n + 1) ^ 1 ≤ rexp (↑n * eps);  C : Gr n → Finset (Fin n) → Prop;  P : Finset (Port n)
  --> Q : Cfg n → Prop;  s : ℝ
  --> h : ∀ (γ : Cfg n), Q γ → ∃ S T, γ.ports S = P ∧ γ.gr.Stuck δ S T ∧ C γ.gr T ∧ SlabLe C δ (↑(γ.gr.cut S) / ↑n) (↑(γ.gr.inn S) / ↑n) (↑(γ.gr.inn T) / ↑n) s
  rw [pow_one] at hp
  --> hp : 4 * ↑n + 1 ≤ rexp (↑n * eps)
  grw [NN_union (range (4 * n + 1)) (fun v γ => SlabLe C δ (#(bd P) / n) (#(inn P) / n) (v / n) s ∧
    SlabQ (fun γ T => C γ.gr T ∧ #(inn (γ.ports T)) = v ∧ #(bd P) ≤ #(bd (γ.ports T)) + n * δ ∧
      #(bd (γ.ports T)) ≤ #(bd P)) #(bd P) P ∅ γ), sum_le_card_nsmul _ _ (exp (n * (s + 3 * eps)))]
  --> ⊢ #(range (4 * n + 1)) • rexp (↑n * (s + 3 * eps)) ≤ rexp (↑n * (s + 4 * eps))
  · rw [card_range, nsmul_eq_mul]; push_cast
    --> ⊢ (4 * ↑n + 1) * rexp (↑n * (s + 3 * eps)) ≤ rexp (↑n * (s + 4 * eps))
    grw [hp, ← exp_add]; apply le_of_eq; /-> ⊢ rexp (↑n * eps + ↑n * (s + 3 * eps)) = rexp (↑n * (s + 4 * eps)) -/ ring_nf
  swap
  --> ⊢ ∀ (γ : Cfg n), Q γ → ∃ i ∈ range (4 * n + 1), SlabLe C δ (↑(#(bd P)) / ↑n) (↑(#(inn P)) / ↑n) (↑i / ↑n) s ∧ SlabQ (fun γ T => C γ.gr T ∧ #(inn (γ.ports T)) = i ∧ ↑(#(bd P)) ≤ ↑(#(bd (γ.ports T))) + ↑n * δ ∧ #(bd (γ.ports T)) ≤ #(bd P)) (#(bd P)) P ∅ γ
  · intro γ q
    --> γ : Cfg n;  q : Q γ
    obtain ⟨S, T, rfl, ⟨a, b, -, d⟩, c, e⟩ := h γ q
    --> S T : Finset (Fin n)
    --> h : ∀ (γ_1 : Cfg n), Q γ_1 → ∃ S_1 T, γ_1.ports S_1 = γ.ports S ∧ γ_1.gr.Stuck δ S_1 T ∧ C γ_1.gr T ∧ SlabLe C δ (↑(γ_1.gr.cut S_1) / ↑n) (↑(γ_1.gr.inn S_1) / ↑n) (↑(γ_1.gr.inn T) / ↑n) s
    --> a : T ⊆ S;  b : γ.gr.Peels S T;  d : ↑(γ.gr.cut S) ≤ ↑(γ.gr.cut T) + ↑n * δ;  c : C γ.gr T
    --> e : SlabLe C δ (↑(γ.gr.cut S) / ↑n) (↑(γ.gr.inn S) / ↑n) (↑(γ.gr.inn T) / ↑n) s
    --> ⊢ ∃ i ∈ range (4 * n + 1), SlabLe C δ (↑(#(bd (γ.ports S))) / ↑n) (↑(#(inn (γ.ports S))) / ↑n) (↑i / ↑n) s ∧ SlabQ (fun γ_1 T => C γ_1.gr T ∧ #(inn (γ_1.ports T)) = i ∧ ↑(#(bd (γ.ports S))) ≤ ↑(#(bd (γ_1.ports T))) + ↑n * δ ∧ #(bd (γ_1.ports T)) ≤ #(bd (γ.ports S))) (#(bd (γ.ports S))) (γ.ports S) ∅ γ
    refine ⟨#(inn (γ.ports T)), mem_range_succ_iff.2 (card_ps _), by rwa [γ.card_inn, γ.card_inn, γ.card_bd], S, T, rfl, a, b, ?_⟩
    --> ⊢ (fun γ_1 T_1 => C γ_1.gr T_1 ∧ #(inn (γ_1.ports T_1)) = #(inn (γ.ports T)) ∧ ↑(#(bd (γ.ports S))) ≤ ↑(#(bd (γ_1.ports T_1))) + ↑n * δ ∧ #(bd (γ_1.ports T_1)) ≤ #(bd (γ.ports S))) γ T ∧ #(bd (γ.ports S)) ≤ #(bd (γ.ports S)) ∧ ∅ ⊆ bd (γ.ports S) ∧ ∀ p ∈ ∅, ∀ q ∈ ∅, γ.f p = γ.f q → γ.f p ∉ T → p = q
    simp [γ.card_bd, c, d, b.cut_le a]
  --> ⊢ ∀ x ∈ range (4 * n + 1), (NN P fun γ => SlabLe C δ (↑(#(bd P)) / ↑n) (↑(#(inn P)) / ↑n) (↑x / ↑n) s ∧ SlabQ (fun γ T => C γ.gr T ∧ #(inn (γ.ports T)) = x ∧ ↑(#(bd P)) ≤ ↑(#(bd (γ.ports T))) + ↑n * δ ∧ #(bd (γ.ports T)) ≤ #(bd P)) (#(bd P)) P ∅ γ) ≤ rexp (↑n * (s + 3 * eps))
  clear h
  refine fun v _ => NN_wlog (exp_pos _).le fun _ ⟨⟨w, c, hw, h2, hb, hs⟩, _⟩ => ?_
  --> v : ℕ;  x✝² : v ∈ range (4 * n + 1);  x✝¹ : Cfg n
  --> x✝ : SlabLe C δ (↑(#(bd P)) / ↑n) (↑(#(inn P)) / ↑n) (↑v / ↑n) s ∧ SlabQ (fun γ T => C γ.gr T ∧ #(inn (γ.ports T)) = v ∧ ↑(#(bd P)) ≤ ↑(#(bd (γ.ports T))) + ↑n * δ ∧ #(bd (γ.ports T)) ≤ #(bd P)) (#(bd P)) P ∅ x✝¹
  --> w c : ℝ;  hw : 0 < w;  h2 : c ≤ 1 / 2
  --> hb : ↑(#(bd P)) / ↑n * ((w + 8 / 100000 ^ 2) ^ 2 / 2) ≤ c * (1 - c)
  --> hs : ∀ (P_1 : Finset (Port n)), ↑(#(inn P_1)) / ↑n = ↑v / ↑n → ↑(#(bd P)) / ↑n - δ ≤ ↑(#(bd P_1)) / ↑n → ↑(#(bd P_1)) / ↑n ≤ ↑(#(bd P)) / ↑n → NN P_1 (Has C P_1) ≤ rexp (↑n * (s + eps + xl (↑v / ↑n) / 2 - xl (↑(#(inn P)) / ↑n) / 2 + (↑(#(inn P)) / ↑n - ↑v / ↑n) / 2 * log w - δ * log 100000 - slabG c / ((w + 8 / 100000 ^ 2) ^ 2 / 2)))
  --> right✝ : SlabQ (fun γ T => C γ.gr T ∧ #(inn (γ.ports T)) = v ∧ ↑(#(bd P)) ≤ ↑(#(bd (γ.ports T))) + ↑n * δ ∧ #(bd (γ.ports T)) ≤ #(bd P)) (#(bd P)) P ∅ x✝¹
  --> ⊢ (NN P fun γ => SlabLe C δ (↑(#(bd P)) / ↑n) (↑(#(inn P)) / ↑n) (↑v / ↑n) s ∧ SlabQ (fun γ T => C γ.gr T ∧ #(inn (γ.ports T)) = v ∧ …) (#(bd P)) P ∅ γ) ≤ rexp (↑n * (s + 3 * eps))
  obtain ⟨R, R0, R1, R2, R3, R4, R5⟩ := exists_R (τ := (w + 8 / 100000 ^ 2) ^ 2 / 2 / n) (D := #(bd P))
    (by positivity) h2 (le_trans (le_of_eq (by ring)) hb)
  --> R : ℕ → ℝ;  R0 : ∀ (k : ℕ), 0 ≤ R k;  R1 : ∀ (k : ℕ), R k ≤ 2 * R (k + 1)
  --> R2 : ∀ k < #(bd P), R (k + 1) + ↑k * ((w + 8 / 100000 ^ 2) ^ 2 / 2 / ↑n) * R (k - 1) ≤ R k
  --> R3 : Antitone R;  R4 : R 0 = 1
  --> R5 : rexp (-slabG c / ((w + 8 / 100000 ^ 2) ^ 2 / 2 / ↑n)) ≤ R #(bd P)
  have hn' : (0 : ℝ) < n := by positivity
  let C := n * (s + eps - xl (#(inn P) / n) / 2) + #(inn P) / 2 * log w - #(bd P) * log 100000
  --> ⊢ (NN P fun γ => SlabLe C✝ δ (↑(#(bd P)) / ↑n) (↑(#(inn P)) / ↑n) (↑v / ↑n) s ∧ SlabQ (fun γ T => C✝ γ.gr T ∧ …) (#(bd P)) P ∅ γ) ≤ rexp (↑n * (s + 3 * eps))
  have pw (k : ℕ) : (100000 : ℝ) ^ k = exp (k * log 100000) := by rw [exp_nat_mul, exp_log (by simp)]
  refine (NN_mono fun _ => And.right).trans ((slab_abs hn _ _ (ζ := 100000)
    (Φ := fun k => (k + 1) * exp (C + (log k ! - k * log (n * w)) / 2)) hw (by simp) (fun _ => by positivity) R0
    (fun k => ?_) R1 R2 R3 (fun P' => ?_) _ _).trans ?_)
  --> k : ℕ
  --> ⊢ (↑k + 2) * ((↑k + 1) * rexp (C + (log ↑k ! - ↑k * log (↑n * w)) / 2)) ≤ ↑n * w * ((↑(k + 2) + 1) * rexp (C + (log ↑(k + 2)! - ↑(k + 2) * log (↑n * w)) / 2))
  · rw [← log_le_log_iff (by positivity) (by positivity)]
    --> ⊢ log ((↑k + 2) * …) ≤ log (↑n * w * …)
    simp (disch := positivity) only [Nat.factorial_succ, Nat.cast_mul, log_mul, log_exp]
    --> ⊢ log (↑k + 2) + (log (↑k + 1) + (C + (log ↑k ! - ↑k * (log ↑n + log w)) / 2)) ≤ log ↑n + log w + (log (↑(k + 2) + 1) + (C + (log ↑(k + 1 + 1) + (log ↑(k + 1) + log ↑k !) - ↑(k + 2) * (log ↑n + log w)) / 2))
    push_cast
    --> ⊢ … ≤ log ↑n + log w + (log (↑k + 2 + 1) + (C + (log (↑k + 1 + 1) + (log (↑k + 1) + log ↑k !) - (↑k + 2) * (log ↑n + log w)) / 2))
    rw [add_assoc (k : ℝ) 1 1, one_add_one_eq_two]
    --> ⊢ … ≤ log ↑n + log w + (log (↑k + 2 + 1) + (C + (log (↑k + 2) + (log (↑k + 1) + log ↑k !) - (↑k + 2) * (log ↑n + log w)) / 2))
    linarith [(by gcongr; simp : log (k + 1) ≤ log (k + 2 + 1)), (by gcongr 1; simp : log (k + 2) ≤ log (k + 2 + 1))]
  --> P' : Finset (Port n)
  --> ⊢ (NN P' fun γ => ∃ T, γ.ports T = P' ∧ …) ≤ (↑(#(inn P')) + 1) * rexp (C + (log ↑(#(inn P'))! - ↑(#(inn P')) * log (↑n * w)) / 2) * 100000 ^ #(bd P') * R #(bd P)
  · grw [← R5]
    --> ⊢ … ≤ … * rexp (-slabG c / ((w + 8 / 100000 ^ 2) ^ 2 / 2 / ↑n))
    refine NN_wlog (by positivity) fun γ ⟨T, e, _, a, b, d⟩ => ?_
    --> x✝¹ : SlabLe C✝ δ (↑(#(bd P)) / ↑n) (↑(#(inn P)) / ↑n) (↑v / ↑n) s ∧ SlabQ (fun γ T => C✝ γ.gr T ∧ #(inn (γ.ports T)) = v ∧ ↑(#(bd P)) ≤ ↑(#(bd (γ.ports T))) + ↑n * δ ∧ #(bd (γ.ports T)) ≤ #(bd P)) (#(bd P)) P ∅ x✝²
    --> right✝ : SlabQ … (#(bd P)) P ∅ x✝²;  γ : Cfg n;  x✝ : ∃ T, γ.ports T = P' ∧ …;  T : Finset (Fin n)
    --> e : γ.ports T = P';  left✝ : C✝ γ.gr T;  a : #(inn (γ.ports T)) = v
    --> b : ↑(#(bd P)) ≤ ↑(#(bd (γ.ports T))) + ↑n * δ;  d : #(bd (γ.ports T)) ≤ #(bd P)
    rw [e] at a b d
    --> a : #(inn P') = v;  b : ↑(#(bd P)) ≤ ↑(#(bd P')) + ↑n * δ;  d : #(bd P') ≤ #(bd P)
    have := hs P' (by rw [a]) (by field_simp; linarith) (by gcongr)
    --> this : NN P' (Has C✝ P') ≤ rexp (↑n * (s + eps + xl (↑v / ↑n) / 2 - xl (↑(#(inn P)) / ↑n) / 2 + (↑(#(inn P)) / ↑n - ↑v / ↑n) / 2 * log w - δ * log 100000 - slabG c / ((w + 8 / 100000 ^ 2) ^ 2 / 2)))
    grw [NN_mono (R := Has _ P') fun γ ⟨T, e, u, _⟩ => ⟨T, e, u⟩, this, ← (by simp : (1 : ℝ) ≤ #(inn P') + 1),
      ← fact_ge hn, pw #(bd P'), one_mul, ← exp_add, ← exp_add, exp_le_exp, log_mul hn'.ne' hw.ne', a]
    --> ⊢ ↑n * (s + eps + xl (↑v / ↑n) / 2 - xl (↑(#(inn P)) / ↑n) / 2 + (↑(#(inn P)) / ↑n - ↑v / ↑n) / 2 * log w - δ * log 100000 - slabG c / ((w + 8 / 100000 ^ 2) ^ 2 / 2)) ≤ C + (↑n * xl (↑v / ↑n) + ↑v * log ↑n - ↑v * (log ↑n + log w)) / 2 + ↑(#(bd P')) * log 100000 + -slabG c / ((w + 8 / 100000 ^ 2) ^ 2 / 2 / ↑n)
    unfold C
    --> ⊢ … ≤ ↑n * (s + eps - xl (↑(#(inn P)) / ↑n) / 2) + ↑(#(inn P)) / 2 * log w - ↑(#(bd P)) * log 100000 + … + ↑(#(bd P')) * log 100000 + …
    generalize (w + 8 / 100000 ^ 2) ^ 2 / 2 = t at *
    --> t : ℝ;  hb : ↑(#(bd P)) / ↑n * t ≤ c * (1 - c)
    --> hs : ∀ (P_1 : Finset (Port n)), ↑(#(inn P_1)) / ↑n = ↑v / ↑n → … → ↑(#(bd P_1)) / ↑n ≤ ↑(#(bd P)) / ↑n → NN P_1 (Has C✝ P_1) ≤ rexp (↑n * (… - slabG c / t))
    --> R2 : ∀ k < #(bd P), R (k + 1) + ↑k * (t / ↑n) * R (k - 1) ≤ R k
    --> R5 : rexp (-slabG c / (t / ↑n)) ≤ R #(bd P);  this : NN P' (Has C✝ P') ≤ rexp (↑n * (… - slabG c / t))
    --> ⊢ ↑n * (… - slabG c / t) ≤ … + -slabG c / (t / ↑n)
    grw [b]
    --> ⊢ … ≤ … - (↑(#(bd P')) + ↑n * δ) * log 100000 + … + ↑(#(bd P')) * log 100000 + -slabG c / (t / ↑n)
    apply le_of_eq; field_simp; /-> ⊢ ↑n * ((s + eps) * 2 + xl (↑v / ↑n) - xl (↑(#(inn P)) / ↑n)) + (↑(#(inn P)) - ↑v) * log w - ↑n * 2 * δ * log 100000 - ↑n * 2 * slabG c / t = ↑n * ((s + eps) * 2 - xl (↑(#(inn P)) / ↑n)) + ↑(#(inn P)) * log w - 2 * log 100000 * (↑(#(bd P')) + ↑n * δ) + … + 2 * log 100000 * ↑(#(bd P')) + -(↑n * 2 * slabG c / t) -/ ring
  --> ⊢ (↑(#(inn P)) + 1) * rexp (C + (log ↑(#(inn P))! - ↑(#(inn P)) * log (↑n * w)) / 2) * 100000 ^ #(bd P) * R #∅ ≤ rexp (↑n * (s + 3 * eps))
  · grw [card_empty, R4, mul_one, pw, hf _ (card_ps _), (by norm_cast; simp [card_ps] : (#(inn P) + 1 : ℝ) ≤ 4 * n + 1),
      hp, ← exp_add, ← exp_add, exp_le_exp, log_mul hn'.ne' hw.ne']
    --> ⊢ ↑n * eps + (C + (↑n * (xl (↑(#(inn P)) / ↑n) + eps) + ↑(#(inn P)) * log ↑n - ↑(#(inn P)) * (log ↑n + log w)) / 2) + ↑(#(bd P)) * log 100000 ≤ ↑n * (s + 3 * eps)
    unfold C; /-> ⊢ ↑n * eps + (↑n * (s + eps - xl (↑(#(inn P)) / ↑n) / 2) + ↑(#(inn P)) / 2 * log w - ↑(#(bd P)) * log 100000 + …) + ↑(#(bd P)) * log 100000 ≤ ↑n * (s + 3 * eps) -/ linarith [mul_pos hn' eps_pos]

/-- The first moment for a set and its complement, which share a number `v`. -/
lemma rare_pair {Q R : ∀ n, ℕ → Gr n → VS n → Prop}
    (h : ∀ᶠ n : ℕ in atTop, ∀ (γ : Cfg n) A v, Q n v γ.gr A → R n v γ.gr Aᶜ → ∃ t, NN (γ.ports A) (Has (Q n v) (γ.ports A)) ≤ exp (n * t) ∧
      NN (γ.ports Aᶜ) (Has (R n v) (γ.ports Aᶜ)) ≤
        exp (n * (s0 + (xl (γ.gr.inn A / n) / 2 + xl (γ.gr.inn Aᶜ / n) / 2 + xl (γ.gr.cut A / n)) - t - 9 * eps + 4 * eps))) :
    Rare fun n G => ∃ A B, Q n (G.inn B) G A ∧ R n (G.inn B) G Aᶜ := by
  apply rare_of_sets
  --> ⊢ ∀ᶠ (n : ℕ) in atTop, ∀ (P : Finset (Port n)), (NN univ fun γ => ∃ A, γ.ports A = P ∧ ∃ B, Q n (γ.gr.inn B) γ.gr A ∧ R n (γ.gr.inn B) γ.gr Aᶜ) ≤ rexp (↑n * (s0 - 4 * eps + (xl (↑(#(inn P)) / ↑n) / 2 + xl (↑(#(inn Pᶜ)) / ↑n) / 2 + xl (↑(#(bd P)) / ↑n))))
  filter_upwards [h, ev_poly 1 eps_pos] with n h hp P
  --> n : ℕ
  --> h : ∀ (γ : Cfg n) (A : Finset (Fin n)) (v : ℕ), Q n v γ.gr A → R n v γ.gr Aᶜ → ∃ t, NN (γ.ports A) (Has (Q n v) (γ.ports A)) ≤ rexp (↑n * t) ∧ NN (γ.ports Aᶜ) (Has (R n v) (γ.ports Aᶜ)) ≤ rexp (↑n * (s0 + (xl (↑(γ.gr.inn A) / ↑n) / 2 + xl (↑(γ.gr.inn Aᶜ) / ↑n) / 2 + xl (↑(γ.gr.cut A) / ↑n)) - t - 9 * eps + 4 * eps))
  --> hp : (4 * ↑n + 1) ^ 1 ≤ rexp (↑n * eps);  P : Finset (Port n)
  rw [pow_one] at hp
  --> hp : 4 * ↑n + 1 ≤ rexp (↑n * eps)
  rw [← sub_add_cancel (_ * _) (n * eps), exp_add, mul_comm]
  --> ⊢ … ≤ rexp (↑n * eps) * rexp (↑n * … - ↑n * eps)
  grw [← hp, NN_union (range (4 * n + 1)) (fun v => Has (fun G A => Q n v G A ∧ R n v G Aᶜ) P) fun γ ⟨A, e, B, q⟩ =>
    ⟨_, mem_range_succ_iff.2 (γ.card_inn B ▸ card_ps _), A, e, q⟩]
  --> ⊢ ∑ i ∈ range (4 * n + 1), NN univ (Has (fun G A => Q n i G A ∧ R n i G Aᶜ) P) ≤ (4 * ↑n + 1) * …
  refine (sum_le_card_nsmul _ _ _ fun v _ => ?_).trans (by rw [card_range, nsmul_eq_mul]; push_cast; /-> ⊢ (4 * ↑n + 1) * ?a ≤ … -/ rfl)
  --> v : ℕ;  x✝ : v ∈ range (4 * n + 1)  ⊢ NN univ (Has (fun G A => Q n v G A ∧ R n v G Aᶜ) P) ≤ …
  refine NN_wlog (exp_pos _).le ?_
  --> ⊢ ∀ (γ : Cfg n), Has (fun G A => Q n v G A ∧ R n v G Aᶜ) P γ → …
  rintro γ ⟨A, rfl, q, r⟩
  --> γ : Cfg n;  A : Finset (Fin n);  q : Q n v γ.gr A;  r : R n v γ.gr Aᶜ
  --> ⊢ NN univ (Has (fun G A => Q n v G A ∧ R n v G Aᶜ) (γ.ports A)) ≤ rexp (↑n * (s0 - 4 * eps + (xl (↑(#(inn (γ.ports A))) / ↑n) / 2 + xl (↑(#(inn (γ.ports A)ᶜ)) / ↑n) / 2 + xl (↑(#(bd (γ.ports A))) / ↑n))) - ↑n * eps)
  obtain ⟨t, a, b⟩ := h γ A _ q r
  --> t : ℝ;  a : NN (γ.ports A) (Has (Q n v) (γ.ports A)) ≤ rexp (↑n * t)
  --> b : NN (γ.ports Aᶜ) (Has (R n v) (γ.ports Aᶜ)) ≤ rexp (↑n * (s0 + (xl (↑(γ.gr.inn A) / ↑n) / 2 + xl (↑(γ.gr.inn Aᶜ) / ↑n) / 2 + xl (↑(γ.gr.cut A) / ↑n)) - t - 9 * eps + 4 * eps))
  grw [NN_split (subset_univ (γ.ports A)), ← compl_eq_univ_sdiff, ← γ.ports_compl, (NN_mono ?_).trans b, (NN_mono ?_).trans a]
  --> ⊢ rexp (↑n * (s0 + (xl (↑(γ.gr.inn A) / ↑n) / 2 + xl (↑(γ.gr.inn Aᶜ) / ↑n) / 2 + xl (↑(γ.gr.cut A) / ↑n)) - t - 9 * eps + 4 * eps)) * rexp (↑n * t) ≤ rexp (↑n * (s0 - 4 * eps + (xl (↑(#(inn (γ.ports A))) / ↑n) / 2 + xl (↑(#(inn (γ.ports Aᶜ))) / ↑n) / 2 + xl (↑(#(bd (γ.ports A))) / ↑n))) - ↑n * eps)
  · rw [γ.card_inn, γ.card_inn, γ.card_bd, ← exp_add, exp_le_exp]; /-> ⊢ ↑n * … + ↑n * t ≤ ↑n * (s0 - 4 * eps + (xl (↑(γ.gr.inn A) / ↑n) / 2 + xl (↑(γ.gr.inn Aᶜ) / ↑n) / 2 + xl (↑(γ.gr.cut A) / ↑n))) - ↑n * eps -/ linarith
  --> ⊢ ∀ (γ_1 : Cfg n), Has (fun G A => Q n v G A ∧ R n v G Aᶜ) (γ.ports A) γ_1 → Has (Q n v) (γ.ports A) γ_1
  · exact fun γ ⟨A, e, q, _⟩ => ⟨A, e, q⟩
  --> ⊢ 0 ≤ NN (γ.ports A) (Has (fun G A => Q n v G A ∧ R n v G Aᶜ) (γ.ports A))
  · exact NN_nonneg
  --> ⊢ ∀ (γ_1 : Cfg n), Has (fun G A => Q n v G A ∧ R n v G Aᶜ) (γ.ports A) γ_1 → Has (R n v) (γ.ports Aᶜ) γ_1
  · exact fun γ' ⟨A, e, _, r⟩ => ⟨_, by rw [γ'.ports_compl, e, γ.ports_compl], r⟩

lemma Cfg.ports_congr {γ ψ : Cfg n} {S T} (e : γ.ports S = ψ.ports T) : γ.gr.cut S = ψ.gr.cut T ∧ γ.gr.inn S = ψ.gr.inn T := by
  simp [← card_bd, ← card_inn, e]

lemma Gr.sum_deg_self (G : Gr n) (A) : ∑ v ∈ A, G.deg A v + G.cut A = 4 * #A := by simp [cut, ← sum_add_distrib, deg_compl, mul_comm]

lemma Gr.inn_mono (G : Gr n) {A B} (h : B ⊆ A) : G.inn B ≤ G.inn A := by
  simp only [inn, ← G.sum_deg_self, Nat.add_sub_cancel, deg]
  --> ⊢ ∑ v ∈ B, ∑ u ∈ B, G.m v u ≤ ∑ v ∈ A, ∑ u ∈ A, G.m v u
  exact (sum_le_sum fun v _ => G.deg_mono h v).trans (sum_le_sum_of_subset h)

end CS

end

section -- U.Cost


/-! The cost of dismantling a set is the total rise of the cut along the best order. -/
namespace CS.Gr
open Finset

variable {n : ℕ} (G : Gr n) {A B D : VS n} {c k : ℕ}

def Core (A : VS n) : Prop := ∀ v ∈ A, 3 ≤ G.deg A v

lemma exists_core (S) : ∃ T ⊆ S, G.Core T ∧ G.Peels S T := by
  induction S using Finset.strongInduction with | H S ih
  --> ih : ∀ t ⊂ S, ∃ T ⊆ t, G.Core T ∧ G.Peels t T
  by_cases! h : ∀ v ∈ S, 3 ≤ G.deg S v
  --> h : ∀ v ∈ S, 3 ≤ G.deg S v
  · exact ⟨S, subset_rfl, h, fun _ h _ => h⟩
  --> h : ∃ v ∈ S, G.deg S v < 3
  obtain ⟨v, a, b⟩ := h
  --> v : Fin n;  a : v ∈ S;  b : G.deg S v < 3
  obtain ⟨T, s, c, p⟩ := ih _ (erase_ssubset a)
  --> T : Finset (Fin n);  s : T ⊆ S.erase v;  c : G.Core T;  p : G.Peels (S.erase v) T
  rw [subset_erase] at s
  --> s : T ⊆ S ∧ v ∉ T
  exact ⟨T, s.1, c, fun U x y => p U (subset_erase.2 ⟨x, fun i => b.not_ge ((y v i s.2).trans (G.deg_mono x v))⟩) y⟩

noncomputable def cost (A : VS n) : ℕ := ⨅ v : A, cost (A.erase v) + (G.cut (A.erase v) - G.cut A)
termination_by #A
decreasing_by exact card_erase_lt_of_mem v.2

@[simp] lemma cost_empty : G.cost ∅ = 0 := by rw [cost]; /-> ⊢ ⨅ v, G.cost (∅.erase ↑v) + (G.cut (∅.erase ↑v) - G.cut ∅) = 0 -/ simp

lemma cost_le (A : VS n) (v) : G.cost A ≤ G.cost (A.erase v) + (G.cut (A.erase v) - G.cut A) := by
  by_cases h : v ∈ A
  --> h : v ∈ A
  · rw [cost]; /-> ⊢ ⨅ v, G.cost (A.erase ↑v) + (G.cut (A.erase ↑v) - G.cut A) ≤ G.cost (A.erase v) + (G.cut (A.erase v) - G.cut A) -/ exact ciInf_le' _ (⟨v, h⟩ : A)
  --> h : v ∉ A
  · simp [h]

lemma cost_ind {R : VS n → Prop} (nil : R ∅)
    (cons : ∀ A, ∀ v ∈ A, G.cost (A.erase v) + (G.cut (A.erase v) - G.cut A) = G.cost A → R (A.erase v) → R A) (A) : R A := by
  induction A using Finset.strongInduction with | H A ih
  --> ih : ∀ t ⊂ A, R t
  rcases A.eq_empty_or_nonempty with rfl | h
  --> ih : ∀ t ⊂ ∅, R t  ⊢ R ∅
  · exact nil
  --> h : A.Nonempty
  have := h.to_subtype
  --> this : Nonempty ↥A
  obtain ⟨v, e⟩ := ciInf_mem fun v : A => G.cost (A.erase v) + (G.cut (A.erase v) - G.cut A)
  --> v : ↥A
  --> e : (fun v => G.cost (A.erase ↑v) + (G.cut (A.erase ↑v) - G.cut A)) v = ⨅ v, G.cost (A.erase ↑v) + (G.cut (A.erase ↑v) - G.cut A)
  exact cons A v v.2 (by rwa [cost.eq_1 G A]) (ih _ (erase_ssubset v.2))

lemma cost_mono (h : B ⊆ A) : G.cost B ≤ G.cost A := by
  induction A using G.cost_ind generalizing B with
  --> h : B ⊆ ∅  ⊢ G.cost B ≤ G.cost ∅
  | nil => rw [subset_empty.1 h]
  | cons A v i e ih =>
    --> v : Fin n;  i : v ∈ A;  e : G.cost (A.erase v) + (G.cut (A.erase v) - G.cut A) = G.cost A
    --> ih : ∀ {B : Finset (Fin n)}, B ⊆ A.erase v → G.cost B ≤ G.cost (A.erase v)
    have := ih (erase_subset_erase v h)
    --> this : G.cost (B.erase v) ≤ G.cost (A.erase v)
    by_cases j : v ∈ B
    --> j : v ∈ B
    · have := G.cost_le B v; have := G.cut_erase i; have := G.cut_erase j; have := G.deg_mono h v; /-> this✝² : G.cost B ≤ G.cost (B.erase v) + (G.cut (B.erase v) - G.cut B);  this✝¹ : G.cut (A.erase v) + 4 + G.m v v = G.cut A + 2 * G.deg A v;  this✝ : G.cut (B.erase v) + 4 + G.m v v = G.cut B + 2 * G.deg B v;  this : G.deg B v ≤ G.deg A v -/ omega
    --> j : v ∉ B
    · rw [erase_eq_of_notMem j] at this; /-> this : G.cost B ≤ G.cost (A.erase v) -/ omega

lemma cost_le_card (A) : G.cost A ≤ 4 * #A := by
  induction A using G.cost_ind with
  --> ⊢ G.cost ∅ ≤ 4 * #∅
  | nil => simp
  --> v : Fin n;  i : v ∈ A;  e : G.cost (A.erase v) + (G.cut (A.erase v) - G.cut A) = G.cost A
  --> ih : G.cost (A.erase v) ≤ 4 * #(A.erase v)
  | cons A v i e ih => have := G.cut_erase i; have := G.deg_le A v; have := card_erase_add_one i; /-> this✝¹ : G.cut (A.erase v) + 4 + G.m v v = G.cut A + 2 * G.deg A v;  this✝ : G.deg A v ≤ 4;  this : #(A.erase v) + 1 = #A -/ omega

noncomputable def price (A : VS n) : ℕ := G.cut A + G.cost Aᶜ

lemma price_erase {v} (h : v ∈ A) : G.price (A.erase v) ≤ G.price A + (G.cut (A.erase v) - G.cut A) := by
  have := G.cost_le (A.erase v)ᶜ v
  --> this : G.cost (A.erase v)ᶜ ≤ G.cost ((A.erase v)ᶜ.erase v) + (G.cut ((A.erase v)ᶜ.erase v) - G.cut (A.erase v)ᶜ)
  rw [← compl_insert, insert_erase h, cut_compl, cut_compl] at this
  --> this : G.cost (A.erase v)ᶜ ≤ G.cost Aᶜ + (G.cut A - G.cut (A.erase v))
  unfold price; /-> ⊢ G.cut (A.erase v) + G.cost (A.erase v)ᶜ ≤ G.cut A + G.cost Aᶜ + (G.cut (A.erase v) - G.cut A) -/ omega

lemma cost_univ (A) : G.cost univ ≤ G.price A + G.cost A := by
  induction A using G.cost_ind with
  --> ⊢ G.cost univ ≤ G.price ∅ + G.cost ∅
  | nil => simp [price]
  --> v : Fin n;  i : v ∈ A;  e : G.cost (A.erase v) + (G.cut (A.erase v) - G.cut A) = G.cost A
  --> ih : G.cost univ ≤ G.price (A.erase v) + G.cost (A.erase v)
  | cons A v i e ih => have := G.price_erase i; /-> this : G.price (A.erase v) ≤ G.price A + (G.cut (A.erase v) - G.cut A) -/ omega

structure Red (A B : VS n) (c : ℕ) : Prop where
  sub : B ⊆ A
  cost : G.cost A ≤ G.cost B + c
  price : G.price B ≤ G.price A + c

/-- A core in which no single firing removes more than `s` vertices. -/
def Tight (A : VS n) (s : ℕ) : Prop := G.Core A ∧ ∀ v ∈ A, G.deg A v < 4 → ∀ B ⊆ A.erase v, G.Peels (A.erase v) B → #A ≤ #B + s

def Tough (A : VS n) (e c : ℝ) : Prop := ∀ B k, G.Red A B k → k ≤ n * c → G.Core B → n * e ≤ G.inn B

def NoHelp (A : VS n) (s : ℕ) : Prop := ∀ B, A ⊆ B → G.cut B + 2 ≤ G.cut A → #A + s ≤ #B

variable {G}

lemma Red.refl : G.Red A A c := ⟨subset_rfl, by simp, by simp⟩

lemma Red.trans {d} (h : G.Red A B c) (i : G.Red B D k) (l : c + k ≤ d) : G.Red A D d :=
  ⟨i.1.trans h.1, by linarith [h.2, i.2], by linarith [h.3, i.3]⟩

lemma Red.erase {v} (h : v ∈ A) : G.Red A (A.erase v) (G.cut (A.erase v) - G.cut A) :=
  ⟨erase_subset _ _, G.cost_le A v, G.price_erase h⟩

lemma Red.cut (h : G.Red A B c) : G.cut B ≤ G.cut A + c := by
  have := h.price; have := G.cost_mono (compl_subset_compl.2 h.sub); unfold Gr.price at *; /-> this✝ : G.cut B + G.cost Bᶜ ≤ G.cut A + G.cost Aᶜ + c;  this : G.cost Aᶜ ≤ G.cost Bᶜ -/ omega

lemma Peels.red (h : G.Peels A B) (s : B ⊆ A) : G.Red A B 0 := by
  induction A using Finset.strongInduction with | H A ih
  --> ih : ∀ t ⊂ A, G.Peels t B → B ⊆ t → G.Red t B 0
  by_cases e : A ⊆ B
  --> e : A ⊆ B
  · exact s.antisymm e ▸ .refl
  --> e : ¬A ⊆ B
  obtain ⟨v, a, b, c⟩ := h.step e
  --> v : Fin n;  a : v ∈ A;  b : v ∉ B;  c : G.deg A v < 3
  have := G.cut_erase a
  --> this : G.cut (A.erase v) + 4 + G.m v v = G.cut A + 2 * G.deg A v
  exact (Red.erase a).trans (ih _ (erase_ssubset a) (h.mono (erase_subset _ _)) (subset_erase.2 ⟨s, b⟩)) (by omega)

lemma Peels.max (h : G.Peels A B) (c : G.Core D) (s : D ⊆ A) : D ⊆ B := h D s fun v i _ => c v i

lemma Core.unst (h : G.Core A) : G.unst A = 0 := card_filter_eq_zero_iff.2 fun v i => not_le.2 (h v i)

lemma Red.core (h : G.Red A B c) : ∃ D ⊆ B, G.Core D ∧ G.Red A D c :=
  (G.exists_core B).imp fun _ ⟨s, c, p⟩ => ⟨s, c, h.trans (p.red s) le_rfl⟩

variable (G)

lemma red_sdiff (A F) : G.Red A (A \ F) (4 * #F) := by
  induction F using Finset.induction with
  --> ⊢ G.Red A (A \ ∅) (4 * #∅)
  | empty => simpa using .refl
  | insert v F h ih =>
    --> v : Fin n;  h : v ∉ F;  ih : G.Red A (A \ F) (4 * #F)  ⊢ G.Red A (A \ insert v F) (4 * #(insert v F))
    rw [sdiff_insert, card_insert_of_notMem h]
    --> ⊢ G.Red A ((A \ F).erase v) (4 * (#F + 1))
    by_cases i : v ∈ A \ F
    --> i : v ∈ A \ F
    · exact ih.trans (.erase i) (by have := G.cut_erase i; have := G.deg_le (A \ F) v; /-> this✝ : G.cut ((A \ F).erase v) + 4 + G.m v v = G.cut (A \ F) + 2 * G.deg (A \ F) v;  this : G.deg (A \ F) v ≤ 4  ⊢ 4 * #F + (G.cut ((A \ F).erase v) - G.cut (A \ F)) ≤ 4 * (#F + 1) -/ omega)
    --> i : v ∉ A \ F
    · rw [erase_eq_of_notMem i]; /-> ⊢ G.Red A (A \ F) (4 * (#F + 1)) -/ exact ih.trans (k := 4) .refl le_rfl

lemma exists_tight (s A) : ∃ B F, B ⊆ A \ F ∧ G.Peels (A \ F) B ∧ #F * s ≤ #A ∧ G.Tight B s := by
  induction A using Finset.strongInduction with | H A ih
  --> ih : ∀ t ⊂ A, ∃ B F, B ⊆ t \ F ∧ G.Peels (t \ F) B ∧ #F * s ≤ #t ∧ G.Tight B s
  obtain ⟨B, a, c, p⟩ := G.exists_core A
  --> B : Finset (Fin n);  a : B ⊆ A;  c : G.Core B;  p : G.Peels A B
  by_cases h : G.Tight B s
  --> h : G.Tight B s
  · exact ⟨B, ∅, by simp [a, p, h]⟩
  --> h : ¬G.Tight B s
  unfold Tight at h; push Not at h
  --> h : G.Core B → ∃ v ∈ B, G.deg B v < 4 ∧ ∃ B_1 ⊆ B.erase v, G.Peels (B.erase v) B_1 ∧ #B_1 + s < #B
  obtain ⟨v, i, -, D, b, q, l⟩ := h c
  --> v : Fin n;  i : v ∈ B;  D : Finset (Fin n);  b : D ⊆ B.erase v;  q : G.Peels (B.erase v) D
  --> l : #D + s < #B
  obtain ⟨E, F, w, x, y, z⟩ := ih D ((b.trans_ssubset (erase_ssubset i)).trans_subset a)
  --> E F : Finset (Fin n);  w : E ⊆ D \ F;  x : G.Peels (D \ F) E;  y : #F * s ≤ #D;  z : G.Tight E s
  refine ⟨E, insert v F, by clear * - a b w; grind, fun U s d => x U ?_ d, by grw [card_insert_le, ← a]; linarith, z⟩
  --> ih : ∀ t ⊂ A, ∃ B F, B ⊆ t \ F ∧ G.Peels (t \ F) B ∧ #F * s✝ ≤ #t ∧ G.Tight B s✝
  --> h : G.Core B → ∃ v ∈ B, G.deg B v < 4 ∧ ∃ B_1 ⊆ B.erase v, G.Peels (B.erase v) B_1 ∧ #B_1 + s✝ < #B
  --> l : #D + s✝ < #B;  y : #F * s✝ ≤ #D;  z : G.Tight E s✝;  U : Finset (Fin n);  s : U ⊆ A \ insert v F
  --> d : ∀ v ∈ U, v ∉ E → 3 ≤ G.deg U v  ⊢ U ⊆ D \ F
  rw [subset_sdiff] at s w ⊢; rw [disjoint_insert_right] at s
  --> w : E ⊆ D ∧ Disjoint E F;  s : U ⊆ A ∧ v ∉ U ∧ Disjoint U F  ⊢ U ⊆ D ∧ Disjoint U F
  exact ⟨q U (subset_erase.2 ⟨p U s.1 fun u i j => d u i fun k => j (mem_of_mem_erase (b (w.1 k))), s.2.1⟩)
    fun u i j => d u i fun k => j (w.1 k), s.2.2⟩

lemma exists_extremal {S k : ℕ} (h : n < k * S) (A) :
    ∃ B, ∃ s < S, G.Tight B s ∧ G.NoHelp B s ∧ #B ≤ #A ∧ G.price B ≤ G.price A + 2 * (S + k) := by
  have this (i : ℕ) : ∃ B, G.price B ≤ G.price A + 2 * i ∧ ∀ D, G.price D ≤ G.price A + 2 * i → #B ≤ #D := by
    simpa using exists_min_image {B | G.price B ≤ G.price A + 2 * i} card ⟨A, by simp⟩
  choose m p l using this
  --> m : ℕ → Finset (Fin n);  p : ∀ (i : ℕ), G.price (m i) ≤ G.price A + 2 * i
  --> l : ∀ (i : ℕ) (D : Finset (Fin n)), G.price D ≤ G.price A + 2 * i → #(m i) ≤ #D
  by_contra! c
  --> c : ∀ (B : Finset (Fin n)), ∀ s < S, G.Tight B s → G.NoHelp B s → #B ≤ #A → G.price A + 2 * (S + k) < G.price B
  --> ⊢ False
  have key (i) (h : i ≤ S + k) : #(m (i + 1)) + min S i ≤ #(m i) := by
    induction i with
    --> h : 0 ≤ S + k  ⊢ #(m (0 + 1)) + min S 0 ≤ #(m 0)
    | zero => simpa using l 1 (m 0) (by linarith [p 0])
    | succ i ih =>
      --> ih : i ≤ S + k → #(m (i + 1)) + min S i ≤ #(m i);  h : i + 1 ≤ S + k
      --> ⊢ #(m (i + 1 + 1)) + min S (i + 1) ≤ #(m (i + 1))
      replace ih := ih (by omega)
      --> ih : #(m (i + 1)) + min S i ≤ #(m i)
      have pi := p (i + 1)
      --> pi : G.price (m (i + 1)) ≤ G.price A + 2 * (i + 1)
      have := l (i + 1 + 1) (m (i + 1)) (by omega)
      --> this : #(m (i + 1 + 1)) ≤ #(m (i + 1))
      by_contra! x
      --> x : #(m (i + 1)) < #(m (i + 1 + 1)) + min S (i + 1)  ⊢ False
      refine (c (m (i + 1)) (#(m (i + 1)) - #(m (i + 1 + 1))) (by omega) ⟨?_, fun v j d B s r => ?_⟩ (fun B s r => ?_)
        (l _ _ (by simp))).not_ge (by omega)
      --> ⊢ G.Core (m (i + 1))
      · obtain ⟨B, a, c, r⟩ := (Red.refl : G.Red (m (i + 1)) _ 0).core
        --> B : Finset (Fin n);  a : B ⊆ m (i + 1);  c : G.Core B;  r : G.Red (m (i + 1)) B 0
        rwa [← eq_of_subset_of_card_le a (l _ _ (r.price.trans pi))]
      --> v : Fin n;  j : v ∈ m (i + 1);  d : G.deg (m (i + 1)) v < 4;  B : Finset (Fin n)
      --> s : B ⊆ (m (i + 1)).erase v;  r : G.Peels ((m (i + 1)).erase v) B
      --> ⊢ #(m (i + 1)) ≤ #B + (#(m (i + 1)) - #(m (i + 1 + 1)))
      · have := l (i + 1 + 1) B (by have := ((Red.erase j).trans (r.red s) le_rfl).price; have := G.cut_erase j; omega); /-> this : #(m (i + 1 + 1)) ≤ #B -/ omega
      --> B : Finset (Fin n);  s : m (i + 1) ⊆ B;  r : G.cut B + 2 ≤ G.cut (m (i + 1))
      --> ⊢ #(m (i + 1)) + (#(m (i + 1)) - #(m (i + 1 + 1))) ≤ #B
      · have := l i B (by unfold price at pi ⊢; linarith [G.cost_mono (compl_subset_compl.2 s)]); /-> this : #(m i) ≤ #B -/ omega
  have this (j) (h : j ≤ k) : #(m (S + j)) + j * S ≤ n := by
    induction j with
    --> h : 0 ≤ k  ⊢ #(m (S + 0)) + 0 * S ≤ n
    | zero => simpa using card_le_univ (m S)
    --> ih : j ≤ k → #(m (S + j)) + j * S ≤ n;  h : j + 1 ≤ k  ⊢ #(m (S + (j + 1))) + (j + 1) * S ≤ n
    | succ j ih => have := key (S + j) (by omega); rw [← add_assoc, add_one_mul]; /-> this : #(m (S + j + 1)) + min S (S + j) ≤ #(m (S + j))  ⊢ #(m (S + j + 1)) + (j * S + S) ≤ n -/ omega
  have := this k le_rfl; /-> this : #(m (S + k)) + k * S ≤ n -/ omega

def Dense (X : VS n) : Prop := X.Nonempty ∧ G.cut X ≤ 2 * #X

lemma deg_sdiff (A B : VS n) (v) : G.deg (A ∩ B) v + G.deg (A \ B) v = G.deg A v := sum_inter_add_sum_sdiff ..

lemma Core.nbr {G : Gr n} (c : G.Core B) (s : B ⊆ A) {v u} (d : G.deg A v = 3) (i : u ∈ A) (m : G.m v u ≠ 0) (j : v ∈ B) :
    u ∈ B := by
  by_contra x
  --> x : u ∉ B  ⊢ False
  have : G.deg (insert u B) v = G.m v u + G.deg B v := sum_insert x
  have := G.deg_mono (insert_subset i s) v; have := c v j; /-> this✝ : G.deg (insert u B) v ≤ G.deg A v;  this : 3 ≤ G.deg B v -/ omega

lemma exists_cluster {v} (i : v ∈ A) (d : G.deg A v = 3) : ∃ T, (v ∈ T ∧ G.cut T ≤ 2 * #T + 2 ∧
    ∀ t ∈ T, t ∈ A ∧ G.deg A t = 3 ∧ ∀ B ⊆ A, G.Core B → (t ∈ B ↔ v ∈ B)) ∧
    ∀ t ∈ T, ∀ u ∈ A, G.deg A u = 3 → G.m u t ≠ 0 → u ∈ T := by
  refine (exists_maximal_of_wellFoundedGT _ ?_).imp fun T m => ⟨m.1, fun t ht u hu d e => by_contra fun x => ?_⟩
  --> ⊢ ∃ a, v ∈ a ∧ G.cut a ≤ 2 * #a + 2 ∧ ∀ t ∈ a, t ∈ A ∧ G.deg A t = 3 ∧ ∀ B ⊆ A, G.Core B → (t ∈ B ↔ v ∈ B)
  · exact ⟨{v}, by simp, G.cut_le _, by simp [i, d]⟩
  --> T : Finset (Fin n)
  --> m : Maximal (fun T => v ∈ T ∧ G.cut T ≤ 2 * #T + 2 ∧ ∀ t ∈ T, t ∈ A ∧ G.deg A t = 3 ∧ ∀ B ⊆ A, G.Core B → (t ∈ B ↔ v ∈ B)) T
  --> t : Fin n;  ht : t ∈ T;  u : Fin n;  hu : u ∈ A;  d : G.deg A u = 3;  e : G.m u t ≠ 0;  x : u ∉ T
  --> ⊢ False
  obtain ⟨a, b, c⟩ := m.1
  --> a : v ∈ T;  b : G.cut T ≤ 2 * #T + 2
  --> c : ∀ t ∈ T, t ∈ A ∧ G.deg A t = 3 ∧ ∀ B ⊆ A, G.Core B → (t ∈ B ↔ v ∈ B)
  refine m.not_prop_of_gt (ssubset_insert x) ⟨by simp [a], ?_, (forall_mem_insert ..).2 ⟨⟨hu, d, fun B s k => ?_⟩, c⟩⟩
  --> ⊢ G.cut (insert u T) ≤ 2 * #(insert u T) + 2
  · have := G.cut_insert x
    --> this : G.cut (insert u T) + 2 * G.deg T u + G.m u u = G.cut T + 4
    have : G.m u t ≤ G.deg T u := single_le_sum (by simp) ht
    rw [card_insert_of_notMem x]; /-> ⊢ G.cut (insert u T) ≤ 2 * (#T + 1) + 2 -/ omega
  --> B : Finset (Fin n);  s : B ⊆ A;  k : G.Core B  ⊢ u ∈ B ↔ v ∈ B
  · obtain ⟨a, b, c⟩ := c t ht
    --> a : t ∈ A;  b : G.deg A t = 3;  c : ∀ B ⊆ A, G.Core B → (t ∈ B ↔ v ∈ B)
    exact .trans ⟨k.nbr s d a e, k.nbr s b hu (G.symm u t ▸ e)⟩ (c B s k)

/-- One seed does the work of two firings, or else it kills a cycle. -/
lemma exists_seed {f : Fin n → ℕ} (c : G.Core A) (ne : A.Nonempty) (h : ∀ U ⊆ A, U.Nonempty → ∃ v ∈ U, G.deg U v ≤ 2 + f v) :
    ∃ w ∈ A, ∀ B ⊆ A, G.Core B → w ∉ B → 2 ≤ ∑ v ∈ A \ B, f v ∨ 1 ≤ ∑ v ∈ A \ B, f v ∧ ∃ X ⊆ A \ B, G.Dense X := by
  let F := {v // v ∈ A ∧ G.deg A v = 3 ∧ 1 ≤ f v}
  choose T t cl using fun v : F => G.exists_cluster v.2.1 v.2.2.1
  --> T : F → Finset (Fin n)
  --> t : ∀ (v : F), ↑v ∈ T v ∧ G.cut (T v) ≤ 2 * #(T v) + 2 ∧ ∀ t ∈ T v, t ∈ A ∧ G.deg A t = 3 ∧ ∀ B ⊆ A, G.Core B → (t ∈ B ↔ ↑v ∈ B)
  --> cl : ∀ (v : F), ∀ t ∈ T v, ∀ u ∈ A, G.deg A u = 3 → G.m u t ≠ 0 → u ∈ T v
  choose t1 t2 t3 t4 t5 using t
  --> t1 : ∀ (v : F), ↑v ∈ T v;  t2 : ∀ (v : F), G.cut (T v) ≤ 2 * #(T v) + 2
  --> t3 : ∀ (v : F), ∀ t ∈ T v, t ∈ A;  t4 : ∀ (v : F), ∀ t ∈ T v, G.deg A t = 3
  --> t5 : ∀ (v : F), ∀ t ∈ T v, ∀ B ⊆ A, G.Core B → (t ∈ B ↔ ↑v ∈ B)
  have one {B v} (a : v ∈ A) (b : v ∉ B) : f v ≤ ∑ v ∈ A \ B, f v := single_le_sum (by simp) (mem_sdiff.2 ⟨a, b⟩)
  have mC (u) : u ∈ univ.biUnion T ↔ ∃ v, u ∈ T v := by simp
  generalize univ.biUnion T = C at mC
  --> C : Finset (Fin n);  mC : ∀ (u : Fin n), u ∈ C ↔ ∃ v, u ∈ T v
  by_cases s : A ⊆ C
  --> s : A ⊆ C
  · obtain ⟨v, -⟩ := (mC _).1 (s ne.choose_spec)
    --> v : F
    refine ⟨v, v.2.1, fun B a b d => .inr ⟨v.2.2.2.trans (one v.2.1 d), T v,
      fun u i => mem_sdiff.2 ⟨t3 v u i, mt (t5 v u i B a b).1 d⟩, ⟨_, t1 v⟩, ?_⟩⟩
    --> B : Finset (Fin n);  a : B ⊆ A;  b : G.Core B;  d : ↑v ∉ B  ⊢ G.cut (T v) ≤ 2 * #(T v)
    rw [mul_comm]
    --> ⊢ G.cut (T v) ≤ #(T v) * 2
    refine sum_le_card_nsmul _ _ 2 fun u i => ?_
    --> u : Fin n;  i : u ∈ T v  ⊢ G.deg (T v)ᶜ u ≤ 2
    have : G.deg (T v) u = G.deg A u := sum_subset (t3 v) fun w a b => by_contra fun e =>
      b (cl v u i w a (((mC _).1 (s a)).elim (t4 · w)) (G.symm u w ▸ e))
    have := t4 v u i; have := G.deg_compl (T v) u; /-> this✝ : G.deg A u = 3;  this : G.deg (T v) u + G.deg (T v)ᶜ u = 4 -/ omega
  --> s : ¬A ⊆ C
  obtain ⟨w, i, l⟩ := h (A \ C) sdiff_subset (sdiff_nonempty.2 s)
  --> w : Fin n;  i : w ∈ A \ C;  l : G.deg (A \ C) w ≤ 2 + f w
  rw [mem_sdiff, mC, not_exists] at i
  --> i : w ∈ A ∧ ∀ (x : F), w ∉ T x
  refine ⟨w, i.1, fun B a b d => or_iff_not_imp_left.2 fun x => ?_⟩
  --> B : Finset (Fin n);  a : B ⊆ A;  b : G.Core B;  d : w ∉ B;  x : ¬2 ≤ ∑ v ∈ A \ B, f v
  --> ⊢ 1 ≤ ∑ v ∈ A \ B, f v ∧ ∃ X ⊆ A \ B, G.Dense X
  have e := G.deg_sdiff A C w
  --> e : G.deg (A ∩ C) w + G.deg (A \ C) w = G.deg A w
  have w1 := one i.1 d
  --> w1 : f w ≤ ∑ v ∈ A \ B, f v
  have w2 := c w i.1
  --> w2 : 3 ≤ G.deg A w
  have w3 : ¬(G.deg A w = 3 ∧ 1 ≤ f w) := fun x => i.2 _ (t1 ⟨w, i.1, x⟩)
  have dead (v u) (j : u ∈ T v) (m : G.m w u ≠ 0) : v.1 ∉ B := fun k =>
    d (b.nbr a (t4 v u j) i.1 (G.symm w u ▸ m) ((t5 v u j B a b).2 k))
  obtain ⟨u, j, m⟩ := exists_ne_zero_of_sum_ne_zero (by omega : G.deg (A ∩ C) w ≠ 0)
  --> u : Fin n;  j : u ∈ A ∩ C;  m : G.m w u ≠ 0
  obtain ⟨v, j⟩ := (mC _).1 (mem_inter.1 j).2
  --> v : F;  j : u ∈ T v
  have w4 := mt (cl v u j w i.1 · m) (i.2 v)
  --> w4 : ¬G.deg A w = 3
  have v0 := dead v u j m
  --> v0 : ↑v ∉ B
  have uniq (u) (a : u ∈ A) (b : u ∉ B) (c : 1 ≤ f u) : u = v := by_contra fun ne => by
    --> j✝ : u✝ ∈ A ∩ C;  m : G.m w u✝ ≠ 0;  j : u✝ ∈ T v;  a : u ∈ A;  b : u ∉ B;  c : 1 ≤ f u;  ne : ¬u = ↑v
    --> ⊢ False
    have := add_le_sum (f := f) (by simp) (mem_sdiff.2 ⟨a, b⟩) (mem_sdiff.2 ⟨v.2.1, v0⟩) ne
    --> this : f u + f ↑v ≤ ∑ k ∈ A \ B, f k
    have := v.2.2.2; /-> this : 1 ≤ f ↑v -/ omega
  have w5 : ¬1 ≤ f w := fun x => i.2 v (uniq w i.1 d x ▸ t1 v)
  refine ⟨v.2.2.2.trans (one v.2.1 v0), insert w (T v),
    insert_subset (mem_sdiff.2 ⟨i.1, d⟩) fun u i => mem_sdiff.2 ⟨t3 v u i, mt (t5 v u i B a b).1 v0⟩, by simp, ?_⟩
  --> ⊢ G.cut (insert w (T v)) ≤ 2 * #(insert w (T v))
  have : G.deg (A ∩ C) w ≤ G.deg (T v) w := sum_le_sum_of_ne_zero fun u j m => by
    --> j✝¹ : u✝ ∈ A ∩ C;  m✝ : G.m w u✝ ≠ 0;  j✝ : u✝ ∈ T v;  j : u ∈ A ∩ C  ⊢ u ∈ T v
    obtain ⟨y, j⟩ := (mC _).1 (mem_inter.1 j).2
    --> y : F;  j : u ∈ T y
    rwa [← Subtype.ext (uniq y y.2.1 (dead y u j m) y.2.2.2)]
  have := G.cut_insert (i.2 v); have := t2 v
  --> this✝ : G.cut (insert w (T v)) + 2 * G.deg (T v) w + G.m w w = G.cut (T v) + 4
  --> this : G.cut (T v) ≤ 2 * #(T v) + 2
  rw [card_insert_of_notMem (i.2 v)]; /-> ⊢ G.cut (insert w (T v)) ≤ 2 * (#(T v) + 1) -/ omega

variable {μ : Fin n → ℝ} (μ0 : ∀ v, 0 ≤ μ v) (μ1 : ∀ X, G.Dense X → 1 ≤ ∑ v ∈ X, μ v)
include μ0 μ1

lemma seeds_of_firings (f : Fin n → ℕ) (h : ∀ U ⊆ A, U.Nonempty → ∃ v ∈ U, G.deg U v ≤ 2 + f v) :
    ∃ S, (∀ U ⊆ A \ S, G.Core U → U = ∅) ∧ 2 * #S ≤ ∑ v ∈ A, (f v + μ v) := by
  induction A using Finset.strongInduction with | H A ih
  --> ih : ∀ t ⊂ A, (∀ U ⊆ t, U.Nonempty → ∃ v ∈ U, G.deg U v ≤ 2 + f v) → ∃ S, (∀ U ⊆ t \ S, G.Core U → U = ∅) ∧ 2 * ↑(#S) ≤ ∑ v ∈ t, (↑(f v) + μ v)
  obtain ⟨B, a, c, p⟩ := G.exists_core A
  --> B : Finset (Fin n);  a : B ⊆ A;  c : G.Core B;  p : G.Peels A B
  have l := sum_le_sum_of_subset_of_nonneg a fun v _ _ => add_nonneg (f v).cast_nonneg (μ0 v)
  --> l : ∑ i ∈ B, (↑(f i) + μ i) ≤ ∑ i ∈ A, (↑(f i) + μ i)
  rcases B.eq_empty_or_nonempty with rfl | ne
  --> a : ∅ ⊆ A;  c : G.Core ∅;  p : G.Peels A ∅;  l : ∑ i ∈ ∅, (↑(f i) + μ i) ≤ ∑ i ∈ A, (↑(f i) + μ i)
  · exact ⟨∅, fun U s c => subset_empty.1 (p.max c (s.trans sdiff_subset)), by simpa using l⟩
  --> ne : B.Nonempty
  obtain ⟨w, i, k⟩ := G.exists_seed c ne fun U s => h U (s.trans a)
  --> w : Fin n;  i : w ∈ B
  --> k : ∀ B_1 ⊆ B, G.Core B_1 → w ∉ B_1 → 2 ≤ ∑ v ∈ B \ B_1, f v ∨ 1 ≤ ∑ v ∈ B \ B_1, f v ∧ ∃ X ⊆ B \ B_1, G.Dense X
  obtain ⟨D, b, d, q⟩ := G.exists_core (B.erase w)
  --> D : Finset (Fin n);  b : D ⊆ B.erase w;  d : G.Core D;  q : G.Peels (B.erase w) D
  have s := (b.trans_ssubset (erase_ssubset i)).trans_subset a
  --> s : D ⊂ A
  obtain ⟨S, x, y⟩ := ih D s fun U t => h U (t.trans s.subset)
  --> S : Finset (Fin n);  x : ∀ U ⊆ D \ S, G.Core U → U = ∅;  y : 2 * ↑(#S) ≤ ∑ v ∈ D, (↑(f v) + μ v)
  refine ⟨insert w S, fun U s c => x U ?_ c, ?_⟩
  --> U : Finset (Fin n);  s : U ⊆ A \ insert w S;  c : G.Core U  ⊢ U ⊆ D \ S
  · rw [subset_sdiff, disjoint_insert_right] at s
    --> s : U ⊆ A ∧ w ∉ U ∧ Disjoint U S
    exact subset_sdiff.2 ⟨q.max c (subset_erase.2 ⟨p.max c s.1, s.2.1⟩), s.2.2⟩
  --> ⊢ 2 * ↑(#(insert w S)) ≤ ∑ v ∈ A, (↑(f v) + μ v)
  rw [subset_erase] at b
  --> b : D ⊆ B ∧ w ∉ D
  grw [card_insert_le, ← l, ← sum_sdiff b.1, ← y, sum_add_distrib]
  --> ⊢ 2 * ↑(#S + 1) ≤ ∑ x ∈ B \ D, ↑(f x) + ∑ x ∈ B \ D, μ x + 2 * ↑(#S)
  obtain k | ⟨k, X, s, e⟩ := k D b.1 d b.2 <;> rify at k ⊢
  --> k : 2 ≤ ∑ x ∈ B \ D, ↑(f x)  ⊢ 2 * (↑(#S) + 1) ≤ ∑ x ∈ B \ D, ↑(f x) + ∑ x ∈ B \ D, μ x + 2 * ↑(#S)
  · linarith [sum_nonneg (s := B \ D) fun v _ => μ0 v]
  --> X : Finset (Fin n);  s : X ⊆ B \ D;  e : G.Dense X;  k : 1 ≤ ∑ x ∈ B \ D, ↑(f x)
  --> ⊢ 2 * (↑(#S) + 1) ≤ ∑ x ∈ B \ D, ↑(f x) + ∑ x ∈ B \ D, μ x + 2 * ↑(#S)
  · linarith [μ1 X e, sum_le_sum_of_subset_of_nonneg s fun v _ _ => μ0 v]

theorem exists_seeds : ∃ S, G.Peels Sᶜ ∅ ∧ 4 * #S ≤ G.cost univ + 10 * ∑ v, μ v := by
  have this (A) : ∃ f : Fin n → ℕ, (∀ U ⊆ A, U.Nonempty → ∃ v ∈ U, G.deg U v ≤ 2 + (f v + G.m v v)) ∧ 2 * ∑ v, f v ≤ G.cost A := by
    induction A using G.cost_ind with
    --> ⊢ ∃ f, (∀ U ⊆ ∅, U.Nonempty → ∃ v ∈ U, G.deg U v ≤ 2 + (f v + G.m v v)) ∧ 2 * ∑ v, f v ≤ G.cost ∅
    | nil => exact ⟨0, by simp⟩
    | cons A v i e ih =>
      --> v : Fin n;  i : v ∈ A;  e : G.cost (A.erase v) + (G.cut (A.erase v) - G.cut A) = G.cost A
      --> ih : ∃ f, (∀ U ⊆ A.erase v, U.Nonempty → ∃ v ∈ U, G.deg U v ≤ 2 + (f v + G.m v v)) ∧ 2 * ∑ v, f v ≤ G.cost (A.erase v)
      obtain ⟨f, a, b⟩ := ih
      --> f : Fin n → ℕ;  a : ∀ U ⊆ A.erase v, U.Nonempty → ∃ v ∈ U, G.deg U v ≤ 2 + (f v + G.m v v)
      --> b : 2 * ∑ v, f v ≤ G.cost (A.erase v)
      refine ⟨f + Pi.single v (G.deg A v - 2 - G.m v v), fun U s ne => ?_, ?_⟩
      --> U : Finset (Fin n);  s : U ⊆ A;  ne : U.Nonempty
      --> ⊢ ∃ v_1 ∈ U, G.deg U v_1 ≤ 2 + ((f + Pi.single v (G.deg A v - 2 - G.m v v)) v_1 + G.m v_1 v_1)
      · by_cases j : v ∈ U
        --> j : v ∈ U
        · exact ⟨v, j, by have := G.deg_mono s v; simp; /-> this : G.deg U v ≤ G.deg A v  ⊢ G.deg U v ≤ 2 + (f v + (G.deg A v - 2 - G.m v v) + G.m v v) -/ omega⟩
        --> j : v ∉ U
        · exact (a U (subset_erase.2 ⟨s, j⟩) ne).imp fun u x => ⟨x.1, x.2.trans (by simp)⟩
      --> ⊢ 2 * ∑ v_1, (f + Pi.single v (G.deg A v - 2 - G.m v v)) v_1 ≤ G.cost A
      · have := G.cut_erase i; simp [sum_add_distrib]; /-> this : G.cut (A.erase v) + 4 + G.m v v = G.cut A + 2 * G.deg A v  ⊢ 2 * (∑ x, f x + (G.deg A v - 2 - G.m v v)) ≤ G.cost A -/ omega
  obtain ⟨f, a, b⟩ := this univ
  --> f : Fin n → ℕ;  a : ∀ U ⊆ univ, U.Nonempty → ∃ v ∈ U, G.deg U v ≤ 2 + (f v + G.m v v)
  --> b : 2 * ∑ v, f v ≤ G.cost univ
  obtain ⟨S, x, y⟩ := G.seeds_of_firings μ0 μ1 _ a
  --> S : Finset (Fin n);  x : ∀ U ⊆ univ \ S, G.Core U → U = ∅
  --> y : 2 * ↑(#S) ≤ ∑ v, (↑(f v + G.m v v) + μ v)
  refine ⟨S, fun U s c => (x U s fun v i => c v i (by simp)).le, ?_⟩
  --> ⊢ 4 * ↑(#S) ≤ ↑(G.cost univ) + 10 * ∑ v, μ v
  have : ∑ v, (G.m v v : ℝ) ≤ ∑ v, 4 * μ v := sum_le_sum fun v _ => by
    --> v : Fin n;  x✝ : v ∈ univ  ⊢ ↑(G.m v v) ≤ 4 * μ v
    have e := G.cut_insert (notMem_empty v)
    --> e : G.cut (insert v ∅) + 2 * G.deg ∅ v + G.m v v = G.cut ∅ + 4
    obtain ⟨k, hk⟩ := G.loop v
    --> k : ℕ;  hk : G.m v v = 2 * k
    simp at e
    --> e : G.cut {v} + G.m v v = 4
    rcases k.eq_zero_or_pos with rfl | k0
    --> hk : G.m v v = 2 * 0
    · simp [hk, μ0]
    --> k0 : k > 0
    grw [← sum_singleton μ, ← μ1 {v} ⟨by simp, by simp; omega⟩]; norm_cast; /-> ⊢ G.m v v ≤ 4 * 1 -/ omega
  rify at b y; simp only [sum_add_distrib, ← mul_sum] at y this; /-> b : 2 * ∑ x, ↑(f x) ≤ ↑(G.cost univ);  y : 2 * ↑(#S) ≤ ∑ x, ↑(f x) + ∑ x, ↑(G.m x x) + ∑ x, μ x;  this : ∑ v, ↑(G.m v v) ≤ 4 * ∑ i, μ i -/ linarith

end CS.Gr

end

section -- L.Pass


/-! A mountain-pass argument: a contagious set gives two disjoint approximate cores with a small cut. -/
namespace CS.Gr
open Finset Filter
open scoped symmDiff

variable {n : ℕ} (G : Gr n)

def grow (S : VS n) : VS n := {v | v ∈ S ∨ 2 ≤ G.deg S v}

@[simp, grind =] lemma mem_grow {S v} : v ∈ G.grow S ↔ v ∈ S ∨ 2 ≤ G.deg S v := by simp [grow]

lemma le_grow (S) : S ⊆ G.grow S := by grind

lemma grows_le {i j} (h : i ≤ j) (S) : G.grow^[i] S ⊆ G.grow^[j] S :=
  Function.monotone_iterate_of_id_le G.le_grow h S

lemma le_grows (i S) : S ⊆ G.grow^[i] S := G.grows_le i.zero_le S

lemma cut_add {X Y : VS n} (h : X ⊆ Y) (i : Y ⊆ G.grow X) : G.cut Y ≤ G.cut X := by
  have := G.cut_sub h
  --> this : G.cut Y + ∑ v ∈ Y \ X, G.deg X v = G.cut X + ∑ v ∈ Y \ X, G.deg Yᶜ v
  have : ∑ v ∈ Y \ X, G.deg Yᶜ v ≤ ∑ v ∈ Y \ X, G.deg X v := sum_le_sum fun v hv => by
    --> v : Fin n;  hv : v ∈ Y \ X  ⊢ G.deg Yᶜ v ≤ G.deg X v
    have := G.deg_compl Y v; have := G.deg_mono h v; have := @i v; /-> this✝¹ : G.deg Y v + G.deg Yᶜ v = 4;  this✝ : G.deg X v ≤ G.deg Y v;  this : v ∈ Y → v ∈ G.grow X -/ grind
  omega

lemma small_step {f : ℕ → ℝ} {T : ℕ} {w : ℝ} (hT : 0 < T) (h : f T - f 0 ≤ T * w) : ∃ i < T, f (i + 1) - f i ≤ w := by
  simpa only [mem_range] using exists_le_of_sum_le (nonempty_range_iff.2 hT.ne') (g := fun _ => w)
    ((sum_range_sub f T).trans_le (by simpa using h))

lemma peels_grows (i X) : G.Peels Xᶜ (G.grow^[i] X)ᶜ := by
  induction i generalizing X with
  --> ⊢ G.Peels Xᶜ (G.grow^[0] X)ᶜ
  | zero => exact fun U h _ => h
  | succ i ih =>
    --> ih : ∀ (X : Finset (Fin n)), G.Peels Xᶜ (G.grow^[i] X)ᶜ  ⊢ G.Peels Xᶜ (G.grow^[i + 1] X)ᶜ
    refine fun U h s => ih _ U (fun v hv => mem_compl.2 fun c => ?_) s
    --> U : Finset (Fin n);  h : U ⊆ Xᶜ;  s : ∀ v ∈ U, v ∉ (G.grow^[i + 1] X)ᶜ → 3 ≤ G.deg U v;  v : Fin n
    --> hv : v ∈ U;  c : v ∈ G.grow X  ⊢ False
    have := s v hv (by simpa using G.le_grows i _ c)
    --> this : 3 ≤ G.deg U v
    have := G.deg_mono h v; have := G.deg_compl X v; have := mem_compl.1 (h hv)
    --> this✝¹ : G.deg U v ≤ G.deg Xᶜ v;  this✝ : G.deg X v + G.deg Xᶜ v = 4;  this : v ∉ X
    clear ih s; grind

lemma exists_slow {T : ℕ} {δ : ℝ} (hT : 0 < T) (h : 1 ≤ T * δ) (X) : ∃ i < T, G.unst (G.grow^[i] X)ᶜ ≤ n * δ := by
  obtain ⟨i, a, b⟩ := small_step (f := fun i => #(G.grow^[i] X)) (w := n * δ) hT (by
    --> ⊢ ↑(#(G.grow^[T] X)) - ↑(#(G.grow^[0] X)) ≤ ↑T * (↑n * δ)
    grw [mul_left_comm, ← h, card_le_univ (G.grow^[T] X)]; /-> ⊢ ↑(Fintype.card (Fin n)) - ↑(#(G.grow^[0] X)) ≤ ↑n * 1 -/ simp)
  --> i : ℕ;  a : i < T;  b : ↑(#(G.grow^[i + 1] X)) - ↑(#(G.grow^[i] X)) ≤ ↑n * δ
  refine ⟨i, a, le_trans ?_ b⟩
  --> ⊢ ↑(G.unst (G.grow^[i] X)ᶜ) ≤ ↑(#(G.grow^[i + 1] X)) - ↑(#(G.grow^[i] X))
  rw [Function.iterate_succ_apply', ← cast_card_sdiff (G.le_grow _)]
  --> ⊢ ↑(G.unst (G.grow^[i] X)ᶜ) ≤ ↑(#(G.grow (G.grow^[i] X) \ G.grow^[i] X))
  refine Nat.cast_le.2 (card_le_card fun v => ?_)
  --> v : Fin n
  --> ⊢ v ∈ {v ∉ G.grow^[i] X | G.deg (G.grow^[i] X)ᶜ v ≤ 2} → v ∈ G.grow (G.grow^[i] X) \ G.grow^[i] X
  have := G.deg_compl (G.grow^[i] X) v
  --> this : G.deg (G.grow^[i] X) v + G.deg (G.grow^[i] X)ᶜ v = 4
  simp; /-> ⊢ v ∉ G.grow^[i] X → G.deg (G.grow^[i] X)ᶜ v ≤ 2 → (v ∈ G.grow^[i] X ∨ 2 ≤ G.deg (G.grow^[i] X) v) ∧ v ∉ G.grow^[i] X -/ grind

lemma path_ind {S : VS n} (h : G.Peels Sᶜ ∅) {R : VS n → Prop} (h0 : R ∅)
    (h1 : ∀ X v, R X → G.cut (insert v X) ≤ 4 * #S → R (insert v X)) : R univ := by
  have a : R S := Finset.induction_on' S h0 fun v X a b _ r => h1 _ _ r (by grw [cut_le, insert_subset a b])
  suffices ∀ X, S ⊆ X → R X → G.cut X ≤ 4 * #S → R univ from this S subset_rfl a (G.cut_le S)
  intro X s r l
  --> X : Finset (Fin n);  s : S ⊆ X;  r : R X;  l : G.cut X ≤ 4 * #S
  induction X using WellFoundedGT.induction with | ind X ih
  --> ih : ∀ (y : Finset (Fin n)), X ⊂ y → S ⊆ y → R y → G.cut y ≤ 4 * #S → R univ
  rcases eq_or_ne X univ with rfl | c
  --> ih : ∀ (y : Finset (Fin n)), univ ⊂ y → S ⊆ y → R y → G.cut y ≤ 4 * #S → R univ;  s : S ⊆ univ
  --> r : R univ;  l : G.cut univ ≤ 4 * #S
  · exact r
  --> c : X ≠ univ
  obtain ⟨v, a, -, b⟩ := (h.mono (compl_subset_compl.2 s)).step (by simpa)
  --> v : Fin n;  a : v ∈ Xᶜ;  b : G.deg Xᶜ v < 3
  rw [mem_compl] at a
  --> a : v ∉ X
  have := G.cut_insert a; have := G.deg_compl X v
  --> this✝ : G.cut (insert v X) + 2 * G.deg X v + G.m v v = G.cut X + 4;  this : G.deg X v + G.deg Xᶜ v = 4
  exact ih _ (ssubset_insert a) (s.trans (subset_insert _ _)) (h1 _ _ r (by omega)) (by omega)

def halo (X : VS n) : VS n := {v | v ∈ X ∨ G.deg X v ≠ 0}

lemma mem_halo {X v} : v ∈ G.halo X ↔ v ∈ X ∨ ∃ u ∈ X, G.m v u ≠ 0 := by simp [halo, deg]

lemma card_halo (X) : #(G.halo X) ≤ 5 * #X := by
  have : #(G.halo X) ≤ #X + ∑ v, G.deg X v := by
    rw [halo, card_filter, card_eq_sum_ite (subset_univ _), ← sum_add_distrib]
    --> ⊢ (∑ i, if i ∈ X ∨ G.deg X i ≠ 0 then 1 else 0) ≤ ∑ x, ((if x ∈ X then 1 else 0) + G.deg X x)
    exact sum_le_sum (by grind)
  rw [sum_deg] at this; simp at this; /-> this : #(G.halo X) ≤ #X + #X * 4 -/ omega

lemma halo_comm {X Y} (h : Disjoint X (G.halo Y)) : Disjoint (G.halo X) Y := by
  simp only [disjoint_left, mem_halo] at *; /-> h : ∀ ⦃a : Fin n⦄, a ∈ X → ¬(a ∈ Y ∨ ∃ u ∈ Y, G.m a u ≠ 0)  ⊢ ∀ ⦃a : Fin n⦄, (a ∈ X ∨ ∃ u ∈ X, G.m a u ≠ 0) → a ∉ Y -/ grind [G.symm]

lemma cut_local {X Y D : VS n} (h : ∀ v ∈ G.halo D, v ∈ X ↔ v ∈ Y) : G.cut (X ∆ D) + G.cut Y = G.cut (Y ∆ D) + G.cut X := by
  simp only [cut_eq_sum, ← sum_add_distrib, mem_halo] at h ⊢
  --> h : ∀ (v : Fin n), (v ∈ D ∨ ∃ u ∈ D, G.m v u ≠ 0) → (v ∈ X ↔ v ∈ Y)
  --> ⊢ ∑ x, ∑ x_1, ((if x ∈ X ∆ D ∧ x_1 ∈ (X ∆ D)ᶜ then G.m x x_1 else 0) + if x ∈ Y ∧ x_1 ∈ Yᶜ then G.m x x_1 else 0) = ∑ x, ∑ x_1, ((if x ∈ Y ∆ D ∧ x_1 ∈ (Y ∆ D)ᶜ then G.m x x_1 else 0) + if x ∈ X ∧ x_1 ∈ Xᶜ then G.m x x_1 else 0)
  refine sum_congr rfl fun v _ => sum_congr rfl fun u _ => ?_
  --> v : Fin n;  x✝¹ : v ∈ univ;  u : Fin n;  x✝ : u ∈ univ
  --> ⊢ ((if v ∈ X ∆ D ∧ u ∈ (X ∆ D)ᶜ then G.m v u else 0) + if v ∈ Y ∧ u ∈ Yᶜ then G.m v u else 0) = (if v ∈ Y ∆ D ∧ u ∈ (Y ∆ D)ᶜ then G.m v u else 0) + if v ∈ X ∧ u ∈ Xᶜ then G.m v u else 0
  by_cases m : G.m v u = 0
  --> m : G.m v u = 0
  · simp [m]
  --> m : ¬G.m v u = 0
  by_cases! d : v ∈ D ∨ u ∈ D
  --> d : v ∈ D ∨ u ∈ D
  · simp [mem_symmDiff, h v (by grind), h u (by grind [G.symm])]
  --> d : v ∉ D ∧ u ∉ D
  · simp [mem_symmDiff, d, add_comm]

/-- No move of size `s / k` that avoids a small set lowers the cut, which is nearly `c` or more. -/
def Opt (s c k : ℕ) (X : VS n) : Prop := c ≤ G.cut X + 50 * k * s ∧
  ∃ F, #F ≤ 10 * k * s ∧ ∀ D, k * #D ≤ s → Disjoint D F → G.cut X ≤ G.cut (X ∆ D)

variable {G} {s c k : ℕ} {X : VS n}

lemma Opt.mono {j} (h : G.Opt s c k X) (l : k ≤ j) : G.Opt s c j X :=
  ⟨by grw [h.1, l], h.2.imp fun F h => ⟨by grw [h.1, l], fun D a => h.2 D (by grw [l, a])⟩⟩

lemma Opt.compl (h : G.Opt s c k X) : G.Opt s c k Xᶜ := by
  have this (D) : Xᶜ ∆ D = (X ∆ D)ᶜ := by ext; simp only [mem_compl, mem_symmDiff]; /-> a✝ : Fin n  ⊢ a✝ ∉ X ∧ a✝ ∉ D ∨ a✝ ∈ D ∧ ¬a✝ ∉ X ↔ ¬(a✝ ∈ X ∧ a✝ ∉ D ∨ a✝ ∈ D ∧ a✝ ∉ X) -/ tauto
  simpa only [Opt, this, cut_compl] using h

lemma Opt.grow (h : G.Opt s c k X) (l : 5 * k ≤ s) : G.Opt s c (5 * k) (G.grow X) := by
  obtain ⟨e, F, f, h⟩ := h
  --> e : c ≤ G.cut X + 50 * k * s;  F : Finset (Fin n);  f : #F ≤ 10 * k * s
  --> h : ∀ (D : Finset (Fin n)), k * #D ≤ s → Disjoint D F → G.cut X ≤ G.cut (X ∆ D)
  have key {Y} (a : X ⊆ Y) (b : Y ⊆ G.grow X) (D) (l : 5 * k * #D ≤ s) (d : Disjoint D (G.halo F)) : G.cut Y ≤ G.cut (Y ∆ D) := by
    have t : X ∆ ((X ∪ G.halo D ∩ Y) ∆ D) ⊆ G.halo D := fun v => by simp [mem_symmDiff, halo]; clear * -; /-> v : Fin n  ⊢ v ∈ X ∧ (v ∈ X ∨ (v ∈ D ∨ ¬G.deg D v = 0) ∧ v ∈ Y → v ∈ D) ∧ (v ∈ D → v ∉ X → (v ∈ D ∨ ¬G.deg D v = 0) ∧ v ∈ Y) ∨ ((v ∈ X ∨ (v ∈ D ∨ ¬G.deg D v = 0) ∧ v ∈ Y) ∧ v ∉ D ∨ v ∈ D ∧ v ∉ X ∧ (v ∈ D ∨ ¬G.deg D v = 0 → v ∉ Y)) ∧ v ∉ X → v ∈ D ∨ ¬G.deg D v = 0 -/ tauto
    have := h _ (by grw [t, card_halo]; linarith) ((G.halo_comm d).mono_left t)
    --> this : G.cut X ≤ G.cut (X ∆ (X ∆ ((X ∪ G.halo D ∩ Y) ∆ D)))
    rw [symmDiff_symmDiff_cancel_left] at this
    --> this : G.cut X ≤ G.cut ((X ∪ G.halo D ∩ Y) ∆ D)
    clear h
    have := @cut_local _ G (X ∪ G.halo D ∩ Y) Y D (by grind)
    --> this : G.cut ((X ∪ G.halo D ∩ Y) ∆ D) + G.cut Y = G.cut (Y ∆ D) + G.cut (X ∪ G.halo D ∩ Y)
    have := G.cut_add (Y := X ∪ G.halo D ∩ Y) subset_union_left (by grind)
    --> this : G.cut (X ∪ G.halo D ∩ Y) ≤ G.cut X
    omega
  have : G.cut X ≤ G.cut (X ∪ G.grow X \ G.halo F) := Finset.induction_on' (G.grow X \ G.halo F) (by simp) fun v Y a b _ ih => by
    --> v : Fin n;  Y : Finset (Fin n);  a : v ∈ G.grow X \ G.halo F;  b : Y ⊆ G.grow X \ G.halo F
    --> x✝ : v ∉ Y;  ih : G.cut X ≤ G.cut (X ∪ Y)  ⊢ G.cut X ≤ G.cut (X ∪ insert v Y)
    by_cases i : v ∈ X ∪ Y
    --> i : v ∈ X ∪ Y
    · rwa [union_insert, insert_eq_of_mem i]
    --> i : v ∉ X ∪ Y
    grw [ih, key subset_union_left (union_subset (G.le_grow X) (b.trans sdiff_subset)) {v} (by simpa) (by simpa using (mem_sdiff.1 a).2)]
    --> ⊢ G.cut ((X ∪ Y) ∆ {v}) ≤ G.cut (X ∪ insert v Y)
    exact (congrArg _ (by clear * - i; grind [mem_symmDiff])).le
  have a := G.cut_sub (union_subset (G.le_grow X) (sdiff_subset (t := G.halo F)))
  --> a : G.cut (G.grow X) + ∑ v ∈ G.grow X \ (X ∪ G.grow X \ G.halo F), G.deg (X ∪ G.grow X \ G.halo F) v = G.cut (X ∪ G.grow X \ G.halo F) + ∑ v ∈ G.grow X \ (X ∪ G.grow X \ G.halo F), G.deg (G.grow X)ᶜ v
  have b := a.ge
  --> b : G.cut (X ∪ G.grow X \ G.halo F) + ∑ v ∈ G.grow X \ (X ∪ G.grow X \ G.halo F), G.deg (G.grow X)ᶜ v ≤ G.cut (G.grow X) + ∑ v ∈ G.grow X \ (X ∪ G.grow X \ G.halo F), G.deg (X ∪ G.grow X \ G.halo F) v
  grw [sum_deg_le _ _ (_ ∪ _), (by clear * -; grind : G.grow X \ (X ∪ G.grow X \ G.halo F) ⊆ G.halo F), ← Nat.le_add_right] at b
  --> b : G.cut (X ∪ G.grow X \ G.halo F) ≤ G.cut (G.grow X) + 4 * #(G.halo F)
  have := G.card_halo F
  --> this : #(G.halo F) ≤ 5 * #F
  exact ⟨by linarith, _, by linarith, key (G.le_grow X) subset_rfl⟩

lemma Opt.grows {i T} (h : G.Opt s c k X) (t : i ≤ T) (l : 5 ^ T * k ≤ s) : G.Opt s c (5 ^ T * k) (G.grow^[i] X) := by
  refine .mono (k := 5 ^ i * k) ?_ (by gcongr; /-> ⊢ 1 ≤ 5 -/ simp)
  --> ⊢ G.Opt s c (5 ^ i * k) (G.grow^[i] X)
  induction i with
  --> t : 0 ≤ T  ⊢ G.Opt s c (5 ^ 0 * k) (G.grow^[0] X)
  | zero => simpa
  | succ i ih =>
    --> ih : i ≤ T → G.Opt s c (5 ^ i * k) (G.grow^[i] X);  t : i + 1 ≤ T
    --> ⊢ G.Opt s c (5 ^ (i + 1) * k) (G.grow^[i + 1] X)
    rw [Function.iterate_succ_apply', pow_succ', mul_assoc]
    --> ⊢ G.Opt s c (5 * (5 ^ i * k)) (G.grow (G.grow^[i] X))
    exact (ih (by omega)).grow (by grw [← l, ← mul_assoc, ← pow_succ', t]; simp)

variable (G)

lemma cut_grows (i X) : G.cut (G.grow^[i] X) ≤ G.cut X := by
  simpa using (G.peels_grows i X).cut_le (compl_subset_compl.2 (G.le_grows i X))

inductive Reached (s W : ℕ) : VS n → Prop
  | nil : Reached s W ∅
  | step {X : VS n} (D : VS n) : #D ≤ s → G.cut X ≤ W → Reached s W (X ∆ D) → Reached s W X

lemma exists_opt {W} (h : G.Reached s W univ) : ∃ X, G.cut X ≤ W ∧ G.Reached s (G.cut X) univ ∧ G.Opt s (G.cut X) 1 X := by
  induction W with
  --> h : G.Reached s 0 univ  ⊢ ∃ X, G.cut X ≤ 0 ∧ G.Reached s (G.cut X) univ ∧ G.Opt s (G.cut X) 1 X
  | zero => exact ⟨∅, le_rfl, h, by simp, ∅, by simp⟩
  | succ W ih =>
    --> ih : G.Reached s W univ → ∃ X, G.cut X ≤ W ∧ G.Reached s (G.cut X) univ ∧ G.Opt s (G.cut X) 1 X
    --> h : G.Reached s (W + 1) univ
    --> ⊢ ∃ X, G.cut X ≤ W + 1 ∧ G.Reached s (G.cut X) univ ∧ G.Opt s (G.cut X) 1 X
    by_contra! c
    --> c : ∀ (X : Finset (Fin n)), G.cut X ≤ W + 1 → G.Reached s (G.cut X) univ → ¬G.Opt s (G.cut X) 1 X
    --> ⊢ False
    suffices ∀ X, G.Reached s (W + 1) X → ∀ D, #D ≤ s → G.cut (X ∆ D) ≤ W → G.Reached s W (X ∆ D) by
      --> this : ∀ (X : Finset (Fin n)), G.Reached s (W + 1) X → ∀ (D : Finset (Fin n)), #D ≤ s → G.cut (X ∆ D) ≤ W → G.Reached s W (X ∆ D)
      obtain ⟨X, a, b, d⟩ := ih (symmDiff_bot (univ : VS n) ▸ this _ h ⊥ (by simp) (by rw [symmDiff_bot]; /-> ⊢ G.cut univ ≤ W -/ simp [cut]))
      --> X : Finset (Fin n);  a : G.cut X ≤ W;  b : G.Reached s (G.cut X) univ;  d : G.Opt s (G.cut X) 1 X
      exact c X (by omega) b d
    intro X r
    --> X : Finset (Fin n);  r : G.Reached s (W + 1) X
    induction r with intro D d l
    --> D : Finset (Fin n);  d : #D ≤ s;  l : G.cut (∅ ∆ D) ≤ W  ⊢ G.Reached s W (∅ ∆ D)
    | nil => exact .step D d l (by simpa using .nil)
    | @step X E e x r ih =>
      --> E : Finset (Fin n);  e : #E ≤ s;  x : G.cut X ≤ W + 1;  r : G.Reached s (W + 1) (X ∆ E)
      --> ih : ∀ (D : Finset (Fin n)), #D ≤ s → G.cut (X ∆ E ∆ D) ≤ W → G.Reached s W (X ∆ E ∆ D)
      --> D : Finset (Fin n);  d : #D ≤ s;  l : G.cut (X ∆ D) ≤ W
      obtain x | x := Nat.le_succ_iff.1 x
      --> x : G.cut X ≤ W
      · exact .step D d l (by simpa [x] using ih E e)
      --> x : G.cut X = W.succ
      have o := c X x.le (x ▸ h)
      --> o : ¬G.Opt s (G.cut X) 1 X
      simp only [Opt] at o; push Not at o
      --> o : G.cut X ≤ G.cut X + 50 * 1 * s → ∀ (F : Finset (Fin n)), #F ≤ 10 * 1 * s → ∃ D, 1 * #D ≤ s ∧ Disjoint D F ∧ G.cut (X ∆ D) < G.cut X
      obtain ⟨H, a, b, g⟩ := o (by simp) (G.halo (D ∪ E)) (by grw [card_halo, card_union_le]; /-> ⊢ 5 * (#D + #E) ≤ 10 * 1 * s -/ omega)
      --> H : Finset (Fin n);  a : 1 * #H ≤ s;  b : Disjoint H (G.halo (D ∪ E));  g : G.cut (X ∆ H) < G.cut X
      have this (Y) (y : Disjoint (G.halo H) Y) := @cut_local _ G (X ∆ Y) X H fun v i => by simp [mem_symmDiff, disjoint_left.1 y i]
      --> this : ∀ (Y : Finset (Fin n)), Disjoint (G.halo H) Y → G.cut (X ∆ Y ∆ H) + G.cut X = G.cut (X ∆ H) + G.cut (X ∆ Y)
      replace := (disjoint_union_right.1 (G.halo_comm b)).imp (this _) (this _)
      --> this : G.cut (X ∆ D ∆ H) + G.cut X = G.cut (X ∆ H) + G.cut (X ∆ D) ∧ G.cut (X ∆ E ∆ H) + G.cut X = G.cut (X ∆ H) + G.cut (X ∆ E)
      have : G.cut (X ∆ E) ≤ W + 1 := r.casesOn (by simp) fun _ _ h _ => h
      refine .step H (by omega) l (.step D d (by omega) ?_)
      --> ⊢ G.Reached s W (X ∆ D ∆ H ∆ D)
      rw [symmDiff_right_comm, symmDiff_symmDiff_cancel_right]
      --> ⊢ G.Reached s W (X ∆ H)
      exact .step E e (by omega) (symmDiff_right_comm X E H ▸ ih H (by omega) (by omega))

lemma exists_pass {S : VS n} (h : G.Peels Sᶜ ∅) (a : 1 ≤ s) (b : 10 * s ≤ n) :
    ∃ X M, G.cut X ≤ 4 * #S ∧ G.Opt s (G.cut X) 1 X ∧ G.cut M ≤ G.cut X ∧ n ≤ 2 * #M ∧ 5 * #M ≤ 3 * n := by
  obtain ⟨X, x, r, o⟩ := G.exists_opt (s := s) (G.path_ind h .nil fun X v r l =>
    .step (insert v X ∆ X) (by grw [← a, ← card_singleton v]; gcongr; grind [mem_symmDiff]) l (by simpa))
  --> X : Finset (Fin n);  x : G.cut X ≤ 4 * #S;  r : G.Reached s (G.cut X) univ;  o : G.Opt s (G.cut X) 1 X
  by_contra! c
  --> c : ∀ (X M : Finset (Fin n)), G.cut X ≤ 4 * #S → G.Opt s (G.cut X) 1 X → G.cut M ≤ G.cut X → n ≤ 2 * #M → 3 * n < 5 * #M
  --> ⊢ False
  have this {Y} (r : G.Reached s (G.cut X) Y) : 2 * #Y < n := by
    induction r with
    --> r : G.Reached s (G.cut X) univ  ⊢ 2 * #∅ < n
    | nil => simp; /-> ⊢ 0 < n -/ omega
    | @step Y D d y _ ih =>
      --> r : G.Reached s (G.cut X) univ;  D : Finset (Fin n);  d : #D ≤ s;  y : G.cut Y ≤ G.cut X
      --> a✝ : G.Reached s (G.cut X) (Y ∆ D);  ih : 2 * #(Y ∆ D) < n
      have := c X Y x o y
      --> this : n ≤ 2 * #Y → 3 * n < 5 * #Y
      have := (card_le_card (le_symmDiff_sup_right Y D)).trans (card_union_le _ _)
      --> this : #Y ≤ #(Y ∆ D) + #D
      omega
  have := this r; simp at this; /-> this : 2 * n < n -/ omega

end CS.Gr

end

section -- L.Moore


/-! If no small set of boundary vertices lowers the cut, then the boundary is nearly a forest. -/
namespace CS.Gr
open Finset Function

variable {n : ℕ} (G : Gr n) (X D : VS n)

def form (U V : VS n) : ℤ := ∑ u, ∑ v, if u ∈ U ∧ v ∈ V then (if u = v then 4 - 2 * (G.deg X u : ℤ) else 0) - G.m u v else 0

lemma form_comm (U V) : G.form X U V = G.form X V U := by
  unfold form; rw [sum_comm]; congr! 2; /-> x✝¹ : Fin n;  a✝¹ : x✝¹ ∈ univ;  x✝ : Fin n;  a✝ : x✝ ∈ univ  ⊢ (if x✝ ∈ U ∧ x✝¹ ∈ V then (if x✝ = x✝¹ then 4 - 2 * ↑(G.deg X x✝) else 0) - ↑(G.m x✝ x✝¹) else 0) = if x✝¹ ∈ V ∧ x✝ ∈ U then (if x✝¹ = x✝ then 4 - 2 * ↑(G.deg X x✝¹) else 0) - ↑(G.m x✝¹ x✝) else 0 -/ grind [G.symm]

lemma form_union {U V} (d : Disjoint U V) : G.form X (U ∪ V) (U ∪ V) = G.form X U U + G.form X V V + G.form X U V + G.form X V U := by
  simp only [form, ← sum_add_distrib, disjoint_left] at *; congr! 2; /-> d : ∀ ⦃a : Fin n⦄, a ∈ U → a ∉ V;  x✝¹ : Fin n;  a✝¹ : x✝¹ ∈ univ;  x✝ : Fin n;  a✝ : x✝ ∈ univ  ⊢ (long) -/ grind

lemma form_self {U} (d : Disjoint U X) : G.form X U U = G.cut (X ∪ U) - G.cut X := by
  have a := G.cut_sub (subset_union_left : X ⊆ X ∪ U)
  --> a : G.cut (X ∪ U) + ∑ v ∈ (X ∪ U) \ X, G.deg X v = G.cut X + ∑ v ∈ (X ∪ U) \ X, G.deg (X ∪ U)ᶜ v
  have b := sum_congr (s₁ := U) rfl fun v _ => G.deg_compl (X ∪ U) v
  --> b : ∑ v ∈ U, (G.deg (X ∪ U) v + G.deg (X ∪ U)ᶜ v) = ∑ v ∈ U, 4
  simp only [union_sdiff_cancel_left d.symm, deg, sum_union d.symm, sum_add_distrib, sum_const, smul_eq_mul] at a b
  --> a : G.cut (X ∪ U) + ∑ v ∈ U, ∑ u ∈ X, G.m v u = G.cut X + ∑ v ∈ U, ∑ u ∈ (X ∪ U)ᶜ, G.m v u
  --> b : ∑ x ∈ U, ∑ u ∈ X, G.m x u + ∑ x ∈ U, ∑ u ∈ U, G.m x u + ∑ x ∈ U, ∑ u ∈ (X ∪ U)ᶜ, G.m x u = #U * 4
  simp +contextual [form, ite_and, ← mul_sum]
  --> ⊢ ↑(#U) * 4 - 2 * ∑ i ∈ U, ↑(G.deg X i) - ∑ x ∈ U, ∑ x_1 ∈ U, ↑(G.m x x_1) = ↑(G.cut (X ∪ U)) - ↑(G.cut X)
  zify at a b; simp only [deg, Nat.cast_sum]; /-> a : ↑(G.cut (X ∪ U)) + ∑ x ∈ U, ∑ x_1 ∈ X, ↑(G.m x x_1) = ↑(G.cut X) + ∑ x ∈ U, ∑ x_1 ∈ (X ∪ U)ᶜ, ↑(G.m x x_1);  b : ∑ x ∈ U, ∑ x_1 ∈ X, ↑(G.m x x_1) + ∑ x ∈ U, ∑ x_1 ∈ U, ↑(G.m x x_1) + ∑ x ∈ U, ∑ x_1 ∈ (X ∪ U)ᶜ, ↑(G.m x x_1) = ↑(#U) * 4  ⊢ ↑(#U) * 4 - 2 * ∑ i ∈ U, ∑ x ∈ X, ↑(G.m i x) - ∑ x ∈ U, ∑ x_1 ∈ U, ↑(G.m x x_1) = ↑(G.cut (X ∪ U)) - ↑(G.cut X) -/ linarith

def wider (Y : VS n) : VS n := Y ∪ G.halo Y ∩ D

lemma wider_mono : Monotone (G.wider D) := fun _ _ h v => by simp [wider, mem_halo]; /-> ⊢ v ∈ x✝¹ ∨ (v ∈ x✝¹ ∨ ∃ u ∈ x✝¹, ¬G.m v u = 0) ∧ v ∈ D → v ∈ x✝ ∨ (v ∈ x✝ ∨ ∃ u ∈ x✝, ¬G.m v u = 0) ∧ v ∈ D -/ grind

variable {D}

lemma wider_sub {Y} (h : Y ⊆ D) (t) : (G.wider D)^[t] Y ⊆ D := Iterate.rec (· ⊆ D) h (by grind [wider]) t

lemma exists_net {r} (h : ∀ Y ⊆ D, Y.Nonempty → #Y ≤ r → G.wider D Y ≠ Y) : ∃ R ⊆ D, r * #R ≤ n ∧ (G.wider D)^[r + r] R = D := by
  obtain ⟨R, m⟩ := exists_maximal_of_wellFoundedGT (fun R => R ⊆ D ∧ r * #R ≤ #((G.wider D)^[r] R)) ⟨∅, by simp⟩
  --> R : Finset (Fin n);  m : Maximal (fun R => R ⊆ D ∧ r * #R ≤ #((G.wider D)^[r] R)) R
  have le (t Y) : Y ⊆ (G.wider D)^[t] Y := id_le_iterate_of_id_le (fun _ => subset_union_left) t Y
  have sy (t A B) (a : A ⊆ D) (b : B ⊆ D) (d : Disjoint A ((G.wider D)^[t] B)) : Disjoint ((G.wider D)^[t] A) B := by
    induction t generalizing B with
    --> d : Disjoint A ((G.wider D)^[0] B)  ⊢ Disjoint ((G.wider D)^[0] A) B
    | zero => exact d
    | succ t ih =>
      --> ih : ∀ B ⊆ D, Disjoint A ((G.wider D)^[t] B) → Disjoint ((G.wider D)^[t] A) B
      --> d : Disjoint A ((G.wider D)^[t + 1] B)  ⊢ Disjoint ((G.wider D)^[t + 1] A) B
      have x := ih _ (G.wider_sub b 1) d; have y := G.wider_sub a t
      --> x : Disjoint ((G.wider D)^[t] A) ((G.wider D)^[1] B);  y : (G.wider D)^[t] A ⊆ D
      simp [iterate_succ_apply', -iterate_succ, disjoint_left, wider, mem_halo] at x ⊢
      --> x : ∀ ⦃a : Fin n⦄, a ∈ (G.wider D)^[t] A → a ∉ B ∧ ((a ∈ B ∨ ∃ u ∈ B, ¬G.m a u = 0) → a ∉ D)
      --> ⊢ ∀ ⦃a : Fin n⦄, a ∈ (G.wider D)^[t] A ∨ (a ∈ (G.wider D)^[t] A ∨ ∃ u ∈ (G.wider D)^[t] A, ¬G.m a u = 0) ∧ a ∈ D → a ∉ B
      clear * - x y; grind [G.symm]
  refine ⟨R, m.1.1, m.1.2.trans (card_finset_fin_le _), (G.wider_sub m.1.1 _).antisymm fun v i => by_contra fun x =>
    m.not_prop_of_gt (ssubset_insert (mt (le _ _ ·) x)) ⟨insert_subset i m.1.1, ?_⟩⟩
  --> v : Fin n;  i : v ∈ D;  x : v ∉ (G.wider D)^[r + r] R
  --> ⊢ r * #(insert v R) ≤ #((G.wider D)^[r] (insert v R))
  have this (t) (l : t ≤ r) : t ≤ #((G.wider D)^[t] {v}) := by
    induction t with
    --> l : 0 ≤ r  ⊢ 0 ≤ #((G.wider D)^[0] {v})
    | zero => simp
    | succ t ih =>
      --> ih : t ≤ r → t ≤ #((G.wider D)^[t] {v});  l : t + 1 ≤ r  ⊢ t + 1 ≤ #((G.wider D)^[t + 1] {v})
      rw [iterate_succ_apply']
      --> ⊢ t + 1 ≤ #(G.wider D ((G.wider D)^[t] {v}))
      have := le 1 ((G.wider D)^[t] {v}); rw [iterate_one] at this
      --> this : (G.wider D)^[t] {v} ⊆ G.wider D ((G.wider D)^[t] {v})
      have _ := card_le_card this
      --> x✝ : #((G.wider D)^[t] {v}) ≤ #(G.wider D ((G.wider D)^[t] {v}))
      exact by_contra fun c => h _ (G.wider_sub (by simpa) t) ⟨v, le _ {v} (by simp)⟩ (by omega) (eq_of_subset_of_card_le this (by omega)).symm
  rw [iterate_add_apply] at x
  --> x : v ∉ (G.wider D)^[r] ((G.wider D)^[r] R)
  grw [card_insert_le, mul_add_one, add_le_add m.1.2 (this r le_rfl), ← card_union_of_disjoint (sy _ _ _ (by simpa) (G.wider_sub m.1.1 _) (by simpa)).symm,
    ← union_singleton]
  --> ⊢ #((G.wider D)^[r] R ∪ (G.wider D)^[r] {v}) ≤ #((G.wider D)^[r] (R ∪ {v}))
  exact card_le_card (((G.wider_mono D).iterate r).le_map_sup _ _)

variable {X} (d1 : ∀ v ∈ D, G.deg X v = 1) (d2 : Disjoint D X)
include d1 d2

lemma exists_root {R} (h : R ⊆ D) (t) : ∃ ρ : Fin n → Fin n, ∀ I : VS n,
    G.cut (X ∪ {v ∈ (G.wider D)^[t] R | ρ v ∈ I}) ≤ G.cut X + 4 * #R ∧ #{v ∈ (G.wider D)^[t] R | ρ v ∈ I} ≤ 5 ^ t * #I := by
  induction t with
  | zero =>
    --> ⊢ ∃ ρ, ∀ (I : Finset (Fin n)), G.cut (X ∪ {v ∈ (G.wider D)^[0] R | ρ v ∈ I}) ≤ G.cut X + 4 * #R ∧ #({v ∈ (G.wider D)^[0] R | ρ v ∈ I}) ≤ 5 ^ 0 * #I
    refine ⟨id, fun I => ⟨?_, by simpa using card_le_card (by grind)⟩⟩
    --> I : Finset (Fin n)  ⊢ G.cut (X ∪ {v ∈ (G.wider D)^[0] R | id v ∈ I}) ≤ G.cut X + 4 * #R
    grw [Nat.le_of_add_right_le (G.cut_submod _ _), G.cut_le (filter _ _), card_filter_le]; /-> ⊢ G.cut X + 4 * #((G.wider D)^[0] R) ≤ G.cut X + 4 * #R -/ rfl
  | succ t ih =>
    --> ih : ∃ ρ, ∀ (I : Finset (Fin n)), G.cut (X ∪ {v ∈ (G.wider D)^[t] R | ρ v ∈ I}) ≤ G.cut X + 4 * #R ∧ #({v ∈ (G.wider D)^[t] R | ρ v ∈ I}) ≤ 5 ^ t * #I
    --> ⊢ ∃ ρ, ∀ (I : Finset (Fin n)), G.cut (X ∪ {v ∈ (G.wider D)^[t + 1] R | ρ v ∈ I}) ≤ G.cut X + 4 * #R ∧ #({v ∈ (G.wider D)^[t + 1] R | ρ v ∈ I}) ≤ 5 ^ (t + 1) * #I
    have s := d2.mono_left (G.wider_sub h t)
    --> s : Disjoint ((G.wider D)^[t] R) X
    rw [iterate_succ_apply']
    --> ⊢ ∃ ρ, ∀ (I : Finset (Fin n)), G.cut (X ∪ {v ∈ G.wider D ((G.wider D)^[t] R) | ρ v ∈ I}) ≤ G.cut X + 4 * #R ∧ #({v ∈ G.wider D ((G.wider D)^[t] R) | ρ v ∈ I}) ≤ 5 ^ (t + 1) * #I
    generalize (G.wider D)^[t] R = Y at *
    --> Y : Finset (Fin n)
    --> ih : ∃ ρ, ∀ (I : Finset (Fin n)), G.cut (X ∪ {v ∈ Y | ρ v ∈ I}) ≤ G.cut X + 4 * #R ∧ #({v ∈ Y | ρ v ∈ I}) ≤ 5 ^ t * #I
    --> s : Disjoint Y X
    --> ⊢ ∃ ρ, ∀ (I : Finset (Fin n)), G.cut (X ∪ {v ∈ G.wider D Y | ρ v ∈ I}) ≤ G.cut X + 4 * #R ∧ #({v ∈ G.wider D Y | ρ v ∈ I}) ≤ 5 ^ (t + 1) * #I
    have this (v) : ∃ u, (v ∈ Y → u = v) ∧ (v ∈ G.wider D Y → v ∉ Y → v ∈ D ∧ u ∈ Y ∧ G.m v u ≠ 0) := by
      by_cases i : v ∈ Y
      --> i : v ∈ Y
      · simp [i]
      --> i : v ∉ Y
      by_cases j : v ∈ G.wider D Y <;> simp [i, j, Nonempty.intro v]
      --> j : v ∈ G.wider D Y  ⊢ v ∈ D ∧ ∃ x ∈ Y, ¬G.m v x = 0
      simpa [wider, mem_halo, i, and_comm] using j
    choose p a b using this
    --> p : Fin n → Fin n;  a : ∀ v ∈ Y, p v = v
    --> b : ∀ v ∈ G.wider D Y, v ∉ Y → v ∈ D ∧ p v ∈ Y ∧ G.m v (p v) ≠ 0
    obtain ⟨ρ, ih⟩ := ih
    --> ρ : Fin n → Fin n
    --> ih : ∀ (I : Finset (Fin n)), G.cut (X ∪ {v ∈ Y | ρ v ∈ I}) ≤ G.cut X + 4 * #R ∧ #({v ∈ Y | ρ v ∈ I}) ≤ 5 ^ t * #I
    refine ⟨fun v => ρ (p v), fun I => ?_⟩
    --> I : Finset (Fin n)
    --> ⊢ G.cut (X ∪ {v ∈ G.wider D Y | (fun v => ρ (p v)) v ∈ I}) ≤ G.cut X + 4 * #R ∧ #({v ∈ G.wider D Y | (fun v => ρ (p v)) v ∈ I}) ≤ 5 ^ (t + 1) * #I
    have this (v) (i : v ∈ {v ∈ G.wider D Y | ρ (p v) ∈ I}) : v ∈ {v ∈ Y | ρ v ∈ I} ∨ v ∈ D ∧ G.deg {v ∈ Y | ρ v ∈ I} v ≠ 0 := by
      rw [mem_filter] at i
      --> i : v ∈ G.wider D Y ∧ ρ (p v) ∈ I
      by_cases j : v ∈ Y
      --> j : v ∈ Y
      · simp [j, a v j ▸ i.2]
      --> j : v ∉ Y
      obtain ⟨x, y, z⟩ := b v i.1 j
      --> x : v ∈ D;  y : p v ∈ Y;  z : G.m v (p v) ≠ 0
      exact .inr ⟨x, fun e => z (sum_eq_zero_iff.1 e _ (mem_filter.2 ⟨y, i.2⟩))⟩
    grw [← (ih I).1, pow_succ', mul_assoc, ← (ih I).2, ← G.card_halo]
    --> ⊢ … ≤ G.cut (X ∪ {v ∈ Y | ρ v ∈ I}) ∧ … ≤ #(G.halo ({v ∈ Y | ρ v ∈ I}))
    clear ih b
    refine ⟨G.cut_add (by grind [wider]) fun v i => ?_, card_le_card fun v i => by have := this v i; /-> v : Fin n;  i : v ∈ {v ∈ G.wider D Y | (fun v => ρ (p v)) v ∈ I};  this : v ∈ {v ∈ Y | ρ v ∈ I} ∨ v ∈ D ∧ G.deg ({v ∈ Y | ρ v ∈ I}) v ≠ 0  ⊢ v ∈ G.halo ({v ∈ Y | ρ v ∈ I}) -/ grind [halo]⟩
    --> v : Fin n;  i : v ∈ X ∪ {v ∈ G.wider D Y | (fun v => ρ (p v)) v ∈ I}
    --> ⊢ v ∈ G.grow (X ∪ {v ∈ Y | ρ v ∈ I})
    rw [mem_grow, deg, sum_union (s.mono_left (filter_subset _ _)).symm, ← deg, ← deg]
    --> ⊢ v ∈ X ∪ {v ∈ Y | ρ v ∈ I} ∨ 2 ≤ G.deg X v + G.deg ({v ∈ Y | ρ v ∈ I}) v
    have := this v; /-> this : v ∈ {v ∈ G.wider D Y | ρ (p v) ∈ I} → v ∈ {v ∈ Y | ρ v ∈ I} ∨ v ∈ D ∧ G.deg ({v ∈ Y | ρ v ∈ I}) v ≠ 0 -/ grind

/-- Group the cells around a net into `K` parts; any two parts make a small set. -/
lemma moore {r m K : ℕ} (hr : r ≤ m) (hm : 5 ^ (r + r) ≤ m) (hK : n < m * K) (h : ∀ Y ⊆ D, #Y ≤ 4 * m → 0 ≤ G.form X Y Y) :
    ∃ R : ℕ, r * R ≤ n ∧ -(4 * K ^ 2 * R) ≤ G.form X D D := by
  induction D using Finset.strongInduction with | H D ih
  --> ih : ∀ t ⊂ D, (∀ v ∈ t, G.deg X v = 1) → Disjoint t X → (∀ Y ⊆ t, #Y ≤ 4 * m → 0 ≤ G.form X Y Y) → ∃ R, r * R ≤ n ∧ -(4 * ↑K ^ 2 * ↑R) ≤ G.form X t t
  by_cases! c : ∃ Y ⊆ D, Y.Nonempty ∧ #Y ≤ r ∧ G.wider D Y = Y
  --> c : ∃ Y ⊆ D, Y.Nonempty ∧ #Y ≤ r ∧ G.wider D Y = Y
  · obtain ⟨Y, s, a, b, c⟩ := c
    --> Y : Finset (Fin n);  s : Y ⊆ D;  a : Y.Nonempty;  b : #Y ≤ r;  c : G.wider D Y = Y
    obtain ⟨R, x, y⟩ := ih _ (sdiff_ssubset s a) (fun v i => d1 v (sdiff_subset i)) (d2.mono_left sdiff_subset) fun Z z => h Z (z.trans sdiff_subset)
    --> R : ℕ;  x : r * R ≤ n;  y : -(4 * ↑K ^ 2 * ↑R) ≤ G.form X (D \ Y) (D \ Y)
    have e := G.form_union X (disjoint_sdiff : Disjoint Y (D \ Y))
    --> e : G.form X (Y ∪ D \ Y) (Y ∪ D \ Y) = G.form X Y Y + G.form X (D \ Y) (D \ Y) + G.form X Y (D \ Y) + G.form X (D \ Y) Y
    have : G.form X (D \ Y) Y = 0 := sum_eq_zero fun u _ => sum_eq_zero fun v _ => by
      --> u : Fin n;  x✝¹ : u ∈ univ;  v : Fin n;  x✝ : v ∈ univ
      --> ⊢ (if u ∈ D \ Y ∧ v ∈ Y then (if u = v then 4 - 2 * ↑(G.deg X u) else 0) - ↑(G.m u v) else 0) = 0
      have := subset_iff.1 c.le (x := u); simp [wider, mem_halo] at this; clear * - this; /-> this : u ∈ Y ∨ (u ∈ Y ∨ ∃ u_1 ∈ Y, ¬G.m u u_1 = 0) ∧ u ∈ D → u ∈ Y -/ grind
    rw [union_sdiff_of_subset s] at e
    --> e : G.form X D D = G.form X Y Y + G.form X (D \ Y) (D \ Y) + G.form X Y (D \ Y) + G.form X (D \ Y) Y
    exact ⟨R, x, by linarith [h Y s (by omega), G.form_comm X Y (D \ Y)]⟩
  --> c : ∀ Y ⊆ D, Y.Nonempty → #Y ≤ r → G.wider D Y ≠ Y
  obtain ⟨R, a, b, e⟩ := G.exists_net c
  --> R : Finset (Fin n);  a : R ⊆ D;  b : r * #R ≤ n;  e : (G.wider D)^[r + r] R = D
  obtain ⟨ρ, p⟩ := G.exists_root d1 d2 a (r + r)
  --> ρ : Fin n → Fin n
  --> p : ∀ (I : Finset (Fin n)), G.cut (X ∪ {v ∈ (G.wider D)^[r + r] R | ρ v ∈ I}) ≤ G.cut X + 4 * #R ∧ #({v ∈ (G.wider D)^[r + r] R | ρ v ∈ I}) ≤ 5 ^ (r + r) * #I
  rw [e] at p; clear ih c
  --> p : ∀ (I : Finset (Fin n)), G.cut (X ∪ {v ∈ D | ρ v ∈ I}) ≤ G.cut X + 4 * #R ∧ #({v ∈ D | ρ v ∈ I}) ≤ 5 ^ (r + r) * #I
  let g (x) := #{u ∈ D | ρ u < x}
  let I (i) : VS n := {x | g x / m = i}
  let U (i) := {v ∈ D | ρ v ∈ I i}
  have m0 : 0 < m := lt_of_lt_of_le (by positivity) hm
  have sz (i) : #(U i) ≤ 2 * m := by
    obtain e | ne := (I i).eq_empty_or_nonempty
    --> e : I i = ∅
    · simp [U, e]
    --> ne : (I i).Nonempty
    obtain ⟨x, x1, x2⟩ := exists_min_image _ id ne
    --> x : Fin n;  x1 : x ∈ I i;  x2 : ∀ x' ∈ I i, id x ≤ id x'
    obtain ⟨y, y1, y2⟩ := exists_max_image _ id ne
    --> y : Fin n;  y1 : y ∈ I i;  y2 : ∀ x' ∈ I i, id x' ≤ id y
    have : #(U i) + g x ≤ g y + #{v ∈ D | ρ v ∈ ({y} : VS n)} := by
      simp only [U, g, card_filter, ← sum_add_distrib]; gcongr 1; clear_value I; clear * - x2 y1 y2; /-> x2 : ∀ x' ∈ I i, id x✝ ≤ id x'  ⊢ ((if ρ x ∈ I i then 1 else 0) + if ρ x < x✝ then 1 else 0) ≤ (if ρ x < y then 1 else 0) + if ρ x ∈ {y} then 1 else 0 -/ grind
    grw [(p _).2, hm, card_singleton] at this
    --> this : #(U i) + g x ≤ g y + m * 1
    have := Nat.lt_mul_div_succ (g y) m0
    --> this : g y < m * (g y / m + 1)
    rw [(mem_filter.1 y1).2, ← (mem_filter.1 x1).2] at this
    --> this : g y < m * (g x / m + 1)
    linarith [Nat.mul_div_le (g x) m]
  have up (i) : G.form X (U i) (U i) ≤ 4 * #R := by grw [G.form_self X (d2.mono_left (filter_subset _ _)), (p _).1]; /-> ⊢ ↑(G.cut X + 4 * #R) - ↑(G.cut X) ≤ 4 * ↑(#R) -/ simp
  have lo (i j) : -(4 * #R) ≤ G.form X (U i) (U j) := by
    have := h (U i ∪ U j) (by simp [union_subset_iff, U]) (by grw [card_union_le, sz, sz]; /-> ⊢ 2 * m + 2 * m ≤ 4 * m -/ omega)
    --> this : 0 ≤ G.form X (U i ∪ U j) (U i ∪ U j)
    obtain rfl | ne := eq_or_ne i j
    --> this : 0 ≤ G.form X (U i ∪ U i) (U i ∪ U i)  ⊢ -(4 * ↑(#R)) ≤ G.form X (U i) (U i)
    · rw [union_self] at this; /-> this : 0 ≤ G.form X (U i) (U i) -/ omega
    --> ne : i ≠ j
    rw [form_union _ _ (by simp +contextual [disjoint_left, U, I, ne])] at this
    --> this : 0 ≤ G.form X (U i) (U i) + G.form X (U j) (U j) + G.form X (U i) (U j) + G.form X (U j) (U i)
    linarith [up i, up j, G.form_comm X (U i) (U j)]
  have : G.form X D D = ∑ i ∈ range K, ∑ j ∈ range K, G.form X (U i) (U j) := by
    have this (x) : g x / m < K := Nat.div_lt_of_lt_mul ((card_finset_fin_le _).trans_lt hK)
    simp only [form, sum_comm (γ := ℕ) (α := Fin n)]
    --> ⊢ (∑ u, ∑ v, if u ∈ D ∧ v ∈ D then (if u = v then 4 - 2 * ↑(G.deg X u) else 0) - ↑(G.m u v) else 0) = ∑ x, ∑ y, ∑ x_1 ∈ range K, ∑ x_2 ∈ range K, if x ∈ U x_1 ∧ y ∈ U x_2 then (if x = y then 4 - 2 * ↑(G.deg X x) else 0) - ↑(G.m x y) else 0
    congr! 2; /-> x✝¹ : Fin n;  a✝¹ : x✝¹ ∈ univ;  x✝ : Fin n;  a✝ : x✝ ∈ univ  ⊢ (if x✝¹ ∈ D ∧ x✝ ∈ D then (if x✝¹ = x✝ then 4 - 2 * ↑(G.deg X x✝¹) else 0) - ↑(G.m x✝¹ x✝) else 0) = ∑ x ∈ range K, ∑ x_1 ∈ range K, if x✝¹ ∈ U x ∧ x✝ ∈ U x_1 then (if x✝¹ = x✝ then 4 - 2 * ↑(G.deg X x✝¹) else 0) - ↑(G.m x✝¹ x✝) else 0 -/ simp [U, I, ite_and, this]
  exact ⟨_, b, by grw [this, ← lo]; simp; /-> ⊢ ↑K * (↑K * (4 * ↑(#R))) ≤ 4 * ↑K ^ 2 * ↑(#R) -/ linarith⟩

omit d1 d2

/-- Each vertex outside a maximal forest adds to the excess or makes a new cycle. -/
lemma exists_forest {μ : Fin n → ℝ} (μ0 : ∀ v, 0 ≤ μ v) (μ1 : ∀ X, G.Dense X → 1 ≤ ∑ v ∈ X, μ v) (D) :
    ∃ E ⊆ D, (∀ Y ⊆ E, ¬G.Dense Y) ∧ ∃ Y ⊆ D, #D + G.cut Y ≤ #E + 2 * #Y + ∑ v ∈ Y, μ v := by
  induction D using Finset.induction with
  --> ⊢ ∃ E ⊆ ∅, (∀ Y ⊆ E, ¬G.Dense Y) ∧ ∃ Y ⊆ ∅, ↑(#∅) + ↑(G.cut Y) ≤ ↑(#E) + 2 * ↑(#Y) + ∑ v ∈ Y, μ v
  | empty => simp [Dense]
  | insert v D i ih =>
    --> v : Fin n;  i : v ∉ D
    --> ih : ∃ E ⊆ D, (∀ Y ⊆ E, ¬G.Dense Y) ∧ ∃ Y ⊆ D, ↑(#D) + ↑(G.cut Y) ≤ ↑(#E) + 2 * ↑(#Y) + ∑ v ∈ Y, μ v
    --> ⊢ ∃ E ⊆ insert v D, (∀ Y ⊆ E, ¬G.Dense Y) ∧ ∃ Y ⊆ insert v D, ↑(#(insert v D)) + ↑(G.cut Y) ≤ ↑(#E) + 2 * ↑(#Y) + ∑ v ∈ Y, μ v
    obtain ⟨E, e, f, Y, y, l⟩ := ih
    --> E : Finset (Fin n);  e : E ⊆ D;  f : ∀ Y ⊆ E, ¬G.Dense Y;  Y : Finset (Fin n);  y : Y ⊆ D
    --> l : ↑(#D) + ↑(G.cut Y) ≤ ↑(#E) + 2 * ↑(#Y) + ∑ v ∈ Y, μ v
    rw [card_insert_of_notMem i]
    --> ⊢ ∃ E ⊆ insert v D, (∀ Y ⊆ E, ¬G.Dense Y) ∧ ∃ Y ⊆ insert v D, ↑(#D + 1) + ↑(G.cut Y) ≤ ↑(#E) + 2 * ↑(#Y) + ∑ v ∈ Y, μ v
    by_cases! c : ∀ Y ⊆ insert v E, ¬G.Dense Y
    --> c : ∀ Y ⊆ insert v E, ¬G.Dense Y
    · exact ⟨_, by gcongr, c, Y, by grind, by rw [card_insert_of_notMem (mt (e ·) i)]; push_cast; /-> ⊢ ↑(#D) + 1 + ↑(G.cut Y) ≤ ↑(#E) + 1 + 2 * ↑(#Y) + ∑ v ∈ Y, μ v -/ linarith⟩
    --> c : ∃ Y ⊆ insert v E, G.Dense Y
    obtain ⟨Z, z, d⟩ := c
    --> Z : Finset (Fin n);  z : Z ⊆ insert v E;  d : G.Dense Z
    refine ⟨E, by grind, f, Y ∪ Z, by clear * - e y z; grind, ?_⟩
    --> ⊢ ↑(#D + 1) + ↑(G.cut (Y ∪ Z)) ≤ ↑(#E) + 2 * ↑(#(Y ∪ Z)) + ∑ v ∈ Y ∪ Z, μ v
    have a := G.cut_submod Y Z; have b := card_union_add_card_inter Y Z; have c := d.2
    --> a : G.cut (Y ∪ Z) + G.cut (Y ∩ Z) ≤ G.cut Y + G.cut Z;  b : #(Y ∪ Z) + #(Y ∩ Z) = #Y + #Z
    --> c : G.cut Z ≤ 2 * #Z
    have := not_and_or.1 (f (Y ∩ Z) (by clear * - i y z; /-> ⊢ Y ∩ Z ⊆ E -/ grind))
    --> this : ¬(Y ∩ Z).Nonempty ∨ ¬G.cut (Y ∩ Z) ≤ 2 * #(Y ∩ Z)
    push Not at this; rify at a b c this ⊢
    --> a : ↑(G.cut (Y ∪ Z)) + ↑(G.cut (Y ∩ Z)) ≤ ↑(G.cut Y) + ↑(G.cut Z)
    --> b : ↑(#(Y ∪ Z)) + ↑(#(Y ∩ Z)) = ↑(#Y) + ↑(#Z);  c : ↑(G.cut Z) ≤ 2 * ↑(#Z)
    --> this : Y ∩ Z = ∅ ∨ 2 * ↑(#(Y ∩ Z)) < ↑(G.cut (Y ∩ Z))
    --> ⊢ ↑(#D) + 1 + ↑(G.cut (Y ∪ Z)) ≤ ↑(#E) + 2 * ↑(#(Y ∪ Z)) + ∑ v ∈ Y ∪ Z, μ v
    obtain x | x := this
    --> x : Y ∩ Z = ∅
    · simp [x] at a b
      --> a : ↑(G.cut (Y ∪ Z)) ≤ ↑(G.cut Y) + ↑(G.cut Z);  b : ↑(#(Y ∪ Z)) = ↑(#Y) + ↑(#Z)
      linarith [μ1 Z d, sum_union (f := μ) (disjoint_iff_inter_eq_empty.2 x)]
    --> x : 2 * ↑(#(Y ∩ Z)) < ↑(G.cut (Y ∩ Z))
    · have : 2 * #(Y ∩ Z) + 1 ≤ (G.cut (Y ∩ Z) : ℝ) := by norm_cast at x ⊢
      linarith [sum_le_sum_of_subset_of_nonneg (subset_union_left : Y ⊆ Y ∪ Z) fun v _ _ => μ0 v]

def Woody (A : VS n) : Prop := ∃ D ⊆ A, (∀ v ∈ D, G.deg Aᶜ v = 1) ∧ (∀ Y ⊆ D, ¬G.Dense Y) ∧ G.cut A ≤ #D + n / 10 ^ 20

variable {G} {μ : Fin n → ℝ} (hμ : (∀ v, 0 ≤ μ v) ∧ (∀ X, G.Dense X → 1 ≤ ∑ v ∈ X, μ v) ∧ ∑ v, μ v ≤ n * 1e-22)
include hμ

lemma Opt.woody {A c k m K r} (o : G.Opt (k * (4 * m)) c k A) (u : G.unst A ≤ n * (1e-22 : ℝ)) (hr : r ≤ m) (hm : 5 ^ (r + r) ≤ m) (hK : n < m * K)
    (h1 : 10 ^ 22 * K ^ 2 ≤ r) (h2 : 10 ^ 23 * k ^ 2 * m ≤ n) : G.Woody A := by
  obtain ⟨-, F, f, o⟩ := o.compl
  --> F : Finset (Fin n);  f : #F ≤ 10 * k * (k * (4 * m))
  --> o : ∀ (D : Finset (Fin n)), k * #D ≤ k * (4 * m) → Disjoint D F → G.cut Aᶜ ≤ G.cut (symmDiff Aᶜ D)
  let D := {v ∈ A \ F | G.deg Aᶜ v = 1}
  obtain ⟨E, e, w, Y, y, l⟩ := G.exists_forest hμ.1 hμ.2.1 D
  --> E : Finset (Fin n);  e : E ⊆ D;  w : ∀ Y ⊆ E, ¬G.Dense Y;  Y : Finset (Fin n);  y : Y ⊆ D
  --> l : ↑(#D) + ↑(G.cut Y) ≤ ↑(#E) + 2 * ↑(#Y) + ∑ v ∈ Y, μ v
  have d {Y} (y : Y ⊆ D) : (Y ⊆ A ∧ Disjoint Y F) ∧ ∀ v ∈ Y, G.deg Aᶜ v = 1 := ⟨subset_sdiff.1 (y.trans (filter_subset _ _)), fun v i => (mem_filter.1 (y i)).2⟩
  have j {Y} (y : Y ⊆ D) : Disjoint Y Aᶜ := disjoint_compl_right.mono_left (d y).1.1
  obtain ⟨R, a, b⟩ := G.moore (d y).2 (j y) hr hm hK fun Z z l => by
    --> Z : Finset (Fin n);  z : Z ⊆ Y;  l : #Z ≤ 4 * m  ⊢ 0 ≤ G.form Aᶜ Z Z
    grw [G.form_self _ (j (z.trans y)), o Z (by gcongr) (d (z.trans y)).1.2, symmDiff_eq_union (j (z.trans y)).symm, sub_self]
  --> R : ℕ;  a : r * R ≤ n;  b : -(4 * ↑K ^ 2 * ↑R) ≤ G.form Aᶜ Y Y
  have x : G.form Aᶜ Y Y = 2 * #Y - ∑ v ∈ Y, G.deg Y v := by simp +contextual [form, ite_and, (d y).2]; /-> ⊢ ↑(#Y) * 2 - ∑ x ∈ Y, ∑ x_1 ∈ Y, ↑(G.m x x_1) = 2 * ↑(#Y) - ∑ x ∈ Y, ↑(G.deg Y x) -/ simp [deg, mul_comm]
  have z := G.sum_deg_self Y
  --> z : ∑ v ∈ Y, G.deg Y v + G.cut Y = 4 * #Y
  have : G.cut A ≤ #D + 4 * G.unst A + #{v ∈ A | v ∈ F} := by
    simp only [D, sdiff_eq_filter, filter_filter, unst, card_filter, mul_sum, ← sum_add_distrib]
    --> ⊢ G.cut A ≤ ∑ x ∈ A, (((if x ∉ F ∧ G.deg Aᶜ x = 1 then 1 else 0) + 4 * if G.deg A x ≤ 2 then 1 else 0) + if x ∈ F then 1 else 0)
    exact sum_le_sum fun v _ => by clear * -; have := G.deg_compl A v; /-> v : Fin n;  this : G.deg A v + G.deg Aᶜ v = 4  ⊢ G.deg Aᶜ v ≤ ((if v ∉ F ∧ G.deg Aᶜ v = 1 then 1 else 0) + 4 * if G.deg A v ≤ 2 then 1 else 0) + if v ∈ F then 1 else 0 -/ grind
  grw [filter_mem_eq_inter, inter_subset_right, f] at this
  --> this : G.cut A ≤ #D + 4 * G.unst A + 10 * k * (k * (4 * m))
  grw [sum_le_univ_sum_of_nonneg hμ.1, hμ.2.2] at l
  --> l : ↑(#D) + ↑(G.cut Y) ≤ ↑(#E) + 2 * ↑(#Y) + ↑n * 1e-22
  grw [← h1] at a
  --> a : 10 ^ 22 * K ^ 2 * R ≤ n
  suffices 10 ^ 20 * G.cut A ≤ 10 ^ 20 * #E + n from ⟨E, (d e).1.1, (d e).2, w, by omega⟩
  rify at a b x z this h2 ⊢; /-> a : 10 ^ 22 * ↑K ^ 2 * ↑R ≤ ↑n;  b : -(4 * ↑K ^ 2 * ↑R) ≤ ↑(G.form Aᶜ Y Y);  x : ↑(G.form Aᶜ Y Y) = 2 * ↑(#Y) - ∑ x ∈ Y, ↑(G.deg Y x);  z : ∑ x ∈ Y, ↑(G.deg Y x) + ↑(G.cut Y) = 4 * ↑(#Y);  this : ↑(G.cut A) ≤ ↑(#D) + 4 * ↑(G.unst A) + 10 * ↑k * (↑k * (4 * ↑m));  h2 : 10 ^ 23 * ↑k ^ 2 * ↑m ≤ ↑n  ⊢ 10 ^ 20 * ↑(G.cut A) ≤ 10 ^ 20 * ↑(#E) + ↑n -/ linarith

omit hμ

open Filter in
theorem pass : ∀ᶠ n : ℕ in atTop, ∀ (G : Gr n) (μ : Fin n → ℝ) S, (∀ v, 0 ≤ μ v) ∧ (∀ X, G.Dense X → 1 ≤ ∑ v ∈ X, μ v) ∧ ∑ v, μ v ≤ n * 1e-22 →
    G.Peels Sᶜ ∅ → ∃ A B M, G.unst A ≤ n * (1e-12 : ℝ) ∧ G.Stuck 1e-12 Aᶜ B ∧ G.cut A ≤ 4 * #S ∧ n ≤ 2 * #M ∧ 5 * #M ≤ 3 * n ∧
      G.cut M ≤ G.cut B + n * (1e-12 : ℝ) ∧ G.Woody A ∧ G.Woody B := by
  obtain ⟨T, T0, T1⟩ : ∃ T : ℕ, 0 < T ∧ 1 ≤ T * (1e-22 : ℝ) := ⟨10 ^ 22, by norm_num⟩
  obtain ⟨k, k0, hk⟩ : ∃ k, 1 ≤ k ∧ 5 ^ T * (5 ^ T * 1) = k := ⟨_, Nat.succ_le_of_lt (by positivity), rfl⟩
  obtain ⟨K, hK⟩ := exists_gt (2 * 10 ^ 23 * k ^ 2)
  --> K : ℕ;  hK : 2 * 10 ^ 23 * k ^ 2 < K
  obtain ⟨r, hr⟩ := exists_gt (10 ^ 22 * K ^ 2)
  --> r : ℕ;  hr : 10 ^ 22 * K ^ 2 < r
  filter_upwards [(Nat.tendsto_div_const_atTop hK.pos.ne').eventually_gt_atTop (max r (5 ^ (r + r)))] with n hn G μ S hμ h
  --> n : ℕ;  hn : max r (5 ^ (r + r)) < n / K;  G : Gr n;  μ : Fin n → ℝ;  S : Finset (Fin n)
  --> hμ : (∀ (v : Fin n), 0 ≤ μ v) ∧ (∀ (X : Finset (Fin n)), G.Dense X → 1 ≤ ∑ v ∈ X, μ v) ∧ ∑ v, μ v ≤ ↑n * 1e-22
  --> h : G.Peels Sᶜ ∅
  have h2 : 10 ^ 23 * k ^ 2 * (n / K + 1) ≤ n := le_trans (by grw [(by omega : n / K + 1 ≤ 2 * (n / K)), ← mul_assoc]; gcongr 1; omega) (n.mul_div_le K)
  obtain ⟨X, M, x, o, c, m1, m2⟩ := G.exists_pass (s := k * (4 * (n / K + 1))) h (by grw [← k0]; omega) (by grw [Nat.le_mul_self k]; /-> ⊢ 10 * (k * k * (4 * (n / K + 1))) ≤ n -/ linarith)
  --> X M : Finset (Fin n);  x : G.cut X ≤ 4 * #S;  o : G.Opt (k * (4 * (n / K + 1))) (G.cut X) 1 X
  --> c : G.cut M ≤ G.cut X;  m1 : n ≤ 2 * #M;  m2 : 5 * #M ≤ 3 * n
  obtain ⟨j, j1, j2⟩ := G.exists_slow T0 T1 X
  --> j : ℕ;  j1 : j < T;  j2 : ↑(G.unst (G.grow^[j] X)ᶜ) ≤ ↑n * 1e-22
  obtain ⟨i, i1, i2⟩ := G.exists_slow T0 T1 (G.grow^[j] X)ᶜ
  --> i : ℕ;  i1 : i < T;  i2 : ↑(G.unst (G.grow^[i] (G.grow^[j] X)ᶜ)ᶜ) ≤ ↑n * 1e-22
  have l := hk.trans_le (Nat.le_mul_of_pos_right k (by omega : 0 < 4 * (n / K + 1)))
  --> l : 5 ^ T * (5 ^ T * 1) ≤ k * (4 * (n / K + 1))
  have a := (o.grows j1.le ((Nat.le_mul_of_pos_left _ (by positivity)).trans l)).compl
  --> a : G.Opt (k * (4 * (n / K + 1))) (G.cut X) (5 ^ T * 1) (G.grow^[j] X)ᶜ
  have b := (hk ▸ a.grows i1.le l).compl
  --> b : G.Opt (k * (4 * (n / K + 1))) (G.cut X) k (G.grow^[i] (G.grow^[j] X)ᶜ)ᶜ
  have w {A} (o : G.Opt _ (G.cut X) _ A) (u) := o.woody (r := r) (m := n / K + 1) hμ u (by omega) (by omega) ((Nat.lt_mul_div_succ n hK.pos).trans_eq (mul_comm ..)) hr.le h2
  --> w : ∀ {A : Finset (Fin n)}, G.Opt (k * (4 * (n / K + 1))) (G.cut X) k A → ↑(G.unst A) ≤ ↑n * 1e-22 → G.Woody A
  have d := G.cut_grows j X; have e := b.1
  --> d : G.cut (G.grow^[j] X) ≤ G.cut X
  --> e : G.cut X ≤ G.cut (G.grow^[i] (G.grow^[j] X)ᶜ)ᶜ + 50 * k * (k * (4 * (n / K + 1)))
  rw [← cut_compl] at d
  --> d : G.cut (G.grow^[j] X)ᶜ ≤ G.cut X
  refine ⟨_, _, M, ?_, ⟨compl_subset_compl.2 (G.le_grows _ _), G.peels_grows _ _, ?_, ?_⟩, d.trans x, m1, m2, ?_,
    w (a.mono (hk ▸ Nat.le_mul_of_pos_left _ (by positivity))) j2, w b i2⟩ <;> simp only [cut_compl] at d e ⊢ <;> rify at c d e h2 <;> linarith

end CS.Gr

end

section -- L.Wood


/-! Counting sets whose boundary vertices form a forest, by exploring it. -/
namespace CS
open Finset Real Filter
open scoped Nat

/-- The ways to grow a forest from `u` cut ports, `m` fresh edges and `a` active ports. -/
def woods : ℕ → ℕ → ℕ → ℕ
  | 0, _, _ => 1
  | _ + 1, 0, 0 => 0
  | u + 1, m + 1, 0 => woods (u + 1) m 2
  | u + 1, m, a + 1 => woods (u + 1) m a + if m < 2 then 0 else (u + 1) * (2 * m).choose 2 * woods u (m - 2) (a + 2)
termination_by _ m a => 3 * m + a

lemma woods_le (u m a) : 6 ^ u * woods u m a ≤ (2 * m + a).choose (3 * u) * (3 * u)! := by
  fun_induction woods with
  | case1 | case2 => simp
  --> ih : 6 ^ (u + 1) * woods (u + 1) m 2 ≤ (2 * m + 2).choose (3 * (u + 1)) * (3 * (u + 1))!
  --> ⊢ 6 ^ u.succ * woods (u + 1) m 2 ≤ (2 * m.succ + 0).choose (3 * u.succ) * (3 * u.succ)!
  | case3 u m ih => exact ih
  | case4 u m a x y =>
    --> x : 6 ^ (u + 1) * woods (u + 1) m a ≤ (2 * m + a).choose (3 * (u + 1)) * (3 * (u + 1))!
    --> y : ¬m < 2 → 6 ^ u * woods u (m - 2) (a + 2) ≤ (2 * (m - 2) + (a + 2)).choose (3 * u) * (3 * u)!
    --> ⊢ 6 ^ u.succ * (woods (u + 1) m a + if m < 2 then 0 else (u + 1) * (2 * m).choose 2 * woods u (m - 2) (a + 2)) ≤ (2 * m + a.succ).choose (3 * u.succ) * (3 * u.succ)!
    simp only [Nat.mul_succ 3] at x ⊢
    --> x : 6 ^ (u + 1) * woods (u + 1) m a ≤ (2 * m + a).choose (3 * u + 3) * (3 * u + 3)!
    --> ⊢ … ≤ (2 * m + a.succ).choose (3 * u + 3) * (3 * u + 3)!
    grw [mul_add, x, Nat.add_succ (2 * m), Nat.choose_succ_succ, add_mul (Nat.choose _ _), add_comm, Nat.add_le_add_iff_right]
    --> ⊢ (6 ^ u.succ * …) ≤ (2 * m + a).choose (3 * u + 2) * (3 * u + 3)!
    split_ifs with c; /-> c : m < 2  ⊢ 6 ^ u.succ * 0 ≤ (2 * m + a).choose (3 * u + 2) * (3 * u + 3)! -/ · simp
    --> c : ¬m < 2  ⊢ 6 ^ u.succ * ((u + 1) * (2 * m).choose 2 * woods u (m - 2) (a + 2)) ≤ …
    have e := Nat.choose_mul (n := 2 * m + a) (Nat.le_add_left 2 (3 * u))
    --> e : (2 * m + a).choose (3 * u + 2) * (3 * u + 2).choose 2 = (2 * m + a).choose 2 * (2 * m + a - 2).choose (3 * u + 2 - 2)
    rw [Nat.add_sub_cancel, (by omega : 2 * m + a - 2 = 2 * (m - 2) + (a + 2))] at e
    --> e : … = (2 * m + a).choose 2 * (2 * (m - 2) + (a + 2)).choose (3 * u)
    grw [Nat.choose_le_add _ a, Nat.factorial_succ, ← Nat.add_choose_mul_factorial_mul_factorial, Nat.factorial_two, pow_succ]
    --> ⊢ 6 ^ u * 6 * ((u + 1) * (2 * m + a).choose 2 * woods u (m - 2) (a + 2)) ≤ (2 * m + a).choose (3 * u + 2) * ((3 * u + 2 + 1) * ((3 * u + 2).choose 2 * (3 * u)! * 2))
    linear_combination 6 * (u + 1) * ((2 * m + a).choose 2 * y c + (3 * u)! * e.symm)

lemma woods_dense {u m a} (h : m ≤ 3 * u) : (woods u m a : ℝ) ≤ u ! * (m + 1).descFactorial (2 * u + 1) * (9 / 2) ^ u * (4 / 3) ^ m * 2 ^ a := by
  have crit (u a) : (woods u (3 * u) a : ℝ) ≤ u ! * (3 * u + 1).descFactorial (2 * u + 1) * (9 / 2) ^ u * (4 / 3) ^ (3 * u) * 2 ^ a := by
    have := woods_le u (3 * u) a
    --> this : 6 ^ u * woods u (3 * u) a ≤ (2 * (3 * u) + a).choose (3 * u) * (3 * u)!
    grw [Nat.choose_le_two_pow, Nat.factorial_le (Nat.le_add_right _ 1), ← Nat.factorial_mul_descFactorial (k := 2 * u + 1) (by omega),
      (by omega : 3 * u + 1 - (2 * u + 1) = u)] at this
    --> this : 6 ^ u * woods u (3 * u) a ≤ 2 ^ (2 * (3 * u) + a) * (u ! * (3 * u + 1).descFactorial (2 * u + 1))
    rify at this
    --> this : 6 ^ u * ↑(woods u (3 * u) a) ≤ 2 ^ (2 * (3 * u) + a) * (↑u ! * ↑((3 * u + 1).descFactorial (2 * u + 1)))
    refine le_of_mul_le_mul_left (this.trans_eq ?_) (by positivity)
    --> ⊢ 2 ^ (2 * (3 * u) + a) * (↑u ! * …) = 6 ^ u * (↑u ! * ↑((3 * u + 1).descFactorial (2 * u + 1)) * (9 / 2) ^ u * (4 / 3) ^ (3 * u) * 2 ^ a)
    rw [pow_add, pow_mul, pow_mul, pow_mul, (by norm_num : ((2 : ℝ) ^ 2) ^ 3 = 6 * (9 / 2) * (4 / 3) ^ 3), mul_pow, mul_pow]; /-> ⊢ 6 ^ u * (9 / 2) ^ u * ((4 / 3) ^ 3) ^ u * 2 ^ a * … = 6 ^ u * (… * ((4 / 3) ^ 3) ^ u * 2 ^ a) -/ ring
  replace crit (u m a) (e : m = 3 * u) := e ▸ crit u a
  --> crit : ∀ (u m a : ℕ), m = 3 * u → ↑(woods u m a) ≤ ↑u ! * ↑((m + 1).descFactorial (2 * u + 1)) * (9 / 2) ^ u * (4 / 3) ^ m * 2 ^ a
  fun_induction woods u m a with (obtain e | l := h.eq_or_lt; exact (crit _ _ _ e).trans' (by rw [woods]))
  --> h : x✝¹ ≤ 3 * 0;  l : x✝¹ < 3 * 0
  --> ⊢ ↑1 ≤ ↑0! * ↑((x✝¹ + 1).descFactorial (2 * 0 + 1)) * (9 / 2) ^ 0 * (4 / 3) ^ x✝¹ * 2 ^ x✝
  | case1 => omega
  --> h : 0 ≤ 3 * n✝.succ;  l : 0 < 3 * n✝.succ
  --> ⊢ ↑0 ≤ ↑n✝.succ ! * ↑((0 + 1).descFactorial (2 * n✝.succ + 1)) * (9 / 2) ^ n✝.succ * (4 / 3) ^ 0 * 2 ^ 0
  | case2 => push_cast; /-> ⊢ 0 ≤ ↑n✝.succ ! * ↑(Nat.descFactorial 1 (2 * n✝.succ + 1)) * (9 / 2) ^ n✝.succ * (4 / 3) ^ 0 * 2 ^ 0 -/ positivity
  | case3 u m ih =>
    --> ih : m ≤ 3 * (u + 1) → ↑(woods (u + 1) m 2) ≤ ↑(u + 1)! * ↑((m + 1).descFactorial (2 * (u + 1) + 1)) * (9 / 2) ^ (u + 1) * (4 / 3) ^ m * 2 ^ 2
    --> h : m.succ ≤ 3 * u.succ;  l : m.succ < 3 * u.succ
    --> ⊢ ↑(woods (u + 1) m 2) ≤ ↑u.succ ! * ↑((m.succ + 1).descFactorial (2 * u.succ + 1)) * (9 / 2) ^ u.succ * (4 / 3) ^ m.succ * 2 ^ 0
    have : 3 * (m + 1).descFactorial (2 * (u + 1) + 1) ≤ (m + 1 + 1).descFactorial (2 * (u + 1) + 1) :=
      Nat.le_of_mul_le_mul_left (by rw [mul_left_comm, ← Nat.succ_descFactorial, ← mul_assoc]; gcongr 1; omega) (m + 1).add_one_pos
    simp only [Nat.succ_eq_add_one]
    --> ⊢ ↑(woods (u + 1) m 2) ≤ ↑(u + 1)! * ↑((m + 1 + 1).descFactorial (2 * (u + 1) + 1)) * (9 / 2) ^ (u + 1) * (4 / 3) ^ (m + 1) * 2 ^ 0
    grw [ih (by omega), ← this]; push_cast; apply le_of_eq; /-> ⊢ ↑(u + 1)! * ↑((m + 1).descFactorial (2 * (u + 1) + 1)) * (9 / 2) ^ (u + 1) * (4 / 3) ^ m * 2 ^ 2 = ↑(u + 1)! * (3 * ↑((m + 1).descFactorial (2 * (u + 1) + 1))) * (9 / 2) ^ (u + 1) * (4 / 3) ^ (m + 1) * 2 ^ 0 -/ ring
  | case4 u m a x y =>
    --> x : m ≤ 3 * (u + 1) → ↑(woods (u + 1) m a) ≤ ↑(u + 1)! * ↑((m + 1).descFactorial (2 * (u + 1) + 1)) * (9 / 2) ^ (u + 1) * (4 / 3) ^ m * 2 ^ a
    --> y : ¬m < 2 → m - 2 ≤ 3 * u → ↑(woods u (m - 2) (a + 2)) ≤ ↑u ! * ↑((m - 2 + 1).descFactorial (2 * u + 1)) * (9 / 2) ^ u * (4 / 3) ^ (m - 2) * 2 ^ (a + 2)
    --> h : m ≤ 3 * u.succ;  l : m < 3 * u.succ
    --> ⊢ ↑(woods (u + 1) m a + if m < 2 then 0 else (u + 1) * (2 * m).choose 2 * woods u (m - 2) (a + 2)) ≤ ↑u.succ ! * ↑((m + 1).descFactorial (2 * u.succ + 1)) * (9 / 2) ^ u.succ * (4 / 3) ^ m * 2 ^ a.succ
    grw [Nat.cast_add, x h, pow_succ 2 a, ← mul_assoc, mul_two, add_le_add_iff_left]
    --> ⊢ ↑(if m < 2 then 0 else …) ≤ … * 2 ^ a
    split_ifs with c <;> push_cast; /-> c : m < 2  ⊢ 0 ≤ ↑u.succ ! * ↑((m + 1).descFactorial (2 * u.succ + 1)) * (9 / 2) ^ u.succ * (4 / 3) ^ m * 2 ^ a -/ · positivity
    --> c : ¬m < 2  ⊢ (↑u + 1) * ↑((2 * m).choose 2) * ↑(woods u (m - 2) (a + 2)) ≤ …
    grw [y c (by omega), Nat.choose_le_pow_div, (by simp; linarith : ((2 * m : ℕ) ^ 2 / 2 ! : ℝ) ≤ 2 * m * (m + 1))]
    --> ⊢ (↑u + 1) * (2 * ↑m * (↑m + 1)) * (↑u ! * ↑((m - 2 + 1).descFactorial (2 * u + 1)) * (9 / 2) ^ u * (4 / 3) ^ (m - 2) * 2 ^ (a + 2)) ≤ …
    obtain ⟨m, rfl⟩ := Nat.exists_eq_add_of_le' (not_lt.1 c)
    --> x : m + 2 ≤ 3 * (u + 1) → ↑(woods (u + 1) (m + 2) a) ≤ ↑(u + 1)! * ↑((m + 2 + 1).descFactorial (2 * (u + 1) + 1)) * (9 / 2) ^ (u + 1) * (4 / 3) ^ (m + 2) * 2 ^ a
    --> y : ¬m + 2 < 2 → m + 2 - 2 ≤ 3 * u → ↑(woods u (m + 2 - 2) (a + 2)) ≤ ↑u ! * ↑((m + 2 - 2 + 1).descFactorial (2 * u + 1)) * (9 / 2) ^ u * (4 / 3) ^ (m + 2 - 2) * 2 ^ (a + 2)
    --> h : m + 2 ≤ 3 * u.succ;  l : m + 2 < 3 * u.succ;  c : ¬m + 2 < 2
    --> ⊢ (↑u + 1) * (2 * ↑(m + 2) * (↑(m + 2) + 1)) * (↑u ! * ↑((m + 2 - 2 + 1).descFactorial (2 * u + 1)) * (9 / 2) ^ u * (4 / 3) ^ (m + 2 - 2) * 2 ^ (a + 2)) ≤ ↑u.succ ! * ↑((m + 2 + 1).descFactorial (2 * u.succ + 1)) * (9 / 2) ^ u.succ * (4 / 3) ^ (m + 2) * 2 ^ a
    simp only [Nat.mul_succ, Nat.succ_descFactorial_succ, Nat.factorial_succ, Nat.add_sub_cancel, pow_succ]; push_cast; apply le_of_eq; /-> ⊢ (↑u + 1) * (2 * (↑m + 2) * (↑m + 2 + 1)) * (↑u ! * ((↑m + 1) * ↑(m.descFactorial (2 * u))) * (9 / 2) ^ u * (4 / 3) ^ m * (2 ^ a * 2 * 2)) = (↑u + 1) * ↑u ! * ((↑m + 2 + 1) * ((↑m + 1 + 1) * ((↑m + 1) * ↑(m.descFactorial (2 * u))))) * ((9 / 2) ^ u * (9 / 2)) * ((4 / 3) ^ m * (4 / 3) * (4 / 3)) * 2 ^ a -/ ring

variable {n : ℕ} {γ : Cfg n} {D : VS n}

lemma even_inn (P : PS n) : 2 ∣ #(inn P) := by
  rw [← ZMod.natCast_eq_zero_iff, cast_card]
  --> ⊢ ∑ x ∈ inn P, 1 = 0
  exact sum_involution (fun p _ => opp p) (fun _ _ => rfl) (by simp) (by simp +contextual) (by simp)

def Cfg.Ori (γ : Cfg n) (D : VS n) (O : Port n → Prop) : Prop := (∀ q, O q ∨ O (opp q)) ∧ ∀ p q, O p → O q → γ.f p = γ.f q → γ.f p ∈ D → p = q

lemma exists_ori (h : ∀ Y ⊆ D, ¬γ.gr.Dense Y) (p) : ∃ O, γ.Ori D O ∧ O p ∧ O (opp p) := by
  induction D using Finset.eraseInduction with | H D ih
  --> ih : ∀ s ∈ D, (∀ Y ⊆ D.erase s, ¬γ.gr.Dense Y) → ∃ O, γ.Ori (D.erase s) O ∧ O p ∧ O (opp p)
  obtain rfl | ne := D.eq_empty_or_nonempty
  --> ih : ∀ s ∈ ∅, (∀ Y ⊆ ∅.erase s, ¬γ.gr.Dense Y) → ∃ O, γ.Ori (∅.erase s) O ∧ O p ∧ O (opp p)
  --> h : ∀ Y ⊆ ∅, ¬γ.gr.Dense Y  ⊢ ∃ O, γ.Ori ∅ O ∧ O p ∧ O (opp p)
  · exact ⟨fun _ => True, by simp [Cfg.Ori]⟩
  --> ne : D.Nonempty
  let r := if γ.f p ∈ D then p else opp p
  obtain ⟨v, i, l⟩ := exists_card_fiber_lt_of_card_lt_mul (s := insert r (inn (γ.ports D))) (t := D) (f := γ.f) (n := 2) (by
    --> ⊢ #(insert r (inn (γ.ports D))) < #D * 2
    have := not_and.1 (h D subset_rfl) ne; have e := even_inn (γ.ports D); have := ne.card_pos
    --> this✝ : ¬γ.gr.cut D ≤ 2 * #D;  e : 2 ∣ #(inn (γ.ports D));  this : 0 < #D
    grw [card_insert_le]; rw [γ.card_inn, Gr.inn] at e ⊢; /-> e : 2 ∣ 4 * #D - γ.gr.cut D  ⊢ 4 * #D - γ.gr.cut D + 1 < #D * 2 -/ omega)
  --> v : Fin n;  i : v ∈ D;  l : #({x ∈ insert r (inn (γ.ports D)) | γ.f x = v}) < 2
  obtain ⟨O, ⟨a, b⟩, c⟩ := ih v i fun Y y => h Y (y.trans (erase_subset _ _))
  --> O : Port n → Prop;  c : O p ∧ O (opp p);  a : ∀ (q : Port n), O q ∨ O (opp q)
  --> b : ∀ (p q : Port n), O p → O q → γ.f p = γ.f q → γ.f p ∈ D.erase v → p = q
  let B (q) := γ.f q = v ∧ γ.f (opp q) ∉ D ∧ q ≠ r
  clear ih h
  refine ⟨fun q => O q ∧ ¬B q ∨ B (opp q), ⟨fun q => by clear l b; grind, fun x y => ?_⟩, by clear l a b; /-> ⊢ (fun q => O q ∧ ¬B q ∨ B (opp q)) p ∧ (fun q => O q ∧ ¬B q ∨ B (opp q)) (opp p) -/ grind⟩
  --> x y : Port n
  --> ⊢ (fun q => O q ∧ ¬B q ∨ B (opp q)) x → (fun q => O q ∧ ¬B q ∨ B (opp q)) y → γ.f x = γ.f y → γ.f x ∈ D → x = y
  have := b x y; have := (card_le_one.1 (Nat.le_of_lt_succ l) x · y); clear a b l; /-> this✝ : O x → O y → γ.f x = γ.f y → γ.f x ∈ D.erase v → x = y;  this : x ∈ {x ∈ insert r (inn (γ.ports D)) | γ.f x = v} → y ∈ {x ∈ insert r (inn (γ.ports D)) | γ.f x = v} → x = y -/ grind

def WoodQ (P U K I : PS n) (γ : Cfg n) : Prop := ∃ S O, γ.ports S = P ∧ U ⊆ P ∧ (∀ Y ⊆ U.image γ.f, ¬γ.gr.Dense Y) ∧
  γ.Ori (U.image γ.f) O ∧ (∀ p ∈ K, O p) ∧ ∀ q ∈ U, ∀ p, γ.f p = γ.f q → p = q ∨ p ∉ U ∧ (p ∈ K ∨ p ∈ I)

def both (T : PS n) : PS n := {p | p ∈ T ∨ opp p ∈ T}

@[simp, grind =] lemma mem_both {T : PS n} {p} : p ∈ both T ↔ p ∈ T ∨ opp p ∈ T := by simp [both]

lemma card_both {T I : PS n} (h : ∀ p ∈ I, opp p ∈ I) (s : T ⊆ I) (t : ∀ p ∈ T, opp p ∉ T) : #(I \ both T) + 2 * #T = #I := by
  rw [← card_sdiff_add_card_eq_card (by grind : both T ⊆ I), ← card_sdiff_add_card_eq_card (by grind : T ⊆ both T), @card_opp _ (_ \ T) T (by grind), two_mul]

lemma wood_step (hn : 0 < n) (P U K I : PS n) {p} (hp : p ∈ K) : NN P (WoodQ P U K I) ≤ NN P (WoodQ P U (K.erase p) I) +
    (∑ x ∈ U ×ˢ I.powersetCard 2, let Q := P \ insert p (insert x.1 x.2)
      NN Q fun γ => (#Q + 4 = #P ∧ ∀ r ∈ x.2, opp r ∉ x.2) ∧ WoodQ Q (U.erase x.1) (K.erase p ∪ x.2.image opp) (I \ both x.2) γ) / n ^ 3 := by
  grw [NN_or (WoodQ P U (K.erase p) I) (fun γ => WoodQ P U K I γ ∧ ¬WoodQ P U (K.erase p) I γ) (by grind), add_le_add_iff_left]
  --> ⊢ (NN P fun γ => WoodQ P U K I γ ∧ ¬WoodQ P U (K.erase p) I γ) ≤ …
  refine NN_branch hn _ _ _ ?_
  --> ⊢ ∀ (γ : Cfg n), … → ∃ i ∈ U ×ˢ powersetCard 2 I, ∃ v, γ.fib v = insert p (insert i.1 i.2) ∧ insert p (insert i.1 i.2) ⊆ P ∧ (#(P \ insert p (insert i.1 i.2)) + 4 = #P ∧ ∀ r ∈ i.2, opp r ∉ i.2) ∧ WoodQ (P \ insert p (insert i.1 i.2)) (U.erase i.1) (K.erase p ∪ image opp i.2) (I \ both i.2) γ
  rintro γ ⟨⟨S, O, rfl, a, b, c, d, e⟩, h⟩
  --> γ : Cfg n;  S : Finset (Fin n);  O : Port n → Prop;  h : ¬WoodQ (γ.ports S) U (K.erase p) I γ
  --> a : U ⊆ γ.ports S;  b : ∀ Y ⊆ image γ.f U, ¬γ.gr.Dense Y;  c : γ.Ori (image γ.f U) O
  --> d : ∀ p ∈ K, O p;  e : ∀ q ∈ U, ∀ (p : Port n), γ.f p = γ.f q → p = q ∨ p ∉ U ∧ (p ∈ K ∨ p ∈ I)
  --> ⊢ ∃ i ∈ U ×ˢ powersetCard 2 I, ∃ v, γ.fib v = insert p (insert i.1 i.2) ∧ insert p (insert i.1 i.2) ⊆ γ.ports S ∧ (#(γ.ports S \ insert p (insert i.1 i.2)) + 4 = #(γ.ports S) ∧ ∀ r ∈ i.2, opp r ∉ i.2) ∧ WoodQ (γ.ports S \ insert p (insert i.1 i.2)) (U.erase i.1) (K.erase p ∪ image opp i.2) (I \ both i.2) γ
  obtain ⟨q, i, f, ne⟩ : ∃ q ∈ U, γ.f p = γ.f q ∧ p ≠ q := by_contra fun x => h ⟨S, O, rfl, a, b, c, by grind, by clear * - e x; /-> x : ¬∃ q ∈ U, γ.f p = γ.f q ∧ p ≠ q  ⊢ ∀ q ∈ U, ∀ (p_1 : Port n), γ.f p_1 = γ.f q → p_1 = q ∨ p_1 ∉ U ∧ (p_1 ∈ K.erase p ∨ p_1 ∈ I) -/ grind⟩
  have e2 : insert p (insert q (((γ.fib (γ.f q)).erase q).erase p)) = γ.fib (γ.f q) := by clear * - f; grind
  have o (r) (x : γ.f q = γ.f r) (y) := c.2 r p y (d p hp) (f.trans x).symm (x ▸ mem_image_of_mem _ i)
  --> o : ∀ (r : Port n), γ.f q = γ.f r → O r → r = p
  have s : γ.fib (γ.f q) ⊆ γ.ports S := by clear * - a i; grind
  have t := image_subset_image (f := γ.f) (erase_subset q U)
  --> t : image γ.f (U.erase q) ⊆ image γ.f U
  have e3 := e q i; have c1 := c.1
  --> e3 : ∀ (p : Port n), γ.f p = γ.f q → p = q ∨ p ∉ U ∧ (p ∈ K ∨ p ∈ I)
  --> c1 : ∀ (q : Port n), O q ∨ O (opp q)
  refine ⟨⟨q, ((γ.fib (γ.f q)).erase q).erase p⟩, mem_product.2 ⟨i, mem_powersetCard.2 ⟨by clear * - o e3 d; grind, by simp [f, ne]⟩⟩, _, e2.symm, ?_⟩
  simp only [e2, mem_union, mem_image, opp_eq, exists_eq_right]
  --> ⊢ γ.fib (γ.f q) ⊆ γ.ports S ∧ (#(γ.ports S \ γ.fib (γ.f q)) + 4 = #(γ.ports S) ∧ ∀ r ∈ ((γ.fib (γ.f q)).erase q).erase p, opp r ∉ ((γ.fib (γ.f q)).erase q).erase p) ∧ WoodQ (γ.ports S \ γ.fib (γ.f q)) (U.erase q) (K.erase p ∪ image opp (((γ.fib (γ.f q)).erase q).erase p)) (I \ both (((γ.fib (γ.f q)).erase q).erase p)) γ
  exact ⟨s, ⟨by simpa using card_sdiff_add_card_eq_card s, by clear * - o c1; grind⟩, _, O, γ.ports_erase _ _, by clear * - a e3; /-> ⊢ U.erase q ⊆ γ.ports S \ γ.fib (γ.f q) -/ grind,
    fun Y y => b Y (y.trans t), ⟨c1, fun _ _ x y z w => c.2 _ _ x y z (t w)⟩, by clear * - o c1 d; grind, by simp [-Prod.exists, -Prod.forall, opp_eq]; clear * - e i f; /-> ⊢ ∀ (q_1 : Port n), ¬q_1 = q → q_1 ∈ U → ∀ (p_1 : Port n), γ.f p_1 = γ.f q_1 → p_1 = q_1 ∨ (¬p_1 = q → p_1 ∉ U) ∧ ((¬p_1 = p ∧ p_1 ∈ K ∨ ¬p_1 = opp p ∧ ¬p_1 = opp q ∧ γ.f (opp p_1) = γ.f q) ∨ p_1 ∈ I ∧ (¬p_1 = p → ¬p_1 = q → ¬γ.f p_1 = γ.f q) ∧ (¬p_1 = opp p → ¬p_1 = opp q → ¬γ.f (opp p_1) = γ.f q)) -/ grind⟩

lemma wood_abs (hn : 0 < n) {L Z} (z : 0 ≤ Z) (hZ : ∀ P : PS n, #P = L → NN P (fun γ => ∃ S, γ.ports S = P) ≤ Z) (u m a) : ∀ P U K I : PS n,
    #P = L + 4 * u ∧ #U = u ∧ #K ≤ a ∧ #I = 2 * m → (∀ p ∈ I, opp p ∈ I) → NN P (WoodQ P U K I) ≤ Z * woods u m a / (n ^ 3) ^ u := by
  fun_induction woods with intro P U K I ⟨hp, hu, hk, hi⟩ cl
  --> P U K I : Finset (Port n);  hp : #P = L + 4 * 0;  hu : #U = 0;  hk : #K ≤ x✝;  hi : #I = 2 * x✝¹
  --> cl : ∀ p ∈ I, opp p ∈ I  ⊢ NN P (WoodQ P U K I) ≤ Z * ↑1 / (↑n ^ 3) ^ 0
  | case1 => exact (NN_mono fun _ ⟨S, _, e, _⟩ => ⟨S, e⟩).trans ((hZ P hp).trans (by simp))
  | case2 =>
    --> P U K I : Finset (Port n);  hp : #P = L + 4 * n✝.succ;  hu : #U = n✝.succ;  hk : #K ≤ 0
    --> hi : #I = 2 * 0;  cl : ∀ p ∈ I, opp p ∈ I  ⊢ NN P (WoodQ P U K I) ≤ Z * ↑0 / (↑n ^ 3) ^ n✝.succ
    refine NN_wlog (by simp) fun γ ⟨_, _, _, _, _, _, _, e⟩ => ?_
    --> γ : Cfg n;  x✝ : WoodQ P U K I γ;  w✝¹ : Finset (Fin n);  w✝ : Port n → Prop
    --> left✝⁴ : γ.ports w✝¹ = P;  left✝³ : U ⊆ P;  left✝² : ∀ Y ⊆ image γ.f U, ¬γ.gr.Dense Y
    --> left✝¹ : γ.Ori (image γ.f U) w✝;  left✝ : ∀ p ∈ K, w✝ p
    --> e : ∀ q ∈ U, ∀ (p : Port n), γ.f p = γ.f q → p = q ∨ p ∉ U ∧ (p ∈ K ∨ p ∈ I)
    obtain ⟨q, i⟩ := card_pos.1 (by omega : 0 < #U)
    --> q : Port n;  i : q ∈ U
    obtain ⟨p, j⟩ := exists_mem_ne (s := γ.fib (γ.f q)) (by simp) q
    --> p : Port n;  j : p ∈ γ.fib (γ.f q) ∧ p ≠ q
    simp at hk hi j; /-> hk : K = ∅;  hi : I = ∅;  j : γ.f p = γ.f q ∧ ¬p = q -/ simpa [hk, hi, j] using e q i p
  | case3 u m ih =>
    --> ih : ∀ (P U K I : Finset (Port n)), #P = L + 4 * (u + 1) ∧ #U = u + 1 ∧ #K ≤ 2 ∧ #I = 2 * m → (∀ p ∈ I, opp p ∈ I) → NN P (WoodQ P U K I) ≤ Z * ↑(woods (u + 1) m 2) / (↑n ^ 3) ^ (u + 1)
    --> P U K I : Finset (Port n);  hp : #P = L + 4 * u.succ;  hu : #U = u.succ;  hk : #K ≤ 0
    --> hi : #I = 2 * m.succ;  cl : ∀ p ∈ I, opp p ∈ I
    --> ⊢ NN P (WoodQ P U K I) ≤ Z * ↑(woods (u + 1) m 2) / (↑n ^ 3) ^ u.succ
    obtain ⟨p, i⟩ := card_pos.1 (by omega : 0 < #I)
    --> p : Port n;  i : p ∈ I
    have := card_both (T := {p}) cl (by simpa) (by simp)
    --> this : #(I \ both {p}) + 2 * #{p} = #I
    simp at this hk
    --> this : #(I \ both {p}) + 2 = #I;  hk : K = ∅
    refine (NN_mono fun γ ⟨S, _, a, b, c, _, _, e⟩ => ?_).trans (ih P U {p, opp p} (I \ both {p}) ⟨hp, hu, card_le_two, by omega⟩ (by clear * - cl; /-> ⊢ ∀ p_1 ∈ I \ both {p}, opp p_1 ∈ I \ both {p} -/ grind))
    --> γ : Cfg n;  x✝ : WoodQ P U K I γ;  S : Finset (Fin n);  w✝ : Port n → Prop;  a : γ.ports S = P
    --> b : U ⊆ P;  c : ∀ Y ⊆ image γ.f U, ¬γ.gr.Dense Y;  left✝¹ : γ.Ori (image γ.f U) w✝
    --> left✝ : ∀ p ∈ K, w✝ p;  e : ∀ q ∈ U, ∀ (p : Port n), γ.f p = γ.f q → p = q ∨ p ∉ U ∧ (p ∈ K ∨ p ∈ I)
    --> ⊢ WoodQ P U {p, opp p} (I \ both {p}) γ
    obtain ⟨O, x, y⟩ := exists_ori c p
    --> O : Port n → Prop;  x : γ.Ori (image γ.f U) O;  y : O p ∧ O (opp p)
    exact ⟨S, O, a, b, c, x, by simp [y], by clear * - e hk; /-> ⊢ ∀ q ∈ U, ∀ (p_1 : Port n), γ.f p_1 = γ.f q → p_1 = q ∨ p_1 ∉ U ∧ (p_1 ∈ {p, opp p} ∨ p_1 ∈ I \ both {p}) -/ grind⟩
  | case4 u m a x y =>
    --> x : ∀ (P U K I : Finset (Port n)), #P = L + 4 * (u + 1) ∧ #U = u + 1 ∧ #K ≤ a ∧ #I = 2 * m → (∀ p ∈ I, opp p ∈ I) → NN P (WoodQ P U K I) ≤ Z * ↑(woods (u + 1) m a) / (↑n ^ 3) ^ (u + 1)
    --> y : ¬m < 2 → ∀ (P U K I : Finset (Port n)), #P = L + 4 * u ∧ #U = u ∧ #K ≤ a + 2 ∧ #I = 2 * (m - 2) → (∀ p ∈ I, opp p ∈ I) → NN P (WoodQ P U K I) ≤ Z * ↑(woods u (m - 2) (a + 2)) / (↑n ^ 3) ^ u
    --> P U K I : Finset (Port n);  hp : #P = L + 4 * u.succ;  hu : #U = u.succ;  hk : #K ≤ a.succ
    --> hi : #I = 2 * m;  cl : ∀ p ∈ I, opp p ∈ I
    --> ⊢ NN P (WoodQ P U K I) ≤ Z * ↑(woods (u + 1) m a + if m < 2 then 0 else (u + 1) * (2 * m).choose 2 * woods u (m - 2) (a + 2)) / (↑n ^ 3) ^ u.succ
    rw [Nat.cast_add, mul_add, add_div]
    --> ⊢ NN P (WoodQ P U K I) ≤ Z * ↑(woods (u + 1) m a) / (↑n ^ 3) ^ u.succ + Z * ↑(if m < 2 then 0 else …) / (↑n ^ 3) ^ u.succ
    obtain rfl | ⟨p, i⟩ := K.eq_empty_or_nonempty
    --> hk : #∅ ≤ a.succ  ⊢ NN P (WoodQ P U ∅ I) ≤ …
    · exact le_add_of_le_of_nonneg (x _ _ _ _ ⟨hp, hu, by simp, hi⟩ cl) (by positivity)
    --> p : Port n;  i : p ∈ K
    have := card_erase_add_one i
    --> this : #(K.erase p) + 1 = #K
    grw [wood_step hn P U K I i, x _ _ _ _ (by omega) cl, add_le_add_iff_left, sum_le_card_nsmul _ _ (if m < 2 then 0 else Z * woods u (m - 2) (a + 2) / (n ^ 3) ^ u)]
    --> ⊢ (#(U ×ˢ powersetCard 2 I) • if m < 2 then 0 else Z * ↑(woods u (m - 2) (a + 2)) / (↑n ^ 3) ^ u) / ↑n ^ 3 ≤ …
    · split_ifs <;> simp [hu, hi]; apply le_of_eq; /-> h✝ : ¬m < 2  ⊢ (↑u + 1) * ↑((2 * m).choose 2) * (Z * ↑(woods u (m - 2) (a + 2)) / (↑n ^ 3) ^ u) / ↑n ^ 3 = Z * ((↑u + 1) * ↑((2 * m).choose 2) * ↑(woods u (m - 2) (a + 2))) / (↑n ^ 3) ^ (u + 1) -/ ring
    --> ⊢ ∀ x ∈ U ×ˢ powersetCard 2 I, (have Q := P \ insert p (insert x.1 x.2); NN Q fun γ => (#Q + 4 = #P ∧ ∀ r ∈ x.2, opp r ∉ x.2) ∧ WoodQ Q (U.erase x.1) (K.erase p ∪ image opp x.2) (I \ both x.2) γ) ≤ if m < 2 then 0 else Z * ↑(woods u (m - 2) (a + 2)) / (↑n ^ 3) ^ u
    refine fun ⟨q, T⟩ j => NN_wlog (by positivity) fun _ ⟨⟨e, o⟩, _⟩ => ?_
    --> x✝² : Port n × Finset (Port n);  q : Port n;  T : Finset (Port n);  j : (q, T) ∈ U ×ˢ powersetCard 2 I
    --> x✝¹ : Cfg n
    --> x✝ : (#(P \ insert p (insert (q, T).1 (q, T).2)) + 4 = #P ∧ ∀ r ∈ (q, T).2, opp r ∉ (q, T).2) ∧ WoodQ (P \ insert p (insert (q, T).1 (q, T).2)) (U.erase (q, T).1) (K.erase p ∪ image opp (q, T).2) (I \ both (q, T).2) x✝¹
    --> e : #(P \ insert p (insert (q, T).1 (q, T).2)) + 4 = #P;  o : ∀ r ∈ (q, T).2, opp r ∉ (q, T).2
    --> right✝ : WoodQ (P \ insert p (insert (q, T).1 (q, T).2)) (U.erase (q, T).1) (K.erase p ∪ image opp (q, T).2) (I \ both (q, T).2) x✝¹
    --> ⊢ (NN (P \ insert p (insert (q, T).1 (q, T).2)) fun γ => (#(P \ insert p (insert (q, T).1 (q, T).2)) + 4 = #P ∧ ∀ r ∈ (q, T).2, opp r ∉ (q, T).2) ∧ WoodQ (P \ insert p (insert (q, T).1 (q, T).2)) (U.erase (q, T).1) (K.erase p ∪ image opp (q, T).2) (I \ both (q, T).2) γ) ≤ …
    simp only [mem_product, mem_powersetCard] at j e ⊢
    --> e : #(P \ insert p (insert q T)) + 4 = #P;  j : q ∈ U ∧ T ⊆ I ∧ #T = 2
    --> ⊢ (NN (P \ insert p (insert q T)) fun γ => (#(P \ insert p (insert q T)) + 4 = #P ∧ ∀ r ∈ T, opp r ∉ T) ∧ WoodQ (P \ insert p (insert q T)) (U.erase q) (K.erase p ∪ image opp T) (I \ both T) γ) ≤ …
    have := card_both cl j.2.1 o; have := card_erase_add_one j.1
    --> this✝ : #(I \ both T) + 2 * #T = #I;  this : #(U.erase q) + 1 = #U
    rw [if_neg (by omega)]
    --> ⊢ (NN (P \ insert p (insert q T)) fun γ => (#(P \ insert p (insert q T)) + 4 = #P ∧ ∀ r ∈ T, opp r ∉ T) ∧ WoodQ (P \ insert p (insert q T)) (U.erase q) (K.erase p ∪ image opp T) (I \ both T) γ) ≤ Z * ↑(woods u (m - 2) (a + 2)) / (↑n ^ 3) ^ u
    exact (NN_mono fun _ => And.right).trans (y (by omega) _ _ _ _ ⟨by omega, by omega, by grw [card_union_le, card_image_le]; omega, by omega⟩ (by clear * - cl; /-> ⊢ ∀ p ∈ I \ both T, opp p ∈ I \ both T -/ grind))

def WoodLe (b v s : ℝ) : Prop := ∃ t > 0, ∃ z > 0, ∀ u, b - 1e-20 ≤ u → u ≤ b → v ≤ 6 * u ∧ (0 ≤ v + b - 4 * u →
  xl u + xl (v / 2) + t + (2 * u - v / 2) * log t + u * log (9 / 2) + v / 2 * log (4 / 3) + z ^ 4 / 24 + xl (v + b - 4 * u) - (v + b - 4 * u) * log z + 1e-9 ≤ s)

lemma inv_fact_le (k : ℕ) {t : ℝ} (h : 0 < t) : k * log t - t ≤ log k ! := (xl_ge k.cast_nonneg h).trans (xl_le_log_fact k)

lemma wood_count : ∀ᶠ n : ℕ in atTop, ∀ (P : PS n) s, WoodLe (#(bd P) / n) (#(inn P) / n) s → NN P (Has Gr.Woody P) ≤ exp (n * s) := by
  filter_upwards [eventually_gt_atTop 0, ev_fact eps_pos, ev_log eps_pos, static Unit] with n hn hf hl hs P s ⟨t, t0, z, z0, h⟩
  --> n : ℕ;  hn : 0 < n;  hf : ∀ k ≤ 4 * n, log ↑k ! ≤ ↑n * (xl (↑k / ↑n) + eps) + ↑k * log ↑n
  --> hl : ∀ k ≤ 4 * n + 1, log ↑k + 1 ≤ ↑n * eps
  --> hs : ∀ (P : Finset (Port n)) (Q : Cfg n → Prop) (l : Port n → Unit) (z : Unit → ℝ) (g : Multiset Unit → ℝ) (c : ℝ), (∀ (a : Unit), 0 ≤ z a) → (∀ (m : Multiset Unit), 0 ≤ g m) → (∀ p ∈ P, 0 < z (l p)) → (∀ (γ : Cfg n), Q γ → ∃ S, γ.ports S = P ∧ 1 ≤ rexp (↑n * c) * ∏ v ∈ S, g (Multiset.map l (γ.fib v).val)) → NN P Q ≤ rexp (↑n * (c + DD univ z 4 g / 24 + ∑ a, (xl (↑(cnt l P a) / ↑n) - ↑(cnt l P a) / ↑n * log (z a)) + eps))
  --> P : Finset (Port n);  s t : ℝ;  t0 : t > 0;  z : ℝ;  z0 : z > 0
  --> h : ∀ (u : ℝ), ↑(#(bd P)) / ↑n - 1e-20 ≤ u → u ≤ ↑(#(bd P)) / ↑n → ↑(#(inn P)) / ↑n ≤ 6 * u ∧ (0 ≤ ↑(#(inn P)) / ↑n + ↑(#(bd P)) / ↑n - 4 * u → xl u + xl (↑(#(inn P)) / ↑n / 2) + t + (2 * u - ↑(#(inn P)) / ↑n / 2) * log t + u * log (9 / 2) + ↑(#(inn P)) / ↑n / 2 * log (4 / 3) + z ^ 4 / 24 + xl (↑(#(inn P)) / ↑n + ↑(#(bd P)) / ↑n - 4 * u) - (↑(#(inn P)) / ↑n + ↑(#(bd P)) / ↑n - 4 * u) * log z + 1e-9 ≤ s)
  obtain ⟨m, hm⟩ := even_inn P
  --> m : ℕ;  hm : #(inn P) = 2 * m
  obtain ⟨u, k, e, l, hu⟩ : ∃ u k, #(bd P) = u + k ∧ 10 ^ 20 * k ≤ n ∧ u = #(bd P) - n / 10 ^ 20 := ⟨#(bd P) - n / 10 ^ 20, min #(bd P) (n / 10 ^ 20), by omega⟩
  have tot := inn_add_bd P; have := card_ps P
  --> tot : #(inn P) + #(bd P) = #P;  this : #P ≤ 4 * n
  have n0 : (0 : ℝ) < n := by positivity
  obtain ⟨c, h⟩ := h (u / n) (by rify at e l; field_simp; linarith) (by gcongr; /-> ⊢ u ≤ #(bd P) -/ omega)
  --> c : ↑(#(inn P)) / ↑n ≤ 6 * (↑u / ↑n)
  --> h : 0 ≤ ↑(#(inn P)) / ↑n + ↑(#(bd P)) / ↑n - 4 * (↑u / ↑n) → xl (↑u / ↑n) + xl (↑(#(inn P)) / ↑n / 2) + t + (2 * (↑u / ↑n) - ↑(#(inn P)) / ↑n / 2) * log t + ↑u / ↑n * log (9 / 2) + ↑(#(inn P)) / ↑n / 2 * log (4 / 3) + z ^ 4 / 24 + xl (↑(#(inn P)) / ↑n + ↑(#(bd P)) / ↑n - 4 * (↑u / ↑n)) - (↑(#(inn P)) / ↑n + ↑(#(bd P)) / ↑n - 4 * (↑u / ↑n)) * log z + 1e-9 ≤ s
  field_simp at c; norm_cast at c
  --> c : #(inn P) ≤ 6 * u
  grw [NN_union ((bd P).powersetCard u) (fun U γ => 4 * u ≤ #P ∧ WoodQ P U ∅ (inn P) γ)]
  swap
  --> ⊢ ∀ (γ : Cfg n), Has Gr.Woody P γ → ∃ i ∈ powersetCard u (bd P), 4 * u ≤ #P ∧ WoodQ P i ∅ (inn P) γ
  · rintro γ ⟨S, rfl, D, a, b, c, d⟩
    --> γ : Cfg n;  S : Finset (Fin n);  hm : #(inn (γ.ports S)) = 2 * m;  e : #(bd (γ.ports S)) = u + k
    --> hu : u = #(bd (γ.ports S)) - n / 10 ^ 20;  tot : #(inn (γ.ports S)) + #(bd (γ.ports S)) = #(γ.ports S)
    --> this : #(γ.ports S) ≤ 4 * n;  c✝ : #(inn (γ.ports S)) ≤ 6 * u;  D : Finset (Fin n);  a : D ⊆ S
    --> b : ∀ v ∈ D, γ.gr.deg Sᶜ v = 1;  c : ∀ Y ⊆ D, ¬γ.gr.Dense Y;  d : γ.gr.cut S ≤ #D + n / 10 ^ 20
    --> ⊢ ∃ i ∈ powersetCard u (bd (γ.ports S)), 4 * u ≤ #(γ.ports S) ∧ WoodQ (γ.ports S) i ∅ (inn (γ.ports S)) γ
    obtain ⟨U, x, y⟩ := exists_subset_card_eq (s := {p ∈ γ.ports D | γ.f (opp p) ∈ Sᶜ}) (n := u) (by
      --> ⊢ u ≤ #({p ∈ γ.ports D | γ.f (opp p) ∈ Sᶜ})
      simp only [γ.card_filter_ports, ← γ.deg_eq, sum_congr rfl b, hu, γ.card_bd]; /-> ⊢ γ.gr.cut S - n / 10 ^ 20 ≤ ∑ x ∈ D, 1 -/ simpa using d)
    --> U : Finset (Port n);  x : U ⊆ {p ∈ γ.ports D | γ.f (opp p) ∈ Sᶜ};  y : #U = u
    have w : U.image γ.f ⊆ D := by clear * - x; grind
    refine ⟨U, mem_powersetCard.2 ⟨by clear * - a x; simp [subset_iff] at *; grind, y⟩, by have := card_le_card a; rw [γ.card_bd] at hu; simp; /-> hu : u = γ.gr.cut S - n / 10 ^ 20;  this : #D ≤ #S  ⊢ u ≤ #S -/ omega,
      S, _, rfl, by clear * - a x; grind, fun Y y => c Y (y.trans w), (exists_ori (fun Y y => c Y (y.trans w)) ((⟨0, hn⟩, true), true)).choose_spec.1, by simp, fun q i p => ?_⟩
    --> q : Port n;  i : q ∈ U;  p : Port n  ⊢ γ.f p = γ.f q → p = q ∨ p ∉ U ∧ (p ∈ ∅ ∨ p ∈ inn (γ.ports S))
    have := card_le_one.1 (γ.deg_eq _ _ ▸ b _ (w (mem_image_of_mem _ i))).le q (by simpa using (mem_filter.1 (x i)).2) p
    --> this : p ∈ {p ∈ γ.fib (γ.f q) | γ.f (opp p) ∈ Sᶜ} → q = p
    clear * - a x i this; grind [mem_compl]
  --> ⊢ (∑ i ∈ powersetCard u (bd P), NN P fun γ => 4 * u ≤ #P ∧ WoodQ P i ∅ (inn P) γ) ≤ rexp (↑n * s)
  by_cases l4 : 4 * u ≤ #P; swap
  --> l4 : ¬4 * u ≤ #P
  · exact (sum_nonpos fun _ _ => NN_wlog le_rfl (by simp [l4])).trans (exp_pos _).le
  --> l4 : 4 * u ≤ #P
  obtain ⟨L, hL⟩ := Nat.exists_eq_add_of_le' l4
  --> L : ℕ;  hL : #P = L + 4 * u
  rw [(by rify at tot hL; field_simp; linarith : (#(inn P) / n + #(bd P) / n - 4 * (u / n) : ℝ) = L / n), (by simp [hm]; ring : (#(inn P) / n / 2 : ℝ) = m / n)] at h
  --> h : 0 ≤ ↑L / ↑n → xl (↑u / ↑n) + xl (↑m / ↑n) + t + (2 * (↑u / ↑n) - ↑m / ↑n) * log t + ↑u / ↑n * log (9 / 2) + ↑m / ↑n * log (4 / 3) + z ^ 4 / 24 + xl (↑L / ↑n) - ↑L / ↑n * log z + 1e-9 ≤ s
  have w := wood_abs hn (L := L) (exp_pos (n * (z ^ 4 / 24 + (xl (L / n) - L / n * log z) + eps))).le (fun P e =>
    (hs P _ (fun _ => ()) (fun _ => z) 1 0 (fun _ => z0.le) (by simp) (fun _ _ => z0) (by simp)).trans_eq (by simp [DD, cnt, e]; ring_nf; simp)) u m 0
  --> w : ∀ (P U K I : Finset (Port n)), #P = L + 4 * u ∧ #U = u ∧ #K ≤ 0 ∧ #I = 2 * m → (∀ p ∈ I, opp p ∈ I) → NN P (WoodQ P U K I) ≤ rexp (↑n * (z ^ 4 / 24 + (xl (↑L / ↑n) - ↑L / ↑n * log z) + eps)) * ↑(woods u m 0) / (↑n ^ 3) ^ u
  grw [sum_le_card_nsmul _ _ _ fun U i => (NN_mono fun _ => And.right).trans (w _ _ _ _ ⟨hL, (mem_powersetCard.1 i).2, le_rfl, hm⟩ (by simp +contextual)),
    card_powersetCard, nsmul_eq_mul, Nat.choose_symm_of_eq_add e, Nat.choose_le_choose _ (card_ps (bd P)), Nat.choose_le_pow_div, woods_dense (by omega), Nat.succ_descFactorial_succ, ← h (by positivity)]
  --> ⊢ ↑(4 * n) ^ k / ↑k ! * (rexp (↑n * (z ^ 4 / 24 + (xl (↑L / ↑n) - ↑L / ↑n * log z) + eps)) * (↑u ! * ↑((m + 1) * m.descFactorial (2 * u)) * (9 / 2) ^ u * (4 / 3) ^ m * 2 ^ 0) / (↑n ^ 3) ^ u) ≤ rexp (↑n * (xl (↑u / ↑n) + xl (↑m / ↑n) + t + (2 * (↑u / ↑n) - ↑m / ↑n) * log t + ↑u / ↑n * log (9 / 2) + ↑m / ↑n * log (4 / 3) + z ^ 4 / 24 + xl (↑L / ↑n) - ↑L / ↑n * log z + 1e-9))
  obtain d | d := lt_or_ge m (2 * u)
  --> d : m < 2 * u
  · simp [Nat.descFactorial_of_lt d, exp_nonneg]
  --> d : 2 * u ≤ m
  have := Nat.descFactorial_pos.2 d
  --> this : 0 < m.descFactorial (2 * u)
  have a := hf m (by omega); have b := hf u (by omega); have x := inv_fact_le (m - 2 * u) (mul_pos n0 t0)
  --> a : log ↑m ! ≤ ↑n * (xl (↑m / ↑n) + eps) + ↑m * log ↑n
  --> b : log ↑u ! ≤ ↑n * (xl (↑u / ↑n) + eps) + ↑u * log ↑n
  --> x : ↑(m - 2 * u) * log (↑n * t) - ↑n * t ≤ log ↑(m - 2 * u)!
  have y := inv_fact_le k (t := n * 4 / 1e10) (by positivity); have g := hl (m + 1) (by omega)
  --> y : ↑k * log (↑n * 4 / 1e10) - ↑n * 4 / 1e10 ≤ log ↑k !;  g : log ↑(m + 1) + 1 ≤ ↑n * eps
  rw [← Nat.factorial_mul_descFactorial d] at a
  --> a : log ↑((m - 2 * u)! * m.descFactorial (2 * u)) ≤ ↑n * (xl (↑m / ↑n) + eps) + ↑m * log ↑n
  rw [← log_le_iff_le_exp (by positivity)]
  --> ⊢ log (↑(4 * n) ^ k / ↑k ! * …) ≤ ↑n * …
  push_cast [d] at a x y g ⊢
  --> a : log (↑(m - 2 * u)! * ↑(m.descFactorial (2 * u))) ≤ ↑n * (xl (↑m / ↑n) + eps) + ↑m * log ↑n
  --> x : (↑m - 2 * ↑u) * log (↑n * t) - ↑n * t ≤ log ↑(m - 2 * u)!;  g : log (↑m + 1) + 1 ≤ ↑n * eps
  --> ⊢ log ((4 * ↑n) ^ k / ↑k ! * (… * (↑u ! * ((↑m + 1) * ↑(m.descFactorial (2 * u))) * (9 / 2) ^ u * (4 / 3) ^ m * 2 ^ 0) / (↑n ^ 3) ^ u)) ≤ …
  simp (disch := positivity) only [log_mul, log_div, log_pow, log_exp] at a x y ⊢
  --> a : log ↑(m - 2 * u)! + log ↑(m.descFactorial (2 * u)) ≤ ↑n * (xl (↑m / ↑n) + eps) + ↑m * log ↑n
  --> x : (↑m - 2 * ↑u) * (log ↑n + log t) - ↑n * t ≤ log ↑(m - 2 * u)!
  --> y : ↑k * (log ↑n + log 4 - log 1e10) - ↑n * 4 / 1e10 ≤ log ↑k !
  --> ⊢ ↑k * (log 4 + log ↑n) - log ↑k ! + (↑n * … + (log ↑u ! + (log (↑m + 1) + log ↑(m.descFactorial (2 * u))) + ↑u * (log 9 - log 2) + ↑m * (log 4 - log 3) + ↑0 * log 2) - ↑u * (↑3 * log ↑n)) ≤ ↑n * (… + ↑u / ↑n * (log 9 - log 2) + ↑m / ↑n * (log 4 - log 3) + z ^ 4 / 24 + xl (↑L / ↑n) - ↑L / ↑n * log z + 1e-9)
  grw [log_le_self (x := 1e10) (by positivity)] at y
  --> y : ↑k * (log ↑n + log 4 - 1e10) - ↑n * 4 / 1e10 ≤ log ↑k !
  rify at l; unfold eps at a b g ⊢
  --> b : log ↑u ! ≤ ↑n * (xl (↑u / ↑n) + 1 / 10 ^ 14) + ↑u * log ↑n
  --> g : log (↑m + 1) + 1 ≤ ↑n * (1 / 10 ^ 14)
  --> a : log ↑(m - 2 * u)! + log ↑(m.descFactorial (2 * u)) ≤ ↑n * (xl (↑m / ↑n) + 1 / 10 ^ 14) + ↑m * log ↑n
  --> l : 10 ^ 20 * ↑k ≤ ↑n
  --> ⊢ ↑k * (log 4 + log ↑n) - log ↑k ! + (↑n * (… + 1 / 10 ^ 14) + … - ↑u * (↑3 * log ↑n)) ≤ …
  have e (k : ℕ) : ∃ x : ℝ, k / n = x ∧ k = n * x := ⟨_, rfl, by field_simp⟩
  obtain ⟨u', e1, e2⟩ := e u; obtain ⟨m', e3, e4⟩ := e m
  --> u' : ℝ;  e1 : ↑u / ↑n = u';  e2 : ↑u = ↑n * u';  m' : ℝ;  e3 : ↑m / ↑n = m';  e4 : ↑m = ↑n * m'
  rw [e1, e3]; rw [e3] at a; rw [e1] at b; simp only [e2, e4] at a b x g ⊢
  --> a : log ↑(m - 2 * u)! + log ↑(m.descFactorial (2 * u)) ≤ ↑n * (xl m' + 1 / 10 ^ 14) + ↑n * m' * log ↑n
  --> b : log ↑u ! ≤ ↑n * (xl u' + 1 / 10 ^ 14) + ↑n * u' * log ↑n
  --> x : (↑n * m' - 2 * (↑n * u')) * (log ↑n + log t) - ↑n * t ≤ log ↑(m - 2 * u)!
  --> g : log (↑n * m' + 1) + 1 ≤ ↑n * (1 / 10 ^ 14)
  --> ⊢ ↑k * (log 4 + log ↑n) - log ↑k ! + (… + (log ↑u ! + (log (↑n * m' + 1) + log ↑(m.descFactorial (2 * u))) + ↑n * u' * (log 9 - log 2) + ↑n * m' * (log 4 - log 3) + ↑0 * log 2) - ↑n * u' * (↑3 * log ↑n)) ≤ ↑n * (xl u' + xl m' + t + (2 * u' - m') * log t + u' * (log 9 - log 2) + m' * (log 4 - log 3) + z ^ 4 / 24 + xl (↑L / ↑n) - ↑L / ↑n * log z + 1e-9)
  linarith

end CS

end

section -- U.Spin


/-! Ground states of a spin system whose ports are joined by a matching, and the price of one more edge. -/
namespace CS
open Finset Function Equiv
open scoped BigOperators

variable {α β : Type} [Fintype α] [DecidableEq α] [Fintype β] [DecidableEq β] {H : (α → Bool) → ℕ} {r : α → α → Prop}
  {R T : Finset α} {J x : α → Bool} {p q : α} {c : α → ℕ}

def Lip1 (H : (α → Bool) → ℕ) : Prop := ∀ x p b, H (update x p b) ≤ H x + 1

lemma Lip1.comp (h : Lip1 H) (g : Perm α) : Lip1 fun x => H (x ∘ g) := fun x p b => by
  --> ⊢ (fun x => H (x ∘ ⇑g)) (update x p b) ≤ (fun x => H (x ∘ ⇑g)) x + 1
  simpa only [update_comp_equiv] using h ..

def Sat (r : α → α → Prop) (J x : α → Bool) : Prop := ∀ a b, r a b → (x a ^^ J a) = (x b ^^ J b)

noncomputable def gs (H : (α → Bool) → ℕ) (r : α → α → Prop) (J : α → Bool) : ℕ := sInf (H '' {x | Sat r J x})

lemma gs_le (h : Sat r J x) : gs H r J ≤ H x := Nat.sInf_le ⟨x, h, rfl⟩

lemma gs_eq (H) (r : α → α → Prop) (J) : ∃ x, Sat r J x ∧ H x = gs H r J :=
  Nat.sInf_mem (s := H '' {x | Sat r J x}) ⟨_, J, by simp [Sat], rfl⟩

lemma gs_mono {r' J'} (h : ∀ x, Sat r' J' x → Sat r J x) : gs H r J ≤ gs H r' J' :=
  (gs_eq H r' J').elim fun x ⟨a, b⟩ => b ▸ gs_le (h x a)

lemma gs_comp (g : Perm α) : gs H (r on g) (J ∘ g) = gs (fun x => H (x ∘ g)) r J := by
  obtain ⟨x, a, b⟩ := gs_eq H (r on g) (J ∘ g)
  --> x : α → Bool;  a : Sat (r on ⇑g) (J ∘ ⇑g) x;  b : H x = gs H (r on ⇑g) (J ∘ ⇑g)
  obtain ⟨y, c, d⟩ := gs_eq (fun x => H (x ∘ g)) r J
  --> y : α → Bool;  c : Sat r J y;  d : H (y ∘ ⇑g) = gs (fun x => H (x ∘ ⇑g)) r J
  refine le_antisymm (d ▸ gs_le fun _ _ => c _ _) ((gs_le (x := x ∘ g.symm) fun p q h => ?_).trans (by simp [comp_assoc, b]))
  --> p q : α;  h : r p q  ⊢ ((x ∘ ⇑(Equiv.symm g)) p ^^ J p) = ((x ∘ ⇑(Equiv.symm g)) q ^^ J q)
  simpa [onFun, h] using a (g.symm p) (g.symm q)

def join (r : α → α → Prop) (p q a b : α) : Prop := r a b ∨ a = p ∧ b = q ∨ a = q ∧ b = p

lemma join_on (g : Perm α) : (join r (g p) (g q) on g) = join (r on g) p q := by ext; /-> ⊢ (join r (g p) (g q) on ⇑g) x✝¹ x✝ ↔ join (r on ⇑g) p q x✝¹ x✝ -/ simp [join, onFun]

/-- A matching whose free ports are `R`. -/
structure Mat (r : α → α → Prop) (R : Finset α) : Prop where
  symm : ∀ a b, r a b → r b a ∧ a ≠ b
  uniq : ∀ a b c, r a b → r a c → b = c
  free : ∀ a, a ∈ R ↔ ∀ b, ¬r a b

lemma Mat.join (m : Mat r R) (hp : p ∈ R) (hq : q ∈ R) (ne : p ≠ q) : Mat (join r p q) ((R.erase q).erase p) := by
  obtain ⟨a, b, c⟩ := m
  --> a : ∀ (a b : α), r a b → r b a ∧ a ≠ b;  b : ∀ (a b c : α), r a b → r a c → b = c
  --> c : ∀ (a : α), a ∈ R ↔ ∀ (b : α), ¬r a b
  rw [c] at hp hq
  --> hp : ∀ (b : α), ¬r p b;  hq : ∀ (b : α), ¬r q b
  refine ⟨?_, ?_, ?_⟩ <;> simp only [CS.join, mem_erase, c, not_or, forall_and] <;> clear c
  --> ⊢ (∀ (x x_1 : α), r x x_1 ∨ x = p ∧ x_1 = q ∨ x = q ∧ x_1 = p → r x_1 x ∨ x_1 = p ∧ x = q ∨ x_1 = q ∧ x = p) ∧ ∀ (x x_1 : α), r x x_1 ∨ x = p ∧ x_1 = q ∨ x = q ∧ x_1 = p → x ≠ x_1
  exacts [by grind, by grind, by simp; /-> ⊢ ∀ (a : α), (¬a = p ∧ ¬a = q ∧ ∀ (b : α), ¬r a b) ↔ (∀ (b : α), ¬r a b) ∧ ¬a = p ∧ ¬a = q -/ grind]

lemma Mat.cut (m : Mat r R) (h : r p q) : p ∉ R ∧ q ∉ R ∧ p ≠ q ∧ ∃ s, r = CS.join s p q ∧ Mat s (insert p (insert q R)) := by
  obtain ⟨a, b, c⟩ := m
  --> a : ∀ (a b : α), r a b → r b a ∧ a ≠ b;  b : ∀ (a b c : α), r a b → r a c → b = c
  --> c : ∀ (a : α), a ∈ R ↔ ∀ (b : α), ¬r a b
  have ⟨i, ne⟩ := a p q h
  --> i : r q p;  ne : p ≠ q
  refine ⟨by grind, by grind, ne, fun a b => r a b ∧ a ≠ p ∧ a ≠ q, by ext; unfold CS.join; grind, by grind, by grind, ?_⟩
  --> ⊢ ∀ (a : α), a ∈ insert p (insert q R) ↔ ∀ (b : α), ¬(r a b ∧ a ≠ p ∧ a ≠ q)
  simp only [mem_insert, c]; clear * -; /-> ⊢ ∀ (a : α), (a = p ∨ a = q ∨ ∀ (b : α), ¬r a b) ↔ ∀ (b : α), ¬(r a b ∧ a ≠ p ∧ a ≠ q) -/ grind

open Classical in
lemma gs_join (h : Lip1 H) (m : Mat r R) (J) : ∃ (κ : α → Set (α → Bool)) (s : α → Bool), ∀ J', (∀ a ∉ R, J' a = J a) →
    ∀ p ∈ R, ∀ q ∈ R, p ≠ q → gs H (join r p q) J' = gs H r J + if κ p = κ q ∧ (s p ^^ J' p) ≠ (s q ^^ J' q) then 1 else 0 := by
  obtain ⟨s, s1, s2⟩ := gs_eq H r J
  --> s : α → Bool;  s1 : Sat r J s;  s2 : H s = gs H r J
  refine ⟨fun p => {x | Sat r J x ∧ H x = H s ∧ x p = s p}, s, fun J' e p hp q hq ne => ?_⟩
  --> J' : α → Bool;  e : ∀ a ∉ R, J' a = J a;  p : α;  hp : p ∈ R;  q : α;  hq : q ∈ R;  ne : p ≠ q
  --> ⊢ gs H (join r p q) J' = gs H r J + if (fun p => {x | Sat r J x ∧ H x = H s ∧ x p = s p}) p = (fun p => {x | Sat r J x ∧ H x = H s ∧ x p = s p}) q ∧ (s p ^^ J' p) ≠ (s q ^^ J' q) then 1 else 0
  have k (a b) (i : r a b) : a ∉ R ∧ b ∉ R := by have := m.symm a b i; have := m.free; /-> this✝ : r b a ∧ a ≠ b;  this : ∀ (a : α), a ∈ R ↔ ∀ (b : α), ¬r a b -/ grind
  have sat (x) : Sat (join r p q) J' x ↔ Sat r J x ∧ (x p ^^ J' p) = (x q ^^ J' q) := by
    simp only [Sat, join, or_imp, forall_and]
    --> ⊢ ((∀ (x_1 x_2 : α), r x_1 x_2 → (x x_1 ^^ J' x_1) = (x x_2 ^^ J' x_2)) ∧ (∀ (x_1 x_2 : α), x_1 = p ∧ x_2 = q → (x x_1 ^^ J' x_1) = (x x_2 ^^ J' x_2)) ∧ ∀ (x_1 x_2 : α), x_1 = q ∧ x_2 = p → (x x_1 ^^ J' x_1) = (x x_2 ^^ J' x_2)) ↔ (∀ (a b : α), r a b → (x a ^^ J a) = (x b ^^ J b)) ∧ (x p ^^ J' p) = (x q ^^ J' q)
    refine and_congr (forall₃_congr fun a b i => by rw [e a (k a b i).1, e b (k a b i).2]) ?_
    --> ⊢ (… ∧ …) ↔ (x p ^^ J' p) = (x q ^^ J' q)
    clear * -; grind
  obtain ⟨x, x1, x2⟩ := gs_eq H (join r p q) J'
  --> x : α → Bool;  x1 : Sat (join r p q) J' x;  x2 : H x = gs H (join r p q) J'
  rw [sat] at x1
  --> x1 : Sat r J x ∧ (x p ^^ J' p) = (x q ^^ J' q)
  have lo : _ ≤ H x := gs_le x1.1
  --> lo : gs H r J ≤ H x
  have up (y a b) : H x ≤ H y := x2 ▸ gs_le ((sat y).2 ⟨a, b⟩)
  have := (up (update s p (s q ^^ J' q ^^ J' p)) (fun a b i => by
    --> a b : α;  i : r a b
    --> ⊢ (update s p (s q ^^ J' q ^^ J' p) a ^^ J a) = (update s p (s q ^^ J' q ^^ J' p) b ^^ J b)
    simpa [(ne_of_mem_of_not_mem hp (k a b i).1).symm, (ne_of_mem_of_not_mem hp (k a b i).2).symm] using s1 a b i)
    (by simp [ne.symm])).trans (h ..)
  --> this : H x ≤ H s + 1
  simp only [Set.ext_iff, Set.mem_setOf, and_congr_right_iff, ← x2, ← s2] at lo ⊢
  --> lo : H s ≤ H x
  --> ⊢ H x = H s + if (∀ (x : α → Bool), Sat r J x → H x = H s → (x p = s p ↔ x q = s q)) ∧ (s p ^^ J' p) ≠ (s q ^^ J' q) then 1 else 0
  clear * - lo up this s1 x1
  have e : ∀ a b c d e f, (a ^^ e) ≠ (b ^^ f) → ((c = a ↔ d = b) ↔ (c ^^ e) ≠ (d ^^ f)) := by decide
  split_ifs with c
  --> c : (∀ (x : α → Bool), Sat r J x → H x = H s → (x p = s p ↔ x q = s q)) ∧ (s p ^^ J' p) ≠ (s q ^^ J' q)
  --> ⊢ H x = H s + 1
  · have := mt (c.1 x x1.1) (by rw [e _ _ _ _ _ _ c.2]; simp [x1.2]); /-> this : ¬H x = H s -/ omega
  --> c : ¬((∀ (x : α → Bool), Sat r J x → H x = H s → (x p = s p ↔ x q = s q)) ∧ (s p ^^ J' p) ≠ (s q ^^ J' q))
  --> ⊢ H x = H s + 0
  refine le_antisymm (not_lt.1 fun l => c ?_) lo
  --> l : H s + 0 < H x
  --> ⊢ (∀ (x : α → Bool), Sat r J x → H x = H s → (x p = s p ↔ x q = s q)) ∧ (s p ^^ J' p) ≠ (s q ^^ J' q)
  have a := mt (up s s1) l.not_ge
  --> a : ¬(s p ^^ J' p) = (s q ^^ J' q)
  exact ⟨fun y u v => (e _ _ _ _ _ _ a).2 (mt (up y u) (by omega)), a⟩

lemma kernel_psd {σ : Type} [DecidableEq σ] (κ : α → σ) (w : α → ℝ) (R : Finset α) :
    0 ≤ ∑ p ∈ R, ∑ q ∈ R, w p * w q * if κ p = κ q then 1 else 0 := by
  refine (sum_nonneg (s := univ.image κ) fun k _ => mul_self_nonneg (∑ p ∈ R, if κ p = k then w p else 0)).trans_eq ?_
  --> ⊢ (∑ i ∈ Finset.image κ univ, (∑ p ∈ R, if κ p = i then w p else 0) * ∑ p ∈ R, if κ p = i then w p else 0) = …
  simp only [sum_mul_sum]
  --> ⊢ (∑ x ∈ Finset.image κ univ, ∑ i ∈ R, ∑ j ∈ R, (if κ i = x then w i else 0) * if κ j = x then w j else 0) = …
  iterate 2 rw [sum_comm]; refine sum_congr rfl fun _ _ => ?_
  --> x✝³ : α;  x✝² : x✝³ ∈ R;  x✝¹ : α;  x✝ : x✝¹ ∈ R
  --> ⊢ (∑ x ∈ Finset.image κ univ, (if κ x✝³ = x then w x✝³ else 0) * if κ x✝¹ = x then w x✝¹ else 0) = w x✝³ * w x✝¹ * if κ x✝³ = κ x✝¹ then 1 else 0
  simp

lemma Mat.move {σ : Type} {c : α → σ} (m : Mat r R) {a b} (h : (p ∈ R ∧ q ∈ R ∧ p ≠ q) ∧ a ∈ R ∧ b ∈ R ∧ a ≠ b)
    (e : c a = c p ∧ c b = c q) : ∃ g : Perm α, g a = p ∧ (∀ x, c (g x) = c x) ∧ (CS.join r p q on g) = CS.join r a b := by
  obtain ⟨g, rfl, rfl, k⟩ : ∃ g : Perm α, g a = p ∧ g b = q ∧ ∀ x, c (g x) = c x ∧ (g x = x ∨ x ∈ R ∧ g x ∈ R) := by
    use Equiv.swap (Equiv.swap a p b) q * Equiv.swap a p
    --> ⊢ (Equiv.swap ((Equiv.swap a p) b) q * Equiv.swap a p) a = p ∧ (Equiv.swap ((Equiv.swap a p) b) q * Equiv.swap a p) b = q ∧ ∀ (x : α), c ((Equiv.swap ((Equiv.swap a p) b) q * Equiv.swap a p) x) = c x ∧ ((Equiv.swap ((Equiv.swap a p) b) q * Equiv.swap a p) x = x ∨ x ∈ R ∧ (Equiv.swap ((Equiv.swap a p) b) q * Equiv.swap a p) x ∈ R)
    simp only [Perm.mul_apply, swap_apply_def]; grind (splits := 40)
  --> ⊢ ∃ g_1, g_1 a = g a ∧ (∀ (x : α), c (g_1 x) = c x) ∧ (CS.join r (g a) (g b) on ⇑g_1) = CS.join r a b
  refine ⟨g, rfl, fun x => (k x).1, (join_on g).trans ?_⟩
  --> ⊢ CS.join (r on ⇑g) a b = CS.join r a b
  congr 1; ext x y
  --> x y : α  ⊢ (r on ⇑g) x y ↔ r x y
  have := (k x).2; have := (k y).2; have := m.symm; have := m.free
  --> this✝² : g x = x ∨ x ∈ R ∧ g x ∈ R;  this✝¹ : g y = y ∨ y ∈ R ∧ g y ∈ R
  --> this✝ : ∀ (a b : α), r a b → r b a ∧ a ≠ b;  this : ∀ (a : α), a ∈ R ↔ ∀ (b : α), ¬r a b
  clear k h e; grind

noncomputable def sgs (H : (α → Bool) → ℕ) (r : α → α → Prop) : ℝ := 𝔼 J, (gs H r J : ℝ)
def stab (c : α → ℕ) : Finset (Perm α) := {g | ∀ a, c (g a) = c a}
noncomputable def Phi (H : (α → Bool) → ℕ) (c : α → ℕ) (r : α → α → Prop) : ℝ := 𝔼 g ∈ stab c, sgs H (r on g)

@[simp] lemma mem_stab {g} : g ∈ stab c ↔ ∀ a, c (g a) = c a := by simp [stab]
lemma stab_ne : (stab c).Nonempty := ⟨1, by simp⟩

lemma Phi_on {s : Perm α} (h : ∀ a, c (s a) = c a) : Phi H c (r on s) = Phi H c r :=
  expect_equiv (.mulLeft s) (by simp [h]) fun _ _ => rfl

lemma symmetrize {ι σ : Type} [Fintype σ] [Nonempty σ] {S : Finset ι} (e : σ → ι ≃ ι) (h : ∀ s i, i ∈ S ↔ e s i ∈ S) (f : ι → ℝ) :
    𝔼 i ∈ S, f i = 𝔼 i ∈ S, 𝔼 s, f (e s i) := by
  rw [expect_comm, expect_congr rfl fun s _ => expect_equiv (e s) (h s) fun _ _ => rfl, Fintype.expect_const]

lemma expect_restrict {ι : β → α} (h : Injective ι) (f : (β → Bool) → ℝ) : 𝔼 J : α → Bool, f (J ∘ ι) = 𝔼 J, f J := by
  rw [symmetrize (fun j : β → Bool => .addRight (extend ι j 0)) (by simp)]
  --> ⊢ 𝔼 i, 𝔼 s, f ((Equiv.addRight (extend ι s 0)) i ∘ ι) = 𝔼 J, f J
  refine (expect_congr rfl fun J _ => Fintype.expect_equiv (.addLeft (J ∘ ι)) _ f fun j => ?_).trans (Fintype.expect_const _)
  --> J : α → Bool;  x✝ : J ∈ univ;  j : β → Bool
  --> ⊢ f ((Equiv.addRight (extend ι j 0)) J ∘ ι) = f ((Equiv.addLeft (J ∘ ι)) j)
  simp [comp_def, Pi.add_def, h.extend_apply]

lemma Phi_kernel (h : Lip1 H) (m : Mat r R) (c) : ∃ k : α → α → ℝ, (∀ w : α → ℝ, 0 ≤ ∑ p ∈ R, ∑ q ∈ R, w p * w q * k p q) ∧
    (∀ p q, 0 ≤ k p q ∧ k p q ≤ 1) ∧ ∀ p ∈ R, ∀ q ∈ R, p ≠ q → k p q = 2 * (Phi H c (join r p q) - Phi H c r) := by
  classical
  choose κ s e using fun g => gs_join (h.comp g) m
  --> κ : Perm α → (α → Bool) → α → Set (α → Bool);  s : Perm α → (α → Bool) → α → Bool
  --> e : ∀ (g : Perm α) (J J' : α → Bool), (∀ a ∉ R, J' a = J a) → ∀ p ∈ R, ∀ q ∈ R, p ≠ q → gs (fun x => H (x ∘ ⇑g)) (join r p q) J' = gs (fun x => H (x ∘ ⇑g)) r J + if κ g J p = κ g J q ∧ (s g J p ^^ J' p) ≠ (s g J q ^^ J' q) then 1 else 0
  refine ⟨fun p q => 𝔼 g ∈ stab c, 𝔼 J, if κ g J p = κ g J q then 1 else 0, fun w => ?_, fun p q => ⟨by positivity,
    expect_le stab_ne fun _ _ => expect_le univ_nonempty fun _ _ => ite_le_one le_rfl zero_le_one⟩, fun p hp q hq ne => ?_⟩
  --> w : α → ℝ
  --> ⊢ 0 ≤ ∑ p ∈ R, ∑ q ∈ R, w p * w q * (fun p q => 𝔼 g ∈ stab c, 𝔼 J, if κ g J p = κ g J q then 1 else 0) p q
  · simp only [mul_expect, ← expect_sum_comm]
    --> ⊢ 0 ≤ 𝔼 i ∈ stab c, 𝔼 i_1, ∑ j ∈ R, ∑ j_1 ∈ R, w j * w j_1 * if κ i i_1 j = κ i i_1 j_1 then 1 else 0
    exact expect_nonneg fun _ _ => expect_nonneg fun _ _ => kernel_psd ..
  --> p : α;  hp : p ∈ R;  q : α;  hq : q ∈ R;  ne : p ≠ q
  --> ⊢ (fun p q => 𝔼 g ∈ stab c, 𝔼 J, if κ g J p = κ g J q then 1 else 0) p q = …
  rw [Phi, Phi, ← expect_sub_distrib, mul_expect]
  --> ⊢ … = 𝔼 i ∈ stab c, 2 * (sgs H (join r p q on ⇑i) - sgs H (r on ⇑i))
  refine expect_congr rfl fun g _ => ?_
  --> g : Perm α;  x✝ : g ∈ stab c
  --> ⊢ (𝔼 J, if κ g J p = κ g J q then 1 else 0) = 2 * (sgs H (join r p q on ⇑g) - sgs H (r on ⇑g))
  have a (r) : sgs H (r on g) = sgs (fun x => H (x ∘ g)) r := by rw [sgs, ← expect_restrict g.injective]; /-> ⊢ 𝔼 J, ↑(gs H (r on ⇑g) (J ∘ ⇑g)) = sgs (fun x => H (x ∘ ⇑g)) r -/ simp only [gs_comp, sgs]
  rw [a, a, eq_comm, sgs, sgs, symmetrize (fun b : Bool => .addRight (Pi.single p b)) (by simp), ← expect_sub_distrib, mul_expect]
  --> ⊢ 𝔼 i, 2 * (𝔼 s, ↑(gs (fun x => H (x ∘ ⇑g)) (join r p q) ((Equiv.addRight (Pi.single p s)) i)) - ↑(gs (fun x => H (x ∘ ⇑g)) r i)) = 𝔼 J, if κ g J p = κ g J q then 1 else 0
  refine expect_congr rfl fun J _ => ?_
  --> J : α → Bool;  x✝ : J ∈ univ
  --> ⊢ 2 * (𝔼 s, ↑(gs (fun x => H (x ∘ ⇑g)) (join r p q) ((Equiv.addRight (Pi.single p s)) J)) - ↑(gs (fun x => H (x ∘ ⇑g)) r J)) = if κ g J p = κ g J q then 1 else 0
  rw [expect_congr rfl fun b _ => by rw [e g J _ (fun a i => by simp [(ne_of_mem_of_not_mem hp i).symm]) p hp q hq ne]]
  --> ⊢ 2 * (𝔼 i, ↑(gs (fun x => H (x ∘ ⇑g)) r J + if κ g J p = κ g J q ∧ (s g J p ^^ (Equiv.addRight (Pi.single p i)) J p) ≠ (s g J q ^^ (Equiv.addRight (Pi.single p i)) J q) then 1 else 0) - ↑(gs (fun x => H (x ∘ ⇑g)) r J)) = if κ g J p = κ g J q then 1 else 0
  simp [expect_eq_sum_div_card, ne.symm, Bool.add_eq_xor, Bool.zero_eq_false, -sum_boole]
  --> ⊢ 2 * (((↑(gs (fun x => H (x ∘ ⇑g)) r J) + if κ g J p = κ g J q ∧ (s g J p != J p) = (s g J q ^^ J q) then 1 else 0) + (↑(gs (fun x => H (x ∘ ⇑g)) r J) + if κ g J p = κ g J q ∧ ¬(s g J p ^^ J p) = (s g J q ^^ J q) then 1 else 0)) / 2 - ↑(gs (fun x => H (x ∘ ⇑g)) r J)) = if κ g J p = κ g J q then 1 else 0
  clear * -; grind

lemma exchange (h : Lip1 H) (m : Mat r R) (hp : p ∈ R) (hq : q ∈ R) (ne : c p ≠ c q) (B : ℕ → ℝ) {D : ℝ} (hD : Phi H c r ≤ D)
    (hB : ∀ a ∈ R, ∀ b ∈ R, a ≠ b → c b = c a → Phi H c (join r a b) ≤ D + B (c a)) : 2 * Phi H c (join r p q) ≤
      2 * D + (B (c p) + (1 / 2 - B (c p)) / cnt c R (c p)) + (B (c q) + (1 / 2 - B (c q)) / cnt c R (c q)) := by
  obtain ⟨k, k1, k2, k3⟩ := Phi_kernel h m c
  --> k : α → α → ℝ;  k1 : ∀ (w : α → ℝ), 0 ≤ ∑ p ∈ R, ∑ q ∈ R, w p * w q * k p q
  --> k2 : ∀ (p q : α), 0 ≤ k p q ∧ k p q ≤ 1
  --> k3 : ∀ p ∈ R, ∀ q ∈ R, p ≠ q → k p q = 2 * (Phi H c (join r p q) - Phi H c r)
  let w (p a) : ℝ := if c a = c p then (cnt c R (c p) : ℝ)⁻¹ else 0
  have e (p q) : ∑ a ∈ R, ∑ b ∈ R, w p a * w q b * k a b = 𝔼 a ∈ R with c a = c p, 𝔼 b ∈ R with c b = c q, k a b := by
    simp only [mul_assoc, ← mul_sum]
    --> ⊢ ∑ x ∈ R, w p x * ∑ i ∈ R, w q i * k x i = 𝔼 a ∈ {a ∈ R | c a = c p}, 𝔼 b ∈ {b ∈ R | c b = c q}, k a b
    simp only [w, ite_mul, zero_mul, ← sum_filter, ← mul_sum, expect_eq_sum_div_card, div_eq_inv_mul, cnt]
  have n0 {p} (hp : p ∈ R) : {a ∈ R | c a = c p}.Nonempty := ⟨p, by simpa⟩
  have off {p q} (hp : p ∈ R) (hq : q ∈ R) (ne : c p ≠ c q) :
      2 * (Phi H c (join r p q) - Phi H c r) ≤ 𝔼 a ∈ R with c a = c p, 𝔼 b ∈ R with c b = c q, k a b := by
    refine le_expect (n0 hp) fun a i => le_expect (n0 hq) fun b j => ?_
    --> a : α;  i : a ∈ {a ∈ R | c a = c p};  b : α;  j : b ∈ {b ∈ R | c b = c q}
    --> ⊢ 2 * (Phi H c (join r p q) - Phi H c r) ≤ k a b
    rw [mem_filter] at i j
    --> i : a ∈ R ∧ c a = c p;  j : b ∈ R ∧ c b = c q
    have : a ≠ b := ne_of_apply_ne c (by omega)
    obtain ⟨g, -, x, y⟩ := m.move ⟨⟨hp, hq, ne_of_apply_ne c ne⟩, i.1, j.1, this⟩ ⟨i.2, j.2⟩
    --> g : Perm α;  x : ∀ (x : α), c (g x) = c x;  y : (join r p q on ⇑g) = join r a b
    rw [k3 a i.1 b j.1 this, ← y, Phi_on x]
  have dg {p} (hp : p ∈ R) : 𝔼 a ∈ R with c a = c p, 𝔼 b ∈ R with c b = c p, k a b ≤
      2 * (D + B (c p) - Phi H c r) + (1 - 2 * B (c p)) / cnt c R (c p) := by
    refine expect_le (n0 hp) fun a i => (expect_le_expect (g := fun b => 2 * (D + B (c p) - Phi H c r) +
      if a = b then 1 - 2 * B (c p) else 0) fun b j => ?_).trans_eq ?_
    --> a : α;  i : a ∈ {a ∈ R | c a = c p};  b : α;  j : b ∈ {b ∈ R | c b = c p}
    --> ⊢ k a b ≤ 2 * (D + B (c p) - Phi H c r) + if a = b then 1 - 2 * B (c p) else 0
    · rw [mem_filter] at i j
      --> i : a ∈ R ∧ c a = c p;  j : b ∈ R ∧ c b = c p
      split_ifs with x
      --> x : a = b  ⊢ k a b ≤ 2 * (D + B (c p) - Phi H c r) + (1 - 2 * B (c p))
      · linarith [k2 a b]
      --> x : ¬a = b  ⊢ k a b ≤ 2 * (D + B (c p) - Phi H c r) + 0
      · rw [← i.2]; /-> ⊢ k a b ≤ 2 * (D + B (c a) - Phi H c r) + 0 -/ linarith [k3 a i.1 b j.1 x, hB a i.1 b j.1 x (by omega)]
    --> a : α;  i : a ∈ {a ∈ R | c a = c p}
    --> ⊢ 𝔼 i ∈ {b ∈ R | c b = c p}, (2 * (D + B (c p) - Phi H c r) + if a = i then 1 - 2 * B (c p) else 0) = …
    · rw [expect_add_distrib, expect_const (n0 hp), expect_eq_sum_div_card, sum_ite_eq, if_pos i, cnt]
  have := k1 fun a => w p a - w q a
  --> this : 0 ≤ ∑ p_1 ∈ R, ∑ q_1 ∈ R, (w p p_1 - w q p_1) * (w p q_1 - w q q_1) * k p_1 q_1
  simp only [mul_sub, sub_mul, sum_sub_distrib, e] at this
  --> this : 0 ≤ 𝔼 a ∈ {a ∈ R | c a = c p}, 𝔼 b ∈ {a ∈ R | c a = c p}, k a b - 𝔼 a ∈ {a ∈ R | c a = c q}, 𝔼 b ∈ {a ∈ R | c a = c p}, k a b - (𝔼 a ∈ {a ∈ R | c a = c p}, 𝔼 b ∈ {a ∈ R | c a = c q}, k a b - 𝔼 a ∈ {a ∈ R | c a = c q}, 𝔼 b ∈ {a ∈ R | c a = c q}, k a b)
  have x := off hq hp ne.symm
  --> x : 2 * (Phi H c (join r q p) - Phi H c r) ≤ 𝔼 a ∈ {a ∈ R | c a = c q}, 𝔼 b ∈ {b ∈ R | c b = c p}, k a b
  rw [show join r q p = join r p q by ext; exact or_congr_right or_comm] at x
  --> x : 2 * (Phi H c (join r p q) - Phi H c r) ≤ 𝔼 a ∈ {a ∈ R | c a = c q}, 𝔼 b ∈ {b ∈ R | c b = c p}, k a b
  linear_combination (this + x + off hp hq ne + dg hp + dg hq) / 2

lemma interpolate (h : Lip1 H) {V : ℕ → ℕ → ℝ} {L : Finset ℕ} {C : ℝ} (hL : ∀ a, c a ∈ L)
    (hV : ∀ t u, 2 * V (t + 1) u = V t (u + 1) + V t (u - 1) + (1 / 2 - (V t (u - 1) - V t (u + 1))) / (u + 1))
    (base : ∀ r R, Mat r R → (∀ a b, r a b → c a = c b) → Phi H c r ≤ C + ∑ k ∈ L, V 0 (cnt c R k))
    (m : Mat r R) (hT : ∀ a, a ∈ T ↔ ∃ b, r a b ∧ c a ≠ c b) : Phi H c r ≤ C + ∑ k ∈ L, V (cnt c T k) (cnt c R k) := by
  induction T using Finset.strongInduction generalizing r R with | H T ih
  --> ih : ∀ t ⊂ T, ∀ {r : α → α → Prop} {R : Finset α}, Mat r R → (∀ (a : α), a ∈ t ↔ ∃ b, r a b ∧ c a ≠ c b) → Phi H c r ≤ C + ∑ k ∈ L, V (cnt c t k) (cnt c R k)
  rcases T.eq_empty_or_nonempty with rfl | ⟨p, hp⟩
  --> ih : ∀ t ⊂ ∅, ∀ {r : α → α → Prop} {R : Finset α}, Mat r R → (∀ (a : α), a ∈ t ↔ ∃ b, r a b ∧ c a ≠ c b) → Phi H c r ≤ C + ∑ k ∈ L, V (cnt c t k) (cnt c R k)
  --> hT : ∀ (a : α), a ∈ ∅ ↔ ∃ b, r a b ∧ c a ≠ c b  ⊢ Phi H c r ≤ C + ∑ k ∈ L, V (cnt c ∅ k) (cnt c R k)
  · exact base r R m (by simpa using hT)
  --> p : α;  hp : p ∈ T
  obtain ⟨q, i, ne⟩ := (hT p).1 hp
  --> q : α;  i : r p q;  ne : c p ≠ c q
  have hq := (hT q).2 ⟨p, (m.symm p q i).1, ne.symm⟩
  --> hq : q ∈ T
  obtain ⟨p1, q1, pq, s, rfl, ms⟩ := m.cut i
  --> p1 : p ∉ R;  q1 : q ∉ R;  pq : p ≠ q;  s : α → α → Prop;  ms : Mat s (insert p (insert q R))
  --> m : Mat (join s p q) R;  hT : ∀ (a : α), a ∈ T ↔ ∃ b, join s p q a b ∧ c a ≠ c b;  i : join s p q p q
  --> ⊢ Phi H c (join s p q) ≤ C + ∑ k ∈ L, V (cnt c T k) (cnt c R k)
  have p2 : p ∈ insert p (insert q R) := by simp
  have q2 : q ∈ insert p (insert q R) := by simp
  obtain ⟨U, p3, q3, rfl⟩ : ∃ U, p ∉ U ∧ q ∉ U ∧ T = insert p (insert q U) := ⟨T \ {p, q}, by clear * - hp hq; /-> ⊢ p ∉ T \ {p, q} ∧ q ∉ T \ {p, q} ∧ T = insert p (insert q (T \ {p, q})) -/ grind⟩
  --> ⊢ Phi H c (join s p q) ≤ C + ∑ k ∈ L, V (cnt c (insert p (insert q U)) k) (cnt c R k)
  have hU (a) : a ∈ U ↔ ∃ b, s a b ∧ c a ≠ c b := by
    have x := hT a; have y := (ms.free p).1 p2; have z := (ms.free q).1 q2
    --> x : a ∈ insert p (insert q U) ↔ ∃ b, join s p q a b ∧ c a ≠ c b;  y : ∀ (b : α), ¬s p b
    --> z : ∀ (b : α), ¬s q b
    clear * - x y z p3 q3; grind [join]
  replace ih := @ih U ((ssubset_insert q3).trans_subset (subset_insert _ _))
  --> ih : ∀ {r : α → α → Prop} {R : Finset α}, Mat r R → (∀ (a : α), a ∈ U ↔ ∃ b, r a b ∧ c a ≠ c b) → Phi H c r ≤ C + ∑ k ∈ L, V (cnt c U k) (cnt c R k)
  have := exchange h ms p2 q2 ne (fun k => V (cnt c U k) (cnt c (insert p (insert q R)) k - 2) -
    V (cnt c U k) (cnt c (insert p (insert q R)) k)) (ih ms hU) fun a ha b hb ab e => ?_
  · have two {U : Finset α} (x : p ∉ U) (y : q ∉ U) (k) := (cnt_insert c (by simp [x, pq] : p ∉ insert q U) k).trans
      (congrArg (· + _) (cnt_insert c y k))
    --> two : ∀ {U : Finset α}, p ∉ U → q ∉ U → ∀ (k : ℕ), cnt c (insert p (insert q U)) k = (cnt c U k + if c q = k then 1 else 0) + if c p = k then 1 else 0
    have x := sum_eq_add_of_mem (f := fun k => V (cnt c (insert p (insert q U)) k) (cnt c R k) -
      V (cnt c U k) (cnt c (insert p (insert q R)) k)) _ _ (hL p) (hL q) ne fun k _ x => by simp [two p1 q1, two p3 q3, x.1.symm, x.2.symm]
    --> x : ∑ x ∈ L, (V (cnt c (insert p (insert q U)) x) (cnt c R x) - V (cnt c U x) (cnt c (insert p (insert q R)) x)) = V (cnt c (insert p (insert q U)) (c p)) (cnt c R (c p)) - V (cnt c U (c p)) (cnt c (insert p (insert q R)) (c p)) + (V (cnt c (insert p (insert q U)) (c q)) (cnt c R (c q)) - V (cnt c U (c q)) (cnt c (insert p (insert q R)) (c q)))
    simp [two p1 q1, two p3 q3, ne, ne.symm] at this x ⊢
    --> x : ∑ x ∈ L, V ((cnt c U x + if c q = x then 1 else 0) + if c p = x then 1 else 0) (cnt c R x) - ∑ x ∈ L, V (cnt c U x) ((cnt c R x + if c q = x then 1 else 0) + if c p = x then 1 else 0) = V (cnt c U (c p) + 1) (cnt c R (c p)) - V (cnt c U (c p)) (cnt c R (c p) + 1) + (V (cnt c U (c q) + 1) (cnt c R (c q)) - V (cnt c U (c q)) (cnt c R (c q) + 1))
    --> ⊢ Phi H c (join s p q) ≤ C + ∑ x ∈ L, V ((cnt c U x + if c q = x then 1 else 0) + if c p = x then 1 else 0) (cnt c R x)
    linear_combination (this - hV (cnt c U (c p)) (cnt c R (c p)) - hV (cnt c U (c q)) (cnt c R (c q))) / 2 - x
  --> a : α;  ha : a ∈ insert p (insert q R);  b : α;  hb : b ∈ insert p (insert q R);  ab : a ≠ b
  --> e : c b = c a
  --> ⊢ Phi H c (join s a b) ≤ C + ∑ k ∈ L, V (cnt c U k) (cnt c (insert p (insert q R)) k) + (V (cnt c U (c a)) (cnt c (insert p (insert q R)) (c a) - 2) - V (cnt c U (c a)) (cnt c (insert p (insert q R)) (c a)))
  generalize insert p (insert q R) = S at *
  --> S : Finset α;  ms : Mat s S;  p2 : p ∈ S;  q2 : q ∈ S;  ha : a ∈ S;  hb : b ∈ S
  --> ⊢ Phi H c (join s a b) ≤ C + ∑ k ∈ L, V (cnt c U k) (cnt c S k) + (V (cnt c U (c a)) (cnt c S (c a) - 2) - V (cnt c U (c a)) (cnt c S (c a)))
  grw [ih (ms.join ha hb ab) fun x => (hU x).trans (exists_congr fun y => by clear * - e; grind [join]), add_assoc,
    add_le_add_iff_left, ← sub_le_iff_le_add', ← sum_sub_distrib]
  --> ⊢ ∑ x ∈ L, (V (cnt c U x) (cnt c ((S.erase b).erase a) x) - V (cnt c U x) (cnt c S x)) ≤ … - V (cnt c U (c a)) (cnt c S (c a))
  have x (k) : cnt c S k = cnt c ((S.erase b).erase a) k + if c a = k then 2 else 0 := by
    conv_lhs => rw [← insert_erase hb, cnt_insert c (by simp), ← insert_erase (mem_erase.2 ⟨ab, ha⟩), cnt_insert c (by simp)]
    --> ⊢ ((cnt c ((S.erase b).erase a) k + if c a = k then 1 else 0) + if c b = k then 1 else 0) = …
    split_ifs <;> omega
  rw [sum_eq_single_of_mem _ (hL a) fun k _ y => by simp [x, y.symm]]; /-> ⊢ V (cnt c U (c a)) (cnt c ((S.erase b).erase a) (c a)) - V (cnt c U (c a)) (cnt c S (c a)) ≤ … -/ simp [x]

variable {B m : ℕ}

/-- The standard matching, without its first `m` edges. -/
def pat (m : ℕ) (a b : Fin B × Bool) : Prop := m ≤ a.1 ∧ b = (a.1, !a.2)
def fre (B m : ℕ) : Finset (Fin B × Bool) := ({i | i.1 < m} : Finset (Fin B)) ×ˢ univ

@[simp] lemma mem_fre {a} : a ∈ fre B m ↔ a.1 < m := by simp [fre]
lemma card_fre : #(fre B m) = min B m * 2 := by simp [fre, Fin.card_filter_val_lt]
lemma mat_pat (B m) : Mat (pat m) (fre B m) := ⟨by simp +contextual [pat], by grind [pat], by simp [pat]⟩
lemma pat_succ (i : Fin B) : pat i = join (pat (i + 1)) (i, true) (i, false) := by ext ⟨a, _ | _⟩ ⟨b, _ | _⟩ <;> simp [pat, join] <;> omega

lemma Mat.std {r} {R : Finset (Fin B × Bool)} (h : Mat r R) : ∃ (g : Perm _) (m : ℕ), #R = 2 * m ∧ (r on g) = pat m := by
  induction R using WellFoundedGT.induction generalizing r with | ind R ih
  --> ih : ∀ (y : Finset (Fin B × Bool)), R ⊂ y → ∀ {r : Fin B × Bool → Fin B × Bool → Prop}, Mat r y → ∃ g m, #y = 2 * m ∧ (r on ⇑g) = pat m
  by_cases! c : ∀ a b, ¬r a b
  --> c : ∀ (a b : Fin B × Bool), ¬r a b
  · exact ⟨1, B, by simp [eq_univ_of_forall fun a => (h.free a).2 (c a), mul_comm], by ext; /-> x✝¹ x✝ : Fin B × Bool  ⊢ (r on ⇑1) x✝¹ x✝ ↔ pat B x✝¹ x✝ -/ simp [onFun, c, pat]⟩
  --> c : ∃ a b, r a b
  obtain ⟨p, q, j⟩ := c
  --> p q : Fin B × Bool;  j : r p q
  obtain ⟨p1, q1, pq, s, rfl, ms⟩ := h.cut j
  --> p1 : p ∉ R;  q1 : q ∉ R;  pq : p ≠ q;  s : Fin B × Bool → Fin B × Bool → Prop
  --> ms : Mat s (insert p (insert q R));  h : Mat (CS.join s p q) R;  j : CS.join s p q p q
  --> ⊢ ∃ g m, #R = 2 * m ∧ (CS.join s p q on ⇑g) = pat m
  obtain ⟨g, m, a, b⟩ := ih _ ((ssubset_insert q1).trans_subset (subset_insert _ _)) ms
  --> g : Perm (Fin B × Bool);  m : ℕ;  a : #(insert p (insert q R)) = 2 * m;  b : (s on ⇑g) = pat m
  have l := a ▸ card_le_univ (insert p (insert q R))
  --> l : 2 * m ≤ Fintype.card (Fin B × Bool)
  simp [p1, q1, pq] at a l
  --> a : #R + 1 + 1 = 2 * m;  l : 2 * m ≤ B * 2
  obtain ⟨i, rfl⟩ : ∃ i : Fin B, m = i + 1 := ⟨⟨m - 1, by omega⟩, by grind⟩
  obtain ⟨p, rfl⟩ := g.surjective p
  --> p1 : g p ∉ R;  pq : g p ≠ q;  ms : Mat s (insert (g p) (insert q R));  h : Mat (CS.join s (g p) q) R
  --> j : CS.join s (g p) q (g p) q  ⊢ ∃ g_1 m, #R = 2 * m ∧ (CS.join s (g p) q on ⇑g_1) = pat m
  obtain ⟨q, rfl⟩ := g.surjective q
  --> q1 : g q ∉ R;  pq : g p ≠ g q;  ms : Mat s (insert (g p) (insert (g q) R))
  --> h : Mat (CS.join s (g p) (g q)) R;  j : CS.join s (g p) (g q) (g p) (g q)
  --> ⊢ ∃ g_1 m, #R = 2 * m ∧ (CS.join s (g p) (g q) on ⇑g_1) = pat m
  have f (a) (x) := ((mat_pat B (i + 1)).free a).2 (by rw [← b]; /-> a : Fin B × Bool;  x : ?m.307 a  ⊢ ∀ (b : Fin B × Bool), ¬(s on ⇑g) a b -/ exact fun _ => (ms.free (g a)).1 x _)
  --> f : ∀ (a : Fin B × Bool), g a ∈ insert (g p) (insert (g q) R) → a ∈ fre B (↑i + 1)
  obtain ⟨t, -, -, e⟩ := (mat_pat B (i + 1)).move (c := fun _ => ()) (a := (i, true)) (b := (i, false))
    ⟨⟨f p (by simp), f q (by simp), ne_of_apply_ne g pq⟩, by simp⟩ ⟨rfl, rfl⟩
  --> t : Perm (Fin B × Bool)
  --> e : (CS.join (pat (↑i + 1)) p q on ⇑t) = CS.join (pat (↑i + 1)) (i, true) (i, false)
  exact ⟨g * t, i, by omega, by rw [pat_succ, ← e, ← b, ← join_on]; /-> ⊢ (CS.join s (g p) (g q) on ⇑(g * t)) = (CS.join s (g p) (g q) on ⇑g on ⇑t) -/ rfl⟩

/-- The mean energy of the signed model with `m` missing edges. -/
noncomputable def fb (H : (Fin B × Bool → Bool) → ℕ) (m : ℕ) : ℝ := 𝔼 g : Perm _, sgs H (pat m on g)

variable {Hb : (Fin B × Bool → Bool) → ℕ}

lemma fb_succ (h : Lip1 Hb) (m) : fb Hb (m + 1) ≤ fb Hb m ∧ fb Hb m ≤ fb Hb (m + 1) + 1 / 2 := by
  by_cases l : m < B
  --> l : m < B
  · obtain ⟨k, -, a, b⟩ := Phi_kernel h (mat_pat B (m + 1)) 0
    --> k : Fin B × Bool → Fin B × Bool → ℝ;  a : ∀ (p q : Fin B × Bool), 0 ≤ k p q ∧ k p q ≤ 1
    --> b : ∀ p ∈ fre B (m + 1), ∀ q ∈ fre B (m + 1), p ≠ q → k p q = 2 * (Phi Hb 0 (join (pat (m + 1)) p q) - Phi Hb 0 (pat (m + 1)))
    replace a := a (⟨m, l⟩, true) (⟨m, l⟩, false)
    --> a : 0 ≤ k (⟨m, l⟩, true) (⟨m, l⟩, false) ∧ k (⟨m, l⟩, true) (⟨m, l⟩, false) ≤ 1
    have e (m) : Phi Hb 0 (pat m) = fb Hb m := by simp [Phi, stab, fb]
    rw [b _ (by simp) _ (by simp) (by simp), ← pat_succ ⟨m, l⟩, e, e] at a
    --> a : 0 ≤ 2 * (fb Hb ↑⟨m, l⟩ - fb Hb (m + 1)) ∧ 2 * (fb Hb ↑⟨m, l⟩ - fb Hb (m + 1)) ≤ 1
    constructor <;> linarith
  --> l : ¬m < B
  · simp [fb, show @pat B (m + 1) = pat m by ext; /-> x✝¹ x✝ : Fin B × Bool  ⊢ pat (m + 1) x✝¹ x✝ ↔ pat m x✝¹ x✝ -/ grind [pat]]

/-- One step of Pitman's walk. -/
noncomputable def pit (g : ℕ → ℝ) (u : ℕ) : ℝ := ((u + 2) * g (u + 1) + u * g (u - 1)) / (2 * (u + 1))

noncomputable def slack (H : (Fin B × Bool → Bool) → ℕ) (u : ℕ) : ℝ := fb H (u / 2) + u / 4

lemma pit_mono (h : Lip1 Hb) : Monotone fun t => pit^[2 * t] (slack Hb) 0 := by
  have k {g : ℕ → ℝ} (h : ∀ u, g u ≤ g (u + 2)) (u) : pit g u ≤ g (u + 1) ∧ g u ≤ pit g (u + 1) := by
    constructor
    --> ⊢ pit g u ≤ g (u + 1)
    · rcases u with _ | u
      --> ⊢ pit g 0 ≤ g (0 + 1)
      · simp [pit]
      --> ⊢ pit g (u + 1) ≤ g (u + 1 + 1)
      grw [pit, Nat.add_sub_cancel, h u]; apply le_of_eq; field_simp; /-> ⊢ g (u + 1 + 1) * (↑(u + 1) + 2 + ↑(u + 1)) = 2 * g (u + 1 + 1) * (↑(u + 1) + 1) -/ ring
    --> ⊢ g u ≤ pit g (u + 1)
    · grw [pit, Nat.add_sub_cancel, add_assoc u 1 1, ← h u]; apply le_of_eq; field_simp; /-> ⊢ g u * 2 * (↑(u + 1) + 1) = g u * (↑(u + 1) + 2 + ↑(u + 1)) -/ ring
  have l (t u) : pit^[t] (slack Hb) u ≤ pit^[t] (slack Hb) (u + 2) := by
    induction t generalizing u with
    --> ⊢ pit^[0] (slack Hb) u ≤ pit^[0] (slack Hb) (u + 2)
    | zero => simp [slack]; /-> ⊢ fb Hb (u / 2) + ↑u / 4 ≤ fb Hb (u / 2 + 1) + (↑u + 2) / 4 -/ linarith [fb_succ h (u / 2)]
    --> ih : ∀ (u : ℕ), pit^[t] (slack Hb) u ≤ pit^[t] (slack Hb) (u + 2)
    --> ⊢ pit^[t + 1] (slack Hb) u ≤ pit^[t + 1] (slack Hb) (u + 2)
    | succ t ih => rw [iterate_succ_apply']; /-> ⊢ pit (pit^[t] (slack Hb)) u ≤ pit (pit^[t] (slack Hb)) (u + 2) -/ exact (k ih u).1.trans (k ih _).2
  refine monotone_nat_of_le_succ fun t => (k (l _) 0).2.trans ?_
  --> t : ℕ  ⊢ pit (pit^[2 * t] (slack Hb)) (0 + 1) ≤ pit^[2 * (t + 1)] (slack Hb) 0
  rw [mul_add_one, iterate_succ_apply', iterate_succ_apply', pit.eq_1 _ 0]; /-> ⊢ … ≤ ((↑0 + 2) * pit (pit^[2 * t] (slack Hb)) (0 + 1) + ↑0 * pit (pit^[2 * t] (slack Hb)) (0 - 1)) / (2 * (↑0 + 1)) -/ simp

lemma block_form (m : Mat r R) (ι : Fin B × Bool ↪ α) {k} (h : ∀ a, c a = k ↔ ∃ b, ι b = a)
    (hT : ∀ a, a ∈ T ↔ ∀ b, r a b → c a ≠ c b) : ∃ m, cnt c T k = 2 * m ∧ 𝔼 g : Perm _, sgs Hb ((r on ι) on g) = fb Hb m := by
  obtain ⟨g, m, a, b⟩ := Mat.std (r := r on ι) (R := {b | ι b ∈ T}) ⟨fun a b i => (m.symm _ _ i).imp_right (ne_of_apply_ne ι),
    fun a b c i j => ι.injective (m.uniq _ _ _ i j), fun a => by
      --> a : Fin B × Bool  ⊢ a ∈ {b | ι b ∈ T} ↔ ∀ (b : Fin B × Bool), ¬(r on ⇑ι) a b
      have := fun b => (h _).2 ⟨b, rfl⟩; simp only [mem_filter_univ, hT, onFun]; clear hT; /-> this : ∀ (b : Fin B × Bool), c (ι b) = k  ⊢ (∀ (b : α), r (ι a) b → c (ι a) ≠ c b) ↔ ∀ (b : Fin B × Bool), ¬r (ι a) (ι b) -/ grind⟩
  --> g : Perm (Fin B × Bool);  m : ℕ;  a : #{b | ι b ∈ T} = 2 * m;  b : (r on ⇑ι on ⇑g) = pat m
  refine ⟨m, ?_, by rw [fb, ← b]; /-> ⊢ 𝔼 g, sgs Hb (r on ⇑ι on ⇑g) = 𝔼 g_1, sgs Hb (r on ⇑ι on ⇑g on ⇑g_1) -/ exact (Fintype.expect_equiv (.mulLeft g) _ _ fun _ => rfl).symm⟩
  --> ⊢ cnt c T k = 2 * m
  rw [← a, ← card_map ι, cnt]; congr 1; ext; simp only [mem_filter, mem_map, h]; clear * -; /-> a✝ : α  ⊢ (a✝ ∈ T ∧ ∃ b, ι b = a✝) ↔ ∃ a, (a ∈ univ ∧ ι a ∈ T) ∧ ι a = a✝ -/ grind

/-- Random signs on a random matching are best placed within the blocks. -/
theorem to_blocks (h : Lip1 H) (hb : Lip1 Hb) {K : ℕ} {C : ℝ} (ι : Fin K × Fin B × Bool ↪ α) (hι : ∀ (k : Fin K) a, c a = k ↔ ∃ b, ι (k, b) = a)
    (hK : ∀ a, c a ≤ K) (hB : ∀ k, cnt c univ k ≤ 2 * B)
    (glue : ∀ x : α → Bool, ∃ ε : ℕ → Bool, H (fun a => x a ^^ ε (c a)) ≤ C + ∑ k, (Hb fun b => x (ι (k, b)) : ℝ)) (m : Mat r ∅) :
    Phi H c r ≤ C + K * pit^[2 * B] (slack Hb) 0 + ∑ t ∈ range (2 * B + 1), |pit^[t] (slack Hb) 0| := by
  classical
  obtain ⟨T, hT⟩ : ∃ T : Finset α, ∀ a, a ∈ T ↔ ∃ b, r a b ∧ c a ≠ c b := ⟨univ.filter _, mem_filter_univ⟩
  let e (k : Fin K) := (Embedding.sectR k _).trans ι
  refine (interpolate (V := fun t u => pit^[t] (slack Hb) u - u / 4) (C := C) h (fun a => mem_range_succ_iff.2 (hK a))
    (fun t u => ?_) (fun r R m loc => ?_) m hT).trans ?_
  --> t u : ℕ
  --> ⊢ 2 * (pit^[t + 1] (slack Hb) u - ↑u / 4) = pit^[t] (slack Hb) (u + 1) - ↑(u + 1) / 4 + (pit^[t] (slack Hb) (u - 1) - ↑(u - 1) / 4) + (1 / 2 - (pit^[t] (slack Hb) (u - 1) - ↑(u - 1) / 4 - (pit^[t] (slack Hb) (u + 1) - ↑(u + 1) / 4))) / (↑u + 1)
  · rw [iterate_succ_apply', pit]; /-> ⊢ 2 * (((↑u + 2) * pit^[t] (slack Hb) (u + 1) + ↑u * pit^[t] (slack Hb) (u - 1)) / (2 * (↑u + 1)) - ↑u / 4) = … -/ cases u <;> simp <;> field_simp <;> ring
  --> m✝ : Mat r✝ ∅;  hT : ∀ (a : α), a ∈ T ↔ ∃ b, r✝ a b ∧ c a ≠ c b;  R : Finset α;  m : Mat r R
  --> loc : ∀ (a b : α), r a b → c a = c b
  --> ⊢ Phi H c r ≤ C + ∑ k ∈ range K.succ, (pit^[0] (slack Hb) (cnt c R k) - ↑(cnt c R k) / 4)
  · have a (g) (i : g ∈ stab c) : sgs H (r on g) ≤ C + ∑ k, sgs Hb ((r on g) on e k) := by
      unfold sgs
      --> ⊢ 𝔼 J, ↑(gs H (r on ⇑g) J) ≤ C + ∑ k, 𝔼 J, ↑(gs Hb (r on ⇑g on ⇑(e k)) J)
      rw [sum_congr rfl fun k _ => (expect_restrict (e k).injective _).symm, ← expect_sum_comm, ← sub_le_iff_le_add, ← expect_sub_distrib]
      --> ⊢ 𝔼 i, (↑(gs H (r on ⇑g) i) - ∑ j, ↑(gs Hb (r on ⇑g on ⇑(e j)) (i ∘ ⇑(e j)))) ≤ C
      refine expect_le univ_nonempty fun J _ => ?_
      --> J : α → Bool;  x✝ : J ∈ univ
      --> ⊢ ↑(gs H (r on ⇑g) J) - ∑ j, ↑(gs Hb (r on ⇑g on ⇑(e j)) (J ∘ ⇑(e j))) ≤ C
      choose y s v using fun k => gs_eq Hb ((r on g) on e k) (J ∘ e k)
      --> y : Fin K → Fin B × Bool → Bool;  s : ∀ (k : Fin K), Sat (r on ⇑g on ⇑(e k)) (J ∘ ⇑(e k)) (y k)
      --> v : ∀ (k : Fin K), Hb (y k) = gs Hb (r on ⇑g on ⇑(e k)) (J ∘ ⇑(e k))
      obtain ⟨ε, l⟩ := glue (extend ι (uncurry y) J)
      --> ε : ℕ → Bool
      --> l : ↑(H fun a => extend (⇑ι) (uncurry y) J a ^^ ε (c a)) ≤ C + ∑ k, ↑(Hb fun b => extend (⇑ι) (uncurry y) J (ι (k, b)))
      simp only [ι.injective.extend_apply, uncurry, v] at l
      --> l : ↑(H fun a => extend (⇑ι) (uncurry y) J a ^^ ε (c a)) ≤ C + ∑ x, ↑(gs Hb (r on ⇑g on ⇑(e x)) (J ∘ ⇑(e x)))
      refine sub_le_iff_le_add.2 (le_trans (Nat.cast_le.2 (gs_le fun a b x => ?_)) l)
      --> a b : α;  x : (r on ⇑g) a b
      --> ⊢ (extend (⇑ι) (uncurry y) J a ^^ ε (c a) ^^ J a) = (extend (⇑ι) (uncurry y) J b ^^ ε (c b) ^^ J b)
      have ab : c a = c b := by simpa only [mem_stab.1 i] using loc _ _ x
      simp only [Bool.xor_right_comm _ (ε _), ab, Bool.xor_left_inj]
      --> ⊢ (extend (⇑ι) (uncurry y) J a ^^ J a) = (extend (⇑ι) (uncurry y) J b ^^ J b)
      by_cases l : c a < K
      --> l : c a < K
      · obtain ⟨b', eb⟩ := (hι ⟨_, l⟩ b).1 ab.symm
        --> b' : Fin B × Bool;  eb : ι (⟨c a, l⟩, b') = b
        obtain ⟨a', ea⟩ := (hι ⟨_, l⟩ a).1 rfl
        --> a' : Fin B × Bool;  ea : ι (⟨c a, l⟩, a') = a
        generalize Fin.mk _ l = k at *; subst ea eb
        --> k : Fin K;  l : c (ι (k, a')) < K;  x : (r on ⇑g) (ι (k, a')) (ι (k, b'))
        --> ab : c (ι (k, a')) = c (ι (k, b'))
        --> ⊢ (extend (⇑ι) (uncurry y) J (ι (k, a')) ^^ J (ι (k, a'))) = (extend (⇑ι) (uncurry y) J (ι (k, b')) ^^ J (ι (k, b')))
        simp only [ι.injective.extend_apply]; /-> ⊢ (uncurry y (k, a') ^^ J (ι (k, a'))) = (uncurry y (k, b') ^^ J (ι (k, b'))) -/ exact s k _ _ x
      --> l : ¬c a < K
      · have {a} (l : ¬c a < K) : ¬∃ b, ι b = a := fun ⟨⟨k, b⟩, x⟩ => l ((hι k a).2 ⟨b, x⟩ ▸ k.2)
        simp [extend_apply' _ _ _ (this l), extend_apply' _ _ _ (this (ab ▸ l))]
    grw [Phi, expect_le_expect a, expect_add_distrib, expect_const stab_ne, expect_sum_comm, sum_range_succ, sum_range, add_le_add_iff_left]
    --> ⊢ ∑ j, 𝔼 i ∈ stab c, sgs Hb (r on ⇑i on ⇑(e j)) ≤ ∑ i, (pit^[0] (slack Hb) (cnt c R ↑i) - ↑(cnt c R ↑i) / 4) + (pit^[0] (slack Hb) (cnt c R K) - ↑(cnt c R K) / 4)
    simp only [iterate_zero, id, slack, add_sub_cancel_right]
    --> ⊢ ∑ j, 𝔼 i ∈ stab c, sgs Hb (r on ⇑i on ⇑(e j)) ≤ ∑ i, fb Hb (cnt c R ↑i / 2) + fb Hb (cnt c R K / 2)
    refine le_add_of_le_of_nonneg (sum_le_sum fun k _ => ?_) (by unfold fb sgs; /-> ⊢ 0 ≤ 𝔼 g, 𝔼 J, ↑(gs Hb (pat (cnt c R K / 2) on ⇑g) J) -/ positivity)
    --> k : Fin K;  x✝ : k ∈ univ  ⊢ 𝔼 i ∈ stab c, sgs Hb (r on ⇑i on ⇑(e k)) ≤ fb Hb (cnt c R ↑k / 2)
    have x (s : Perm _) (a) : c (s.viaEmbedding (e k) a) = c a := by
      by_cases x : a ∈ Set.range (e k)
      --> x : a ∈ Set.range ⇑(e k)
      · obtain ⟨b, rfl⟩ := x
        --> a : ∀ g ∈ stab c, sgs H (r on ⇑g) ≤ C + ∑ k, sgs Hb (r on ⇑g on ⇑(e k));  b : Fin B × Bool
        --> ⊢ c ((s.viaEmbedding (e k)) ((e k) b)) = c ((e k) b)
        rw [Perm.viaEmbedding_apply, (hι k (e k _)).2 ⟨_, rfl⟩, (hι k (e k b)).2 ⟨_, rfl⟩]
      --> x : a ∉ Set.range ⇑(e k)
      · rwa [Perm.viaEmbedding_apply_of_notMem]
    rw [symmetrize (fun s : Perm _ => .mulRight (s.viaEmbedding (e k))) fun s g => by
      --> s : Perm (Fin B × Bool);  g : Perm α
      --> ⊢ g ∈ stab c ↔ (Equiv.mulRight (s.viaEmbedding (e k))) g ∈ stab c
      rw [mem_stab, (s.viaEmbedding (e k)).surjective.forall]; /-> ⊢ (∀ (x : α), c (g ((s.viaEmbedding (e k)) x)) = c ((s.viaEmbedding (e k)) x)) ↔ … -/ simp [x]]
    --> ⊢ 𝔼 i ∈ stab c, 𝔼 s, sgs Hb (r on ⇑((Equiv.mulRight (s.viaEmbedding (e k))) i) on ⇑(e k)) ≤ fb Hb (cnt c R ↑k / 2)
    refine expect_le stab_ne fun g i => ?_
    --> g : Perm α;  i : g ∈ stab c
    --> ⊢ 𝔼 s, sgs Hb (r on ⇑((Equiv.mulRight (s.viaEmbedding (e k))) g) on ⇑(e k)) ≤ fb Hb (cnt c R ↑k / 2)
    obtain ⟨m, u, v⟩ := block_form (Hb := Hb) (c := c) (k := k) (T := R) m ((e k).trans g)
      (g.surjective.forall.2 fun a => by simp [mem_stab.1 i, hι, e]) fun a => by have := m.free a; clear * - this loc; /-> a : α;  this : a ∈ R ↔ ∀ (b : α), ¬r a b  ⊢ a ∈ R ↔ ∀ (b : α), r a b → c a ≠ c b -/ grind
    --> m : ℕ;  u : cnt c R ↑k = 2 * m
    --> v : 𝔼 g_1, sgs Hb (r on ⇑((e k).trans (Equiv.toEmbedding g)) on ⇑g_1) = fb Hb m
    rw [u, Nat.mul_div_cancel_left _ two_pos, ← v]
    --> ⊢ … ≤ 𝔼 g_1, sgs Hb (r on ⇑((e k).trans (Equiv.toEmbedding g)) on ⇑g_1)
    unfold onFun; /-> ⊢ (𝔼 s, sgs Hb fun x y => r (… ((e k) x)) (((Equiv.mulRight (s.viaEmbedding (e k))) g) ((e k) y))) ≤ 𝔼 g_1, sgs Hb fun x y => r (((e k).trans (Equiv.toEmbedding g)) (g_1 x)) (((e k).trans (Equiv.toEmbedding g)) (g_1 y)) -/ simp [Perm.viaEmbedding_apply]
  --> ⊢ C + ∑ k ∈ range K.succ, (pit^[cnt c T k] (slack Hb) (cnt c ∅ k) - ↑(cnt c ∅ k) / 4) ≤ …
  have l (k) : cnt c T k ≤ 2 * B := le_trans (by unfold cnt; gcongr; simp) (hB k)
  simp only [show ∀ k, cnt c ∅ k = 0 from fun _ => rfl, Nat.cast_zero, zero_div, sub_zero]
  --> ⊢ C + ∑ x ∈ range K.succ, pit^[cnt c T x] (slack Hb) 0 ≤ …
  rw [sum_range_succ, ← add_assoc]
  --> ⊢ C + ∑ x ∈ range K, pit^[cnt c T x] (slack Hb) 0 + pit^[cnt c T K] (slack Hb) 0 ≤ …
  gcongr _ + ?_ + ?_
  --> ⊢ ∑ x ∈ range K, pit^[cnt c T x] (slack Hb) 0 ≤ ↑K * pit^[2 * B] (slack Hb) 0
  · refine (sum_le_card_nsmul _ _ _ fun k i => ?_).trans (by rw [card_range, nsmul_eq_mul])
    --> k : ℕ;  i : k ∈ range K  ⊢ pit^[cnt c T k] (slack Hb) 0 ≤ pit^[2 * B] (slack Hb) 0
    obtain ⟨m, u, -⟩ := block_form (Hb := Hb) (k := k) (T := T) m (e _) (hι ⟨k, mem_range.1 i⟩) fun a => by
      --> a : α  ⊢ a ∈ T ↔ ∀ (b : α), r a b → c a ≠ c b
      have x := m.free a; have y := m.uniq a; rw [hT]; clear * - x y; /-> x : a ∈ ∅ ↔ ∀ (b : α), ¬r a b;  y : ∀ (b c : α), r a b → r a c → b = c  ⊢ (∃ b, r a b ∧ c a ≠ c b) ↔ ∀ (b : α), r a b → c a ≠ c b -/ grind
    --> m : ℕ;  u : cnt c T k = 2 * m
    exact u ▸ pit_mono hb (by have := l k; /-> this : cnt c T k ≤ 2 * B  ⊢ m ≤ B -/ omega)
  --> ⊢ pit^[cnt c T K] (slack Hb) 0 ≤ ∑ t ∈ range (2 * B + 1), |pit^[t] (slack Hb) 0|
  · exact le_of_abs_le (single_le_sum (f := fun t => |pit^[t] (slack Hb) 0|) (by simp) (mem_range_succ_iff.2 (l K)))

end CS

end

section -- U.Tail


/-! One step of the Bellman inequality for the lower tail. -/
namespace CS
open Real

noncomputable def tailG (y : ℝ) : ℝ := 3 * y + 81 / 152 * (1 - 1 / (y + 1)) - 36125 / 38 * (1 / 20 - 1 / (y + 20))
noncomputable def tailD (p q r s : ℝ) : ℝ := 3 + 81 / 152 / ((p + 1) * (q + 1)) - 36125 / 38 / ((r + 20) * (s + 20))
noncomputable def tailB (S p q r s : ℝ) : ℝ := (0.5 + 0.0038 * S) * S ^ 2 + 81 / 152 / ((p + 1) ^ 2 * (q + 1)) - 36125 / 38 / ((r + 20) ^ 2 * (s + 20))

def TailOk : Prop := ∀ i : ℕ, i < 70000 → ∃ u v S x : ℝ, u = (i + 1) / 1000 ∧ v = u + 0.001 ∧ S = tailD u u v v ∧
  x = (1 - exp (-tailG v)) / (2 - exp (-tailG v) * S / 50) ∧ 0 < 2 - exp (-tailG v) * S / 50 ∧ 0 ≤ u - x / 50 ∧ ∃ h, h = (v + x / 50) * 1.0001 ∧
  x ^ 2 * |tailB S u (u - x / 50) v h| ≤ 0.0472 * (u - x / 50) * tailD h h (u - x / 50) (u - x / 50)

lemma tailD_mem {p q r s : ℝ} (p0 : 0 ≤ p) (q0 : 0 ≤ q) (r0 : 0 ≤ r) (s0 : 0 ≤ s) : 0.6 ≤ tailD p q r s ∧ tailD p q r s ≤ 3.6 := by
  unfold tailD; constructor
  --> ⊢ 0.6 ≤ 3 + 81 / 152 / ((p + 1) * (q + 1)) - 36125 / 38 / ((r + 20) * (s + 20))
  · grw [← r0, ← s0, ← le_add_of_nonneg_right (a := (3 : ℝ)) (by positivity)]; /-> ⊢ 0.6 ≤ 3 - 36125 / 38 / ((0 + 20) * (0 + 20)) -/ norm_num
  --> ⊢ 3 + 81 / 152 / ((p + 1) * (q + 1)) - 36125 / 38 / ((r + 20) * (s + 20)) ≤ 3.6
  · grw [sub_le_self _ (by positivity), ← p0, ← q0]; /-> ⊢ 3 + 81 / 152 / ((0 + 1) * (0 + 1)) ≤ 3.6 -/ norm_num

lemma tailG_sub {p q : ℝ} (p0 : 0 ≤ p) (q0 : 0 ≤ q) : tailG q = tailG p + (q - p) * tailD p q p q := by unfold tailG tailD; field_simp; /-> ⊢ ((3 * q * 152 * (q + 1) + 81 * (q + 1 - 1)) * 38 * 20 * (q + 20) - 152 * (q + 1) * 36125 * (q + 20 - 20)) * (p + 1) * (p + 20) = (q + 1) * (q + 20) * (38 * 20 * (3 * 152 * p * (p + 1) + 81 * (p + 1 - 1)) * (p + 20) - 152 * 36125 * (p + 1) * (p + 20 - 20)) + 20 * (q - p) * (38 * (q + 20) * (p + 20) * (3 * 152 * (q + 1) * (p + 1) + 81) - 152 * (q + 1) * 36125 * (p + 1)) -/ ring

lemma le_tailG {y : ℝ} (h : 0 ≤ y) : y ≤ tailG y := by unfold tailG; field_simp; /-> ⊢ y * 152 * (y + 1) * 38 * 20 * (y + 20) ≤ (y * 3 * 152 * (y + 1) + 81 * (y + 1 - 1)) * 38 * 20 * (y + 20) - 152 * (y + 1) * 36125 * (y + 20 - 20) -/ linarith [mul_nonneg h (sq_nonneg (y - 5 / 4))]

@[simp] lemma tailG_zero : tailG 0 = 0 := by simp [tailG]

lemma tail_key (ok : TailOk) {c y z m : ℝ} (c0 : 0 ≤ c) (y0 : 0 ≤ y) (m0 : 0 ≤ m) (z1 : y ≤ z) (z2 : z ≤ y * 1.0001) (d : |y - c| ≤ m / 50) (m1 : m ≤ 1 / 2)
    (h : 2 * m ≤ 1 - exp (-tailG c) * (1 - tailD c c c c * (m / 50))) : m ^ 2 * tailB (tailD c c c c) c y c y ≤ 0.0472 * y * tailD y z y z := by
  have z0 := y0.trans z1
  --> z0 : 0 ≤ z
  obtain ⟨a, b⟩ := tailD_mem c0 c0 c0 c0
  --> a : 0.6 ≤ tailD c c c c;  b : tailD c c c c ≤ 3.6
  have e := (tailD_mem y0 z0 y0 z0).1
  --> e : 0.6 ≤ tailD y z y z
  have f : tailB (tailD c c c c) c y c y ≤ 7.2 := by grw [tailB, sub_le_self _ (by positivity), b, b, ← c0, ← y0]; /-> ⊢ (0.5 + 38e-4 * 3.6) * 3.6 ^ 2 + 81 / 152 / ((0 + 1) ^ 2 * (0 + 1)) ≤ 7.2 -/ norm_num
  have g : 0 ≤ 1 - tailD c c c c * (m / 50) := by grw [b, m1]; /-> ⊢ 0 ≤ 1 - 3.6 * (1 / 2 / 50) -/ norm_num
  rw [abs_le] at d
  --> d : -(m / 50) ≤ y - c ∧ y - c ≤ m / 50
  by_cases! c1 : c ≤ 0.001
  --> c1 : c ≤ 1e-3
  · grw [← one_sub_le_exp_neg, tailG_sub le_rfl c0, tailG_zero, sub_zero, (tailD_mem le_rfl c0 le_rfl c0).2] at h
    --> h : 2 * m ≤ 1 - (1 - (0 + c * 3.6)) * (1 - tailD c c c c * (m / 50))
    have : m ≤ 1.9 * c := by linarith [mul_le_mul_of_nonneg_right b m0, (by positivity : 0 ≤ c * tailD c c c c * m)]
    grw [f, ← e, this]; /-> ⊢ (1.9 * c) ^ 2 * 7.2 ≤ 472e-4 * y * 0.6 -/ linarith [mul_le_mul_of_nonneg_right c1 c0]
  --> c1 : 1e-3 < c
  by_cases! c2 : 70 ≤ c
  --> c2 : 70 ≤ c
  · grw [f, ← e, m1]; /-> ⊢ (1 / 2) ^ 2 * 7.2 ≤ 472e-4 * y * 0.6 -/ linarith
  --> c2 : c < 70
  have i1 := Nat.floor_le (a := 1000 * c - 1) (by linarith); have i2 := Nat.lt_floor_add_one (1000 * c - 1)
  --> i1 : ↑⌊1000 * c - 1⌋₊ ≤ 1000 * c - 1;  i2 : 1000 * c - 1 < ↑⌊1000 * c - 1⌋₊ + 1
  obtain ⟨u, v, S, x, eu, ev, eS, ex, p, l0, k, ek, l⟩ := ok ⌊1000 * c - 1⌋₊ (by rify; /-> ⊢ ↑⌊1000 * c - 1⌋₊ < 70000 -/ linarith)
  --> u v S x : ℝ;  eu : u = (↑⌊1000 * c - 1⌋₊ + 1) / 1000;  ev : v = u + 1e-3;  eS : S = tailD u u v v
  --> ex : x = (1 - rexp (-tailG v)) / (2 - rexp (-tailG v) * S / 50);  p : 0 < 2 - rexp (-tailG v) * S / 50
  --> l0 : 0 ≤ u - x / 50;  k : ℝ;  ek : k = (v + x / 50) * 1.0001
  --> l : x ^ 2 * |tailB S u (u - x / 50) v k| ≤ 472e-4 * (u - x / 50) * tailD k k (u - x / 50) (u - x / 50)
  have u0 : 0 ≤ u := eu ▸ by positivity
  obtain ⟨u1, v1, v0⟩ : u ≤ c ∧ c ≤ v ∧ 0 ≤ v := by and_intros <;> linarith
  have s : tailD c c c c ≤ S := by rw [eS]; unfold tailD; /-> ⊢ 3 + 81 / 152 / ((c + 1) * (c + 1)) - 36125 / 38 / ((c + 20) * (c + 20)) ≤ 3 + 81 / 152 / ((u + 1) * (u + 1)) - 36125 / 38 / ((v + 20) * (v + 20)) -/ gcongr
  have : tailG c ≤ tailG v := by grw [tailG_sub c0 v0, ← (tailD_mem c0 v0 c0 v0).1] <;> linarith
  grw [this, s] at h
  --> h : 2 * m ≤ 1 - rexp (-tailG v) * (1 - S * (m / 50))
  have mx : m ≤ x := by rw [ex, le_div_iff₀ p]; /-> ⊢ m * (2 - rexp (-tailG v) * S / 50) ≤ 1 - rexp (-tailG v) -/ linarith
  clear eu ev eS ex i1 i2 h this f g
  have := (tailD_mem (p := k) (q := k) (by linarith) (by linarith) l0 l0).1
  --> this : 0.6 ≤ tailD k k (u - x / 50) (u - x / 50)
  refine le_trans ?_ (l.trans (by gcongr _ * ?_ * ?_; linarith; unfold tailD; /-> ⊢ 3 + 81 / 152 / ((k + 1) * (k + 1)) - 36125 / 38 / ((u - x / 50 + 20) * (u - x / 50 + 20)) ≤ 3 + 81 / 152 / ((y + 1) * (z + 1)) - 36125 / 38 / ((y + 20) * (z + 20)) -/ gcongr <;> linarith))
  --> ⊢ m ^ 2 * tailB (tailD c c c c) c y c y ≤ x ^ 2 * |tailB S u (u - x / 50) v k|
  have : tailB (tailD c c c c) c y c y ≤ tailB S u (u - x / 50) v k := by unfold tailB; /-> ⊢ (0.5 + 38e-4 * tailD c c c c) * tailD c c c c ^ 2 + 81 / 152 / ((c + 1) ^ 2 * (y + 1)) - 36125 / 38 / ((c + 20) ^ 2 * (y + 20)) ≤ (0.5 + 38e-4 * S) * S ^ 2 + 81 / 152 / ((u + 1) ^ 2 * (u - x / 50 + 1)) - 36125 / 38 / ((v + 20) ^ 2 * (k + 20)) -/ gcongr <;> linarith
  grw [this.trans (le_abs_self _), mx]

lemma tail_step (ok : TailOk) {p μ c a : ℝ} {w : ℕ} (hw : w ≤ 1) (a0 : 50 ≤ a) (p0 : 0 ≤ p) (μ0 : 0 ≤ μ) (c0 : 0 ≤ c)
    (h : p ≤ exp (-tailG (μ / (a / (1 + w * 0.0472 / a ^ 2))))) (d : |μ - c| ≤ w * (1 - p) / 2) :
    p ≤ exp (-tailG (c / a)) * (1 - tailD (c / a) (c / a) (c / a) (c / a) * ((μ - c) / a)) := by
  interval_cases w
  --> hw : 0 ≤ 1;  h : p ≤ rexp (-tailG (μ / (a / (1 + ↑0 * 472e-4 / a ^ 2))))
  --> d : |μ - c| ≤ ↑0 * (1 - p) / 2
  · simp [sub_eq_zero] at d; /-> d : μ = c -/ simpa [d] using h
  --> hw : 1 ≤ 1;  h : p ≤ rexp (-tailG (μ / (a / (1 + ↑1 * 472e-4 / a ^ 2))))
  --> d : |μ - c| ≤ ↑1 * (1 - p) / 2
  simp only [Nat.cast_one, one_mul, ← div_mul] at h d
  --> h : p ≤ rexp (-tailG (μ / a * (1 + 472e-4 / a ^ 2)));  d : |μ - c| ≤ (1 - p) / 2
  obtain ⟨y, y0, rfl⟩ : ∃ y, 0 ≤ y ∧ μ = a * y := ⟨μ / a, by positivity, by field_simp⟩
  --> ⊢ p ≤ rexp (-tailG (c / a)) * (1 - tailD (c / a) (c / a) (c / a) (c / a) * ((a * y - c) / a))
  obtain ⟨c, c1, rfl⟩ : ∃ y, 0 ≤ y ∧ c = a * y := ⟨c / a, by positivity, by field_simp⟩
  --> ⊢ p ≤ rexp (-tailG (a * c / a)) * (1 - tailD (a * c / a) (a * c / a) (a * c / a) (a * c / a) * ((a * y - a * c) / a))
  have a1 : 0 < a := by positivity
  simp only [← mul_sub, mul_div_cancel_left₀ _ a1.ne', abs_mul, abs_of_pos a1] at h d ⊢
  --> h : p ≤ rexp (-tailG (y * (1 + 472e-4 / a ^ 2)));  d : a * |y - c| ≤ (1 - p) / 2
  --> ⊢ p ≤ rexp (-tailG c) * (1 - tailD c c c c * (y - c))
  obtain ⟨D0, D1⟩ := tailD_mem c1 c1 c1 c1
  --> D0 : 0.6 ≤ tailD c c c c;  D1 : tailD c c c c ≤ 3.6
  have e : |y - c| ≤ a * |y - c| / 50 := by grw [← a0]; /-> ⊢ |y - c| ≤ 50 * |y - c| / 50 -/ simp
  by_contra! b
  --> b : rexp (-tailG c) * (1 - tailD c c c c * (y - c)) < p  ⊢ False
  have k := tail_key ok (z := y * (1 + 0.0472 / a ^ 2)) c1 y0 (by positivity) (le_mul_of_one_le_right y0 (le_add_of_nonneg_right (by positivity)))
    (by grw [← a0]; linarith) e (by linarith) (le_trans (b := 1 - exp (-tailG c) * (1 - tailD c c c c * (y - c))) (by linarith) (by gcongr; /-> ⊢ y - c ≤ a * |y - c| / 50 -/ exact le_of_abs_le e))
  --> k : (a * |y - c|) ^ 2 * tailB (tailD c c c c) c y c y ≤ 472e-4 * y * tailD y (y * (1 + 472e-4 / a ^ 2)) y (y * (1 + 472e-4 / a ^ 2))
  have x1 : |tailD c c c c * (y - c)| ≤ tailD c c c c * 0.01 := by rw [abs_mul, abs_of_pos (by positivity)]; gcongr; /-> ⊢ |y - c| ≤ 1e-2 -/ linarith
  have l := (abs_le.1 (abs_log_sub_add_sum_range_le (x := tailD c c c c * (y - c)) (by linarith) 3)).1
  --> l : -(|tailD c c c c * (y - c)| ^ (3 + 1) / (1 - |tailD c c c c * (y - c)|)) ≤ ∑ i ∈ Finset.range 3, (tailD c c c c * (y - c)) ^ (i + 1) / (↑i + 1) + log (1 - tailD c c c c * (y - c))
  have q : tailG y = tailG c + tailD c c c c * (y - c) - (y - c) ^ 2 * tailB 0 c y c y := by unfold tailG tailD tailB; field_simp; ring
  refine b.not_ge (h.trans ?_)
  --> ⊢ rexp (-tailG (y * (1 + 472e-4 / a ^ 2))) ≤ rexp (-tailG c) * (1 - tailD c c c c * (y - c))
  rw [← exp_log (x := 1 - _) (by linarith [le_of_abs_le x1]), ← exp_add, exp_le_exp, tailG_sub y0 (by positivity), q]
  --> ⊢ -(tailG c + tailD c c c c * (y - c) - (y - c) ^ 2 * tailB 0 c y c y + (y * (1 + 472e-4 / a ^ 2) - y) * tailD y (y * (1 + 472e-4 / a ^ 2)) y (y * (1 + 472e-4 / a ^ 2))) ≤ -tailG c + log (1 - tailD c c c c * (y - c))
  grw [← (by linarith : 0.96 ≤ 1 - |tailD c c c c * (y - c)|), pow_succ, pow_succ, sq_abs, mul_assoc, mul_le_mul x1 (x1.trans (by linarith : tailD c c c c * 0.01 ≤ 0.036)) (abs_nonneg _) (by positivity)] at l
  --> l : -((tailD c c c c * (y - c)) ^ 2 * (tailD c c c c * 1e-2 * 36e-3) / 0.96) ≤ …
  rw [mul_pow, sq_abs, mul_assoc, ← le_div_iff₀' (by positivity)] at k
  --> k : (y - c) ^ 2 * tailB (tailD c c c c) c y c y ≤ … / a ^ 2
  norm_num [Finset.sum_range_succ] at l
  --> l : -((tailD c c c c * (y - c)) ^ 2 * (tailD c c c c * (1 / 100) * (9 / 250)) / (24 / 25)) ≤ tailD c c c c * (y - c) + (tailD c c c c * (y - c)) ^ 2 / 2 + (tailD c c c c * (y - c)) ^ 3 / 3 + log (1 - tailD c c c c * (y - c))
  unfold tailB at k ⊢
  --> k : (y - c) ^ 2 * ((0.5 + 38e-4 * tailD c c c c) * tailD c c c c ^ 2 + 81 / 152 / ((c + 1) ^ 2 * (y + 1)) - 36125 / 38 / ((c + 20) ^ 2 * (y + 20))) ≤ …
  --> ⊢ -(tailG c + tailD c c c c * (y - c) - (y - c) ^ 2 * ((0.5 + 38e-4 * 0) * 0 ^ 2 + 81 / 152 / ((c + 1) ^ 2 * (y + 1)) - 36125 / 38 / ((c + 20) ^ 2 * (y + 20))) + …) ≤ …
  have := mul_le_mul_of_nonneg_right (le_of_abs_le x1) (sq_nonneg (tailD c c c c * (y - c)))
  --> this : tailD c c c c * (y - c) * (tailD c c c c * (y - c)) ^ 2 ≤ tailD c c c c * 1e-2 * (tailD c c c c * (y - c)) ^ 2
  linear_combination k + l + this / 3 + 11 / 120000 * (by positivity : 0 ≤ tailD c c c c ^ 3 * (y - c) ^ 2)

lemma sq_shrink {a k : ℝ} (a0 : 0 < a) (k0 : 0 ≤ k) : a ^ 2 - 2 * k ≤ (a / (1 + k / a ^ 2)) ^ 2 := by
  field_simp; /-> ⊢ (a ^ 2 - 2 * k) * (a ^ 2 + k) ^ 2 ≤ a ^ 6 -/ linarith [sq_nonneg (a * k), pow_nonneg k0 3]

lemma tail_convex {μ c a : ℝ} (a0 : 50 ≤ a) (y0 : 0 ≤ μ / a) (c0 : 0 ≤ c / a) (d : |μ - c| ≤ 1 / 2) :
    exp (-tailG (c / a)) * (1 - tailD (c / a) (c / a) (c / a) (c / a) * ((μ - c) / a)) ≤ exp (-tailG (μ / a)) := by
  replace d : |(μ - c) / a| ≤ 0.01 := by grw [abs_div, d, ← le_abs_self a, ← a0]; /-> ⊢ 1 / 2 / 50 ≤ 1e-2 -/ norm_num
  rw [sub_div] at *
  --> d : |μ / a - c / a| ≤ 1e-2
  --> ⊢ rexp (-tailG (c / a)) * (1 - tailD (c / a) (c / a) (c / a) (c / a) * (μ / a - c / a)) ≤ rexp (-tailG (μ / a))
  generalize μ / a = y, c / a = c at *
  --> y : ℝ;  y0 : 0 ≤ y;  c0 : 0 ≤ c;  d : |y - c| ≤ 1e-2
  --> ⊢ rexp (-tailG c) * (1 - tailD c c c c * (y - c)) ≤ rexp (-tailG y)
  obtain ⟨D0, D1⟩ := tailD_mem c0 c0 c0 c0
  --> D0 : 0.6 ≤ tailD c c c c;  D1 : tailD c c c c ≤ 3.6
  have q : tailG y = tailG c + tailD c c c c * (y - c) + 36125 / 38 / ((c + 20) ^ 2 * (y + 20)) * (y - c) ^ 2 - 81 / 152 / ((c + 1) ^ 2 * (y + 1)) * (y - c) ^ 2 := by
    unfold tailG tailD; field_simp; ring
  have x : |tailD c c c c * (y - c)| ≤ 0.04 := by grw [abs_mul, abs_of_pos (by positivity), D1, d]; /-> ⊢ 3.6 * 1e-2 ≤ 4e-2 -/ norm_num
  grw [q, sub_le_self (_ + _) (by positivity), (by grw [← D0, ← c0, ← y0]; norm_num : 36125 / 38 / ((c + 20) ^ 2 * (y + 20)) ≤ 0.4 * tailD c c c c ^ 2), mul_assoc, ← mul_pow]
  --> ⊢ … ≤ rexp (-(tailG c + tailD c c c c * (y - c) + 0.4 * (tailD c c c c * (y - c)) ^ 2))
  generalize tailD c c c c * (y - c) = u at x
  --> u : ℝ;  x : |u| ≤ 4e-2  ⊢ rexp (-tailG c) * (1 - u) ≤ rexp (-(tailG c + u + 0.4 * u ^ 2))
  have l := le_of_abs_le (abs_log_sub_add_sum_range_le (x := u) (by linarith) 2)
  --> l : ∑ i ∈ Finset.range 2, u ^ (i + 1) / (↑i + 1) + log (1 - u) ≤ |u| ^ (2 + 1) / (1 - |u|)
  grw [← (by linarith : 0.96 ≤ 1 - |u|), pow_succ, sq_abs, x] at l
  --> l : ∑ i ∈ Finset.range 2, u ^ (i + 1) / (↑i + 1) + log (1 - u) ≤ u ^ 2 * 4e-2 / 0.96
  norm_num [Finset.sum_range_succ] at l
  --> l : u + u ^ 2 / 2 + log (1 - u) ≤ u ^ 2 * (1 / 25) / (24 / 25)
  rw [← exp_log (x := 1 - u) (by linarith [le_of_abs_le x]), ← exp_add, exp_le_exp]; /-> ⊢ -tailG c + log (1 - u) ≤ -(tailG c + u + 0.4 * u ^ 2) -/ linarith [sq_nonneg u]

end CS

end

section -- U.Var



/-! A ground state that is often below a level has a mean not far above it. -/
namespace CS
open Finset Function Equiv
open scoped BigOperators

variable {Ω α : Type} [Fintype Ω] [Fintype α] [DecidableEq α]

lemma expect_sq {S : Finset Ω} (h : S.Nonempty) (f : Ω → ℝ) (a) :
    𝔼 z ∈ S, (a - f z) ^ 2 = a ^ 2 - 2 * a * 𝔼 z ∈ S, f z + 𝔼 z ∈ S, f z ^ 2 := by
  simp only [sub_sq, expect_add_distrib, expect_sub_distrib, expect_const h, mul_expect]

lemma poincare {κ : Type} [DecidableEq κ] [Inhabited Ω] {c : Ω → α → κ} (inj : Injective c) {f w : Ω → ℝ}
    (h : ∀ i x y, ∃ τ : Perm Ω, (∀ z, |f (τ z) - f z| ≤ w z) ∧ ∀ z b, b = i ∨ c x b = c y b → (c z b = c x b ↔ c (τ z) b = c y b)) (a) :
    𝔼 z, (a - f z) ^ 2 ≤ (a - 𝔼 z, f z) ^ 2 + Fintype.card α / 4 * 𝔼 z, w z ^ 2 := by
  obtain ⟨C, mem⟩ : ∃ C : Finset α → Ω → Finset Ω, ∀ R x z, z ∈ C R x ↔ ∀ b ∉ R, c z b = c x b :=
    ⟨fun R x => {z | ∀ b ∉ R, c z b = c x b}, by simp⟩
  suffices ∀ R x, 𝔼 z ∈ C R x, (a - f z) ^ 2 ≤ (a - 𝔼 z ∈ C R x, f z) ^ 2 + #R / 4 * 𝔼 z ∈ C R x, w z ^ 2 by
    --> this : ∀ (R : Finset α) (x : Ω), 𝔼 z ∈ C R x, (a - f z) ^ 2 ≤ (a - 𝔼 z ∈ C R x, f z) ^ 2 + ↑(#R) / 4 * 𝔼 z ∈ C R x, w z ^ 2
    simpa [show C univ default = univ by ext; simp [mem]] using this univ default
  have ne (R x) : (C R x).Nonempty := ⟨x, by simp [mem]⟩
  intro R x
  --> R : Finset α;  x : Ω
  induction R using Finset.induction generalizing x with
  --> ⊢ 𝔼 z ∈ C ∅ x, (a - f z) ^ 2 ≤ (a - 𝔼 z ∈ C ∅ x, f z) ^ 2 + ↑(#∅) / 4 * 𝔼 z ∈ C ∅ x, w z ^ 2
  | empty => simp [show C ∅ x = {x} by ext; /-> ⊢ a✝ ∈ C ∅ x ↔ a✝ ∈ {x} -/ simp [mem, ← funext_iff, inj.eq_iff]]
  | insert i R hi ih =>
  --> i : α;  hi : i ∉ R
  --> ih : ∀ (x : Ω), 𝔼 z ∈ C R x, (a - f z) ^ 2 ≤ (a - 𝔼 z ∈ C R x, f z) ^ 2 + ↑(#R) / 4 * 𝔼 z ∈ C R x, w z ^ 2
  --> ⊢ 𝔼 z ∈ C (insert i R) x, (a - f z) ^ 2 ≤ (a - 𝔼 z ∈ C (insert i R) x, f z) ^ 2 + ↑(#(insert i R)) / 4 * 𝔼 z ∈ C (insert i R) x, w z ^ 2
  have tower (F : Ω → ℝ) : 𝔼 y ∈ C (insert i R) x, 𝔼 z ∈ C R y, F z = 𝔼 z ∈ C (insert i R) x, F z := by
    simp only [expect_eq_sum_div_card]; congr 1
    --> ⊢ ∑ i ∈ C (insert i R) x, (∑ z ∈ C R i, F z) / ↑(#(C R i)) = ∑ z ∈ C (insert i R) x, F z
    simp only [sum_div]
    --> ⊢ ∑ x ∈ C (insert i R) x, ∑ i ∈ C R x, F i / ↑(#(C R x)) = ∑ z ∈ C (insert i R) x, F z
    rw [sum_comm' (t' := C (insert i R) x) (s' := C R) (by simp only [mem]; clear * -; /-> ⊢ ∀ (x_1 y : Ω), ((∀ b ∉ insert i R, c x_1 b = c x b) ∧ ∀ b ∉ R, c y b = c x_1 b) ↔ (∀ b ∉ R, c x_1 b = c y b) ∧ ∀ b ∉ insert i R, c y b = c x b -/ grind)]
    --> ⊢ ∑ y ∈ C (insert i R) x, ∑ x ∈ C R y, F y / ↑(#(C R x)) = ∑ z ∈ C (insert i R) x, F z
    refine sum_congr rfl fun z _ => ?_
    --> z : Ω;  x✝ : z ∈ C (insert i R) x  ⊢ ∑ x ∈ C R z, F z / ↑(#(C R x)) = F z
    rw [sum_congr rfl fun y j => by rw [show C R y = C R z by ext; simp only [mem] at j ⊢; clear * - j; /-> y : Ω;  j : ∀ b ∉ R, c y b = c z b  ⊢ (∀ b ∉ R, c a✝ b = c y b) ↔ ∀ b ∉ R, c a✝ b = c z b -/ grind],
      ← sum_div, ← expect_eq_sum_div_card, expect_const (ne R z)]
  have d (y z) (a : y ∈ C (insert i R) x) (b : z ∈ C (insert i R) x) : |𝔼 u ∈ C R z, f u - 𝔼 u ∈ C R y, f u| ≤ 𝔼 u ∈ C R y, w u := by
    obtain ⟨τ, u, v⟩ := h i y z
    --> τ : Perm Ω;  u : ∀ (z : Ω), |f (τ z) - f z| ≤ w z
    --> v : ∀ (z_1 : Ω) (b : α), b = i ∨ c y b = c z b → (c z_1 b = c y b ↔ c (τ z_1) b = c z b)
    rw [← expect_equiv (s := C R y) τ (fun t => ?_) fun _ _ => rfl, ← expect_sub_distrib]
    --> ⊢ |𝔼 i ∈ C R y, (f (τ i) - f i)| ≤ 𝔼 u ∈ C R y, w u
    · grw [abs_expect_le, u]
    --> t : Ω  ⊢ t ∈ C R y ↔ τ t ∈ C R z
    simp only [mem] at a b ⊢
    --> a : ∀ b ∉ insert i R, c y b = c x b;  b : ∀ b ∉ insert i R, c z b = c x b
    --> ⊢ (∀ b ∉ R, c t b = c y b) ↔ ∀ b ∉ R, c (τ t) b = c z b
    exact forall₂_congr fun k l => v t k (by clear * - a b l; /-> k : α;  l : k ∉ R  ⊢ k = i ∨ c y k = c z k -/ grind)
  obtain ⟨p, p1, p2⟩ := exists_max_image _ (𝔼 u ∈ C R ·, f u) (ne (insert i R) x)
  --> p : Ω;  p1 : p ∈ C (insert i R) x;  p2 : ∀ x' ∈ C (insert i R) x, 𝔼 u ∈ C R x', f u ≤ 𝔼 u ∈ C R p, f u
  obtain ⟨q, q1, q2⟩ := exists_min_image _ (𝔼 u ∈ C R ·, f u) (ne (insert i R) x)
  --> q : Ω;  q1 : q ∈ C (insert i R) x;  q2 : ∀ x' ∈ C (insert i R) x, 𝔼 u ∈ C R q, f u ≤ 𝔼 u ∈ C R x', f u
  have v (y) (j : y ∈ C (insert i R) x) :
      ((𝔼 u ∈ C R p, f u + 𝔼 u ∈ C R q, f u) / 2 - 𝔼 u ∈ C R y, f u) ^ 2 ≤ (𝔼 u ∈ C R y, w u ^ 2) / 4 := by
    have a := abs_le.1 (d y p j p1); have b := abs_le.1 (d y q j q1); have := p2 y j; have := q2 y j
    --> ih : ∀ (x : Ω), 𝔼 z ∈ C R x, (a✝ - f z) ^ 2 ≤ (a✝ - 𝔼 z ∈ C R x, f z) ^ 2 + ↑(#R) / 4 * 𝔼 z ∈ C R x, w z ^ 2
    --> a : -𝔼 u ∈ C R y, w u ≤ 𝔼 u ∈ C R p, f u - 𝔼 u ∈ C R y, f u ∧ 𝔼 u ∈ C R p, f u - 𝔼 u ∈ C R y, f u ≤ 𝔼 u ∈ C R y, w u
    --> b : -𝔼 u ∈ C R y, w u ≤ 𝔼 u ∈ C R q, f u - 𝔼 u ∈ C R y, f u ∧ 𝔼 u ∈ C R q, f u - 𝔼 u ∈ C R y, f u ≤ 𝔼 u ∈ C R y, w u
    --> this✝ : 𝔼 u ∈ C R y, f u ≤ 𝔼 u ∈ C R p, f u;  this : 𝔼 u ∈ C R q, f u ≤ 𝔼 u ∈ C R y, f u
    have := expect_mul_sq_le_sq_mul_sq (C R y) w 1
    --> this : (𝔼 i ∈ C R y, w i * 1 i) ^ 2 ≤ (𝔼 i ∈ C R y, w i ^ 2) * 𝔼 i ∈ C R y, 1 i ^ 2
    simp [ne] at this
    --> this : (𝔼 i ∈ C R y, w i) ^ 2 ≤ 𝔼 i ∈ C R y, w i ^ 2
    refine (sq_le_sq' (b := (𝔼 u ∈ C R y, w u) / 2) ?_ ?_).trans ?_ <;> linarith
  replace v := expect_le_expect v
  --> v : 𝔼 i ∈ C (insert i R) x, (… - 𝔼 u ∈ C R i, f u) ^ 2 ≤ 𝔼 i ∈ C (insert i R) x, (𝔼 u ∈ C R i, w u ^ 2) / 4
  grw [← tower, ih, expect_add_distrib, ← mul_expect, expect_sq (ne _ _), tower, tower, card_insert_of_notMem hi]
  --> ⊢ a ^ 2 - 2 * a * 𝔼 z ∈ C (insert i R) x, f z + 𝔼 z ∈ C (insert i R) x, (𝔼 z ∈ C R z, f z) ^ 2 + ↑(#R) / 4 * 𝔼 z ∈ C (insert i R) x, w z ^ 2 ≤ … + ↑(#R + 1) / 4 * 𝔼 z ∈ C (insert i R) x, w z ^ 2
  rw [expect_sq (ne _ _), ← expect_div, tower, tower] at v
  --> v : (… / 2) ^ 2 - 2 * ((𝔼 u ∈ C R p, f u + 𝔼 u ∈ C R q, f u) / 2) * 𝔼 z ∈ C (insert i R) x, f z + 𝔼 z ∈ C (insert i R) x, (𝔼 u ∈ C R z, f u) ^ 2 ≤ (𝔼 z ∈ C (insert i R) x, w z ^ 2) / 4
  push_cast
  --> ⊢ … ≤ … + (↑(#R) + 1) / 4 * 𝔼 z ∈ C (insert i R) x, w z ^ 2
  linarith [sq_nonneg ((𝔼 u ∈ C R p, f u + 𝔼 u ∈ C R q, f u) / 2 - 𝔼 u ∈ C (insert i R) x, f u)]

lemma poincare_perm {f w : Perm α → ℝ} (h : ∀ g p q, |f (g * Equiv.swap p q) - f g| ≤ w g) (a) :
    𝔼 z, (a - f z) ^ 2 ≤ (a - 𝔼 z, f z) ^ 2 + Fintype.card α / 4 * 𝔼 z, w z ^ 2 :=
  poincare DFunLike.coe_injective (fun i x y => ⟨.mulLeft (Equiv.swap (x i) (y i)),
    fun z => by simp [swap_mul_eq_mul_swap, h], fun z b e => by
      --> ⊢ z b = x b ↔ ((Equiv.mulLeft (Equiv.swap (x i) (y i))) z) b = y b
      rw [show y b = Equiv.swap (x i) (y i) (x b) by have := @Equiv.injective _ _ x b i; have := @Equiv.injective _ _ y b i; clear h; grind]; simp⟩) a

lemma lower_tail (ok : TailOk) {κ : Type} [DecidableEq κ] [Inhabited Ω] {c : Ω → α → κ} (inj : Injective c) (e : α ↪ ℕ) {f : Ω → ℕ} {w : α → ℕ}
    (w1 : ∀ i, w i ≤ 1) (h : ∀ i, ∃ τ : κ → Ω → Ω, ∀ y z, (∀ b, e b < e i → c z b = c y b) →
      (∀ b, e b ≤ e i → c (τ (c y i) z) b = c y b) ∧ τ (c z i) (τ (c y i) z) = z ∧ f (τ (c y i) z) ≤ f z + w i)
    (q : ℕ) {a : ℝ} (a0 : 0 ≤ a) (ha : 2500 + 0.0944 * ∑ i, w i ≤ a ^ 2) :
    𝔼 z, (if f z < q then 1 else 0 : ℝ) ≤ Real.exp (-(𝔼 z, ((f z - q : ℕ) : ℝ)) / a) := by
  obtain ⟨C, mem⟩ : ∃ C : Finset α → Ω → Finset Ω, ∀ R x z, z ∈ C R x ↔ ∀ b ∉ R, c z b = c x b :=
    ⟨fun R x => {z | ∀ b ∉ R, c z b = c x b}, by simp⟩
  let p (R x) := 𝔼 z ∈ C R x, (if f z < q then 1 else 0 : ℝ)
  let μ (R x) := 𝔼 z ∈ C R x, ((f z - q : ℕ) : ℝ)
  suffices ∀ R x, (∀ i ∈ R, ∀ b ∉ R, e b < e i) → 2500 + 0.0944 * ∑ i ∈ R, w i ≤ a ^ 2 → p R x ≤ Real.exp (-tailG (μ R x / a)) by
    --> this : ∀ (R : Finset α) (x : Ω), (∀ i ∈ R, ∀ b ∉ R, e b < e i) → 2500 + 944e-4 * ↑(∑ i ∈ R, w i) ≤ a ^ 2 → p R x ≤ Real.exp (-tailG (μ R x / a))
    replace := this univ default (by simp) ha
    --> this : p univ default ≤ Real.exp (-tailG (μ univ default / a))
    grw [← le_tailG (by positivity), ← neg_div] at this
    --> this : p univ default ≤ Real.exp (-μ univ default / a)
    simpa only [p, μ, show C univ default = univ by ext; simp [mem]] using this
  have ne (R x) : (C R x).Nonempty := ⟨x, by simp [mem]⟩
  clear ha
  intro R x up ha
  --> R : Finset α;  x : Ω;  up : ∀ i ∈ R, ∀ b ∉ R, e b < e i;  ha : 2500 + 944e-4 * ↑(∑ i ∈ R, w i) ≤ a ^ 2
  induction R using induction_on_min_value e generalizing x a with
  | empty =>
    --> up : ∀ i ∈ ∅, ∀ b ∉ ∅, e b < e i;  ha : 2500 + 944e-4 * ↑(∑ i ∈ ∅, w i) ≤ a ^ 2
    --> ⊢ p ∅ x ≤ Real.exp (-tailG (μ ∅ x / a))
    have : C ∅ x = {x} := by ext; simp [mem, ← funext_iff, inj.eq_iff]
    by_cases h : f x < q <;> simp [p, μ, this, h, le_of_lt, Real.exp_nonneg]
  | insert i R hi mi ih =>
  --> i : α;  hi : i ∉ R;  mi : ∀ x ∈ R, e i ≤ e x
  --> ih : ∀ {a : ℝ}, 0 ≤ a → ∀ (x : Ω), (∀ i ∈ R, ∀ b ∉ R, e b < e i) → 2500 + 944e-4 * ↑(∑ i ∈ R, w i) ≤ a ^ 2 → p R x ≤ Real.exp (-tailG (μ R x / a))
  --> up : ∀ i_1 ∈ insert i R, ∀ b ∉ insert i R, e b < e i_1
  --> ha : 2500 + 944e-4 * ↑(∑ i ∈ insert i R, w i) ≤ a ^ 2
  --> ⊢ p (insert i R) x ≤ Real.exp (-tailG (μ (insert i R) x / a))
  have tower (F : Ω → ℝ) : 𝔼 y ∈ C (insert i R) x, 𝔼 z ∈ C R y, F z = 𝔼 z ∈ C (insert i R) x, F z := by
    simp only [expect_eq_sum_div_card]; congr 1
    --> ⊢ ∑ i ∈ C (insert i R) x, (∑ z ∈ C R i, F z) / ↑(#(C R i)) = ∑ z ∈ C (insert i R) x, F z
    simp only [sum_div]
    --> ⊢ ∑ x ∈ C (insert i R) x, ∑ i ∈ C R x, F i / ↑(#(C R x)) = ∑ z ∈ C (insert i R) x, F z
    rw [sum_comm' (t' := C (insert i R) x) (s' := C R) (by simp only [mem]; clear * -; grind)]
    --> ⊢ ∑ y ∈ C (insert i R) x, ∑ x ∈ C R y, F y / ↑(#(C R x)) = ∑ z ∈ C (insert i R) x, F z
    refine sum_congr rfl fun z _ => ?_
    --> z : Ω;  x✝ : z ∈ C (insert i R) x  ⊢ ∑ x ∈ C R z, F z / ↑(#(C R x)) = F z
    rw [sum_congr rfl fun y j => by rw [show C R y = C R z by ext; simp only [mem] at j ⊢; clear * - j; grind],
      ← sum_div, ← expect_eq_sum_div_card, expect_const (ne R z)]
  have r (b) : (b ∉ insert i R ↔ e b < e i) ∧ (b ∉ R ↔ e b ≤ e i) := by
    have := up i (by simp) b; have k := @e.inj' b i; clear * - this k mi hi; /-> this : b ∉ insert i R → e b < e i;  k : e.toFun b = e.toFun i → b = i -/ grind
  have d (y z) (a : y ∈ C (insert i R) x) (b : z ∈ C (insert i R) x) : |μ R z - μ R y| ≤ w i * (1 - p R y) := by
    obtain ⟨τ, t⟩ := h i
    --> τ : κ → Ω → Ω
    --> t : ∀ (y z : Ω), (∀ (b : α), e b < e i → c z b = c y b) → (∀ (b : α), e b ≤ e i → c (τ (c y i) z) b = c y b) ∧ τ (c z i) (τ (c y i) z) = z ∧ f (τ (c y i) z) ≤ f z + w i
    have k {y z} (a : y ∈ C (insert i R) x) (b : z ∈ C (insert i R) x) (u) (j : u ∈ C R y) :
        τ (c z i) u ∈ C R z ∧ τ (c y i) (τ (c z i) u) = u ∧ f (τ (c z i) u) ≤ f u + w i := by
      simp only [mem, r] at a b j ⊢
      --> a : ∀ (b : α), e b < e i → c y b = c x b;  b : ∀ (b : α), e b < e i → c z b = c x b
      --> j : ∀ (b : α), e b ≤ e i → c u b = c y b
      --> ⊢ (∀ (b : α), e b ≤ e i → c (τ (c z i) u) b = c z b) ∧ τ (c y i) (τ (c z i) u) = u ∧ f (τ (c z i) u) ≤ f u + w i
      exact j i le_rfl ▸ t z u fun k l => by rw [j k l.le, a k l, b k l]
    unfold μ p
    --> ⊢ |𝔼 z ∈ C R z, ↑(f z - q) - 𝔼 z ∈ C R y, ↑(f z - q)| ≤ ↑(w i) * (1 - 𝔼 z ∈ C R y, if f z < q then 1 else 0)
    rw [← expect_nbij' _ _ (k a b · · |>.1) (k b a · · |>.1) (k a b · · |>.2.1) (k b a · · |>.2.1) fun _ _ => rfl]
    --> ⊢ |𝔼 i_1 ∈ C R y, ↑(f (τ (c z i) i_1) - q) - 𝔼 z ∈ C R y, ↑(f z - q)| ≤ …
    nth_rw 1 [← expect_const (ne R y) (1 : ℝ)]
    --> ⊢ … ≤ ↑(w i) * (𝔼 _i ∈ C R y, 1 - …)
    grw [← expect_sub_distrib, ← expect_sub_distrib, abs_expect_le, mul_expect]
    --> ⊢ 𝔼 i_1 ∈ C R y, |↑(f (τ (c z i) i_1) - q) - ↑(f i_1 - q)| ≤ 𝔼 i_1 ∈ C R y, ↑(w i) * (1 - if f i_1 < q then 1 else 0)
    gcongr with u j
    --> u : Ω;  j : u ∈ C R y
    --> ⊢ |↑(f (τ (c z i) u) - q) - ↑(f u - q)| ≤ ↑(w i) * (1 - if f u < q then 1 else 0)
    obtain ⟨l, m, n⟩ := k a b u j
    --> l : τ (c z i) u ∈ C R z;  m : τ (c y i) (τ (c z i) u) = u;  n : f (τ (c z i) u) ≤ f u + w i
    have := (k b a _ l).2.2; have w := w1 i
    --> w1 : ∀ (i : α), w✝ i ≤ 1
    --> h : ∀ (i : α), ∃ τ, ∀ (y z : Ω), … → … ∧ τ (c z i) (τ (c y i) z) = z ∧ f (τ (c y i) z) ≤ f z + w✝ i
    --> ih : ∀ {a : ℝ}, 0 ≤ a → ∀ (x : Ω), (∀ i ∈ R, ∀ b ∉ R, e b < e i) → 2500 + 944e-4 * ↑(∑ i ∈ R, w✝ i) ≤ a ^ 2 → …
    --> ha : 2500 + 944e-4 * ↑(∑ i ∈ insert i R, w✝ i) ≤ a✝ ^ 2
    --> t : ∀ (y z : Ω), … → … ∧ τ (c z i) (τ (c y i) z) = z ∧ f (τ (c y i) z) ≤ f z + w✝ i
    --> k : ∀ {y z : Ω}, y ∈ C (insert i R) x → z ∈ C (insert i R) x → ∀ u ∈ C R y, τ (c z i) u ∈ C R z ∧ τ (c y i) (τ (c z i) u) = u ∧ f (τ (c z i) u) ≤ f u + w✝ i
    --> n : f (τ (c z i) u) ≤ f u + w✝ i;  this : f (τ (c y i) (τ (c z i) u)) ≤ f (τ (c z i) u) + w✝ i
    --> w : w✝ i ≤ 1  ⊢ |↑(f (τ (c z i) u) - q) - ↑(f u - q)| ≤ ↑(w✝ i) * (1 - if f u < q then 1 else 0)
    rw [m] at this; rw [abs_sub_le_iff]; clear * - this n w
    --> this : f u ≤ f (τ (c z i) u) + w✝ i
    --> ⊢ ↑(f (τ (c z i) u) - q) - ↑(f u - q) ≤ … ∧ ↑(f u - q) - ↑(f (τ (c z i) u) - q) ≤ ↑(w✝ i) * (1 - if f u < q then 1 else 0)
    split_ifs <;> simp <;> norm_cast <;> omega
  obtain ⟨u, u1, u2⟩ := exists_max_image _ (μ R) (ne (insert i R) x)
  --> u : Ω;  u1 : u ∈ C (insert i R) x;  u2 : ∀ x' ∈ C (insert i R) x, μ R x' ≤ μ R u
  obtain ⟨v, v1, v2⟩ := exists_min_image _ (μ R) (ne (insert i R) x)
  --> v : Ω;  v1 : v ∈ C (insert i R) x;  v2 : ∀ x' ∈ C (insert i R) x, μ R v ≤ μ R x'
  have a1 : 50 ≤ a := le_of_sq_le_sq (by grw [← ha, ← Nat.zero_le (Finset.sum ..)]; norm_num) a0
  have near (y) (j : y ∈ C (insert i R) x) : |μ R y - (μ R u + μ R v) / 2| ≤ w i * (1 - p R y) / 2 := by
    have a := abs_le.1 (d y u j u1); have b := abs_le.1 (d y v j v1); rw [abs_le]; /-> a0 : 0 ≤ a✝;  ha : 2500 + 944e-4 * ↑(∑ i ∈ insert i R, w i) ≤ a✝ ^ 2;  a1 : 50 ≤ a✝;  a : -(↑(w i) * (1 - p R y)) ≤ μ R u - μ R y ∧ μ R u - μ R y ≤ ↑(w i) * (1 - p R y);  b : -(↑(w i) * (1 - p R y)) ≤ μ R v - μ R y ∧ μ R v - μ R y ≤ ↑(w i) * (1 - p R y)  ⊢ -(↑(w i) * (1 - p R y) / 2) ≤ μ R y - (μ R u + μ R v) / 2 ∧ μ R y - (μ R u + μ R v) / 2 ≤ ↑(w i) * (1 - p R y) / 2 -/ constructor <;> linarith [u2 y j, v2 y j]
  have k (y) (j : y ∈ C (insert i R) x) := tail_step ok (w1 i) a1 (by positivity : 0 ≤ p R y) (by positivity) (by positivity)
    (ih (by positivity) y (fun k i b => by have := (r k).2; have l := (r b).2; clear * - this l i; grind) (by
      --> y : Ω;  j : y ∈ C (insert i R) x
      --> ⊢ 2500 + 944e-4 * ↑(∑ i ∈ R, w i) ≤ (a / (1 + ↑(w i) * 472e-4 / a ^ 2)) ^ 2
      rw [sum_insert hi, Nat.cast_add] at ha
      --> ha : 2500 + 944e-4 * (↑(w i) + ↑(∑ x ∈ R, w x)) ≤ a ^ 2
      exact le_trans (by linarith) (sq_shrink (by positivity) (by positivity)))) (near y j)
  --> k : ∀ y ∈ C (insert i R) x, p R y ≤ Real.exp (-tailG ((μ R u + μ R v) / 2 / a)) * (1 - tailD ((μ R u + μ R v) / 2 / a) ((μ R u + μ R v) / 2 / a) ((μ R u + μ R v) / 2 / a) ((μ R u + μ R v) / 2 / a) * ((μ R y - (μ R u + μ R v) / 2) / a))
  refine (tower _).ge.trans ((expect_le_expect k).trans ?_)
  --> ⊢ 𝔼 i ∈ C (insert i R) x, Real.exp (-tailG ((μ R u + μ R v) / 2 / a)) * (1 - tailD ((μ R u + μ R v) / 2 / a) ((μ R u + μ R v) / 2 / a) ((μ R u + μ R v) / 2 / a) ((μ R u + μ R v) / 2 / a) * ((μ R i - (μ R u + μ R v) / 2) / a)) ≤ …
  simp only [← mul_expect, expect_sub_distrib, ← expect_div, expect_const (ne _ _)]
  --> ⊢ … * (1 - … * ((𝔼 i ∈ C (insert i R) x, μ R i - (μ R u + μ R v) / 2) / a)) ≤ …
  rw [tower]
  --> ⊢ … * (1 - … * ((𝔼 z ∈ C (insert i R) x, ↑(f z - q) - (μ R u + μ R v) / 2) / a)) ≤ …
  refine tail_convex a1 (by positivity) (by positivity) ?_
  --> ⊢ |𝔼 z ∈ C (insert i R) x, ↑(f z - q) - (μ R u + μ R v) / 2| ≤ 1 / 2
  grw [← expect_const (ne (insert i R) x) ((μ R u + μ R v) / 2), ← tower, ← expect_sub_distrib, abs_expect_le]
  --> ⊢ 𝔼 i ∈ C (insert i R) x, |𝔼 z ∈ C R i, ↑(f z - q) - (μ R u + μ R v) / 2| ≤ 1 / 2
  exact expect_le (ne _ _) fun y j => (near y j).trans (by grw [← (by positivity : 0 ≤ p R y), w1]; /-> y : Ω;  j : y ∈ C (insert i R) x  ⊢ ↑1 * (1 - 0) / 2 ≤ 1 / 2 -/ simp)

variable {B m : ℕ} {H : (Fin B × Bool → Bool) → ℕ} {g : Perm (Fin B × Bool)} {j j' : Fin B → Bool} {x J : Fin B × Bool → Bool}

def enc : Fin B × Bool ↪ ℕ := ⟨fun a => 2 * a.1 + a.2.toNat, by rintro ⟨a, _ | _⟩ ⟨b, _ | _⟩ <;> simp <;> omega⟩

lemma enc_apply (a : Fin B × Bool) : enc a = 2 * a.1 + a.2.toNat := rfl

abbrev Signed (B : ℕ) := Perm (Fin B × Bool) × (Fin B → Bool)
def sg (j : Fin B → Bool) (a : Fin B × Bool) : Bool := a.2 && j a.1
def par (g : Perm (Fin B × Bool)) (x : Fin B × Bool → Bool) (i : Fin B) : Bool := x (g (i, false)) ^^ x (g (i, true))

/-- The ground state when the edge `i ≥ m` has the ends `g (i, ·)` and the sign `j i`. -/
noncomputable def gx (H : (Fin B × Bool → Bool) → ℕ) (m : ℕ) (g : Perm (Fin B × Bool)) (j : Fin B → Bool) : ℕ :=
  gs H (pat m on g.symm) (sg j ∘ g.symm)

lemma sat_pat : Sat (pat m on g.symm) J x ↔ ∀ i : Fin B, m ≤ i → par g x i = par g J i := by
  have e : ∀ a b c d, (a ^^ c) = (b ^^ d) ∧ (b ^^ d) = (a ^^ c) ↔ (a ^^ b) = (c ^^ d) := by decide
  rw [Sat, g.surjective.forall, Prod.forall]
  --> ⊢ (∀ (a : Fin B) (b : Bool) (b_1 : Fin B × Bool), (pat m on ⇑(Equiv.symm g)) (g (a, b)) b_1 → (x (g (a, b)) ^^ J (g (a, b))) = (x b_1 ^^ J b_1)) ↔ …
  simp only [onFun, pat, symm_apply_apply, symm_apply_eq, and_imp, forall_eq_apply_imp_iff, Bool.forall_bool, ← imp_and,
    Bool.not_true, Bool.not_false, e, par, imp.swap (a := _ ≤ _), forall_eq]

@[simp] lemma par_sg : par g (sg j ∘ g.symm) = j := by ext; /-> x✝ : Fin B  ⊢ par g (sg j ∘ ⇑(Equiv.symm g)) x✝ = j x✝ -/ simp [par, sg]

lemma gx_le (h : ∀ i : Fin B, m ≤ i → par g x i = j i) : gx H m g j ≤ H x := gs_le (by rwa [sat_pat, par_sg])

lemma gx_eq (H) (m : ℕ) (g j) : ∃ x, (∀ i : Fin B, m ≤ i → par g x i = (j : Fin B → Bool) i) ∧ H x = gx H m g j := by
  simpa only [sat_pat, par_sg, gx] using gs_eq H (pat m on g.symm) (sg j ∘ g.symm)

lemma fb_eq : fb H m = 𝔼 g, 𝔼 j, (gx H m g j : ℝ) := by
  refine (Fintype.expect_bijective _ symm_bijective _ _ fun g => .symm ?_).symm
  --> g : Fin B × Bool ≃ Fin B × Bool  ⊢ sgs H (pat m on ⇑g.symm) = 𝔼 j, ↑(gx H m g j)
  rw [sgs, symmetrize (fun j => .addRight (sg j ∘ g.symm)) (by simp), ← Fintype.expect_const (ι := Fin B × Bool → Bool) (𝔼 j : Fin B → Bool, _)]
  --> ⊢ 𝔼 i, 𝔼 s, ↑(gs H (pat m on ⇑g.symm) ((Equiv.addRight (sg s ∘ ⇑g.symm)) i)) = 𝔼 _i, 𝔼 j, ↑(gx H m g j)
  refine expect_congr rfl fun J _ => Fintype.expect_equiv (.addLeft (par g J)) _ _ fun j => ?_
  --> J : Fin B × Bool → Bool;  x✝ : J ∈ univ;  j : Fin B → Bool
  --> ⊢ ↑(gs H (pat m on ⇑g.symm) ((Equiv.addRight (sg j ∘ ⇑g.symm)) J)) = ↑(gx H m g ((Equiv.addLeft (par g J)) j))
  simp [gx, gs, sat_pat, par, sg, Bool.add_eq_xor]

lemma gx_fix (h : Lip1 H) (i) (s : ∀ k ≠ i, m ≤ k.1 → par g x k = j k) : gx H m g j ≤ H x + 1 :=
  (gx_le fun k l => by by_cases e : k = i <;> simpa [par, e, l] using s k).trans (h x (g (i, true)) (x (g (i, false)) ^^ j i))

lemma gx_flip (h : Lip1 H) (m g i) (e : ∀ k ≠ i, j' k = j k) : gx H m g j' ≤ gx H m g j + 1 ∧ gx H m g j ≤ gx H m g j' + 1 :=
  ⟨(gx_eq H m g j).elim fun _ ⟨a, b⟩ => b ▸ gx_fix h i (by grind), (gx_eq H m g j').elim fun _ ⟨a, b⟩ => b ▸ gx_fix h i (by grind)⟩

def flp (i : Fin B) (j : Fin B → Bool) (k : Fin B) : Bool := j k ^^ k = i

lemma gx_swap (H m g j) (p q : Fin B × Bool) :
    min (gx H m (g * Equiv.swap p q) j) (gx H m (g * Equiv.swap p q) (flp p.1 (flp q.1 j))) ≤ gx H m g j := by
  obtain ⟨x, a, b⟩ := gx_eq H m g j
  --> x : Fin B × Bool → Bool;  a : ∀ (i : Fin B), m ≤ ↑i → par g x i = j i;  b : H x = gx H m g j
  rw [← b]
  --> ⊢ min (gx H m (g * Equiv.swap p q) j) (gx H m (g * Equiv.swap p q) (flp p.1 (flp q.1 j))) ≤ H x
  by_cases e : x (g p) = x (g q)
  --> e : x (g p) = x (g q)
  · exact min_le_of_left_le (gx_le fun i l => by simpa [par, apply_swap_eq_self (v := fun p => x (g p)) e] using a i l)
  --> e : ¬x (g p) = x (g q)
  refine min_le_of_right_le (gx_le fun i l => ?_)
  --> i : Fin B;  l : m ≤ ↑i  ⊢ par (g * Equiv.swap p q) x i = flp p.1 (flp q.1 j) i
  have u (r) : x (g (Equiv.swap p q r)) = (x (g r) ^^ r = p ^^ r = q) := by
    have := Bool.eq_not_iff.2 e; have pq := ne_of_apply_ne (x ∘ g) e
    --> this : x (g p) = !x (g q);  pq : p ≠ q
    rw [swap_apply_def]; split_ifs with u v <;> simp [u, this, pq, pq.symm]; simp [v, pq.symm]; /-> u : ¬r = p;  v : ¬r = q  ⊢ x (g r) = (x (g r) ^^ decide (r = q)) -/ simp [v]
  have v (p : Fin B × Bool) : decide (i = p.1) = ((i, false) = p ^^ (i, true) = p) := by rcases p with ⟨_, _ | _⟩ <;> simp
  simp only [flp, ← a i l, par, Perm.mul_apply, u, v, ← Bool.add_eq_xor]; /-> ⊢ x (g (i, false)) + decide ((i, false) = p) + decide ((i, false) = q) + (x (g (i, true)) + decide ((i, true) = p) + decide ((i, true) = q)) = x (g (i, false)) + x (g (i, true)) + (decide ((i, false) = q) + decide ((i, true) = q)) + (decide ((i, false) = p) + decide ((i, true) = p)) -/ ac_rfl

lemma gx_near (h : Lip1 H) (m g j) (p q : Fin B × Bool) : gx H m (g * Equiv.swap p q) j ≤ gx H m g j + 2 := by
  have f (i j) := gx_flip (j := j) (j' := flp i j) h m (g * Equiv.swap p q) i (by simp +contextual [flp])
  --> f : ∀ (i : Fin B) (j : Fin B → Bool), gx H m (g * Equiv.swap p q) (flp i j) ≤ gx H m (g * Equiv.swap p q) j + 1 ∧ gx H m (g * Equiv.swap p q) j ≤ gx H m (g * Equiv.swap p q) (flp i j) + 1
  have := gx_swap H m g j p q; have := f q.1 j; have := f p.1 (flp q.1 j); omega

lemma gx_tail (ok : TailOk) (h : Lip1 H) (q : ℕ) {a : ℝ} (a0 : 0 ≤ a) (ha : 2500 + 0.0944 * (B + m : ℕ) ≤ a ^ 2) :
    𝔼 z : Signed B, (if gx H m z.1 z.2 < q then 1 else 0 : ℝ) ≤ Real.exp (-(𝔼 z : Signed B, ((gx H m z.1 z.2 - q : ℕ) : ℝ)) / a) := by
  refine lower_tail ok (c := fun (z : Signed B) p => (z.1 p, sg z.2 p)) (w := fun p => if p.2 ∨ p.1 < m then 1 else 0) (fun y z e => ?_) enc
    (by grind) (fun p => ?_) q a0 (by grw [← ha]; gcongr; simp only [Fintype.sum_prod_type_right]; /-> ⊢ (∑ x, ∑ x_1, if x = true ∨ ↑x_1 < m then 1 else 0) ≤ B + m -/ simp [Fin.card_filter_val_lt])
  --> y z : Signed B;  e : (fun z p => (z.1 p, sg z.2 p)) y = (fun z p => (z.1 p, sg z.2 p)) z  ⊢ y = z
  · simp only [funext_iff, Prod.mk_inj] at e
    --> e : ∀ (x : Fin B × Bool), y.1 x = z.1 x ∧ sg y.2 x = sg z.2 x
    exact Prod.ext (Equiv.ext (e · |>.1)) (funext fun i => (e (i, true)).2)
  --> p : Fin B × Bool
  --> ⊢ ∃ τ, ∀ (y z : Signed B), (∀ (b : Fin B × Bool), enc b < enc p → (z.1 b, sg z.2 b) = (y.1 b, sg y.2 b)) → (∀ (b : Fin B × Bool), enc b ≤ enc p → ((τ (y.1 p, sg y.2 p) z).1 b, sg (τ (y.1 p, sg y.2 p) z).2 b) = (y.1 b, sg y.2 b)) ∧ τ (z.1 p, sg z.2 p) (τ (y.1 p, sg y.2 p) z) = z ∧ gx H m (τ (y.1 p, sg y.2 p) z).1 (τ (y.1 p, sg y.2 p) z).2 ≤ gx H m z.1 z.2 + if p.2 = true ∨ ↑p.1 < m then 1 else 0
  clear a0 ha
  have key (y z : Signed B) (e : ∀ b, enc b < enc p → (z.1 b, sg z.2 b) = (y.1 b, sg y.2 b)) : ∃ r, y.1 p = z.1 r ∧ enc p ≤ enc r :=
    ⟨z.1.symm (y.1 p), by simp, not_lt.1 fun l => l.ne' (congrArg _ (by simpa using congr($(e _ l).1)))⟩
  have le (a b : Fin B × Bool) : enc a ≤ enc b ↔ a.1.1 < b.1 ∨ a.1 = b.1 ∧ (a.2 → b.2) := by
    rcases a with ⟨a, _ | _⟩ <;> rcases b with ⟨b, _ | _⟩ <;> simp [enc_apply] <;> omega
  split_ifs with k
  --> k : p.2 = true ∨ ↑p.1 < m  ⊢ ∃ τ, ∀ (y z : Signed B), … → … ∧ … ∧ … ≤ gx H m z.1 z.2 + 1
  · refine ⟨fun v z => (z.1 * Equiv.swap p (z.1.symm v.1), fun i => z.2 i ^^ if sg z.2 p = v.2 then i ≠ p.1 && i = (z.1.symm v.1).1 else i = p.1),
      fun y z e => ?_⟩
    --> y z : Signed B;  e : ∀ (b : Fin B × Bool), enc b < enc p → (z.1 b, sg z.2 b) = (y.1 b, sg y.2 b)
    --> ⊢ (long)
    obtain ⟨r, r1, r2⟩ := key y z e
    --> r : Fin B × Bool;  r1 : y.1 p = z.1 r;  r2 : enc p ≤ enc r  ⊢ (long)
    simp only [r1, symm_apply_apply, show (z.1 * Equiv.swap p r).symm (z.1 p) = r by simp [symm_apply_eq]]
    clear key
    refine ⟨fun b l => ?_, Prod.ext (by simp) (by clear * -; ext i; rcases p with ⟨p, _ | _⟩ <;> by_cases e : z.2 p = y.2 p <;> simp [sg, e, eq_comm (a := !_)]), ?_⟩
    --> b : Fin B × Bool;  l : enc b ≤ enc p
    --> ⊢ ((z.1 * Equiv.swap p r) b, sg (fun i => z.2 i ^^ if sg z.2 p = sg y.2 p then decide (i ≠ p.1) && decide (i = r.1) else decide (i = p.1)) b) = (y.1 b, sg y.2 b)
    · obtain l | l := l.eq_or_lt
      --> l : enc b = enc p
      · cases enc.injective l
        --> l✝ : enc p ≤ enc p;  l : enc p = enc p  ⊢ ((z.1 * Equiv.swap p r) p, sg … p) = (y.1 p, sg y.2 p)
        cases a : p.2 <;> cases b : z.2 p.1 <;> simp [sg, r1, a, b]
      --> l : enc b < enc p
      have : b.2 → b.1 ≠ p.1 ∧ b.1 ≠ r.1 := by have := le p b; have k := le r b; clear * - this k l r2; /-> this : enc p ≤ enc b ↔ ↑p.1 < ↑b.1 ∨ p.1 = b.1 ∧ (p.2 = true → b.2 = true);  k : enc r ≤ enc b ↔ ↑r.1 < ↑b.1 ∨ r.1 = b.1 ∧ (r.2 = true → b.2 = true) -/ grind
      rw [← e b l, Perm.mul_apply, swap_apply_of_ne_of_ne (ne_of_apply_ne _ l.ne) (ne_of_apply_ne enc (by omega))]
      --> ⊢ (z.1 b, …) = (z.1 b, sg z.2 b)
      cases a : b.2 <;> simp [sg, this, a]
    --> ⊢ (gx H m (z.1 * Equiv.swap p r) fun i => z.2 i ^^ if sg z.2 p = sg y.2 p then decide (i ≠ p.1) && decide (i = r.1) else decide (i = p.1)) ≤ gx H m z.1 z.2 + 1
    grw [← gx_swap H m z.1 z.2 p r, min_add, le_min_iff]
    --> ⊢ … ≤ gx H m (z.1 * Equiv.swap p r) z.2 + 1 ∧ (gx H m (z.1 * Equiv.swap p r) fun i => z.2 i ^^ if sg z.2 p = sg y.2 p then decide (i ≠ p.1) && decide (i = r.1) else decide (i = p.1)) ≤ gx H m (z.1 * Equiv.swap p r) (flp p.1 (flp r.1 z.2)) + 1
    exact ⟨(gx_flip h m _ (if sg z.2 p = sg y.2 p then r.1 else p.1) (by clear * -; grind)).1,
      (gx_flip h m _ (if sg z.2 p = sg y.2 p then p.1 else r.1) (fun i => by
        --> i : Fin B  ⊢ (i ≠ if sg z.2 p = sg y.2 p then p.1 else r.1) → (z.2 i ^^ …) = flp p.1 (flp r.1 z.2) i
        clear * -; unfold flp; by_cases a : i = p.1 <;> by_cases b : i = r.1 <;> cases z.2 i <;> grind)).1⟩
  --> k : ¬(p.2 = true ∨ ↑p.1 < m)  ⊢ ∃ τ, ∀ (y z : Signed B), … → … ∧ … ∧ … ≤ gx H m z.1 z.2 + 0
  obtain ⟨p, _ | _⟩ := p <;> simp at k
  --> p : Fin B
  --> key : ∀ (y z : Signed B), (∀ (b : Fin B × Bool), enc b < enc (p, false) → …) → ∃ r, y.1 (p, false) = z.1 r ∧ enc (p, false) ≤ enc r
  --> k : m ≤ ↑p  ⊢ (long)
  obtain ⟨ρ, hρ⟩ : ∃ ρ : Fin B × Bool → Perm (Fin B × Bool), ∀ r b, ρ r b = (Equiv.swap p r.1 b.1, b.2 ^^ (r.2 && (b.1 = p ∨ b.1 = r.1))) :=
    ⟨fun r => Involutive.toPerm _ fun b => by simp [swap_apply_eq_iff, Bool.or_comm], fun _ _ => rfl⟩
  refine ⟨fun v z => (z.1 * ρ (z.1.symm v.1), z.2 ∘ Equiv.swap p (z.1.symm v.1).1), fun y z e => ?_⟩
  --> y z : Signed B
  --> e : ∀ (b : Fin B × Bool), enc b < enc (p, false) → (z.1 b, sg z.2 b) = (y.1 b, sg y.2 b)  ⊢ (long)
  obtain ⟨r, r1, r2⟩ := key y z e
  --> r : Fin B × Bool;  r1 : y.1 (p, false) = z.1 r;  r2 : enc (p, false) ≤ enc r  ⊢ (long)
  simp only [r1, symm_apply_apply, show (z.1 * ρ r).symm (z.1 (p, false)) = r by simp [symm_apply_eq, hρ]]
  --> ⊢ (∀ (b : Fin B × Bool), enc b ≤ enc (p, false) → ((z.1 * ρ r) b, sg (z.2 ∘ ⇑(Equiv.swap p r.1)) b) = (y.1 b, sg y.2 b)) ∧ (z.1 * ρ r * ρ r, (z.2 ∘ ⇑(Equiv.swap p r.1)) ∘ ⇑(Equiv.swap p r.1)) = z ∧ gx H m (z.1 * ρ r) (z.2 ∘ ⇑(Equiv.swap p r.1)) ≤ gx H m z.1 z.2 + 0
  rw [le] at r2
  --> r2 : ↑(p, false).1 < ↑r.1 ∨ (p, false).1 = r.1 ∧ ((p, false).2 = true → r.2 = true)
  refine ⟨fun b l => ?_, Prod.ext (Equiv.ext fun b => by simp [hρ, swap_apply_eq_iff, Bool.or_comm]) (by ext; simp), ?_⟩
  --> b : Fin B × Bool;  l : enc b ≤ enc (p, false)
  --> ⊢ ((z.1 * ρ r) b, sg (z.2 ∘ ⇑(Equiv.swap p r.1)) b) = (y.1 b, sg y.2 b)
  · obtain l | l := l.eq_or_lt
    --> l : enc b = enc (p, false)
    · simp [enc.injective l, sg, r1, hρ]
    --> l : enc b < enc (p, false)
    have : b.1 ≠ p ∧ b.1 ≠ r.1 := by simp [enc_apply] at l r2; /-> l : 2 * ↑b.1 + b.2.toNat < 2 * ↑p;  r2 : p < r.1 ∨ p = r.1 -/ omega
    simpa [sg, hρ, swap_apply_def, this] using e b l
  --> ⊢ gx H m (z.1 * ρ r) (z.2 ∘ ⇑(Equiv.swap p r.1)) ≤ gx H m z.1 z.2 + 0
  obtain ⟨x, a, b⟩ := gx_eq H m z.1 z.2
  --> x : Fin B × Bool → Bool;  a : ∀ (i : Fin B), m ≤ ↑i → par z.1 x i = z.2 i;  b : H x = gx H m z.1 z.2
  refine b ▸ gx_le fun i l => .trans ?_ (a _ (by clear * - l k r2; /-> i : Fin B;  l : m ≤ ↑i  ⊢ m ≤ ↑((Equiv.swap p r.1) i) -/ grind))
  --> i : Fin B;  l : m ≤ ↑i  ⊢ par (z.1 * ρ r) x i = par z.1 x ((Equiv.swap p r.1) i)
  simp only [par, Perm.mul_apply, hρ]
  --> ⊢ (x (z.1 ((Equiv.swap p r.1) i, false ^^ r.2 && decide (i = p ∨ i = r.1))) ^^ x (z.1 ((Equiv.swap p r.1) i, true ^^ r.2 && decide (i = p ∨ i = r.1)))) = (x (z.1 ((Equiv.swap p r.1) i, false)) ^^ x (z.1 ((Equiv.swap p r.1) i, true)))
  cases (r.2 && _) <;> simp [Bool.xor_comm]

/-- The stake is the distance below the level `q`, up to a cap. -/
lemma stake_mean (ok : TailOk) (h : Lip1 H) (q W : ℕ) {a s : ℝ} (a0 : 0 < a) (W0 : 0 < W) (ha : 2500 + 0.0944 * (B + m : ℕ) ≤ a ^ 2) :
    𝔼 z : Signed B, ((min (q - gx H m z.1 z.2) W : ℕ) : ℝ) ≤ Real.exp (s + (q - fb H m - Real.exp s + a * (Real.log W - s)) / (a + Real.exp s)) := by
  have t := gx_tail ok h q a0.le ha
  --> t : (𝔼 z, if gx H m z.1 z.2 < q then 1 else 0) ≤ Real.exp ((-𝔼 z, ↑(gx H m z.1 z.2 - q)) / a)
  set u : ℝ := 𝔼 z : Signed B, ((min (q - gx H m z.1 z.2) W : ℕ) : ℝ)
  --> ⊢ u ≤ Real.exp (s + (↑q - fb H m - Real.exp s + a * (Real.log ↑W - s)) / (a + Real.exp s))
  by_cases! u0 : u ≤ 0
  --> u0 : u ≤ 0
  · grw [u0]; /-> ⊢ 0 ≤ Real.exp (s + (↑q - fb H m - Real.exp s + a * (Real.log ↑W - s)) / (a + Real.exp s)) -/ positivity
  --> u0 : 0 < u
  have x : fb H m + u ≤ q + 𝔼 z : Signed B, ((gx H m z.1 z.2 - q : ℕ) : ℝ) := by
    rw [fb_eq, ← expect_product', univ_product_univ, ← expect_add_distrib, ← Fintype.expect_const (ι := Signed B) (q : ℝ), ← expect_add_distrib]
    --> ⊢ 𝔼 i, (↑(gx H m i.1 i.2) + ↑(min (q - gx H m i.1 i.2) W)) ≤ 𝔼 i, (↑q + ↑(gx H m i.1 i.2 - q))
    gcongr 1; norm_cast; /-> i : Perm (Fin B × Bool) × (Fin B → Bool);  a✝ : i ∈ univ  ⊢ gx H m i.1 i.2 + min (q - gx H m i.1 i.2) W ≤ q + (gx H m i.1 i.2 - q) -/ omega
  have y : u ≤ W * 𝔼 z : Signed B, (if gx H m z.1 z.2 < q then 1 else 0 : ℝ) := by
    rw [mul_expect]; refine expect_le_expect fun z _ => ?_; norm_cast; /-> z : Signed B;  x✝ : z ∈ univ  ⊢ min (q - gx H m z.1 z.2) W ≤ W * if gx H m z.1 z.2 < q then 1 else 0 -/ split_ifs <;> omega
  grw [t, ← sub_le_iff_le_add'.2 x, ← Real.exp_log (x := W) (by positivity), ← Real.exp_add, ← Real.log_le_iff_le_exp u0] at y
  --> y : Real.log u ≤ Real.log ↑W + -(fb H m + u - ↑q) / a
  have := Real.add_one_le_exp (Real.log u - s)
  --> this : Real.log u - s + 1 ≤ Real.exp (Real.log u - s)
  rw [Real.exp_sub, Real.exp_log u0] at this
  --> this : Real.log u - s + 1 ≤ u / Real.exp s
  rw [← Real.log_le_iff_le_exp u0]
  --> ⊢ Real.log u ≤ s + (↑q - fb H m - Real.exp s + a * (Real.log ↑W - s)) / (a + Real.exp s)
  field_simp at this y ⊢; /-> this : (Real.log u - s + 1) * Real.exp s ≤ u;  y : Real.log u * a ≤ Real.log ↑W * a + -(fb H m + u - ↑q)  ⊢ Real.log u * (a + Real.exp s) ≤ s * (a + Real.exp s) + (↑q - fb H m - Real.exp s + a * (Real.log ↑W - s)) -/ linarith

/-- The law of the number of missing edges. -/
noncomputable def pitW (B m : ℕ) : ℝ := (2 * m + 1) ^ 2 / (B + m + 1) * (2 * B).choose (B + m) / 4 ^ B

lemma pitW_nonneg : 0 ≤ pitW B m := by unfold pitW; /-> ⊢ 0 ≤ (2 * ↑m + 1) ^ 2 / (↑B + ↑m + 1) * ↑((2 * B).choose (B + m)) / 4 ^ B -/ positivity

lemma pit_law (B) (g : ℕ → ℝ) : pit^[2 * B] g 0 = ∑ m ∈ range (B + 1), pitW B m * g (2 * m) := by
  let G (g : ℕ → ℝ) (z : ℤ) := z * g (z.natAbs - 1)
  have s (g z) : G g (z - 1) + G g (z + 1) = 2 * G (pit g) z := by
    have o (g z) : G g (-z) = -G g z := by simp [G]
    have k (u : ℕ) : G g (u - 1) + G g (u + 1) = 2 * G (pit g) u := by
      rcases u with _ | u
      --> ⊢ G g (↑0 - 1) + G g (↑0 + 1) = 2 * G (pit g) ↑0
      · simp [G]
      --> ⊢ G g (↑(u + 1) - 1) + G g (↑(u + 1) + 1) = 2 * G (pit g) ↑(u + 1)
      rw [← Nat.cast_succ, ← Nat.cast_pred (by simp)]
      --> ⊢ G g ↑(u + 1 - 1) + G g ↑(u + 1).succ = 2 * G (pit g) ↑(u + 1)
      simp only [G, Int.natAbs_natCast]; simp [pit]; field_simp; /-> ⊢ ↑u * g (u - 1) + (↑u + 1 + 1) * g (u + 1) = g (u + 1) * (↑u + 2) + ↑u * g (u - 1) -/ ring
    obtain ⟨u, rfl | rfl⟩ := z.eq_nat_or_neg
    --> u : ℕ  ⊢ G g (↑u - 1) + G g (↑u + 1) = 2 * G (pit g) ↑u
    · exact k u
    --> u : ℕ  ⊢ G g (-↑u - 1) + G g (-↑u + 1) = 2 * G (pit g) (-↑u)
    rw [← neg_add', neg_add_eq_sub, ← neg_sub, o, o, o]; /-> ⊢ -G g (↑u + 1) + -G g (↑u - 1) = 2 * -G (pit g) ↑u -/ linarith [k u]
  have e (t g) : ∑ k ∈ range (t + 1), t.choose k * G g (1 + 2 * k - t) = 2 ^ t * pit^[t] g 0 := by
    induction t generalizing g with
    --> ⊢ ∑ k ∈ range (0 + 1), ↑(Nat.choose 0 k) * G g (1 + 2 * ↑k - ↑0) = 2 ^ 0 * pit^[0] g 0
    | zero => simp [G]
    | succ t ih =>
      --> ih : ∀ (g : ℕ → ℝ), ∑ k ∈ range (t + 1), ↑(t.choose k) * G g (1 + 2 * ↑k - ↑t) = 2 ^ t * pit^[t] g 0
      --> ⊢ ∑ k ∈ range (t + 1 + 1), ↑((t + 1).choose k) * G g (1 + 2 * ↑k - ↑(t + 1)) = 2 ^ (t + 1) * pit^[t + 1] g 0
      rw [sum_choose_succ_mul fun k _ => G g (1 + 2 * k - (t + 1 : ℕ)), iterate_succ_apply, pow_succ', mul_assoc, ← ih, mul_sum, ← sum_add_distrib]
      --> ⊢ ∑ x ∈ range (t + 1), (↑(t.choose x) * G g (1 + 2 * ↑x - ↑(t + 1)) + ↑(t.choose x) * G g (1 + 2 * ↑(x + 1) - ↑(t + 1))) = ∑ i ∈ range (t + 1), 2 * (↑(t.choose i) * G (pit g) (1 + 2 * ↑i - ↑t))
      refine sum_congr rfl fun k _ => ?_
      --> k : ℕ;  x✝ : k ∈ range (t + 1)
      --> ⊢ ↑(t.choose k) * G g (1 + 2 * ↑k - ↑(t + 1)) + ↑(t.choose k) * G g (1 + 2 * ↑(k + 1) - ↑(t + 1)) = 2 * (↑(t.choose k) * G (pit g) (1 + 2 * ↑k - ↑t))
      rw [mul_left_comm 2, ← s]; push_cast; /-> ⊢ ↑(t.choose k) * G g (1 + 2 * ↑k - (↑t + 1)) + ↑(t.choose k) * G g (1 + 2 * (↑k + 1) - (↑t + 1)) = ↑(t.choose k) * (G g (1 + 2 * ↑k - ↑t - 1) + G g (1 + 2 * ↑k - ↑t + 1)) -/ ring_nf
  apply mul_left_cancel₀ (by positivity : (2 : ℝ) ^ (2 * B) ≠ 0)
  --> ⊢ 2 ^ (2 * B) * pit^[2 * B] g 0 = 2 ^ (2 * B) * ∑ m ∈ range (B + 1), pitW B m * g (2 * m)
  have w (m) : 2 ^ (2 * B) * pitW B m = ((2 * B).choose (B + m) - (2 * B).choose (B + m + 1)) * (2 * m + 1) := by
    have := Nat.add_one_mul_choose_eq (2 * B) (B + m)
    --> this : (2 * B + 1) * (2 * B).choose (B + m) = (2 * B + 1).choose (B + m + 1) * (B + m + 1)
    rw [Nat.choose_succ_succ'] at this; rify at this
    --> this : (2 * ↑B + 1) * ↑((2 * B).choose (B + m)) = (↑((2 * B).choose (B + m)) + ↑((2 * B).choose (B + m + 1))) * (↑B + ↑m + 1)
    norm_num [pitW, pow_mul]; field_simp; /-> ⊢ (2 * ↑m + 1) * ↑((2 * B).choose (B + m)) = (↑B + ↑m + 1) * … -/ linarith
  simp only [mul_sum, ← mul_assoc, w, sub_mul, sum_sub_distrib]
  --> ⊢ 2 ^ (2 * B) * pit^[2 * B] g 0 = ∑ x ∈ range (B + 1), ↑((2 * B).choose (B + x)) * (2 * ↑x + 1) * g (2 * x) - ∑ x ∈ range (B + 1), ↑((2 * B).choose (B + x + 1)) * (2 * ↑x + 1) * g (2 * x)
  rw [← e, show 2 * B + 1 = B + (B + 1) by ring, sum_range_add, ← sum_range_reflect, ← neg_add_eq_sub, ← sum_neg_distrib]
  --> ⊢ ∑ j ∈ range B, ↑((2 * B).choose (B - 1 - j)) * G g (1 + 2 * ↑(B - 1 - j) - ↑(2 * B)) + ∑ x ∈ range (B + 1), ↑((2 * B).choose (B + x)) * G g (1 + 2 * ↑(B + x) - ↑(2 * B)) = ∑ x ∈ range (B + 1), -(… * g (2 * x)) + ∑ x ∈ range (B + 1), ↑((2 * B).choose (B + x)) * (2 * ↑x + 1) * g (2 * x)
  congr 1
  --> ⊢ ∑ j ∈ range B, ↑((2 * B).choose (B - 1 - j)) * G g (1 + 2 * ↑(B - 1 - j) - ↑(2 * B)) = ∑ x ∈ range (B + 1), -(↑((2 * B).choose (B + x + 1)) * (2 * ↑x + 1) * g (2 * x))
  · rw [sum_range_succ, Nat.choose_eq_zero_of_lt (by omega : _ < B + B + 1)]
    --> ⊢ … = ∑ x ∈ range B, … + -(↑0 * (2 * ↑B + 1) * g (2 * B))
    simp only [Nat.cast_zero, zero_mul, neg_zero, add_zero]
    --> ⊢ ∑ j ∈ range B, ↑((2 * B).choose (B - 1 - j)) * G g (1 + 2 * ↑(B - 1 - j) - ↑(2 * B)) = ∑ x ∈ range B, -(↑((2 * B).choose (B + x + 1)) * (2 * ↑x + 1) * g (2 * x))
    refine sum_congr rfl fun m i => ?_
    --> m : ℕ;  i : m ∈ range B
    --> ⊢ ↑((2 * B).choose (B - 1 - m)) * G g (1 + 2 * ↑(B - 1 - m) - ↑(2 * B)) = -(↑((2 * B).choose (B + m + 1)) * (2 * ↑m + 1) * g (2 * m))
    rw [mem_range] at i
    --> i : m < B
    rw [Nat.choose_symm_of_eq_add (b := B + m + 1) (by omega), (by omega : (_ - (2 * B : ℕ) : ℤ) = .negSucc (2 * m))]
    --> ⊢ ↑((2 * B).choose (B + m + 1)) * G g (Int.negSucc (2 * m)) = …
    simp [G]; /-> ⊢ ↑((2 * B).choose (B + m + 1)) * ((-1 + -(2 * ↑m)) * g (2 * m)) = … -/ ring
  --> ⊢ ∑ x ∈ range (B + 1), ↑((2 * B).choose (B + x)) * G g (1 + 2 * ↑(B + x) - ↑(2 * B)) = ∑ x ∈ range (B + 1), ↑((2 * B).choose (B + x)) * (2 * ↑x + 1) * g (2 * x)
  · refine sum_congr rfl fun m _ => ?_
    --> m : ℕ;  x✝ : m ∈ range (B + 1)
    --> ⊢ ↑((2 * B).choose (B + m)) * G g (1 + 2 * ↑(B + m) - ↑(2 * B)) = ↑((2 * B).choose (B + m)) * (2 * ↑m + 1) * g (2 * m)
    rw [(by omega : (1 + 2 * (B + m : ℕ) - (2 * B : ℕ) : ℤ) = (2 * m + 1 : ℕ))]
    --> ⊢ ↑((2 * B).choose (B + m)) * G g ↑(2 * m + 1) = ↑((2 * B).choose (B + m)) * (2 * ↑m + 1) * g (2 * m)
    simp only [G, Int.natAbs_natCast]; /-> ⊢ ↑((2 * B).choose (B + m)) * (↑↑(2 * m + 1) * g (2 * m + 1 - 1)) = … -/ simp [mul_assoc]

lemma stratify (h : Lip1 H) {R} {m : ℕ → ℕ} {cum : ℕ → ℝ} (hm : ∀ i < R, m i ≤ B) (hc : ∀ k, cum k ≤ ∑ m ∈ range k, pitW B m) :
    R * pit^[2 * B] (slack H) 0 ≤ ∑ i ∈ range R, (fb H (m i) + m i / 2) +
      (∑ k ∈ range B, max ((∑ i ∈ range R, if m i ≤ k then 1 else 0 : ℕ) - R * cum (k + 1)) 0) / 2 := by
  obtain ⟨s, hs⟩ : ∃ s : ℕ → ℝ, ∀ m, fb H m + m / 2 = s m := ⟨_, fun _ => rfl⟩
  have e (m) (l : m ≤ B) : s m = s B - ∑ k ∈ range B, (if m ≤ k then 1 else 0) * (s (k + 1) - s k) := by
    simp only [boole_mul, ← sum_filter]
    --> ⊢ s m = s B - ∑ a ∈ range B with m ≤ a, (s (a + 1) - s a)
    rw [show filter _ _ = Ico m B by grind, sum_Ico_sub _ l]; /-> ⊢ s m = s B - (s B - s m) -/ simp
  have one := pit_law B fun _ => 1
  --> one : pit^[2 * B] (fun x => 1) 0 = ∑ m ∈ range (B + 1), pitW B m * 1
  rw [iterate_fixed (by ext; unfold pit; field_simp; ring)] at one
  --> one : 1 = ∑ m ∈ range (B + 1), pitW B m * 1
  simp only [mul_one] at one
  --> one : 1 = ∑ x ∈ range (B + 1), pitW B x
  simp only [pit_law, show ∀ m, slack H (2 * m) = s m from fun m => by simp [slack, ← hs]; ring, hs]
  --> ⊢ ↑R * ∑ x ∈ range (B + 1), pitW B x * s x ≤ ∑ x ∈ range R, s (m x) + …
  rw [sum_congr rfl fun k i => by rw [e k (by grind)], sum_congr rfl fun i l => e _ (hm i (mem_range.1 l))]
  --> ⊢ ↑R * ∑ k ∈ range (B + 1), pitW B k * (s B - ∑ k_1 ∈ range B, (if k ≤ k_1 then 1 else 0) * (s (k_1 + 1) - s k_1)) ≤ ∑ i ∈ range R, (s B - ∑ k ∈ range B, (if m i ≤ k then 1 else 0) * (s (k + 1) - s k)) + …
  simp only [mul_sub (pitW _ _), sum_sub_distrib, ← sum_mul, ← one, mul_sum _ _ (pitW _ _), sum_comm (t := range B), ← mul_assoc]
  --> ⊢ ↑R * (1 * s B - ∑ x ∈ range B, (∑ i ∈ range (B + 1), pitW B i * if i ≤ x then 1 else 0) * (s (x + 1) - s x)) ≤ ∑ x ∈ range R, s B - ∑ x ∈ range B, (∑ i ∈ range R, if m i ≤ x then 1 else 0) * (s (x + 1) - s x) + …
  rw [sum_const, card_range, nsmul_eq_mul, one_mul, mul_sub, sub_add, sub_le_sub_iff_left, mul_sum, sum_div, ← sum_sub_distrib]
  --> ⊢ ∑ x ∈ range B, (… - max (↑(∑ i ∈ range R, if m i ≤ x then 1 else 0) - ↑R * cum (x + 1)) 0 / 2) ≤ ∑ i ∈ range B, ↑R * ((∑ i_1 ∈ range (B + 1), pitW B i_1 * if i_1 ≤ i then 1 else 0) * (s (i + 1) - s i))
  gcongr with k i
  --> k : ℕ;  i : k ∈ range B
  --> ⊢ (∑ i ∈ range R, if m i ≤ k then 1 else 0) * (s (k + 1) - s k) - max (↑(∑ i ∈ range R, if m i ≤ k then 1 else 0) - ↑R * cum (k + 1)) 0 / 2 ≤ ↑R * ((∑ i ∈ range (B + 1), pitW B i * if i ≤ k then 1 else 0) * (s (k + 1) - s k))
  have : 0 ≤ s (k + 1) - s k ∧ s (k + 1) - s k ≤ 1 / 2 := by simp only [← hs]; push_cast; /-> ⊢ 0 ≤ fb H (k + 1) + (↑k + 1) / 2 - (fb H k + ↑k / 2) ∧ fb H (k + 1) + (↑k + 1) / 2 - (fb H k + ↑k / 2) ≤ 1 / 2 -/ constructor <;> linarith [fb_succ h k]
  obtain ⟨a, b⟩ := this
  --> a : 0 ≤ s (k + 1) - s k;  b : s (k + 1) - s k ≤ 1 / 2
  simp only [mul_boole]
  --> ⊢ … ≤ ↑R * ((∑ x ∈ range (B + 1), if x ≤ k then pitW B x else 0) * (s (k + 1) - s k))
  grw [← sum_filter _ (pitW B), show filter _ _ = range (k + 1) by grind, ← hc, div_eq_mul_one_div, ← b, ← le_max_left]
  --> ⊢ … - … * (s (k + 1) - s k) ≤ ↑R * (cum (k + 1) * (s (k + 1) - s k))
  push_cast; /-> ⊢ … - ((∑ x ∈ range R, if m x ≤ k then 1 else 0) - ↑R * cum (k + 1)) * (s (k + 1) - s k) ≤ … -/ linarith

end CS

end

section -- U.Perm



/-! From signed matchings to the ferromagnet on a random permutation. -/
namespace CS
open Finset Function Equiv Filter
open scoped BigOperators Nat

section
variable {α : Type} [Fintype α] [DecidableEq α] {H : (α → Bool) → ℕ} {r : α → α → Prop} {R : Finset α} {J : α → Bool} {p q : α}

noncomputable def Psi (H : (α → Bool) → ℕ) (r : α → α → Prop) (J : α → Bool) : ℝ := 𝔼 g : Perm α, (gs H (r on g) (J ∘ g) : ℝ)

lemma Psi_on (s : Perm α) {J'} (e : ∀ a, J (s a) = J' a) : Psi H (r on s) J' = Psi H r J :=
  funext e ▸ Fintype.expect_equiv (.mulLeft s) _ _ fun _ => rfl

lemma ferro_step (h : Lip1 H) (m : Mat r R) (hp : p ∈ R) (hq : q ∈ R) (ne : p ≠ q) (hJ : ∀ a ∈ R, J a = false) :
    (#R - 1) * (Psi H (join r p q) J - Psi H (join r p q) (update J p true)) ≤ 1 := by
  classical
  choose κ s e using fun g => gs_join (h.comp g) m J
  --> κ : Perm α → α → Set (α → Bool);  s : Perm α → α → Bool
  --> e : ∀ (g : Perm α) (J' : α → Bool), (∀ a ∉ R, J' a = J a) → ∀ p ∈ R, ∀ q ∈ R, p ≠ q → gs (fun x => H (x ∘ ⇑g)) (join r p q) J' = gs (fun x => H (x ∘ ⇑g)) r J + if κ g p = κ g q ∧ (s g p ^^ J' p) ≠ (s g q ^^ J' q) then 1 else 0
  have := expect_nonneg (s := univ) fun g _ => kernel_psd (κ g) (if s g · then 1 else -1) R
  --> this : 0 ≤ 𝔼 i, ∑ p ∈ R, ∑ q ∈ R, ((if s i p = true then 1 else -1) * if s i q = true then 1 else -1) * if κ i p = κ i q then 1 else 0
  simp only [expect_sum_comm] at this
  --> this : 0 ≤ ∑ x ∈ R, ∑ j ∈ R, 𝔼 i, ((if s i x = true then 1 else -1) * if s i j = true then 1 else -1) * if κ i x = κ i j then 1 else 0
  generalize hD : Psi H _ J - _ = D
  --> D : ℝ;  hD : Psi H (join r p q) J - Psi H (join r p q) (update J p true) = D  ⊢ (↑(#R) - 1) * D ≤ 1
  obtain ⟨a, ha, l⟩ := exists_le_of_sum_le ⟨p, hp⟩ (sum_const_zero.trans_le this)
  --> a : α;  ha : a ∈ R
  --> l : 0 ≤ ∑ j ∈ R, 𝔼 i, ((if s i a = true then 1 else -1) * if s i j = true then 1 else -1) * if κ i a = κ i j then 1 else 0
  rw [sum_congr rfl (g := fun b => (if a = b then 1 + D else 0) - D) fun b hb => ?_] at l
  --> l : 0 ≤ ∑ b ∈ R, ((if a = b then 1 + D else 0) - D)
  · simp [ha] at l; /-> l : ↑(#R) * D ≤ 1 + D -/ linarith
  --> b : α;  hb : b ∈ R
  --> ⊢ (𝔼 i, ((if s i a = true then 1 else -1) * if s i b = true then 1 else -1) * if κ i a = κ i b then 1 else 0) = (if a = b then 1 + D else 0) - D
  split_ifs with x
  --> x : a = b  ⊢ … = 1 + D - D
  · simp +contextual [x]
  --> x : ¬a = b
  --> ⊢ (𝔼 i, ((if s i a = true then 1 else -1) * if s i b = true then 1 else -1) * if κ i a = κ i b then 1 else 0) = 0 - D
  obtain ⟨g, u, v, w⟩ := m.move (c := J) ⟨⟨hp, hq, ne⟩, ha, hb, x⟩ (by simp [hJ, ha, hb, hp, hq])
  --> g : Perm α;  u : g a = p;  v : ∀ (x : α), J (g x) = J x;  w : (join r p q on ⇑g) = join r a b
  rw [← hD, ← Psi_on g v, ← Psi_on g (J := update J p true) (J' := update J a true) (by simp [← u, update_apply, v]), w, zero_sub, neg_sub,
    Psi, Psi, ← expect_sub_distrib]
  --> ⊢ … = 𝔼 i, (↑(gs H (join r a b on ⇑i) (update J a true ∘ ⇑i)) - ↑(gs H (join r a b on ⇑i) (J ∘ ⇑i)))
  refine expect_congr rfl fun g _ => ?_
  --> u : g✝ a = p;  v : ∀ (x : α), J (g✝ x) = J x;  w : (join r p q on ⇑g✝) = join r a b;  x✝ : g ∈ univ
  --> ⊢ (((if s g a = true then 1 else -1) * if s g b = true then 1 else -1) * if κ g a = κ g b then 1 else 0) = ↑(gs H (join r a b on ⇑g) (update J a true ∘ ⇑g)) - ↑(gs H (join r a b on ⇑g) (J ∘ ⇑g))
  rw [gs_comp, gs_comp, e g J (by simp) a ha b hb x, e g _ (fun c i => by simp [(ne_of_mem_of_not_mem ha i).symm]) a ha b hb x]
  --> ⊢ … = ↑(gs (fun x => H (x ∘ ⇑g)) r J + if κ g a = κ g b ∧ (s g a ^^ update J a true a) ≠ (s g b ^^ update J a true b) then 1 else 0) - ↑(gs (fun x => H (x ∘ ⇑g)) r J + if κ g a = κ g b ∧ (s g a ^^ J a) ≠ (s g b ^^ J b) then 1 else 0)
  cases s g a <;> cases s g b <;> simp [hJ, ha, hb, Ne.symm x, neg_ite]

end

variable {n : ℕ} {H : (Fin n × Bool → Bool) → ℕ}

lemma ferro_le (h : Lip1 H) {m} (l : m ≤ n) : 𝔼 g, (gx H 0 g (· ∈ (∅ : VS n)) : ℝ) ≤ fb H 0 + (n / (m + 1) + m) := by
  have a (Q : VS n) (x : ∀ i ∈ Q, m ≤ i) : Psi H (pat m) (sg (· ∈ (∅ : VS n))) ≤ Psi H (pat m) (sg (· ∈ Q)) + #Q / (m + 1) := by
    induction Q using Finset.induction with
    --> x : ∀ i ∈ ∅, m ≤ ↑i
    --> ⊢ Psi H (pat m) (sg fun x => decide (x ∈ ∅)) ≤ Psi H (pat m) (sg fun x => decide (x ∈ ∅)) + ↑(#∅) / (↑m + 1)
    | empty => simp
    | insert i Q hi ih =>
    --> i : Fin n;  hi : i ∉ Q
    --> ih : (∀ i ∈ Q, m ≤ ↑i) → Psi H (pat m) (sg fun x => decide (x ∈ ∅)) ≤ Psi H (pat m) (sg fun x => decide (x ∈ Q)) + ↑(#Q) / (↑m + 1)
    --> x : ∀ i_1 ∈ insert i Q, m ≤ ↑i_1
    --> ⊢ … ≤ Psi H (pat m) (sg fun x => decide (x ∈ insert i Q)) + ↑(#(insert i Q)) / (↑m + 1)
    rw [forall_mem_insert] at x
    --> x : m ≤ ↑i ∧ ∀ x ∈ Q, m ≤ ↑x
    obtain ⟨p1, q1, pq, s, e, ms⟩ := (mat_pat n m).cut (p := (i, true)) (q := (i, false)) ⟨x.1, rfl⟩
    --> p1 : (i, true) ∉ fre n m;  q1 : (i, false) ∉ fre n m;  pq : (i, true) ≠ (i, false)
    --> s : Fin n × Bool → Fin n × Bool → Prop;  e : pat m = join s (i, true) (i, false)
    --> ms : Mat s (insert (i, true) (insert (i, false) (fre n m)))
    have := ferro_step (J := sg (· ∈ Q)) h ms (by simp) (by simp) pq (by simp only [mem_insert, mem_fre, sg]; clear * - x hi; /-> ⊢ ∀ (a : Fin n × Bool), a = (i, true) ∨ a = (i, false) ∨ ↑a.1 < m → (a.2 && decide (a.1 ∈ Q)) = false -/ grind)
    --> this : (↑(#(insert (i, true) (insert (i, false) (fre n m)))) - 1) * (Psi H (join s (i, true) (i, false)) (sg fun x => decide (x ∈ Q)) - Psi H (join s (i, true) (i, false)) (update (sg fun x => decide (x ∈ Q)) (i, true) true)) ≤ 1
    rw [← e, show update (sg (· ∈ Q)) (i, true) true = sg (· ∈ insert i Q) by ext ⟨a, _ | _⟩ <;> simp [sg, update_apply],
      card_insert_of_notMem (by simp [x.1]), card_insert_of_notMem q1, card_fre, min_eq_right l,
      ← le_div_iff₀' (by simp; positivity)] at this
    --> this : Psi H (pat m) (sg fun x => decide (x ∈ Q)) - Psi H (pat m) (sg fun x => decide (x ∈ insert i Q)) ≤ 1 / (↑(m * 2 + 1 + 1) - 1)
    replace this := this.trans (by gcongr; norm_num; norm_cast; omega : _ ≤ 1 / (m + 1 : ℝ))
    --> this : … ≤ 1 / (↑m + 1)
    rw [card_insert_of_notMem hi, Nat.cast_succ]
    --> ⊢ … ≤ … + (↑(#Q) + 1) / (↑m + 1)
    linear_combination this + ih x.2
  have b (g j m) : gx H 0 g j ≤ gx H m g j + m := by
    induction m with
    --> l : m ≤ n
    --> a : ∀ (Q : Finset (Fin n)), (∀ i ∈ Q, m ≤ ↑i) → Psi H (pat m) (sg fun x => decide (x ∈ ∅)) ≤ Psi H (pat m) (sg fun x => decide (x ∈ Q)) + ↑(#Q) / (↑m + 1)
    --> ⊢ gx H 0 g j ≤ gx H 0 g j + 0
    | zero => rfl
    | succ m ih =>
      --> ih : gx H 0 g j ≤ gx H m g j + m  ⊢ gx H 0 g j ≤ gx H (m + 1) g j + (m + 1)
      obtain ⟨x, a, b⟩ := gx_eq H (m + 1) g j
      --> x : Fin n × Bool → Bool;  a : ∀ (i : Fin n), m + 1 ≤ ↑i → par g x i = j i;  b : H x = gx H (m + 1) g j
      suffices gx H m g j ≤ H x + 1 by omega
      by_cases l : m < n
      --> l : m < n
      exacts [gx_fix h ⟨m, l⟩ fun k _ _ => a k (by grind), Nat.le_succ_of_le (gx_le fun k _ => a k (by omega))]
  have e (j) : 𝔼 g, (gx H m g j : ℝ) = Psi H (pat m) (sg j) := Fintype.expect_bijective _ symm_bijective _ _ fun _ => rfl
  rw [fb_eq, expect_comm, ← sub_le_iff_le_add]
  --> ⊢ 𝔼 g, ↑(gx H 0 g fun x => decide (x ∈ ∅)) - (↑n / (↑m + 1) + ↑m) ≤ 𝔼 j, 𝔼 i, ↑(gx H 0 i j)
  refine le_expect univ_nonempty fun j _ => ?_
  --> j : Fin n → Bool;  x✝ : j ∈ univ
  --> ⊢ 𝔼 g, ↑(gx H 0 g fun x => decide (x ∈ ∅)) - (↑n / (↑m + 1) + ↑m) ≤ 𝔼 i, ↑(gx H 0 i j)
  grw [b _ (· ∈ (∅ : VS n)) m]; push_cast
  --> ⊢ 𝔼 i, (↑(gx H m i fun x => decide (x ∈ ∅)) + ↑m) - (↑n / (↑m + 1) + ↑m) ≤ 𝔼 i, ↑(gx H 0 i j)
  grw [expect_add_distrib, e, a {i | m ≤ i ∧ j i} (by grind), card_le_univ, Fintype.card_fin, Fintype.expect_const, add_assoc,
    add_sub_cancel_right, ← e]
  --> ⊢ 𝔼 g, ↑(gx H m g fun x => decide (x ∈ {i | m ≤ ↑i ∧ j i = true})) ≤ 𝔼 i, ↑(gx H 0 i j)
  gcongr with g
  --> g : Perm (Fin n × Bool);  a✝ : g ∈ univ
  --> ⊢ (gx H m g fun x => decide (x ∈ {i | m ≤ ↑i ∧ j i = true})) ≤ gx H 0 g j
  exact gs_mono (by simp +contextual [sat_pat])

def Fit (H : (Fin n × Bool → Bool) → ℕ) (f : Perm (Fin n)) (c : ℝ) : Prop := ∃ x, (∀ v, x (f v, true) = x (v, false)) ∧ H x ≤ c

def swp (s : Fin n → Bool) : Perm (Fin n × Bool) := Involutive.toPerm (fun a => (a.1, a.2 ^^ s a.1)) fun _ => by simp

lemma swp_apply (s : Fin n → Bool) (a) : swp s a = (a.1, a.2 ^^ s a.1) := rfl

def invs (f : Perm (Fin n)) : Finset (VS n) := {S | S.map f.toEmbedding = S}

lemma perm_prob (S T : VS n) : 𝔼 f : Perm (Fin n), (if S.map f.toEmbedding = T then (1 : ℝ) else 0) ≤ 1 / n.choose #S := by
  rcases ne_or_eq #S #T with e | e
  --> e : #S ≠ #T
  · rw [expect_eq_zero fun f _ => if_neg fun h => e (by simp [← h])]; /-> ⊢ 0 ≤ 1 / ↑(n.choose #S) -/ positivity
  --> e : #S = #T
  have := Nat.choose_pos (card_finset_fin_le S)
  --> this : 0 < n.choose #S
  have := card_nsmul_le_sum (powersetCard #S univ) (𝔼 f : Perm (Fin n), if S.map f.toEmbedding = · then (1 : ℝ) else 0)
    (𝔼 f : Perm (Fin n), if S.map f.toEmbedding = T then 1 else 0) fun U h => by
      --> U : Finset (Fin n);  h : U ∈ powersetCard (#S) univ
      --> ⊢ … ≤ 𝔼 f, if Finset.map (Equiv.toEmbedding f) S = U then 1 else 0
      obtain ⟨g, rfl⟩ := Perm.exists_map_finset_eq T U (by grind)
      --> g : Perm (Fin n);  h : Finset.map (Equiv.toEmbedding g) T ∈ powersetCard (#S) univ
      --> ⊢ … ≤ 𝔼 f, if Finset.map (Equiv.toEmbedding f) S = Finset.map (Equiv.toEmbedding g) T then 1 else 0
      refine le_of_eq (Fintype.expect_equiv (.mulLeft g) _ _ fun f => if_congr ?_ rfl rfl)
      --> f : Perm (Fin n)
      --> ⊢ … ↔ Finset.map (Equiv.toEmbedding ((Equiv.mulLeft g) f)) S = Finset.map (Equiv.toEmbedding g) T
      rw [← Finset.map_inj (f := g.toEmbedding), Finset.map_map]; /-> ⊢ Finset.map ((Equiv.toEmbedding f).trans (Equiv.toEmbedding g)) S = Finset.map (Equiv.toEmbedding g) T ↔ … -/ rfl
  --> this : (#(powersetCard (#S) univ) • 𝔼 f, if Finset.map (Equiv.toEmbedding f) S = T then 1 else 0) ≤ ∑ x ∈ powersetCard (#S) univ, 𝔼 f, if Finset.map (Equiv.toEmbedding f) S = x then 1 else 0
  rw [le_div_iff₀' (by positivity)]
  --> ⊢ (↑(n.choose #S) * 𝔼 f, if Finset.map (Equiv.toEmbedding f) S = T then 1 else 0) ≤ 1
  simpa [← expect_sum_comm] using this

lemma invs_mean : 𝔼 f : Perm (Fin n), (#(invs f) : ℝ) ≤ n + 1 := by
  simp only [invs, natCast_card_filter, expect_sum_comm]
  --> ⊢ (∑ j, 𝔼 i, if Finset.map (Equiv.toEmbedding i) j = j then 1 else 0) ≤ ↑n + 1
  grw [perm_prob, ← powerset_univ, sum_powerset_apply_card fun k => 1 / (n.choose k : ℝ)]
  --> ⊢ ∑ m ∈ range (#univ + 1), (#univ).choose m • (1 / ↑(n.choose m)) ≤ ↑n + 1
  simp only [nsmul_eq_mul, mul_one_div, card_fin]
  --> ⊢ ∑ x ∈ range (n + 1), ↑(n.choose x) / ↑(n.choose x) ≤ ↑n + 1
  grw [div_self_le_one]; /-> ⊢ ∑ x ∈ range (n + 1), 1 ≤ ↑n + 1 -/ simp

open Classical in
lemma card_unfit (sy : ∀ s x, H (x ∘ swp s) = H x) (c : ℝ) (K : ℕ) :
    #{f | #(invs f) ≤ K ∧ ¬Fit H f c} * (n ! * (2 ^ n * 2 ^ n)) ≤ K * #{g | c < gx H 0 g (· ∈ (∅ : VS n))} := by
  obtain ⟨Θ, e⟩ : ∃ Θ : Perm (Fin n) × Perm (Fin n) × (Fin n → Bool) × (Fin n → Bool) → Perm (Fin n × Bool), ∀ f ρ s t i b,
    Θ (f, ρ, s, t) (i, b) = swp s ((if b ^^ t i then f * ρ else ρ) i, b ^^ t i) :=
    ⟨fun (f, ρ, s, t) => swp s * prodCongrLeft (fun c : Bool => if c then f * ρ else ρ) * swp t, fun _ _ _ _ _ _ => rfl⟩
  have k (f ρ s t i b) : s (Θ (f, ρ, s, t) (i, b)).1 = (b ^^ t i ^^ (Θ (f, ρ, s, t) (i, b)).2) := by
    rw [e]; generalize (b ^^ t i) = c; /-> c : Bool  ⊢ s ((swp s) ((if c = true then f * ρ else ρ) i, c)).1 = (c ^^ ((swp s) ((if c = true then f * ρ else ρ) i, c)).2) -/ simp [swp_apply]
  refine le_trans (by simp [Fintype.card_perm]) (card_le_mul_card_image_of_maps_to (f := Θ)
    (s := ({f | #(invs f) ≤ K ∧ ¬Fit H f c} : Finset _) ×ˢ univ) (fun ⟨f, ρ, s, t⟩ h => ?_) K fun g _ => ?_)
  --> x✝ : Perm (Fin n) × Perm (Fin n) × (Fin n → Bool) × (Fin n → Bool);  f ρ : Perm (Fin n)
  --> s t : Fin n → Bool;  h : (f, ρ, s, t) ∈ {f | #(invs f) ≤ K ∧ ¬Fit H f c} ×ˢ univ
  --> ⊢ Θ (f, ρ, s, t) ∈ {g | c < ↑(gx H 0 g fun x => decide (x ∈ ∅))}
  · obtain ⟨x, a, b⟩ := gx_eq H 0 (Θ (f, ρ, s, t)) (· ∈ (∅ : VS n))
    --> x : Fin n × Bool → Bool;  a : ∀ (i : Fin n), 0 ≤ ↑i → par (Θ (f, ρ, s, t)) x i = decide (i ∈ ∅)
    --> b : H x = gx H 0 (Θ (f, ρ, s, t)) fun x => decide (x ∈ ∅)
    simp only [mem_product, mem_filter_univ] at h ⊢
    --> h : (#(invs f) ≤ K ∧ ¬Fit H f c) ∧ (ρ, s, t) ∈ univ
    --> ⊢ c < ↑(gx H 0 (Θ (f, ρ, s, t)) fun x => decide (x ∈ ∅))
    refine not_le.1 fun l => h.1.2 ⟨x ∘ swp s, ρ.surjective.forall.2 fun i => ?_, by rwa [sy, b]⟩
    --> l : ↑(gx H 0 (Θ (f, ρ, s, t)) fun x => decide (x ∈ ∅)) ≤ c;  i : Fin n
    --> ⊢ (x ∘ ⇑(swp s)) (f (ρ i), true) = (x ∘ ⇑(swp s)) (ρ i, false)
    have := a i
    --> this : 0 ≤ ↑i → par (Θ (f, ρ, s, t)) x i = decide (i ∈ ∅)
    cases u : t i <;> simp [par, e, u] at this <;> simp [this]
  --> g : Perm (Fin n × Bool);  x✝ : g ∈ {g | c < ↑(gx H 0 g fun x => decide (x ∈ ∅))}
  --> ⊢ #({a ∈ {f | #(invs f) ≤ K ∧ ¬Fit H f c} ×ˢ univ | Θ a = g}) ≤ K
  refine not_lt.1 fun l => ?_
  --> l : K < #({a ∈ {f | #(invs f) ≤ K ∧ ¬Fit H f c} ×ˢ univ | Θ a = g})  ⊢ False
  obtain ⟨⟨f, ρ, s, t⟩, h, rfl⟩ := filter_nonempty_iff.1 (card_pos.1 l.pos)
  --> f ρ : Perm (Fin n);  s t : Fin n → Bool;  h : (f, ρ, s, t) ∈ {f | #(invs f) ≤ K ∧ ¬Fit H f c} ×ˢ univ
  --> x✝ : Θ (f, ρ, s, t) ∈ {g | c < ↑(gx H 0 g fun x => decide (x ∈ ∅))}
  --> l : K < #({a ∈ {f | #(invs f) ≤ K ∧ ¬Fit H f c} ×ˢ univ | Θ a = Θ (f, ρ, s, t)})
  refine l.not_ge (le_trans (card_le_card_of_injOn (t := invs f) (fun z => {v | z.2.2.1 v = s v}) (fun ⟨f', ρ', s', t'⟩ h => ?_)
    fun ⟨f, ρ, a, t⟩ h ⟨f', ρ', a', t'⟩ h' x => ?_) (mem_filter.1 (mem_product.1 h).1).2.1)
  --> x✝ : Perm (Fin n) × Perm (Fin n) × (Fin n → Bool) × (Fin n → Bool);  f' ρ' : Perm (Fin n)
  --> s' t' : Fin n → Bool
  --> h : (f', ρ', s', t') ∈ ↑({a ∈ {f | #(invs f) ≤ K ∧ ¬Fit H f c} ×ˢ univ | Θ a = Θ (f, ρ, s, t)})
  --> ⊢ (fun z => {v | z.2.2.1 v = s v}) (f', ρ', s', t') ∈ ↑(invs f)
  · replace k := k f' ρ' s' t'
    --> k : ∀ (i : Fin n) (b : Bool), s' ((Θ (f', ρ', s', t')) (i, b)).1 = (b ^^ t' i ^^ ((Θ (f', ρ', s', t')) (i, b)).2)
    rw [(mem_filter.1 h).2] at k
    --> k : ∀ (i : Fin n) (b : Bool), s' ((Θ (f, ρ, s, t)) (i, b)).1 = (b ^^ t' i ^^ ((Θ (f, ρ, s, t)) (i, b)).2)
    refine (mem_filter_univ _).2 (ext ((f * ρ).surjective.forall.2 fun i => ?_))
    --> i : Fin n
    --> ⊢ (f * ρ) i ∈ Finset.map (Equiv.toEmbedding f) ((fun z => {v | z.2.2.1 v = s v}) (f', ρ', s', t')) ↔ (f * ρ) i ∈ …
    have a := k i (t i); have b := k i (!t i)
    --> a : s' ((Θ (f, ρ, s, t)) (i, t i)).1 = (t i ^^ t' i ^^ ((Θ (f, ρ, s, t)) (i, t i)).2)
    --> b : s' ((Θ (f, ρ, s, t)) (i, !t i)).1 = (!t i ^^ t' i ^^ ((Θ (f, ρ, s, t)) (i, !t i)).2)
    simp [e, swp_apply] at a b
    --> a : s' (ρ i) = (t i != (t' i != s (ρ i)));  b : s' (f (ρ i)) = (t i != (t' i != s (f (ρ i))))
    simp [a, b]; /-> ⊢ (t i != (t' i != s (ρ i))) = s (ρ i) ↔ (t i != (t' i != s (f (ρ i)))) = s (f (ρ i)) -/ cases t i <;> cases t' i <;> simp
  --> h✝ : (f✝, ρ✝, s, t✝) ∈ {f | #(invs f) ≤ K ∧ ¬Fit H f c} ×ˢ univ
  --> x✝² : Θ (f✝, ρ✝, s, t✝) ∈ {g | c < ↑(gx H 0 g fun x => decide (x ∈ ∅))}
  --> l : K < #({a ∈ {f | #(invs f) ≤ K ∧ ¬Fit H f c} ×ˢ univ | Θ a = Θ (f✝, ρ✝, s, t✝)})
  --> x✝¹ x✝ : Perm (Fin n) × Perm (Fin n) × (Fin n → Bool) × (Fin n → Bool);  a : Fin n → Bool
  --> h : (f, ρ, a, t) ∈ ↑({a ∈ {f | #(invs f) ≤ K ∧ ¬Fit H f c} ×ˢ univ | Θ a = Θ (f✝, ρ✝, s, t✝)})
  --> f' ρ' : Perm (Fin n);  a' t' : Fin n → Bool
  --> h' : (f', ρ', a', t') ∈ ↑({a ∈ {f | #(invs f) ≤ K ∧ ¬Fit H f c} ×ˢ univ | Θ a = Θ (f✝, ρ✝, s, t✝)})
  --> x : (fun z => {v | z.2.2.1 v = s v}) (f, ρ, a, t) = (fun z => {v | z.2.2.1 v = s v}) (f', ρ', a', t')
  --> ⊢ (f, ρ, a, t) = (f', ρ', a', t')
  obtain rfl : a = a' := funext fun v => by have := Finset.ext_iff.1 x v; /-> v : Fin n;  this : v ∈ (fun z => {v | z.2.2.1 v = s v}) (f, ρ, a, t) ↔ v ∈ (fun z => {v | z.2.2.1 v = s v}) (f', ρ', a', t')  ⊢ a v = a' v -/ cases u : s v <;> simpa [u] using this
  --> ⊢ (f, ρ, a, t) = (f', ρ', a, t')
  replace h := (mem_filter.1 h).2.trans (mem_filter.1 h').2.symm
  --> h : Θ (f, ρ, a, t) = Θ (f', ρ', a, t')
  obtain rfl : t = t' := funext fun i => by simpa [h, k] using (k f ρ a t i false).symm
  --> ⊢ (f, ρ, a, t) = (f', ρ', a, t)
  have u (i b) := congrArg (· (i, b ^^ t i)) h
  --> u : ∀ (i : Fin n) (b : Bool), (Θ (f, ρ, a, t)) (i, b ^^ t i) = (Θ (f', ρ', a, t)) (i, b ^^ t i)
  simp [e, forall_and] at u
  --> u : (∀ (x : Fin n), ρ x = ρ' x) ∧ ∀ (x : Fin n), f (ρ x) = f' (ρ' x)
  obtain rfl : ρ = ρ' := Equiv.ext u.1
  --> ⊢ (f, ρ, a, t) = (f', ρ, a, t)
  rw [Equiv.ext (ρ.surjective.forall.2 u.2)]

open Classical in
lemma unfit_le (h : Lip1 H) (sy : ∀ s x, H (x ∘ swp s) = H x) {c t : ℝ} {K : ℕ} (hK : 0 < K) (ht : 0 < t)
    (l : 𝔼 g, (gx H 0 g (· ∈ (∅ : VS n)) : ℝ) + t ≤ c) :
    𝔼 f, (if Fit H f c then 0 else 1 : ℝ) ≤ (n + 1) / K + K * (2 * n / t ^ 2) / √(2 * n + 1) := by
  have a (f) : (if Fit H f c then 0 else 1 : ℝ) ≤ #(invs f) / K + if #(invs f) ≤ K ∧ ¬Fit H f c then 1 else 0 := by
    by_cases x : Fit H f c
    --> x : Fit H f c
    · rw [if_pos x]; /-> ⊢ 0 ≤ ↑(#(invs f)) / ↑K + if #(invs f) ≤ K ∧ ¬Fit H f c then 1 else 0 -/ positivity
    --> x : ¬Fit H f c
    rcases le_or_gt #(invs f) K with y | y
    --> y : #(invs f) ≤ K
    · simp [x, y]; /-> ⊢ 0 ≤ ↑(#(invs f)) / ↑K -/ positivity
    --> y : K < #(invs f)
    · simp [x, y.not_ge, one_le_div, hK, y.le]
  have b := card_unfit sy c K
  --> b : #{f | #(invs f) ≤ K ∧ ¬Fit H f c} * (n ! * (2 ^ n * 2 ^ n)) ≤ K * #{g | c < ↑(gx H 0 g fun x => decide (x ∈ ∅))}
  generalize (fun i => decide (i ∈ (∅ : VS n))) = j at b l
  --> j : Fin n → Bool
  --> b : #{f | #(invs f) ≤ K ∧ ¬Fit H f c} * (n ! * (2 ^ n * 2 ^ n)) ≤ K * #{g | c < ↑(gx H 0 g j)}
  --> l : 𝔼 g, ↑(gx H 0 g j) + t ≤ c
  have v := poincare_perm (f := fun g => gx H 0 g j) (w := 2) (fun g p q => by
    --> g : Perm (Fin n × Bool);  p q : Fin n × Bool
    --> ⊢ |↑(gx H 0 (g * Equiv.swap p q) j) - ↑(gx H 0 g j)| ≤ 2 g
    have x := gx_near h 0 g j p q; have y := gx_near h 0 (g * Equiv.swap p q) j p q
    --> x : gx H 0 (g * Equiv.swap p q) j ≤ gx H 0 g j + 2
    --> y : gx H 0 (g * Equiv.swap p q * Equiv.swap p q) j ≤ gx H 0 (g * Equiv.swap p q) j + 2
    rify at x y; simp at y; simp [abs_le, x, y, add_comm]) (𝔼 g, (gx H 0 g j : ℝ))
  --> v : 𝔼 z, (𝔼 g, ↑(gx H 0 g j) - ↑(gx H 0 z j)) ^ 2 ≤ (𝔼 g, ↑(gx H 0 g j) - 𝔼 z, ↑(gx H 0 z j)) ^ 2 + ↑(Fintype.card (Fin n × Bool)) / 4 * 𝔼 z, 2 z ^ 2
  generalize 𝔼 g, (gx H 0 g j : ℝ) = μ at v l
  --> μ : ℝ
  --> v : 𝔼 z, (μ - ↑(gx H 0 z j)) ^ 2 ≤ (μ - μ) ^ 2 + ↑(Fintype.card (Fin n × Bool)) / 4 * 𝔼 z, 2 z ^ 2
  --> l : μ + t ≤ c
  grw [← (by intro g; split_ifs; exacts [by nlinarith, by simp [sq_nonneg]] :
    ∀ g, (if c < gx H 0 g j then 1 else 0) * t ^ 2 ≤ (μ - gx H 0 g j) ^ 2), ← expect_mul, ← le_div_iff₀ (by positivity),
    expect_eq_sum_div_card, sum_boole, div_le_iff₀ (by positivity)] at v
  --> v : ↑(#{x | c < ↑(gx H 0 x j)}) ≤ ((μ - μ) ^ 2 + …) / t ^ 2 * ↑(#univ)
  rw [← Nat.cast_le (α := ℝ)] at b; push_cast at b
  --> b : ↑(#{f | #(invs f) ≤ K ∧ ¬Fit H f c}) * (↑n ! * (2 ^ n * 2 ^ n)) ≤ ↑K * ↑(#{g | c < ↑(gx H 0 g j)})
  grw [a, expect_add_distrib, ← expect_div, invs_mean, add_le_add_iff_left, expect_eq_sum_div_card, sum_boole,
    (le_div_iff₀ (by positivity)).2 b, v]
  --> ⊢ ↑K * (((μ - μ) ^ 2 + ↑(Fintype.card (Fin n × Bool)) / 4 * 𝔼 z, 2 z ^ 2) / t ^ 2 * ↑(#univ)) / (↑n ! * (2 ^ n * 2 ^ n)) / ↑(#univ) ≤ …
  have : (n * 2)! * √(2 * n + 1) ≤ (n ! * 2 ^ n) ^ 2 := le_of_sq_le_sq (by
    --> ⊢ (↑(n * 2)! * √(2 * ↑n + 1)) ^ 2 ≤ ((↑n ! * 2 ^ n) ^ 2) ^ 2
    rw [mul_pow, Real.sq_sqrt (by positivity)]; norm_cast; clear * -; clear! H
    --> ⊢ (n * 2)! ^ 2 * (2 * n + 1) ≤ ((n ! * 2 ^ n) ^ 2) ^ 2
    induction n with
    --> ⊢ (0 * 2)! ^ 2 * (2 * 0 + 1) ≤ ((0! * 2 ^ 0) ^ 2) ^ 2
    | zero => rfl
    | succ n ih =>
      --> ih : (n * 2)! ^ 2 * (2 * n + 1) ≤ ((n ! * 2 ^ n) ^ 2) ^ 2
      --> ⊢ ((n + 1) * 2)! ^ 2 * (2 * (n + 1) + 1) ≤ (((n + 1)! * 2 ^ (n + 1)) ^ 2) ^ 2
      rw [(by rw [Nat.factorial_succ]; ring : (((n + 1)! * 2 ^ (n + 1)) ^ 2) ^ 2 = ((n ! * 2 ^ n) ^ 2) ^ 2 * (2 * n + 2) ^ 4)]
      --> ⊢ ((n + 1) * 2)! ^ 2 * (2 * (n + 1) + 1) ≤ ((n ! * 2 ^ n) ^ 2) ^ 2 * (2 * n + 2) ^ 4
      grw [← ih, add_one_mul, Nat.factorial_succ, Nat.factorial_succ]
      --> ⊢ ((n * 2 + 1 + 1) * ((n * 2 + 1) * (n * 2)!)) ^ 2 * (2 * (n + 1) + 1) ≤ (n * 2)! ^ 2 * (2 * n + 1) * (2 * n + 2) ^ 4
      exact Nat.le.intro (k := (n * 2)! ^ 2 * (2 * n + 1) * (2 * n + 2) ^ 2) (by ring)) (by positivity)
  simp only [card_univ, Fintype.card_perm, Fintype.card_prod, Fintype.card_fin, Fintype.card_bool, sub_self, Pi.ofNat_apply, Fintype.expect_const]
  --> ⊢ ↑K * ((0 ^ 2 + ↑(n * 2) / 4 * 2 ^ 2) / t ^ 2 * ↑(n * 2)!) / (↑n ! * (2 ^ n * 2 ^ n)) / ↑n ! ≤ …
  grw [(le_div_iff₀ (by positivity)).2 this]
  --> ⊢ ↑K * (… * ((↑n ! * 2 ^ n) ^ 2 / √(2 * ↑n + 1))) / (↑n ! * (2 ^ n * 2 ^ n)) / ↑n ! ≤ …
  apply le_of_eq; push_cast; field_simp; /-> ⊢ 0 ^ 2 * 4 + ↑n * 2 ^ 3 = ↑n * 2 * 4 -/ ring

/-- With high probability. -/
def Whp : Filter (Σ n, Problem.RegularGraph n) := comk (fun s => ∀ ε > 0, ∀ᶠ n in atTop, Pr (⟨n, ·⟩ ∈ s) ≤ ε)
  (fun ε h => by simp [Pr, h.le])
  (fun _ h _ s ε e => (h ε e).mono fun _ => le_trans (by unfold Pr; /-> ⊢ ↑(#{π | (fun x => ⟨x✝, x⟩ ∈ x✝¹) π}) / ↑(Fintype.card (Problem.RegularGraph x✝)) ≤ ↑(#{π | (fun x => ⟨x✝, x⟩ ∈ x✝²) π}) / ↑(Fintype.card (Problem.RegularGraph x✝)) -/ gcongr))
  fun _ h _ i ε e => by
    --> ⊢ ∀ᶠ (n : ℕ) in atTop, (Pr fun x => ⟨n, x⟩ ∈ x✝¹ ∪ x✝) ≤ ε
    filter_upwards [h _ (half_pos e), i _ (half_pos e)] with n h i
    --> H : (Fin n✝ × Bool → Bool) → ℕ;  h : (Pr fun x => ⟨n, x⟩ ∈ x✝¹) ≤ ε / 2
    --> i : (Pr fun x => ⟨n, x⟩ ∈ x✝) ≤ ε / 2
    refine le_trans ?_ ((add_le_add h i).trans (add_halves ε).le)
    --> ⊢ (Pr fun x => ⟨n, x⟩ ∈ x✝¹ ∪ x✝) ≤ (Pr fun x => ⟨n, x⟩ ∈ x✝¹) + Pr fun x => ⟨n, x⟩ ∈ x✝
    unfold Pr; rw [← add_div]; gcongr; norm_cast
    --> ⊢ #{π | (fun x => ⟨n, x⟩ ∈ x✝¹ ∪ x✝) π} ≤ #{π | (fun x => ⟨n, x⟩ ∈ x✝¹) π} + #{π | (fun x => ⟨n, x⟩ ∈ x✝) π}
    exact le_trans (card_le_card fun x => by simp) (card_union_le _ _)

lemma Rare.whp {Q} (h : Rare Q) : ∀ᶠ x in Whp, ¬Q x.1 (ofPerm x.2) := compl_mem_comk.2 h

lemma whp_markov {Q : (Σ n, Problem.RegularGraph n) → Prop} (h : ∀ ε > (0 : ℝ), ∀ᶠ n in atTop, ∃ F : Perm (Fin n) → Perm (Fin n) → ℝ,
    (∀ f g, 0 ≤ F f g) ∧ (∀ f g, F f g < 1 → Q ⟨n, f, g⟩) ∧ 𝔼 f, 𝔼 g, F f g ≤ ε) : ∀ᶠ x in Whp, Q x := by
  refine mem_comk.2 fun ε e => (h ε e).mono fun n ⟨F, a, b, c⟩ => le_trans ?_ c
  --> ε : ℝ;  e : ε > 0;  n : ℕ
  --> x✝ : ∃ F, (∀ (f g : Perm (Fin n)), 0 ≤ F f g) ∧ (∀ (f g : Perm (Fin n)), F f g < 1 → Q ⟨n, (f, g)⟩) ∧ 𝔼 f, 𝔼 g, F f g ≤ ε
  --> F : Perm (Fin n) → Perm (Fin n) → ℝ;  a : ∀ (f g : Perm (Fin n)), 0 ≤ F f g
  --> b : ∀ (f g : Perm (Fin n)), F f g < 1 → Q ⟨n, (f, g)⟩;  c : 𝔼 f, 𝔼 g, F f g ≤ ε
  --> ⊢ (Pr fun x => ⟨n, x⟩ ∈ {x | (fun x => Q x) x}ᶜ) ≤ 𝔼 f, 𝔼 g, F f g
  rw [Pr, natCast_card_filter, ← Fintype.expect_eq_sum_div_card, ← univ_product_univ, expect_product]
  --> ⊢ (𝔼 i, 𝔼 j, if ⟨n, (i, j)⟩ ∈ {x | (fun x => Q x) x}ᶜ then 1 else 0) ≤ 𝔼 f, 𝔼 g, F f g
  gcongr with f _ g; split_ifs with x
  --> f : Perm (Fin n);  a✝¹ : f ∈ univ;  g : Perm (Fin n);  a✝ : g ∈ univ
  --> x : ⟨n, (f, g)⟩ ∈ {x | (fun x => Q x) x}ᶜ  ⊢ 1 ≤ F f g
  exacts [not_lt.1 (mt (b f g) x), a f g]

lemma whp_n {Q : ℕ → Prop} (h : ∀ᶠ n in atTop, Q n) : ∀ᶠ x in Whp, Q x.1 :=
  whp_markov fun _ e => h.mono fun _ h => ⟨0, by simp [h, e.le]⟩

lemma upper_of_whp {b : ℝ} (hb : 0 ≤ b) (h : ∀ᶠ x in Whp, Problem.smallest x.2 ≤ x.1 * b) : Upper b := by
  refine le_of_forall_pos_le_add fun ε e => limsup_le_of_le (isCoboundedUnder_le_of_le _ fun n => (mean_mem n).1) ?_
  --> ε : ℝ;  e : 0 < ε  ⊢ ∀ᶠ (n : ℕ) in atTop, Problem.meanSmallest n / ↑n ≤ b + ε
  filter_upwards [mem_comk.1 h ε e, eventually_gt_atTop 0] with n h hn
  --> n : ℕ;  h : (Pr fun x => ⟨n, x⟩ ∈ {x | ↑(Problem.smallest x.snd) ≤ ↑x.fst * b}ᶜ) ≤ ε;  hn : 0 < n
  grw [div_le_iff₀' (by positivity), mul_add, ← h]
  --> ⊢ Problem.meanSmallest n ≤ ↑n * b + ↑n * Pr fun x => ⟨n, x⟩ ∈ {x | ↑(Problem.smallest x.snd) ≤ ↑x.fst * b}ᶜ
  exact expect_le_of_Pr (fun ω => by grw [smallest_le_n, ← hb]; simp) fun _ => of_not_not

theorem whp_fit {H : ∀ n, (Fin n × Bool → Bool) → ℕ} (h : ∀ n, Lip1 (H n)) (sy : ∀ n s x, H n (x ∘ swp s) = H n x) {b d C : ℝ}
    (d0 : 0 < d) (l : ∀ n, fb (H n) 0 ≤ n * b + C) : ∀ᶠ x in Whp, ∃ ρ : Perm (Fin x.1),
    (∀ v, (ρ (x.2.1 v)).1 ≤ ρ v + 1) ∧ Fit (H x.1) (ρ * x.2.2 * ρ⁻¹) (x.1 * (b + d)) := by
  classical
  have this (n) (f : Perm (Fin n)) (k) : ∃ ρ : Perm (Fin n), ∀ v, (ρ v).1 < k → (ρ (f v)).1 ≤ ρ v + 1 := by
    induction k with
    --> ⊢ ∃ ρ, ∀ (v : Fin n), ↑(ρ v) < 0 → ↑(ρ (f v)) ≤ ↑(ρ v) + 1
    | zero => simp
    | succ k ih =>
      --> ih : ∃ ρ, ∀ (v : Fin n), ↑(ρ v) < k → ↑(ρ (f v)) ≤ ↑(ρ v) + 1
      --> ⊢ ∃ ρ, ∀ (v : Fin n), ↑(ρ v) < k + 1 → ↑(ρ (f v)) ≤ ↑(ρ v) + 1
      obtain ⟨ρ, a⟩ := ih
      --> ρ : Perm (Fin n);  a : ∀ (v : Fin n), ↑(ρ v) < k → ↑(ρ (f v)) ≤ ↑(ρ v) + 1
      by_contra! c
      --> c : ∀ (ρ : Perm (Fin n)), ∃ v, ↑(ρ v) < k + 1 ∧ ↑(ρ v) + 1 < ↑(ρ (f v))  ⊢ False
      obtain ⟨v, x, y⟩ := c ρ
      --> v : Fin n;  x : ↑(ρ v) < k + 1;  y : ↑(ρ v) + 1 < ↑(ρ (f v))
      obtain ⟨u, z⟩ := c (Equiv.swap (ρ (f v)) ⟨ρ v + 1, by omega⟩ * ρ)
      --> u : Fin n
      --> z : ↑((Equiv.swap (ρ (f v)) ⟨↑(ρ v) + 1, ⋯⟩ * ρ) u) < k + 1 ∧ ↑((Equiv.swap (ρ (f v)) ⟨↑(ρ v) + 1, ⋯⟩ * ρ) u) + 1 < ↑((Equiv.swap (ρ (f v)) ⟨↑(ρ v) + 1, ⋯⟩ * ρ) (f u))
      have := a u; have := a v; have := @Equiv.injective _ _ ρ u v
      --> this✝¹ : ↑(ρ u) < k → ↑(ρ (f u)) ≤ ↑(ρ u) + 1;  this✝ : ↑(ρ v) < k → ↑(ρ (f v)) ≤ ↑(ρ v) + 1
      --> this : ρ u = ρ v → u = v
      simp only [Perm.mul_apply, swap_apply_def] at z
      --> z : ↑(if ρ u = ρ (f v) then ⟨↑(ρ v) + 1, ⋯⟩ else if ρ u = ⟨↑(ρ v) + 1, ⋯⟩ then ρ (f v) else ρ u) < k + 1 ∧ ↑(if ρ u = ρ (f v) then ⟨↑(ρ v) + 1, ⋯⟩ else if ρ u = ⟨↑(ρ v) + 1, ⋯⟩ then ρ (f v) else ρ u) + 1 < ↑(if ρ (f u) = ρ (f v) then ⟨↑(ρ v) + 1, ⋯⟩ else if ρ (f u) = ⟨↑(ρ v) + 1, ⋯⟩ then ρ (f v) else ρ (f u))
      clear a c h sy l; grind
  choose ρ hρ using this
  --> ρ : (n : ℕ) → Perm (Fin n) → ℕ → Perm (Fin n)
  --> hρ : ∀ (n : ℕ) (f : Perm (Fin n)) (k : ℕ) (v : Fin n), ↑((ρ n f k) v) < k → ↑((ρ n f k) (f v)) ≤ ↑((ρ n f k) v) + 1
  refine whp_markov fun ε e => ?_
  --> ε : ℝ;  e : ε > 0
  --> ⊢ ∀ᶠ (n : ℕ) in atTop, ∃ F, (∀ (f g : Perm (Fin n)), 0 ≤ F f g) ∧ (∀ (f g : Perm (Fin n)), F f g < 1 → ∃ ρ, (∀ (v : Fin ⟨n, (f, g)⟩.fst), ↑(ρ (⟨n, (f, g)⟩.snd.1 v)) ≤ ↑(ρ v) + 1) ∧ Fit (H ⟨n, (f, g)⟩.fst) (ρ * ⟨n, (f, g)⟩.snd.2 * ρ⁻¹) (↑⟨n, (f, g)⟩.fst * (b + d))) ∧ 𝔼 f, 𝔼 g, F f g ≤ ε
  obtain ⟨m, hm⟩ := (ev_le_mul 4 d0).exists
  --> m : ℕ;  hm : 4 ≤ ↑m * d
  obtain ⟨K, K0, hK⟩ := ((eventually_gt_atTop 0).and (ev_le_mul 4 e)).exists
  --> K : ℕ;  K0 : 0 < K;  hK : 4 ≤ ↑K * ε
  filter_upwards [eventually_gt_atTop m, ev_le_mul (4 * (C + m)) d0, ev_le_mul ((16 * K / d ^ 2 / ε) ^ 2) two_pos] with n n1 n2 n3
  --> n : ℕ;  n1 : m < n;  n2 : 4 * (C + ↑m) ≤ ↑n * d;  n3 : (16 * ↑K / d ^ 2 / ε) ^ 2 ≤ ↑n * 2
  --> ⊢ ∃ F, (∀ (f g : Perm (Fin n)), 0 ≤ F f g) ∧ (∀ (f g : Perm (Fin n)), F f g < 1 → ∃ ρ, (∀ (v : Fin n), ↑(ρ (f v)) ≤ ↑(ρ v) + 1) ∧ Fit (H n) (ρ * g * ρ⁻¹) (↑n * (b + d))) ∧ 𝔼 f, 𝔼 g, F f g ≤ ε
  have n0 := n1.pos
  --> n0 : 0 < n
  refine ⟨fun f g => if Fit (H n) (ρ n f n * g * (ρ n f n)⁻¹) (n * (b + d)) then 0 else 1, fun _ _ => by positivity,
    fun f g x => ⟨_, fun v => hρ n f n v (by simp), by_contra fun y => by simp [y] at x⟩, expect_le univ_nonempty fun f _ => ?_⟩
  --> f : Perm (Fin n);  x✝ : f ∈ univ
  --> ⊢ 𝔼 g, (fun f g => if Fit (H n) (ρ n f n * g * (ρ n f n)⁻¹) (↑n * (b + d)) then 0 else 1) f g ≤ ε
  refine (Fintype.expect_equiv (MulAut.conj (ρ n f n)).toEquiv _ _ fun _ => by rfl).trans_le
    ((unfit_le (c := n * (b + d)) (K := K * n) (t := n * d / 2) (h n) (sy n) (by positivity) (by positivity) ?_).trans ?_)
  --> ⊢ 𝔼 g, ↑(gx (H n) 0 g fun x => decide (x ∈ ∅)) + ↑n * d / 2 ≤ ↑n * (b + d)
  · have : n / (m + 1) ≤ n * d / 4 := by field_simp; /-> ⊢ 4 ≤ (↑m + 1) * d -/ linarith
    linarith [ferro_le (h n) n1.le, l n]
  --> ⊢ (↑n + 1) / ↑(K * n) + ↑(K * n) * (2 * ↑n / (↑n * d / 2) ^ 2) / √(2 * ↑n + 1) ≤ ε
  grw [← Real.le_sqrt_of_sq_le (by linear_combination n3 : (16 * K / d ^ 2 / ε) ^ 2 ≤ _), Nat.one_le_cast.2 n0]
  --> ⊢ (↑n + ↑n) / ↑(K * n) + ↑(K * n) * (2 * ↑n / (↑n * d / 2) ^ 2) / (16 * ↑K / d ^ 2 / ε) ≤ ε
  push_cast; field_simp; /-> ⊢ (1 + 1) * 16 + ↑K * 2 ^ 3 * ε ≤ ↑K * 16 * ε -/ linarith

def stay (f : Perm (Fin n)) (X : VS n) : VS n := {v ∈ X | f v ∈ X}

lemma deg_perms (ω : Problem.RegularGraph n) (X v) : (ofPerm ω).deg X v = (if ω.1 v ∈ X then 1 else 0) +
    (if ω.1.symm v ∈ X then 1 else 0) + (if ω.2 v ∈ X then 1 else 0) + if ω.2.symm v ∈ X then 1 else 0 := by
  rw [deg_ofPerm, card_filter, Fin.sum_univ_four]; /-> ⊢ ((((if Problem.neighbour ω v 0 ∈ X then 1 else 0) + if Problem.neighbour ω v 1 ∈ X then 1 else 0) + if Problem.neighbour ω v 2 ∈ X then 1 else 0) + if Problem.neighbour ω v 3 ∈ X then 1 else 0) = … -/ rfl

lemma cut_perms (ω : Problem.RegularGraph n) (X) : (ofPerm ω).cut X + 2 * (#(stay ω.1 X) + #(stay ω.2 X)) = 4 * #X := by
  have e (f : Perm (Fin n)) : #{v ∈ X | f.symm v ∈ X} = #(stay f X) := card_equiv f.symm (by simp [stay, and_comm])
  simp only [← (ofPerm ω).sum_deg_self, deg_perms, sum_add_distrib, ← card_filter, e, stay]; /-> ⊢ (ofPerm ω).cut X + 2 * (#({v ∈ X | ω.1 v ∈ X}) + #({v ∈ X | ω.2 v ∈ X})) = #({v ∈ X | ω.1 v ∈ X}) + #({v ∈ X | ω.1 v ∈ X}) + #({v ∈ X | ω.2 v ∈ X}) + #({v ∈ X | ω.2 v ∈ X}) + (ofPerm ω).cut X -/ ring

theorem whp_weights {d : ℝ} (d0 : 0 < d) : ∀ᶠ x in Whp, ∃ μ : Fin x.1 → ℝ, (∀ v, 0 ≤ μ v) ∧
    (∀ X, (ofPerm x.2).Dense X → 1 ≤ ∑ v ∈ X, μ v) ∧ ∑ v, μ v ≤ x.1 * (2 * d) := by
  obtain ⟨L, hL⟩ := (ev_le_mul 1 d0).exists
  --> L : ℕ;  hL : 1 ≤ ↑L * d
  refine whp_markov fun ε e => ?_
  --> ε : ℝ;  e : ε > 0
  --> ⊢ ∀ᶠ (n : ℕ) in atTop, ∃ F, (∀ (f g : Perm (Fin n)), 0 ≤ F f g) ∧ (∀ (f g : Perm (Fin n)), F f g < 1 → ∃ μ, (∀ (v : Fin ⟨n, (f, g)⟩.fst), 0 ≤ μ v) ∧ (∀ (X : Finset (Fin ⟨n, (f, g)⟩.fst)), (ofPerm ⟨n, (f, g)⟩.snd).Dense X → 1 ≤ ∑ v ∈ X, μ v) ∧ ∑ v, μ v ≤ ↑⟨n, (f, g)⟩.fst * (2 * d)) ∧ 𝔼 f, 𝔼 g, F f g ≤ ε
  filter_upwards [eventually_gt_atTop 0, ev_le_mul (∑ k ∈ range L, k * (2 ^ k * 2 ^ k) ^ 2) (mul_pos d0 e)] with n n0 n1
  --> n : ℕ;  n0 : 0 < n;  n1 : ∑ k ∈ range L, ↑k * (2 ^ k * 2 ^ k) ^ 2 ≤ ↑n * (d * ε)
  --> ⊢ ∃ F, (∀ (f g : Perm (Fin n)), 0 ≤ F f g) ∧ (∀ (f g : Perm (Fin n)), F f g < 1 → ∃ μ, (∀ (v : Fin n), 0 ≤ μ v) ∧ (∀ (X : Finset (Fin n)), (ofPerm (f, g)).Dense X → 1 ≤ ∑ v ∈ X, μ v) ∧ ∑ v, μ v ≤ ↑n * (2 * d)) ∧ 𝔼 f, 𝔼 g, F f g ≤ ε
  let c (f) (X : VS n) : ℝ := n.choose #(stay f X)
  let μ (f g v) := ∑ k ∈ range L, ∑ X ∈ powersetCard k univ, if v ∈ X then c f X * c g X / n.choose k else 0
  refine ⟨fun f g => (∑ v, μ f g v) / (n * d), fun _ _ => by positivity, fun f g x => ⟨(d + μ f g ·), fun _ => by positivity,
    fun X ⟨⟨v, i⟩, l⟩ => ?_, by rw [div_lt_one (by positivity)] at x; simp [sum_add_distrib]; linarith⟩, ?_⟩
  --> f g : Perm (Fin n);  x : (fun f g => (∑ v, μ f g v) / (↑n * d)) f g < 1;  X : Finset (Fin n)
  --> x✝ : (ofPerm (f, g)).Dense X;  v : Fin n;  i : v ∈ X;  l : (ofPerm (f, g)).cut X ≤ 2 * #X
  --> ⊢ 1 ≤ ∑ v ∈ X, (fun x => d + μ f g x) v
  · rw [sum_add_distrib, sum_const, nsmul_eq_mul]
    --> ⊢ 1 ≤ ↑(#X) * d + ∑ x ∈ X, μ f g x
    rcases le_or_gt L #X with k | k
    --> k : L ≤ #X
    · exact le_add_of_le_of_nonneg (by grw [hL, k]) (by positivity)
    --> k : #X < L
    have s {α : Type} {s : Finset α} {f : α → ℝ} {a} (h : a ∈ s) (i : ∀ a ∈ s, 0 ≤ f a) (j : 1 ≤ f a) := j.trans (single_le_sum i h)
    --> s : ∀ {α : Type} {s : Finset α} {f : α → ℝ} {a : α}, a ∈ s → (∀ a ∈ s, 0 ≤ f a) → 1 ≤ f a → 1 ≤ ∑ x ∈ s, f x
    refine le_add_of_nonneg_of_le (by positivity) (s i (fun _ _ => by positivity) (s (mem_range.2 k) (fun _ _ => by positivity)
      (s (mem_powersetCard_univ.2 rfl) (fun _ _ => by positivity) ?_)))
    --> ⊢ 1 ≤ if v ∈ X then c f X * c g X / ↑(n.choose #X) else 0
    have x : #X ≤ n := card_finset_fin_le X
    have y (f) : #(stay f X) ≤ #X := card_filter_le _ _
    have z := cut_perms (f, g) X
    --> z : (ofPerm (f, g)).cut X + 2 * (#(stay (f, g).1 X) + #(stay (f, g).2 X)) = 4 * #X
    have := y f; have := y g
    --> this✝ : #(stay f X) ≤ #X;  this : #(stay g X) ≤ #X
    dsimp only at *
    --> x✝¹ : (∑ v, μ f g v) / (↑n * d) < 1
    --> z : (ofPerm (f, g)).cut X + 2 * (#(stay f X) + #(stay g X)) = 4 * #X
    rw [if_pos i, one_le_div (mod_cast Nat.choose_pos x)]; unfold c; norm_cast
    --> ⊢ n.choose #X ≤ n.choose #(stay f X) * n.choose #(stay g X)
    grw [Nat.le_mul_of_pos_right (n.choose #X) (Nat.choose_pos (y f)), Nat.choose_mul (y f)]
    --> ⊢ n.choose #(stay f X) * (n - #(stay f X)).choose (#X - #(stay f X)) ≤ …
    gcongr _ * ?_
    --> ⊢ (n - #(stay f X)).choose (#X - #(stay f X)) ≤ n.choose #(stay g X)
    grw [Nat.choose_symm_of_eq_add (b := n - #X) (by omega), Nat.choose_le_choose (b := n - #X + #(stay g X)) (n - #X) (by omega),
      Nat.choose_symm_add]
    --> ⊢ (n - #X + #(stay g X)).choose #(stay g X) ≤ n.choose #(stay g X)
    exact Nat.choose_le_choose _ (by omega)
  --> ⊢ 𝔼 f, 𝔼 g, (fun f g => (∑ v, μ f g v) / (↑n * d)) f g ≤ ε
  have a (X) : 𝔼 f, c f X ≤ 2 ^ #X * 2 ^ #X := by
    refine (expect_le_expect (g := fun f => ∑ p ∈ X.powerset ×ˢ X.powerset,
      n.choose #p.1 * if p.1.map f.toEmbedding = p.2 then (1 : ℝ) else 0) fun f _ => le_trans (by simp [c])
        (single_le_sum (a := (stay f X, (stay f X).map f.toEmbedding)) (fun _ _ => by positivity) (by simp +contextual [stay, subset_iff]))).trans ?_
    --> ⊢ (𝔼 i, ∑ p ∈ X.powerset ×ˢ X.powerset, ↑(n.choose #p.1) * if Finset.map (Equiv.toEmbedding i) p.1 = p.2 then 1 else 0) ≤ 2 ^ #X * 2 ^ #X
    simp only [expect_sum_comm, ← mul_expect]
    --> ⊢ (∑ x ∈ X.powerset ×ˢ X.powerset, ↑(n.choose #x.1) * 𝔼 i, if Finset.map (Equiv.toEmbedding i) x.1 = x.2 then 1 else 0) ≤ 2 ^ #X * 2 ^ #X
    grw [perm_prob]; simp only [mul_one_div]; grw [div_self_le_one]; /-> ⊢ ∑ x ∈ X.powerset ×ˢ X.powerset, 1 ≤ 2 ^ #X * 2 ^ #X -/ simp
  simp only [← expect_div, μ, sum_comm (γ := Fin n), sum_ite_mem, univ_inter, expect_sum_comm, ← mul_expect, ← expect_mul]
  --> ⊢ (∑ x ∈ range L, ∑ x_1 ∈ powersetCard x univ, ∑ x_2 ∈ x_1, ((𝔼 i, c i x_1) * 𝔼 i, c i x_1) / ↑(n.choose x)) / (↑n * d) ≤ ε
  grw [div_le_iff₀' (by positivity), mul_assoc, ← n1, a, a]
  --> ⊢ ∑ x ∈ range L, ∑ x_1 ∈ powersetCard x univ, ∑ x_2 ∈ x_1, 2 ^ #x_1 * 2 ^ #x_1 * (2 ^ #x_1 * 2 ^ #x_1) / ↑(n.choose x) ≤ ∑ k ∈ range L, ↑k * (2 ^ k * 2 ^ k) ^ 2
  refine sum_le_sum fun k _ => ?_
  --> k : ℕ;  x✝ : k ∈ range L
  --> ⊢ ∑ x ∈ powersetCard k univ, ∑ x_1 ∈ x, 2 ^ #x * 2 ^ #x * (2 ^ #x * 2 ^ #x) / ↑(n.choose k) ≤ ↑k * (2 ^ k * 2 ^ k) ^ 2
  rw [sum_congr rfl fun X i => by rw [sum_const, mem_powersetCard_univ.1 i]]
  --> ⊢ ∑ X ∈ powersetCard k univ, k • (2 ^ k * 2 ^ k * (2 ^ k * 2 ^ k) / ↑(n.choose k)) ≤ ↑k * (2 ^ k * 2 ^ k) ^ 2
  grw [sum_const, card_powersetCard, card_fin, nsmul_eq_mul, nsmul_eq_mul, mul_left_comm, mul_div_left_comm, div_self_le_one, mul_one, sq]

lemma card_breaks (ω : Problem.RegularGraph n) {ρ : Perm (Fin n)} (h : ∀ v, (ρ (ω.1 v)).1 ≤ ρ v + 1) {μ : Fin n → ℝ} (μ0 : ∀ v, 0 ≤ μ v)
    (μ1 : ∀ X, (ofPerm ω).Dense X → 1 ≤ ∑ v ∈ X, μ v) : #{v | (ρ (ω.1 v)).1 ≠ ρ v + 1} ≤ ∑ v, μ v := by
  have k {v u} (a : (ρ (ω.1 v)).1 ≠ ρ v + 1) (b : ω.1.SameCycle v u) : ρ u ≤ ρ v := by
    obtain ⟨k, rfl⟩ := b.exists_nat_pow_eq
    --> k : ℕ;  b : ω.1.SameCycle v ((ω.1 ^ k) v)  ⊢ ρ ((ω.1 ^ k) v) ≤ ρ v
    clear b μ1
    induction k with
    --> ⊢ ρ ((ω.1 ^ 0) v) ≤ ρ v
    | zero => rfl
    --> ih : ρ ((ω.1 ^ k) v) ≤ ρ v  ⊢ ρ ((ω.1 ^ (k + 1)) v) ≤ ρ v
    | succ k ih => rw [pow_succ', Perm.mul_apply]; have := @Equiv.injective _ _ ρ ((ω.1 ^ k) v) v; have := h ((ω.1 ^ k) v); clear h; /-> this✝ : ρ ((ω.1 ^ k) v) = ρ v → (ω.1 ^ k) v = v;  this : ↑(ρ (ω.1 ((ω.1 ^ k) v))) ≤ ↑(ρ ((ω.1 ^ k) v)) + 1  ⊢ ρ (ω.1 ((ω.1 ^ k) v)) ≤ ρ v -/ grind
  grw [cast_card, sum_le_sum fun v _ => μ1 {u | ω.1.SameCycle v u} ⟨⟨v, (mem_filter_univ _).2 .rfl⟩, ?_⟩, ← sum_biUnion]
  --> ⊢ ∑ x ∈ {v | ↑(ρ (ω.1 v)) ≠ ↑(ρ v) + 1}.biUnion fun i => {u | ω.1.SameCycle i u}, μ x ≤ ∑ v, μ v
  · exact sum_le_univ_sum_of_nonneg μ0
  --> ⊢ (↑{v | ↑(ρ (ω.1 v)) ≠ ↑(ρ v) + 1}).PairwiseDisjoint fun i => {u | ω.1.SameCycle i u}
  · intro v a u b ne
    --> v : Fin n;  a : v ∈ ↑{v | ↑(ρ (ω.1 v)) ≠ ↑(ρ v) + 1};  u : Fin n
    --> b : u ∈ ↑{v | ↑(ρ (ω.1 v)) ≠ ↑(ρ v) + 1};  ne : v ≠ u
    --> ⊢ (Disjoint on fun i => {u | ω.1.SameCycle i u}) v u
    simp [onFun, disjoint_filter] at a b ⊢
    --> a : ¬↑(ρ (ω.1 v)) = ↑(ρ v) + 1;  b : ¬↑(ρ (ω.1 u)) = ↑(ρ u) + 1
    --> ⊢ ∀ (x : Fin n), ω.1.SameCycle v x → ¬ω.1.SameCycle u x
    exact fun w x y => ne (ρ.injective ((k b (y.trans x.symm)).antisymm (k a (x.trans y.symm))))
  --> v : Fin n;  x✝ : v ∈ {v | ↑(ρ (ω.1 v)) ≠ ↑(ρ v) + 1}
  --> ⊢ (ofPerm ω).cut {u | ω.1.SameCycle v u} ≤ 2 * #{u | ω.1.SameCycle v u}
  have := cut_perms ω {u | ω.1.SameCycle v u}
  --> this : (ofPerm ω).cut {u | ω.1.SameCycle v u} + 2 * (#(stay ω.1 {u | ω.1.SameCycle v u}) + #(stay ω.2 {u | ω.1.SameCycle v u})) = 4 * #{u | ω.1.SameCycle v u}
  rw [stay, filter_true_of_mem (s := filter _ _) (by simp)] at this; /-> this : … + 2 * (#{u | ω.1.SameCycle v u} + #(stay ω.2 {u | ω.1.SameCycle v u})) = 4 * #{u | ω.1.SameCycle v u} -/ omega

end CS

end

section -- L.Main




namespace CS
open Finset Real Filter

def Gr.Firm (d : ℝ) {n} (G : Gr n) (A : VS n) : Prop := G.unst A ≤ n * d ∧ (n * (0.1 : ℝ) < G.cut A → G.Woody A)

def FirmLe (d b u s : ℝ) : Prop :=
  (∃ x z : ℝ, 0 < x ∧ 0 < z ∧ coreZ d x z + (xl b - b * log x) + (xl u - u * log z) + eps ≤ s) ∨ 0.1 < b ∧ WoodLe b u s

lemma firm_count {d} (h0 : 0 < d) (h1 : d ≤ 1) : ∀ᶠ n : ℕ in atTop, ∀ (P : PS n) s, FirmLe d (#(bd P) / n) (#(inn P) / n) s →
    NN P (Has (Gr.Firm d) P) ≤ exp (n * s) := by
  filter_upwards [core_count, wood_count, eventually_gt_atTop 0] with n hc hw hn P s
  --> n : ℕ
  --> hc : ∀ (P : Finset (Port n)) (Q : Cfg n → Prop) (δ x z : ℝ), 0 < δ → δ ≤ 1 → 0 < x → 0 < z → (∀ (γ : Cfg n), Q γ → ∃ S, γ.ports S = P ∧ ↑(γ.gr.unst S) ≤ ↑n * δ) → NN P Q ≤ rexp (↑n * (coreZ δ x z + (xl (↑(#(bd P)) / ↑n) - ↑(#(bd P)) / ↑n * log x) + (xl (↑(#(inn P)) / ↑n) - ↑(#(inn P)) / ↑n * log z) + eps))
  --> hw : ∀ (P : Finset (Port n)) (s : ℝ), WoodLe (↑(#(bd P)) / ↑n) (↑(#(inn P)) / ↑n) s → NN P (Has Gr.Woody P) ≤ rexp (↑n * s)
  --> hn : 0 < n;  P : Finset (Port n);  s : ℝ
  rintro (⟨x, z, hx, hz, l⟩ | ⟨l, w⟩)
  --> x z : ℝ;  hx : 0 < x;  hz : 0 < z
  --> l : coreZ d x z + (xl (↑(#(bd P)) / ↑n) - ↑(#(bd P)) / ↑n * log x) + (xl (↑(#(inn P)) / ↑n) - ↑(#(inn P)) / ↑n * log z) + eps ≤ s
  · grw [hc P _ d x z h0 h1 hx hz fun _ ⟨A, e, u, _⟩ => ⟨A, e, u⟩, l]
  --> l : 0.1 < ↑(#(bd P)) / ↑n;  w : WoodLe (↑(#(bd P)) / ↑n) (↑(#(inn P)) / ↑n) s
  · exact le_trans (NN_mono fun γ ⟨A, e, _, f⟩ => by exact ⟨A, e, f (by rwa [← γ.card_bd, e, ← lt_div_iff₀' (by positivity)])⟩) (hw P s w)

def CoverNeg (d b u v : ℝ) : Prop := ∃ s t w c : ℝ, 0 < w ∧ c ≤ 1 / 2 ∧ b * ((w + 8 / 100000 ^ 2) ^ 2 / 2) ≤ c * (1 - c) ∧
  FirmLe d b u s ∧ (∀ b', 0 ≤ b' → b - d ≤ b' → b' ≤ b → FirmLe d b' v t) ∧ s + t - xl b - xl u / 2 - xl v / 2 -
    (4 - 2 * b - u - v) / 2 * log w + d * log 100000 + slabG c / ((w + 8 / 100000 ^ 2) ^ 2 / 2) + 10 * eps ≤ s0

lemma num_xl : Numerics.xl = xl := by ext x; /-> x : ℝ  ⊢ Numerics.xl x = xl x -/ simp +contextual [Numerics.xl, xl]

lemma side_ok {b0 b1 u0 u1 a b u : ℝ} (d p q) (ha : 0 ≤ a) (hb : 0 ≤ b0 ∧ b0 ≤ b ∧ b ≤ b1) (hu : 0 ≤ u0 ∧ u0 ≤ u ∧ u ≤ u1) :
    FirmLe d b u (Numerics.side d b0 b1 u0 u1 a p q + (1 - a) * xl b + xl u / 2 - p * b - q * u + 2e-9) := by
  generalize hS : Numerics.side d b0 b1 u0 u1 a p q = S
  --> S : ℝ;  hS : Numerics.side d b0 b1 u0 u1 a p q = S
  --> ⊢ FirmLe d b u (S + (1 - a) * xl b + xl u / 2 - p * b - q * u + 2e-9)
  obtain ⟨x, z, rfl⟩ | ⟨h, t, z, l, rfl⟩ : (∃ x z, Numerics.plain d b0 b1 u0 u1 a p q x z = S) ∨
      (0.1 < b0 ∧ u1 + 0.000001 < 6 * b0) ∧ ∃ t z l, Numerics.forest b0 b1 u0 u1 a p q t z l = S := by
    simp only [Numerics.side, ite_eq_iff, min_eq_iff] at hS
    obtain ⟨h, e | e⟩ | e := hS
    --> h : 0.1 < b0 ∧ u1 + 1e-6 < 6 * b0
    exacts [.inl ⟨_, _, e.1⟩, .inr ⟨h, _, _, _, e.1⟩, .inl ⟨_, _, e.2⟩]
  --> ⊢ FirmLe d b u (Numerics.plain d b0 b1 u0 u1 a p q x z + (1 - a) * xl b + xl u / 2 - p * b - q * u + 2e-9)
  all_goals simp only [Numerics.plain, Numerics.forest, Numerics.ends, num_xl, show Numerics.coreZ = coreZ from rfl]; clear hS
  --> ⊢ FirmLe d b u (coreZ d (rexp x) (rexp z) + max (a * xl b0 + (p - x) * b0) (a * xl b1 + (p - x) * b1) + max (1 / 2 * xl u0 + (q - z) * u0) (1 / 2 * xl u1 + (q - z) * u1) + (1 - a) * xl b + xl u / 2 - p * b - q * u + 2e-9)
  · refine .inl ⟨_, _, exp_pos x, exp_pos z, ?_⟩
    --> ⊢ coreZ d (rexp x) (rexp z) + (xl b - b * log (rexp x)) + (xl u - u * log (rexp z)) + eps ≤ … + 2e-9
    grw [← xl_ends _ ha hb.1 hb.2.1 hb.2.2, ← xl_ends _ (by simp) hu.1 hu.2.1 hu.2.2, log_exp, log_exp, eps]; /-> ⊢ coreZ d (rexp x) (rexp z) + (xl b - b * x) + (xl u - u * z) + 1 / 10 ^ 14 ≤ coreZ d (rexp x) (rexp z) + (a * xl b + (p - x) * b) + (1 / 2 * xl u + (q - z) * u) + (1 - a) * xl b + xl u / 2 - p * b - q * u + 2e-9 -/ linarith
  --> h : 0.1 < b0 ∧ u1 + 1e-6 < 6 * b0;  t l : ℝ  ⊢ (long)
  refine .inr ⟨by linarith, _, exp_pos t, _, exp_pos z, fun k i j => ⟨by linarith, fun L => ?_⟩⟩
  --> k : ℝ;  i : b - 1e-20 ≤ k;  j : k ≤ b;  L : 0 ≤ u + b - 4 * k  ⊢ (long)
  have k0 : 0 < k := by linarith
  have x := xl_ge (k0.le.trans j) k0
  --> x : b * log k - k ≤ xl b  ⊢ (long)
  have y : -20 ≤ log k := by grw [← neg_inv_le_log k0.le]; field_simp; /-> ⊢ -(20 * k) ≤ -1 -/ linarith
  have this {x w r : ℝ} (h : 0 ≤ x) (w0 : 0 < w) (a : x - w ≤ r) (b : w - x ≤ r) : xl x ≤ x * log w - w + r ^ 2 / w := by
    clear * - h w0 a b
    grw [← sq_le_sq' (by linarith) a, xl]
    --> ⊢ x * log x - x ≤ x * log w - w + (x - w) ^ 2 / w
    obtain rfl | h := h.eq_or_lt
    --> h : 0 ≤ 0;  a : 0 - w ≤ r;  b : w - 0 ≤ r  ⊢ 0 * log 0 - 0 ≤ 0 * log w - w + (0 - w) ^ 2 / w
    · simp [sq]
    --> h : 0 < x
    grw [← sub_add_cancel (log x) (log w), ← log_div h.ne' w0.ne', log_le_sub_one_of_pos (div_pos h w0)]; field_simp; /-> ⊢ x * (x - w + w * log w - w) ≤ w * (x * log w - w) + (x - w) ^ 2 -/ linarith
  grw [← xl_ends _ ha hb.1 hb.2.1 hb.2.2, ← xl_ends _ le_rfl hu.1 hu.2.1 hu.2.2, ← xl_ends _ le_rfl le_rfl (sub_nonneg.2 j) (by linarith),
    this (r := max (u1 - 3 * b0 + 0.000000001 - exp l) (exp l - u0 + 3 * b1)) L (exp_pos l) (le_max_of_le_left (by linarith)) (le_max_of_le_right (by linarith)), log_exp, log_exp, log_exp, xl]
  linarith [xl_div u two_pos, mul_le_mul_of_nonneg_left y (sub_nonneg.2 j)]

lemma leaf_ok {d b0 b1 u0 u1 v0 v1 w c b u v : ℝ} (h : Numerics.leaf d b0 b1 u0 u1 v0 v1 w c ≠ 0)
    (hb : 0 ≤ b0 ∧ b0 ≤ b ∧ b ≤ b1) (hu : 0 ≤ u0 ∧ u0 ≤ u ∧ u ≤ u1) (hv : 0 ≤ v0 ∧ v0 ≤ v ∧ v ≤ v1) : CoverNeg d b u v := by
  obtain ⟨h5, h6, h7, h⟩ := (ite_ne_right_iff.1 h).1
  --> h5 : 0 < w;  h6 : c ≤ 1 / 2;  h7 : b1 * ((w + 8 / 100000 ^ 2) ^ 2 / 2) ≤ c * (1 - c)
  --> h : d * log 100000 + (-(c * (1 - c) * log (1 - c)) - c ^ 2 / 2) / ((w + 8 / 100000 ^ 2) ^ 2 / 2) - 2 * log w + Numerics.side d b0 b1 u0 u1 0 (log w) (log w / 2) + Numerics.side d (max 0 (b0 - d)) b1 v0 v1 1 0 (log w / 2) + 5e-9 ≤ log (2 / 3) - 1
  exact ⟨_, _, w, c, h5, h6, by grw [hb.2.2, h7], side_ok d (log w) (log w / 2) le_rfl hb hu, fun b' p q r =>
    (congrArg _ (by rw [sub_self, zero_mul, zero_mul])).mp
      (side_ok d 0 (log w / 2) zero_le_one ⟨le_max_left _ (b0 - d), max_le p (by linarith), r.trans hb.2.2⟩ hv), by unfold slabG s0 eps; /-> ⊢ Numerics.side d b0 b1 u0 u1 0 (log w) (log w / 2) + (1 - 0) * xl b + xl u / 2 - log w * b - log w / 2 * u + 2e-9 + (Numerics.side d (max 0 (b0 - d)) b1 v0 v1 1 0 (log w / 2) + 0 + xl v / 2 - 0 - log w / 2 * v + 2e-9) - xl b - xl u / 2 - xl v / 2 - (4 - 2 * b - u - v) / 2 * log w + d * log 100000 + (-(c * (1 - c) * log (1 - c)) - c ^ 2 / 2) / ((w + 8 / 100000 ^ 2) ^ 2 / 2) + 10 * (1 / 10 ^ 14) ≤ log (2 / 3) - 1 -/ linarith⟩

lemma box_ok {k d m b0 b1 u0 u1 v0 v1 b u v} (h : Numerics.box k d m b0 b1 u0 u1 v0 v1 ≠ 0)
    (hm : m ≤ b + u ∧ m ≤ b + v ∧ 2 * b + u + v ≤ 4)
    (hb : 0 ≤ b0 ∧ b0 ≤ b ∧ b ≤ b1) (hu : 0 ≤ u0 ∧ u0 ≤ u ∧ u ≤ u1) (hv : 0 ≤ v0 ∧ v0 ≤ v ∧ v ≤ v1) : CoverNeg d b u v := by
  have mid {a x b : ℝ} (h : 0 ≤ a ∧ a ≤ x ∧ x ≤ b) :
    0 ≤ a ∧ a ≤ x ∧ x ≤ (a + b) / 2 ∨ 0 ≤ (a + b) / 2 ∧ (a + b) / 2 ≤ x ∧ x ≤ b := by clear * - h; grind
  induction k generalizing b0 b1 u0 u1 v0 v1 with
  --> h : Numerics.box 0 d m b0 b1 u0 u1 v0 v1 ≠ 0
  | zero => simp [Numerics.box] at h
  | succ k ih =>
    --> ih : ∀ {b0 b1 u0 u1 v0 v1 : ℝ}, Numerics.box k d m b0 b1 u0 u1 v0 v1 ≠ 0 → 0 ≤ b0 ∧ b0 ≤ b ∧ b ≤ b1 → 0 ≤ u0 ∧ u0 ≤ u ∧ u ≤ u1 → 0 ≤ v0 ∧ v0 ≤ v ∧ v ≤ v1 → CoverNeg d b u v
    --> h : Numerics.box (k + 1) d m b0 b1 u0 u1 v0 v1 ≠ 0
    rw [Numerics.box] at h
    simp only [Nat.add_one_ne_zero, if_false, Nat.add_sub_cancel] at h
    split_ifs at h with c
    --> h : 1 ≠ 0
    · rcases c with c | c | c | c
      --> c : b1 + u1 < m
      · linarith
      --> c : b1 + v1 < m
      · linarith
      --> c : 4.001 < 2 * b0 + u0 + v0
      · linarith
      · exact leaf_ok c hb hu hv
    --> h✝ : (b1 - b0) * 10 > (u1 - u0) ^ 2 / u1 + (v1 - v0) ^ 2 / v1
    --> h : Numerics.box k d m b0 ((b0 + b1) / 2) u0 u1 v0 v1 * Numerics.box k d m ((b0 + b1) / 2) b1 u0 u1 v0 v1 ≠ 0
    all_goals rw [mul_ne_zero_iff] at h
    --> h : Numerics.box k d m b0 ((b0 + b1) / 2) u0 u1 v0 v1 ≠ 0 ∧ Numerics.box k d m ((b0 + b1) / 2) b1 u0 u1 v0 v1 ≠ 0
    · exact (mid hb).elim (ih h.1 · hu hv) (ih h.2 · hu hv)
    --> h✝¹ : ¬(b1 - b0) * 10 > (u1 - u0) ^ 2 / u1 + (v1 - v0) ^ 2 / v1
    --> h✝ : 1.001 * (u1 - u0) ^ 2 / u1 > (v1 - v0) ^ 2 / v1
    --> h : Numerics.box k d m b0 b1 u0 ((u0 + u1) / 2) v0 v1 ≠ 0 ∧ Numerics.box k d m b0 b1 ((u0 + u1) / 2) u1 v0 v1 ≠ 0
    · exact (mid hu).elim (ih h.1 hb · hv) (ih h.2 hb · hv)
    --> h✝¹ : ¬(b1 - b0) * 10 > (u1 - u0) ^ 2 / u1 + (v1 - v0) ^ 2 / v1
    --> h✝ : ¬1.001 * (u1 - u0) ^ 2 / u1 > (v1 - v0) ^ 2 / v1
    --> h : Numerics.box k d m b0 b1 u0 u1 v0 ((v0 + v1) / 2) ≠ 0 ∧ Numerics.box k d m b0 b1 u0 u1 ((v0 + v1) / 2) v1 ≠ 0
    · exact (mid hv).elim (ih h.1 hb hu) (ih h.2 hb hu)

lemma no_cover {k d m b1} (h : Numerics.box k d m 0 b1 0 4 0 4 ≠ 0) (h0 : 0 < d) (h1 : d ≤ 1) :
    Rare fun n G => ∃ A B, G.Stuck d Aᶜ B ∧ G.Firm d B ∧ G.Firm d A ∧ G.cut A ≤ n * b1 ∧ n * m ≤ G.cut A + G.inn A ∧
      n * m ≤ G.cut A + G.inn B := by
  refine (rare_pair (Q := fun n v G A => G.Firm d A ∧ G.cut A ≤ n * b1 ∧ n * m ≤ G.cut A + G.inn A ∧ n * m ≤ G.cut A + v)
    (R := fun n v G S => ∃ B, G.Stuck d S B ∧ G.Firm d B ∧ G.inn B = v) ?_).mono (.of_forall fun n G ⟨A, B, s, f, q⟩ => ⟨A, B, q, B, s, f, rfl⟩)
  filter_upwards [firm_count h0 h1, slab_count d, eventually_gt_atTop 0] with n hc hs hn γ A v ⟨_, a, b, c⟩ ⟨B, st, _, hv⟩
  --> n : ℕ
  --> hc : ∀ (P : Finset (Port n)) (s : ℝ), FirmLe d (↑(#(bd P)) / ↑n) (↑(#(inn P)) / ↑n) s → NN P (Has (Gr.Firm d) P) ≤ rexp (↑n * s)
  --> hs : ∀ (R : Gr n → Finset (Fin n) → Prop) (P : Finset (Port n)) (Q : Cfg n → Prop) (s : ℝ), (∀ (γ : Cfg n), Q γ → ∃ S T, γ.ports S = P ∧ γ.gr.Stuck d S T ∧ R γ.gr T ∧ SlabLe R d (↑(γ.gr.cut S) / ↑n) (↑(γ.gr.inn S) / ↑n) (↑(γ.gr.inn T) / ↑n) s) → NN P Q ≤ rexp (↑n * (s + 4 * eps))
  --> hn : 0 < n;  γ : Cfg n;  A : Finset (Fin n);  v : ℕ;  left✝¹ : Gr.Firm d γ.gr A
  --> a : ↑(γ.gr.cut A) ≤ ↑n * b1;  b : ↑n * m ≤ ↑(γ.gr.cut A) + ↑(γ.gr.inn A)
  --> c : ↑n * m ≤ ↑(γ.gr.cut A) + ↑v;  B : Finset (Fin n);  st : γ.gr.Stuck d Aᶜ B
  --> left✝ : Gr.Firm d γ.gr B;  hv : γ.gr.inn B = v
  --> ⊢ ∃ t, NN (γ.ports A) (Has (fun G A => Gr.Firm d G A ∧ ↑(G.cut A) ≤ ↑n * b1 ∧ ↑n * m ≤ ↑(G.cut A) + ↑(G.inn A) ∧ ↑n * m ≤ ↑(G.cut A) + ↑v) (γ.ports A)) ≤ rexp (↑n * t) ∧ NN (γ.ports Aᶜ) (Has (fun G S => ∃ B, G.Stuck d S B ∧ Gr.Firm d G B ∧ G.inn B = v) (γ.ports Aᶜ)) ≤ rexp (↑n * (s0 + (xl (↑(γ.gr.inn A) / ↑n) / 2 + xl (↑(γ.gr.inn Aᶜ) / ↑n) / 2 + xl (↑(γ.gr.cut A) / ↑n)) - t - 9 * eps + 4 * eps))
  replace hv := hv ▸ γ.gr.inn_mono st.1
  --> hv : v ≤ γ.gr.inn Aᶜ
  have e := γ.gr.inn_total A
  --> e : ↑(γ.gr.inn A) + ↑(γ.gr.inn Aᶜ) + 2 * ↑(γ.gr.cut A) = 4 * ↑n
  have p (k : ℕ) : (0 : ℝ) ≤ k := k.cast_nonneg
  have := p v; have := p (γ.gr.cut A); have := p (γ.gr.inn A)
  --> this✝¹ : 0 ≤ ↑v;  this✝ : 0 ≤ ↑(γ.gr.cut A);  this : 0 ≤ ↑(γ.gr.inn A)
  rify at hv
  --> hv : ↑v ≤ ↑(γ.gr.inn Aᶜ)
  obtain ⟨x, y, w, c, w0, c1, c2, hx, hy, s⟩ : CoverNeg d (γ.gr.cut A / n) (γ.gr.inn A / n) (v / n) := by
    apply box_ok h <;> and_intros <;> first | positivity | field_simp; linarith
  rw [show (4 - 2 * (γ.gr.cut A / n) - γ.gr.inn A / n : ℝ) = γ.gr.inn Aᶜ / n by field_simp; linarith] at s
  --> s : … - (↑(γ.gr.inn Aᶜ) / ↑n - ↑v / ↑n) / 2 * log w + d * log 100000 + … + 10 * eps ≤ s0
  refine ⟨_, le_trans (NN_mono fun _ ⟨A, e, u, _⟩ => by exact ⟨A, e, u⟩) (hc _ x (by rwa [γ.card_bd, γ.card_inn])),
    hs (Gr.Firm d) _ _ _ fun ψ ⟨S, e, T, st, f, ev⟩ => ⟨S, T, e, st, f, ?_⟩⟩
  --> ψ : Cfg n;  x✝ : Has (fun G S => ∃ B, G.Stuck d S B ∧ Gr.Firm d G B ∧ G.inn B = v) (γ.ports Aᶜ) ψ
  --> S : Finset (Fin n);  e : ψ.ports S = γ.ports Aᶜ;  T : Finset (Fin n);  st : ψ.gr.Stuck d S T
  --> f : Gr.Firm d ψ.gr T;  ev : ψ.gr.inn T = v
  --> ⊢ SlabLe (Gr.Firm d) d (↑(ψ.gr.cut S) / ↑n) (↑(ψ.gr.inn S) / ↑n) (↑(ψ.gr.inn T) / ↑n) (… - x - 9 * eps)
  simp only [Cfg.ports_congr e, ev, Gr.cut_compl, γ.card_bd, γ.card_inn]
  --> ⊢ SlabLe (Gr.Firm d) d (↑(γ.gr.cut A) / ↑n) (↑(γ.gr.inn Aᶜ) / ↑n) (↑v / ↑n) …
  refine ⟨w, c, w0, c1, c2, fun P e p q => ?_⟩
  --> P : Finset (Port n);  e : ↑(#(inn P)) / ↑n = ↑v / ↑n;  p : ↑(γ.gr.cut A) / ↑n - d ≤ ↑(#(bd P)) / ↑n
  --> q : ↑(#(bd P)) / ↑n ≤ ↑(γ.gr.cut A) / ↑n
  --> ⊢ NN P (Has (Gr.Firm d) P) ≤ rexp (↑n * (… - 9 * eps + eps + xl (↑v / ↑n) / 2 - xl (↑(γ.gr.inn Aᶜ) / ↑n) / 2 + (↑(γ.gr.inn Aᶜ) / ↑n - ↑v / ↑n) / 2 * log w - d * log 100000 - slabG c / ((w + 8 / 100000 ^ 2) ^ 2 / 2)))
  grw [hc P y (e ▸ hy _ (by positivity) p q)]
  --> ⊢ rexp (↑n * y) ≤ …
  gcongr exp (_ * ?_); /-> ⊢ y ≤ s0 + (xl (↑(γ.gr.inn A) / ↑n) / 2 + xl (↑(γ.gr.inn Aᶜ) / ↑n) / 2 + xl (↑(γ.gr.cut A) / ↑n)) - x - 9 * eps + eps + xl (↑v / ↑n) / 2 - xl (↑(γ.gr.inn Aᶜ) / ↑n) / 2 + (↑(γ.gr.inn Aᶜ) / ↑n - ↑v / ↑n) / 2 * log w - d * log 100000 - slabG c / ((w + 8 / 100000 ^ 2) ^ 2 / 2) -/ linarith [eps_pos]

lemma lower_of_rare {b : ℝ} (h : Rare fun n G => ∃ S, G.Peels Sᶜ ∅ ∧ #S ≤ n * b) (hb : 0 < b) : Lower b := by
  refine le_of_forall_sub_le fun ε hε => le_limsup_of_frequently_le (Eventually.frequently ?_)
    (isBoundedUnder_of ⟨1, fun n => (mean_mem n).2⟩)
  --> ε : ℝ;  hε : ε > 0  ⊢ ∀ᶠ (x : ℕ) in atTop, b - ε ≤ Problem.meanSmallest x / ↑x
  filter_upwards [h _ (div_pos hε hb), eventually_gt_atTop 0] with n h hn
  --> n : ℕ;  h : (Pr fun «π» => ∃ S, (ofPerm «π»).Peels Sᶜ ∅ ∧ ↑(#S) ≤ ↑n * b) ≤ ε / b;  hn : 0 < n
  --> ⊢ b - ε ≤ Problem.meanSmallest n / ↑n
  have := expect_le_of_Pr (n := n) (f := fun ω => -Problem.smallest ω) (a := -(n * b)) (b := n * b)
    (Q := fun ω => ∃ S, (ofPerm ω).Peels Sᶜ ∅ ∧ #S ≤ n * b) (by simp) fun ω q => by
      --> ω : Problem.RegularGraph n;  q : ¬∃ S, (ofPerm ω).Peels Sᶜ ∅ ∧ ↑(#S) ≤ ↑n * b
      --> ⊢ -↑(Problem.smallest ω) ≤ -(↑n * b)
      obtain ⟨S, a, e⟩ := exists_smallest ω
      --> S : Finset (Fin n);  a : (ofPerm ω).Peels Sᶜ ∅;  e : #S = Problem.smallest ω
      exact neg_le_neg (le_of_not_ge fun c => q ⟨S, a, e ▸ c⟩)
  --> this : (univ.expect fun «π» => -↑(Problem.smallest «π»)) ≤ -(↑n * b) + ↑n * b * Pr fun ω => ∃ S, (ofPerm ω).Peels Sᶜ ∅ ∧ ↑(#S) ≤ ↑n * b
  grw [h, expect_neg_distrib, mul_assoc, mul_div_cancel₀ _ hb.ne'] at this
  --> this : (-univ.expect fun i => ↑(Problem.smallest i)) ≤ -(↑n * b) + ↑n * ε
  rw [le_div_iff₀ (by positivity), Problem.meanSmallest]; /-> ⊢ (b - ε) * ↑n ≤ univ.expect fun G => ↑(Problem.smallest G) -/ linarith

theorem lower (h : Facts) : Lower 0.06579434 := by
  have : Rare fun n G => ¬∃ μ : Fin n → ℝ, (∀ v, 0 ≤ μ v) ∧ (∀ X, G.Dense X → 1 ≤ ∑ v ∈ X, μ v) ∧ ∑ v, μ v ≤ n * 1e-22 := by
    rw [← mul_div_cancel₀ (1e-22 : ℝ) two_ne_zero]; /-> ⊢ Rare fun n G => ¬∃ μ, (∀ (v : Fin n), 0 ≤ μ v) ∧ … ∧ ∑ v, μ v ≤ ↑n * (2 * (1e-22 / 2)) -/ exact mem_comk.1 (whp_weights (by norm_num))
  refine lower_of_rare ((this.or ((no_cover h.1 (by norm_num) (by norm_num)).or (no_cover h.2.1 (by norm_num) (by norm_num)))).mono ?_)
    (by norm_num)
  filter_upwards [Gr.pass] with n h G ⟨S, a, b⟩
  --> n : ℕ
  --> h : ∀ (G : Gr n) (μ : Fin n → ℝ) (S : Finset (Fin n)), (∀ (v : Fin n), 0 ≤ μ v) ∧ (∀ (X : Finset (Fin n)), G.Dense X → 1 ≤ ∑ v ∈ X, μ v) ∧ ∑ v, μ v ≤ ↑n * 1e-22 → G.Peels Sᶜ ∅ → ∃ A B M, ↑(G.unst A) ≤ ↑n * 1e-12 ∧ G.Stuck 1e-12 Aᶜ B ∧ G.cut A ≤ 4 * #S ∧ n ≤ 2 * #M ∧ 5 * #M ≤ 3 * n ∧ ↑(G.cut M) ≤ ↑(G.cut B) + ↑n * 1e-12 ∧ G.Woody A ∧ G.Woody B
  --> G : Gr n;  S : Finset (Fin n);  a : G.Peels Sᶜ ∅;  b : ↑(#S) ≤ ↑n * 6579434e-8  ⊢ (long)
  refine not_or_of_imp fun ⟨μ, m⟩ => ?_
  --> x✝ : ∃ μ, (∀ (v : Fin n), 0 ≤ μ v) ∧ (∀ (X : Finset (Fin n)), G.Dense X → 1 ≤ ∑ v ∈ X, μ v) ∧ ∑ v, μ v ≤ ↑n * 1e-22
  --> μ : Fin n → ℝ
  --> m : (∀ (v : Fin n), 0 ≤ μ v) ∧ (∀ (X : Finset (Fin n)), G.Dense X → 1 ≤ ∑ v ∈ X, μ v) ∧ ∑ v, μ v ≤ ↑n * 1e-22
  --> ⊢ (∃ A B, G.Stuck 1e-2 Aᶜ B ∧ Gr.Firm 1e-2 G B ∧ Gr.Firm 1e-2 G A ∧ ↑(G.cut A) ≤ ↑n * 1e-2 ∧ ↑n * 1.6 ≤ ↑(G.cut A) + ↑(G.inn A) ∧ ↑n * 1.6 ≤ ↑(G.cut A) + ↑(G.inn B)) ∨ ∃ A B, G.Stuck 1e-12 Aᶜ B ∧ Gr.Firm 1e-12 G B ∧ Gr.Firm 1e-12 G A ∧ ↑(G.cut A) ≤ ↑n * 0.26317736 ∧ ↑n * 9e-3 ≤ ↑(G.cut A) + ↑(G.inn A) ∧ ↑n * 9e-3 ≤ ↑(G.cut A) + ↑(G.inn B)
  obtain ⟨A, B, M, h1, h2, h3, h4, h5, h6, wa, wb⟩ := h G μ S m a
  --> A B M : Finset (Fin n);  h1 : ↑(G.unst A) ≤ ↑n * 1e-12;  h2 : G.Stuck 1e-12 Aᶜ B
  --> h3 : G.cut A ≤ 4 * #S;  h4 : n ≤ 2 * #M;  h5 : 5 * #M ≤ 3 * n
  --> h6 : ↑(G.cut M) ≤ ↑(G.cut B) + ↑n * 1e-12;  wa : G.Woody A;  wb : G.Woody B
  have h7 := h2.2.1.cut_le h2.1
  --> h7 : G.cut B ≤ G.cut Aᶜ
  have h8 := card_add_card_compl M
  --> h8 : #M + #Mᶜ = Fintype.card (Fin n)
  simp only [G.cut_compl, Fintype.card_fin] at h7 h8
  --> h7 : G.cut B ≤ G.cut A;  h8 : #M + #Mᶜ = n
  rify at h3 h4 h5 h7 h8
  --> h3 : ↑(G.cut A) ≤ 4 * ↑(#S);  h4 : ↑n ≤ 2 * ↑(#M);  h5 : 5 * ↑(#M) ≤ 3 * ↑n
  --> h7 : ↑(G.cut B) ≤ ↑(G.cut A);  h8 : ↑(#M) + ↑(#Mᶜ) = ↑n
  have p (k : ℕ) : (0 : ℝ) ≤ k := k.cast_nonneg
  rcases le_total (G.cut M : ℝ) (n * 0.01) with c | c
  --> c : ↑(G.cut M) ≤ ↑n * 1e-2
  · have e := G.inn_eq Mᶜ
    --> e : ↑(G.inn Mᶜ) = 4 * ↑(#Mᶜ) - ↑(G.cut Mᶜ)
    rw [G.cut_compl] at e
    --> e : ↑(G.inn Mᶜ) = 4 * ↑(#Mᶜ) - ↑(G.cut M)
    exact .inl ⟨M, Mᶜ, ⟨subset_rfl, fun _ h _ => h, by grw [G.unst_le, G.cut_compl, c], by linarith⟩,
      ⟨by grw [G.unst_le, G.cut_compl, c], fun x => by rw [G.cut_compl] at x; linarith⟩, ⟨by grw [G.unst_le, c], fun _ => by linarith⟩, c, by linarith [G.inn_eq M], by linarith⟩
  --> c : ↑n * 1e-2 ≤ ↑(G.cut M)
  · exact .inr ⟨A, B, h2, ⟨h2.2.2.1, fun _ => wb⟩, ⟨h1, fun _ => wa⟩, by linarith, by linarith [p (G.inn A)], by linarith [p (G.inn B)]⟩

end CS

theorem main : Facts → Lower (0.06579434) := CS.lower

end
```

## Numerical facts for the upper bound

The proof assumes some finite numerical facts, as the proposition `Facts`, with their definitions in the namespace `Numerics`. They were checked in ball arithmetic by a generated program, which isn't shown.

Some assertions are random. `Passes d` says that those hold for a draw `d` of independent uniform numbers, whose law is `Chance.law`. Of them, `Facts` says only that they hold with probability above 10⁻⁹.

## Proof for the upper bound

What is the same as in the lower bound's proof, or nearly so, is left out.

```lean
-- Left out here: 157 repetitive declarations (ext_iff, _aux_Proof___macroRules_CS_termVS__1, ofPerm, …, inn_mono).
section
namespace CS
open Finset Real Filter
variable {n : ℕ}

def Cfg.Stop (γ : Cfg n) (U : PS n) : Prop := ∀ p ∈ U, opp p ∈ U ∧ ∀ a b, γ.f a = γ.f p → γ.f b = γ.f p → a ∉ U → b ∉ U → a = b

/-- Deleting `c` edges always leaves a stopping set in `L` with at least `e` ports. -/
def Cfg.Hard (γ : Cfg n) (e : ℝ) (L : PS n) (c : ℝ) : Prop := ∀ F : PS n, #F ≤ c → ∃ U ⊆ L \ F, γ.Stop U ∧ e ≤ #U

def Cfg.Rigid (γ : Cfg n) (L X : PS n) : Prop := ∀ U ⊆ L, γ.Stop U → ∀ p ∈ X, p ∈ U → X ⊆ U

/-- Every cluster of vertices of degree three has at most `s` vertices. -/
def Cfg.Small (γ : Cfg n) (L : PS n) (s : ℕ) : Prop :=
  ∀ X ⊆ L, (∀ p ∈ X, ∃ q ∉ L, γ.f q = γ.f p) → γ.Rigid L X → #X ≤ 3 * s

lemma Cfg.Hard.mono {γ : Cfg n} {e L L' c c'} (h : γ.Hard e L c) (F : PS n) (hc : c' + #F ≤ c)
    (hL : ∀ U ⊆ L, γ.Stop U → Disjoint U F → U ⊆ L') : γ.Hard e L' c' := fun F' l => by
  --> ⊢ ∃ U ⊆ L' \ F', γ.Stop U ∧ e ≤ ↑(#U)
  obtain ⟨U, a, b, d⟩ := h (F' ∪ F) (by grw [card_union_le, Nat.cast_add, l, hc])
  --> U : Finset (Port n);  a : U ⊆ L \ (F' ∪ F);  b : γ.Stop U;  d : e ≤ ↑(#U)
  rw [subset_sdiff, disjoint_union_right] at a
  --> a : U ⊆ L ∧ Disjoint U F' ∧ Disjoint U F
  exact ⟨U, subset_sdiff.2 ⟨hL U a.1 b a.2.2, a.2.1⟩, b, d⟩

def vol (h : PS n) : ℕ := #h / 4
def live (H : Finset (PS n)) : PS n := H.biUnion id
def hit (H : Finset (PS n)) (T : PS n) : Finset (PS n) := {h ∈ H | ∃ p ∈ T, p ∈ h}
def ND (H : Finset (PS n)) (T : PS n) : Prop := ∀ h ∈ H, #(T ∩ h) ≤ 1

variable {H K : Finset (PS n)} {P T : PS n} {S : ℕ}

lemma mem_live {p} : p ∈ live H ↔ ∃ h ∈ H, p ∈ h := mem_biUnion
lemma mem_hit {h} : h ∈ hit H T ↔ h ∈ H ∧ ∃ p ∈ T, p ∈ h := mem_filter
lemma hit_sub : hit H T ⊆ H := filter_subset _ _
lemma sub_live {h} (a : h ∈ H) : h ⊆ live H := subset_biUnion_of_mem id a
lemma live_mono (a : K ⊆ H) : live K ⊆ live H := biUnion_subset_biUnion_of_subset_left _ a
lemma live_merge (a : K ⊆ H) : live (insert (live K) (H \ K)) = live H := by
  rw [live, biUnion_insert, id, live, ← union_biUnion, union_sdiff_of_subset a, live]

open Classical in
noncomputable def nxt (S : ℕ) (H : Finset (PS n)) (T : PS n) : Finset (PS n) :=
  if ND H T then
    if #(hit H T) = 3 ∧ ∑ h ∈ hit H T, vol h + 1 < S then insert (live (hit H T)) (H \ hit H T) else H \ hit H T
  else H

lemma live_nxt : live (nxt S H T) ⊆ live H := by
  unfold nxt; split_ifs
  --> h✝¹ : ND H T;  h✝ : #(hit H T) = 3 ∧ ∑ h ∈ hit H T, vol h + 1 < S
  --> ⊢ live (insert (live (hit H T)) (H \ hit H T)) ⊆ live H
  exacts [(live_merge hit_sub).le, live_mono sdiff_subset, subset_rfl]

structure WF (S : ℕ) (P : PS n) (H : Finset (PS n)) : Prop where
  disj : ∀ h ∈ H, ∀ k ∈ H, ∀ p ∈ h, p ∈ k → h = k
  size : ∀ h ∈ H, #h = 4 * vol h + 2 ∧ vol h < S ∧ #(P ∩ h) ≤ vol h + 2

namespace WF
variable (w : WF S P H)
include w

lemma mono (a : K ⊆ H) (b : T ⊆ P) : WF S T K :=
  ⟨fun h i k j => w.disj h (a i) k (a j), fun h i => (w.size h (a i)).imp_right (.imp_right (le_trans (by gcongr)))⟩

lemma card_inter (X : PS n) : #(X ∩ live H) = ∑ h ∈ H, #(X ∩ h) := by
  rw [live, inter_biUnion]
  --> ⊢ #(H.biUnion fun x => X ∩ id x) = ∑ h ∈ H, #(X ∩ h)
  exact card_biUnion fun h i k j e => disjoint_left.2 fun p a b => e (w.disj h i k j p (mem_inter.1 a).2 (mem_inter.1 b).2)

lemma split (a : K ⊆ H) (X : PS n) : #(X ∩ live (H \ K)) + #(X ∩ live K) = #(X ∩ live H) := by
  rw [w.card_inter, (w.mono a subset_rfl).card_inter, (w.mono sdiff_subset subset_rfl).card_inter, sum_sdiff a]

lemma card_live : #(live H) = 4 * ∑ h ∈ H, vol h + #H * 2 := by
  have := w.card_inter univ
  --> this : #(univ ∩ live H) = ∑ h ∈ H, #(univ ∩ h)
  simp only [univ_inter] at this
  --> this : #(live H) = ∑ x ∈ H, #x
  rw [this, sum_congr rfl fun h i => (w.size h i).1]; /-> ⊢ ∑ h ∈ H, (4 * vol h + 2) = 4 * ∑ h ∈ H, vol h + #H * 2 -/ simp [sum_add_distrib, mul_sum]

lemma card_free : #(P ∩ live H) ≤ ∑ h ∈ H, vol h + #H * 2 := by
  grw [w.card_inter, sum_le_sum fun h i => (w.size h i).2.2]; /-> ⊢ ∑ i ∈ H, (vol i + 2) ≤ ∑ h ∈ H, vol h + #H * 2 -/ simp [sum_add_distrib]

lemma card_hit (d : ND H T) : #(T ∩ live H) = #(hit H T) := by
  rw [w.card_inter, hit, card_filter]
  --> ⊢ ∑ h ∈ H, #(T ∩ h) = ∑ i ∈ H, if ∃ p ∈ T, p ∈ i then 1 else 0
  refine sum_congr rfl fun h i => ?_
  --> h : Finset (Port n);  i : h ∈ H  ⊢ #(T ∩ h) = if ∃ p ∈ T, p ∈ h then 1 else 0
  have : 0 < #(T ∩ h) ↔ ∃ p ∈ T, p ∈ h := by simp only [card_pos, Finset.Nonempty, mem_inter]
  have i := d h i
  --> i : #(T ∩ h) ≤ 1
  simp only [← this]; /-> ⊢ #(T ∩ h) = if 0 < #(T ∩ h) then 1 else 0 -/ split_ifs <;> omega

lemma vol_merge (e : #H = 3) : vol (live H) = ∑ h ∈ H, vol h + 1 := by rw [vol, w.card_live]; /-> ⊢ (4 * ∑ h ∈ H, vol h + #H * 2) / 4 = ∑ h ∈ H, vol h + 1 -/ omega

lemma new (a : K ⊆ H) (e : #K = 3) : live K ∉ H \ K := fun c => by
  --> ⊢ False
  obtain ⟨p, hp⟩ := card_pos.1 (by rw [(w.mono a subset_rfl).card_live]; omega : 0 < #(live K))
  --> p : Port n;  hp : p ∈ live K
  obtain ⟨h, i, j⟩ := mem_live.1 hp
  --> h : Finset (Port n);  i : h ∈ K;  j : p ∈ h
  exact (mem_sdiff.1 c).2 (w.disj h (a i) _ (mem_sdiff.1 c).1 p j hp ▸ i)

end WF

lemma inter_unhit : T ∩ live (H \ hit H T) = ∅ := by ext; /-> a✝ : Port n  ⊢ a✝ ∈ T ∩ live (H \ hit H T) ↔ a✝ ∈ ∅ -/ grind [mem_live, mem_hit]

lemma card_rest {p} {L : PS n} (a : T ⊆ P) (b : p ∉ L) : #(P \ insert p T ∩ L) + #(T ∩ L) = #(P ∩ L) := by
  rw [← card_sdiff_add_card_eq_card (inter_subset_inter_right a)]; congr 2; /-> ⊢ P \ insert p T ∩ L = (P ∩ L) \ (T ∩ L) -/ grind

structure Par where
  /-- In the first phase, only the boundary of the core is explored. -/
  ini : Prop
  S : ℕ
  s : ℕ
  e : ℝ
  M : ℝ
  lt : s < S

structure Inv (q : Par) (m : ℕ) (P : PS n) (H : Finset (PS n)) (γ : Cfg n) : Prop where
  wf : WF q.S P H
  sat : ∃ A, γ.ports A = P
  hard : γ.Hard q.e (live H) (m + #(live H) / q.S)
  rigid : ∀ h ∈ H, γ.Rigid (live H) h
  ledger : 3 * #P + #(live H) + 6 * (m + #(live H) / q.S) ≤ 4 * #(P ∩ live H) + q.M
  ini : q.ini → γ.Small (live H) q.s ∧ (∀ p ∈ P, ∀ r, γ.f r = γ.f p → p ∉ live H → r ∉ live H → r = p) ∧
    ∀ p ∈ live H, p ∉ P → ∃ r ∉ live H, γ.f r = γ.f p

variable {q : Par} {m : ℕ} {γ : Cfg n}

lemma Cfg.Small.vol_le {L h : PS n} {s} (a : γ.Small L s) (b : ∀ p ∈ L, p ∉ P → ∃ r ∉ L, γ.f r = γ.f p) (c : h ⊆ L)
    (d : γ.Rigid L h) (e : #(P ∩ h) ≤ vol h + 2) : vol h ≤ s := by
  have := a (h \ P) (sdiff_subset.trans c) (fun p i => b p (c (mem_sdiff.1 i).1) (mem_sdiff.1 i).2)
    fun U x y p i j => sdiff_subset.trans (d U x y p (mem_sdiff.1 i).1 j)
  --> this : #(h \ P) ≤ 3 * s
  rw [card_sdiff] at this; unfold vol at *; /-> e : #(P ∩ h) ≤ #h / 4 + 2;  this : #h - #(P ∩ h) ≤ 3 * s  ⊢ #h / 4 ≤ s -/ omega

lemma Inv.dead_le (i : Inv q m P H γ) : 4 * #(P \ live H) + q.e ≤ #P + q.M := by
  have h : (0 : ℝ) ≤ m + #(live H) / q.S := by positivity
  obtain ⟨U, a, -, b⟩ := i.hard ∅ (by simpa)
  --> U : Finset (Port n);  a : U ⊆ live H \ ∅;  b : q.e ≤ ↑(#U)
  have := card_sdiff_add_card_inter P (live H)
  --> this : #(P \ live H) + #(P ∩ live H) = #P
  grw [a, sdiff_empty] at b; rify at this
  --> b : q.e ≤ ↑(#(live H));  this : ↑(#(P \ live H)) + ↑(#(P ∩ live H)) = ↑(#P)
  linarith [i.ledger]

lemma Inv.step (i : Inv q m P H γ) {p} (hP : p ∈ P) (hp : p ∉ live H)
    (hT : T ∈ (P.erase p).powersetCard 3) (e : γ.fib (γ.f p) = insert p T) :
    Inv q m (P \ insert p T) (nxt q.S H T) γ ∧ (q.ini → T ⊆ live H ∧ (ND H T → #(hit H T) = 3 ∧ ∑ h ∈ hit H T, vol h + 1 < q.S)) := by
  rw [mem_powersetCard, subset_erase] at hT
  --> hT : (T ⊆ P ∧ p ∉ T) ∧ #T = 3
  obtain ⟨⟨t1, t2⟩, t3⟩ := hT
  --> t3 : #T = 3;  t1 : T ⊆ P;  t2 : p ∉ T
  have ef (r) : γ.f r = γ.f p ↔ r = p ∨ r ∈ T := by rw [← γ.mem_fib, e, mem_insert]
  have sat : ∃ A, γ.ports A = P \ insert p T := i.sat.elim fun A h => ⟨_, by rw [γ.ports_erase, e, h]⟩
  have cP := card_sdiff_add_card_eq_card (insert_subset hP t1)
  --> cP : #(P \ insert p T) + #(insert p T) = #P
  rw [card_insert_of_notMem t2, t3] at cP
  --> cP : #(P \ insert p T) + (3 + 1) = #P
  have cL := card_rest t1 hp
  --> cL : #(P \ insert p T ∩ live H) + #(T ∩ live H) = #(P ∩ live H)
  have c3 : #(T ∩ live H) ≤ 3 := t3 ▸ card_le_card inter_subset_left
  have led : 3 * #(P \ insert p T) + #(live H) + 6 * (m + #(live H) / q.S) ≤ 4 * #(P \ insert p T ∩ live H) + q.M := by
    rify at cP cL c3; /-> cP : ↑(#(P \ insert p T)) + (3 + 1) = ↑(#P);  cL : ↑(#(P \ insert p T ∩ live H)) + ↑(#(T ∩ live H)) = ↑(#(P ∩ live H));  c3 : ↑(#(T ∩ live H)) ≤ 3 -/ linarith [i.ledger]
  have allT (U) (a : U ⊆ live H) (b : γ.Stop U) (r) (c : r ∈ live (hit H T)) (d : r ∈ U) : T ⊆ U := fun t ht => by
    --> U : Finset (Port n);  a : U ⊆ live H;  b : γ.Stop U;  r : Port n;  c : r ∈ live (hit H T);  d : r ∈ U
    --> t : Port n;  ht : t ∈ T  ⊢ t ∈ U
    obtain ⟨h, x, y⟩ := mem_live.1 c
    --> h : Finset (Port n);  x : h ∈ hit H T;  y : r ∈ h
    obtain ⟨x, u, z, v⟩ := mem_hit.1 x
    --> x : h ∈ H;  u : Port n;  z : u ∈ T;  v : u ∈ h
    have := (b u (i.rigid h x U a b r y d v)).2 t p
    --> this : γ.f t = γ.f u → γ.f p = γ.f u → t ∉ U → p ∉ U → t = p
    rw [(ef u).2 (.inr z)] at this
    --> this : γ.f t = γ.f p → γ.f p = γ.f p → t ∉ U → p ∉ U → t = p
    by_contra k
    --> k : ¬t ∈ U  ⊢ False
    exact t2 (this ((ef t).2 (.inr ht)) rfl k (fun k => hp (a k)) ▸ ht)
  have rig : γ.Rigid (live H) (live (hit H T)) := fun U a b r c d => biUnion_subset.2 fun h x => by
    --> U : Finset (Port n);  a : U ⊆ live H;  b : γ.Stop U;  r : Port n;  c : r ∈ live (hit H T);  d : r ∈ U
    --> h : Finset (Port n);  x : h ∈ hit H T  ⊢ id h ⊆ U
    obtain ⟨x, u, z, v⟩ := mem_hit.1 x
    --> x : h ∈ H;  u : Port n;  z : u ∈ T;  v : u ∈ h
    exact i.rigid h x U a b u v (allT U a b r c d z)
  have inT (x : q.ini) : T ⊆ live H := fun t ht => by_contra fun k => t2 ((i.ini x).2.1 p hP t ((ef t).2 (.inr ht)) hp k ▸ ht)
  have i' : Inv q m (P \ insert p T) H γ := ⟨i.wf.mono subset_rfl sdiff_subset, sat, i.hard, i.rigid, led, fun x =>
    ⟨(i.ini x).1, fun r a => (i.ini x).2.1 r (mem_sdiff.1 a).1, fun r a b =>
      if c : r ∈ P then ⟨p, hp, ((ef r).2 (mem_insert.1 (by_contra fun k => b (mem_sdiff.2 ⟨c, k⟩)))).symm⟩ else (i.ini x).2.2 r a c⟩⟩
  unfold nxt
  --> ⊢ Inv q m (P \ insert p T) (if ND H T then if … then insert (live (hit H T)) (H \ hit H T) else H \ hit H T else H) γ ∧ (q.ini → T ⊆ live H ∧ (ND H T → #(hit H T) = 3 ∧ ∑ h ∈ hit H T, vol h + 1 < q.S))
  by_cases d : ND H T
  swap; /-> d : ¬ND H T -/ · rw [if_neg d]; /-> ⊢ Inv q m (P \ insert p T) H γ ∧ … -/ exact ⟨i', fun x => ⟨inT x, fun c => (d c).elim⟩⟩
  --> d : ND H T
  have k0 := i.wf.card_hit d
  --> k0 : #(T ∩ live H) = #(hit H T)
  have k1 := inter_unhit (T := T) (H := H)
  --> k1 : T ∩ live (H \ hit H T) = ∅
  have sub : hit H T ⊆ H := hit_sub
  generalize hit H T = K at *
  --> K : Finset (Finset (Port n));  allT : ∀ U ⊆ live H, γ.Stop U → ∀ r ∈ live K, r ∈ U → T ⊆ U
  --> rig : γ.Rigid (live H) (live K);  k0 : #(T ∩ live H) = #K;  k1 : T ∩ live (H \ K) = ∅;  sub : K ⊆ H
  --> ⊢ Inv q m (P \ insert p T) (if ND H T then if #K = 3 ∧ ∑ h ∈ K, vol h + 1 < q.S then insert (live K) (H \ K) else H \ K else H) γ ∧ (q.ini → T ⊆ live H ∧ (ND H T → #K = 3 ∧ ∑ h ∈ K, vol h + 1 < q.S))
  have wK := i.wf.mono sub subset_rfl
  --> wK : WF q.S P K
  have k2 := wK.card_live
  --> k2 : #(live K) = 4 * ∑ h ∈ K, vol h + #K * 2
  have k3 := wK.card_free
  --> k3 : #(P ∩ live K) ≤ ∑ h ∈ K, vol h + #K * 2
  have k4 := i.wf.split sub T
  --> k4 : #(T ∩ live (H \ K)) + #(T ∩ live K) = #(T ∩ live H)
  have k5 := card_rest t1 fun c => hp (live_mono sub c)
  --> k5 : #(P \ insert p T ∩ live K) + #(T ∩ live K) = #(P ∩ live K)
  have k6 := card_rest t1 fun c => hp (live_mono (sdiff_subset (t := K)) c)
  --> k6 : #(P \ insert p T ∩ live (H \ K)) + #(T ∩ live (H \ K)) = #(P ∩ live (H \ K))
  rw [k1, card_empty] at k4 k6
  --> k4 : 0 + #(T ∩ live K) = #(T ∩ live H)
  --> k6 : #(P \ insert p T ∩ live (H \ K)) + 0 = #(P ∩ live (H \ K))
  have free (e : #K = 3) : #(P \ insert p T ∩ live K) ≤ vol (live K) + 2 := by rw [wK.vol_merge e]; /-> ⊢ #(P \ insert p T ∩ live K) ≤ ∑ h ∈ K, vol h + 1 + 2 -/ omega
  have three (x : T ⊆ live H) : #K = 3 := by rw [← k0, inter_eq_left.2 x, t3]
  have ini (x : q.ini) : #K = 3 ∧ ∑ h ∈ K, vol h + 1 < q.S := ⟨three (inT x), by
    --> x : q.ini  ⊢ ∑ h ∈ K, vol h + 1 < q.S
    rw [← wK.vol_merge (three (inT x))]
    --> ⊢ vol (live K) < q.S
    exact ((i.ini x).1.vol_le (i'.ini x).2.2 (live_mono sub) rig (free (three (inT x)))).trans_lt q.lt⟩
  refine ⟨?_, fun x => ⟨inT x, fun _ => ini x⟩⟩
  --> ⊢ Inv q m (P \ insert p T) (if ND H T then if #K = 3 ∧ ∑ h ∈ K, vol h + 1 < q.S then insert (live K) (H \ K) else H \ K else H) γ
  have w' := i'.wf.mono (sdiff_subset (t := K)) subset_rfl
  --> w' : WF q.S (P \ insert p T) (H \ K)
  rw [if_pos d]
  --> ⊢ Inv q m (P \ insert p T) (if #K = 3 ∧ ∑ h ∈ K, vol h + 1 < q.S then insert (live K) (H \ K) else H \ K) γ
  split_ifs with c
  --> c : #K = 3 ∧ ∑ h ∈ K, vol h + 1 < q.S  ⊢ Inv q m (P \ insert p T) (insert (live K) (H \ K)) γ
  · refine ⟨⟨?_, (forall_mem_insert ..).2 ⟨?_, w'.size⟩⟩, sat, ?_, ?_, ?_, ?_⟩
    --> ⊢ ∀ h ∈ insert (live K) (H \ K), ∀ k ∈ insert (live K) (H \ K), ∀ p ∈ h, p ∈ k → h = k
    · have := i.wf.disj
      --> this : ∀ h ∈ H, ∀ k ∈ H, ∀ p ∈ h, p ∈ k → h = k
      have dj (h) (a : h ∈ H \ K) (p) (b : p ∈ h) : p ∉ live K := by
        rw [mem_live]; rintro ⟨k, x, y⟩
        --> k : Finset (Port n);  x : k ∈ K;  y : p ∈ k  ⊢ False
        exact (mem_sdiff.1 a).2 (this k (sub x) h (mem_sdiff.1 a).1 p y b ▸ x)
      simp only [forall_mem_insert]
      --> ⊢ ((∀ p ∈ live K, p ∈ live K → True) ∧ ∀ x ∈ H \ K, ∀ p ∈ live K, p ∈ x → live K = x) ∧ ∀ x ∈ H \ K, (∀ p ∈ x, p ∈ live K → x = live K) ∧ ∀ x_1 ∈ H \ K, ∀ p ∈ x, p ∈ x_1 → x = x_1
      exact ⟨⟨by simp, fun h a p b c => (dj h a p c b).elim⟩, fun h a => ⟨fun p b c => (dj h a p b c).elim, w'.disj h a⟩⟩
    --> ⊢ #(live K) = 4 * vol (live K) + 2 ∧ vol (live K) < q.S ∧ #(P \ insert p T ∩ live K) ≤ vol (live K) + 2
    · have := wK.vol_merge c.1; /-> this : vol (live K) = ∑ h ∈ K, vol h + 1 -/ omega
    --> ⊢ γ.Hard q.e (live (insert (live K) (H \ K))) (↑m + ↑(#(live (insert (live K) (H \ K)))) / ↑q.S)
    all_goals rw [live_merge sub]
    --> ⊢ γ.Hard q.e (live H) (↑m + ↑(#(live H)) / ↑q.S)
    exacts [i.hard, (forall_mem_insert ..).2 ⟨rig, fun h a => i.rigid h (mem_sdiff.1 a).1⟩, led, i'.ini]
  --> c : ¬(#K = 3 ∧ ∑ h ∈ K, vol h + 1 < q.S)  ⊢ Inv q m (P \ insert p T) (H \ K) γ
  have k7 := i.wf.split sub P
  --> k7 : #(P ∩ live (H \ K)) + #(P ∩ live K) = #(P ∩ live H)
  have k8 := i.wf.split sub univ
  --> k8 : #(univ ∩ live (H \ K)) + #(univ ∩ live K) = #(univ ∩ live H)
  simp only [univ_inter] at k8
  --> k8 : #(live (H \ K)) + #(live K) = #(live H)
  have tax : (#(live (H \ K)) / q.S + (#K - 2 : ℕ) : ℝ) ≤ #(live H) / q.S := by
    have := q.lt.pos
    --> this : 0 < q.S
    field_simp; norm_cast
    --> ⊢ #(live (H \ K)) + q.S * (#K - 2) ≤ #(live H)
    obtain e | e : #K - 2 = 0 ∨ #K - 2 = 1 := by omega
    all_goals rw [e]; omega
  refine ⟨w', sat, ?_, fun h a U b => i.rigid h (mem_sdiff.1 a).1 U (b.trans (live_mono sdiff_subset)), ?_,
    fun x => (c (ini x)).elim⟩
  --> ⊢ γ.Hard q.e (live (H \ K)) (↑m + ↑(#(live (H \ K))) / ↑q.S)
  · obtain ⟨F, f1, f2⟩ := exists_subset_card_eq (by omega : #K - 2 ≤ #T)
    --> F : Finset (Port n);  f1 : F ⊆ T;  f2 : #F = #K - 2
    refine i.hard.mono F (by rw [f2]; linarith) fun U a b x r y => ?_
    --> U : Finset (Port n);  a : U ⊆ live H;  b : γ.Stop U;  x : Disjoint U F;  r : Port n;  y : r ∈ U
    --> ⊢ r ∈ live (H \ K)
    obtain ⟨h, u, v⟩ := mem_live.1 (a y)
    --> h : Finset (Port n);  u : h ∈ H;  v : r ∈ h
    refine sub_live (mem_sdiff.2 ⟨u, fun k => ?_⟩) v
    --> k : h ∈ K  ⊢ False
    have z := allT U a b r (sub_live k v) y
    --> z : T ⊆ U
    rw [three (z.trans a), x.eq_bot_of_ge (f1.trans z)] at f2
    --> f2 : #⊥ = 3 - 2
    cases f2
  --> ⊢ 3 * ↑(#(P \ insert p T)) + ↑(#(live (H \ K))) + 6 * (↑m + ↑(#(live (H \ K))) / ↑q.S) ≤ 4 * ↑(#(P \ insert p T ∩ live (H \ K))) + q.M
  · have : 3 * #(P \ insert p T) + #(live (H \ K)) + 4 * #(P ∩ live H) ≤
      6 * (#K - 2) + 4 * #(P \ insert p T ∩ live (H \ K)) + 3 * #P + #(live H) := by omega
    rify at this; /-> this : 3 * ↑(#(P \ insert p T)) + ↑(#(live (H \ K))) + 4 * ↑(#(P ∩ live H)) ≤ 6 * ↑(#K - 2) + 4 * ↑(#(P \ insert p T ∩ live (H \ K))) + 3 * ↑(#P) + ↑(#(live H)) -/ linarith [i.ledger]

/-- The hyperedges without a marked port. -/
def um (M : PS n) (H : Finset (PS n)) : Finset (PS n) := H \ hit H M

lemma mem_um {h} : h ∈ um T H ↔ h ∈ H ∧ ∀ p ∈ T, p ∉ h := by simp +contextual [um, mem_hit]
@[simp] lemma um_empty : um ∅ H = H := by ext; /-> a✝ : Finset (Port n)  ⊢ a✝ ∈ um ∅ H ↔ a✝ ∈ H -/ simp [mem_um]
lemma um_sub : um T H ⊆ H := sdiff_subset

lemma WF.hit_le (w : WF S P H) (T) : #(hit H T) ≤ #T :=
  card_le_card_of_forall_subsingleton (fun h p => p ∈ h) (fun _ i => (mem_hit.1 i).2)
    fun p _ h a k b => w.disj h (hit_sub a.1) k (hit_sub b.1) p a.2 b.2

lemma WF.dead_one (w : WF S P H) (a : P ⊆ live H) (p) : #(P \ live (um {p} H)) ≤ S + 2 := by
  have x := card_sdiff_add_card_inter P (live (um {p} H))
  --> x : #(P \ live (um {p} H)) + #(P ∩ live (um {p} H)) = #P
  have y := (w.split (hit_sub (T := {p})) P).ge
  --> y : #(P ∩ live H) ≤ #(P ∩ live (H \ hit H {p})) + #(P ∩ live (hit H {p}))
  have wK := w.mono (hit_sub (T := {p})) subset_rfl
  --> wK : WF S P (hit H {p})
  grw [inter_eq_left.2 a, wK.card_free, sum_le_card_nsmul _ _ _ fun h i => (wK.size h i).2.1.le, w.hit_le, ← um] at y
  --> y : #P ≤ #(P ∩ live (um {p} H)) + (#{p} • S + #{p} * 2)
  simp at y; /-> y : #P ≤ #(P ∩ live (um {p} H)) + (S + 2) -/ omega

lemma um_nxt (w : WF S P H) (t : #T = 3) (d : ND H T) (M) : um M (nxt S H T) = nxt S (um M H) T := by
  have e : hit (um M H) T = um M (hit H T) := by ext; /-> ⊢ a✝ ∈ hit (um M H) T ↔ a✝ ∈ um M (hit H T) -/ simp only [mem_hit, mem_um, and_right_comm]
  have l := w.hit_le T
  --> l : #(hit H T) ≤ #T
  rw [nxt, nxt, if_pos d, if_pos (c := ND _ _) fun h i => d h (um_sub i), e]
  --> ⊢ um M (if #(hit H T) = 3 ∧ ∑ h ∈ hit H T, vol h + 1 < S then insert (live (hit H T)) (H \ hit H T) else H \ hit H T) = if #(um M (hit H T)) = 3 ∧ ∑ h ∈ um M (hit H T), vol h + 1 < S then insert (live (um M (hit H T))) (um M H \ um M (hit H T)) else um M H \ um M (hit H T)
  generalize hit H T = K at l
  --> K : Finset (Finset (Port n));  l : #K ≤ #T
  --> ⊢ um M (if #K = 3 ∧ ∑ h ∈ K, vol h + 1 < S then insert (live K) (H \ K) else H \ K) = if #(um M K) = 3 ∧ ∑ h ∈ um M K, vol h + 1 < S then insert (live (um M K)) (um M H \ um M K) else um M H \ um M K
  clear d e w
  obtain e | e := (um_sub (T := M) (H := K)).eq_or_lt
  --> e : um M K = K
  · have : ∀ p ∈ M, p ∉ live K := by rw [← e]; clear e; /-> ⊢ ∀ p ∈ M, p ∉ live (um M K) -/ grind [mem_live, mem_um]
    rw [e]; /-> ⊢ … = if #K = 3 ∧ ∑ h ∈ K, vol h + 1 < S then insert (live K) (um M H \ K) else um M H \ K -/ split_ifs <;> ext <;> clear * - this <;> grind [mem_um]
  --> e : um M K ⊂ K
  have : ∃ p ∈ M, p ∈ live K := by obtain ⟨h, i⟩ := exists_of_ssubset e; clear e; /-> h : Finset (Port n);  i : h ∈ K ∧ h ∉ um M K -/ grind [mem_live, mem_um]
  rw [if_neg (c := #(um M K) = 3 ∧ _) (by have := card_lt_card e; /-> this : #(um M K) < #K  ⊢ ¬(#(um M K) = 3 ∧ ∑ h ∈ um M K, vol h + 1 < S) -/ omega)]
  --> ⊢ um M (if #K = 3 ∧ ∑ h ∈ K, vol h + 1 < S then insert (live K) (H \ K) else H \ K) = um M H \ um M K
  split_ifs <;> ext <;> clear * - this <;> grind [mem_um]

lemma Inv.fire (i : Inv q m P H γ) (hq : ¬q.ini) {c} (hc : c + #T ≤ m) : Inv q c P (um T H) γ := by
  have sub : hit H T ⊆ H := hit_sub
  grw [← i.wf.hit_le] at hc
  --> hc : c + #(hit H T) ≤ m
  rw [um]; generalize hit H T = K at *
  --> K : Finset (Finset (Port n));  hc : c + #K ≤ m;  sub : K ⊆ H  ⊢ Inv q c P (H \ K) γ
  have wK := i.wf.mono sub subset_rfl
  --> wK : WF q.S P K
  have lm := live_mono (sdiff_subset : H \ K ⊆ H)
  --> lm : live (H \ K) ⊆ live H
  have tax : (#(live (H \ K)) / q.S : ℝ) ≤ #(live H) / q.S := by gcongr
  rify at hc
  --> hc : ↑c + ↑(#K) ≤ ↑m
  refine ⟨i.wf.mono sdiff_subset subset_rfl, i.sat, ?_, fun h a U b => i.rigid h (mem_sdiff.1 a).1 U (b.trans lm), ?_,
    fun x => (hq x).elim⟩
  --> ⊢ γ.Hard q.e (live (H \ K)) (↑c + ↑(#(live (H \ K))) / ↑q.S)
  · choose f hf using fun h : K => card_pos.1 (by have := wK.size h h.2; omega : 0 < #h.1)
    --> f : ↥K → Port n;  hf : ∀ (h : ↥K), f h ∈ ↑h
    refine i.hard.mono (univ.image f) (by grw [card_image_le, card_univ, Fintype.card_coe]; linarith) fun U a b x r y => ?_
    --> U : Finset (Port n);  a : U ⊆ live H;  b : γ.Stop U;  x : Disjoint U (image f univ);  r : Port n
    --> y : r ∈ U  ⊢ r ∈ live (H \ K)
    obtain ⟨h, u, v⟩ := mem_live.1 (a y)
    --> h : Finset (Port n);  u : h ∈ H;  v : r ∈ h
    exact sub_live (mem_sdiff.2 ⟨u, fun k => disjoint_left.1 x (i.rigid h u U a b r v y (hf ⟨h, k⟩))
      (mem_image_of_mem _ (mem_univ _))⟩) v
  --> ⊢ 3 * ↑(#P) + ↑(#(live (H \ K))) + 6 * (↑c + ↑(#(live (H \ K))) / ↑q.S) ≤ 4 * ↑(#(P ∩ live (H \ K))) + q.M
  · have k2 := wK.card_live
    --> k2 : #(live K) = 4 * ∑ h ∈ K, vol h + #K * 2
    have k3 := wK.card_free
    --> k3 : #(P ∩ live K) ≤ ∑ h ∈ K, vol h + #K * 2
    have k7 := i.wf.split sub P
    --> k7 : #(P ∩ live (H \ K)) + #(P ∩ live K) = #(P ∩ live H)
    have k8 := i.wf.split sub univ
    --> k8 : #(univ ∩ live (H \ K)) + #(univ ∩ live K) = #(univ ∩ live H)
    simp only [univ_inter] at k8
    --> k8 : #(live (H \ K)) + #(live K) = #(live H)
    rify at k2 k3 k7 k8; /-> k2 : ↑(#(live K)) = 4 * ∑ x ∈ K, ↑(vol x) + ↑(#K) * 2;  k3 : ↑(#(P ∩ live K)) ≤ ∑ x ∈ K, ↑(vol x) + ↑(#K) * 2;  k7 : ↑(#(P ∩ live (H \ K))) + ↑(#(P ∩ live K)) = ↑(#(P ∩ live H));  k8 : ↑(#(live (H \ K))) + ↑(#(live K)) = ↑(#(live H)) -/ linarith [i.ledger]

open Classical in
noncomputable def moves (q : Par) (m : ℕ) (P : PS n) (H : Finset (PS n)) (p : Port n) : Finset (PS n) :=
  {T ∈ (P.erase p).powersetCard 3 | ∃ γ, Inv q m P H γ ∧ γ.fib (γ.f p) = insert p T}

lemma mem_moves {p} : T ∈ moves q m P H p ↔ T ∈ (P.erase p).powersetCard 3 ∧ ∃ γ, Inv q m P H γ ∧ γ.fib (γ.f p) = insert p T := by
  simp only [moves, mem_filter]

lemma card_move {p} (hp : p ∈ P) (hT : T ∈ (P.erase p).powersetCard 3) : #(P \ insert p T) + 4 = #P := by
  rw [mem_powersetCard, subset_erase] at hT
  --> hT : (T ⊆ P ∧ p ∉ T) ∧ #T = 3
  rw [← card_sdiff_add_card_eq_card (insert_subset hp hT.1.1), card_insert_of_notMem hT.1.2, hT.2]

lemma dead_move {p} {L : PS n} (a : p ∈ P) (b : p ∉ L) (hT : T ∈ (P.erase p).powersetCard 3) :
    #((P \ insert p T) \ L) + 4 = #(P \ L) + #(T ∩ L) := by
  linarith [card_move a hT, card_rest (subset_erase.1 (mem_powersetCard.1 hT).1).1 b, card_sdiff_add_card_inter P L,
    card_sdiff_add_card_inter (P \ insert p T) L]

abbrev Fn (n : ℕ) := PS n → Finset (PS n) → ℝ

noncomputable def St (q : Par) (m : ℕ) (F : Fn n) : Fn n := fun P H => if h : ∃ p ∈ P, p ∉ live H then
  (∑ T ∈ moves q m P H h.choose, F (P \ insert h.choose T) (nxt q.S H T)) / n ^ 3 else 0

/-- Make `r` steps while the budget falls from `m` to `k`, firing the next port of `f` whenever the avalanche stops. -/
noncomputable def Lz (q : Par) (f : ℕ → Port n) (k : ℕ) (G : ℕ → Fn n) (r m : ℕ) : Fn n := fun P H =>
  if P ⊆ live H ∧ k < m then Lz q f k G r (m - 1) P (um {f (m - 1)} H) else
  if r = 0 then if m = k then G k P H else 0 else St q m (Lz q f k G (r - 1) m) P H
termination_by r + m

def marks (f : ℕ → Port n) (k m : ℕ) : PS n := (Ico k m).image f

variable {f : ℕ → Port n} {k r : ℕ} {F : Fn n} {G : ℕ → Fn n} {Φ Ψ : (ℕ → Fn n) → ℝ}

@[simp] lemma marks_self : marks f k k = ∅ := by simp [marks]

lemma um_marks (h : k < m) : um (marks f k (m - 1)) (um {f (m - 1)} H) = um (marks f k m) H := by
  rw [marks, marks, show Ico k m = insert (m - 1) (Ico k (m - 1)) by grind, image_insert]
  --> ⊢ um (image f (Ico k (m - 1))) (um {f (m - 1)} H) = um (insert (f (m - 1)) (image f (Ico k (m - 1)))) H
  ext; /-> a✝ : Finset (Port n)  ⊢ a✝ ∈ … ↔ a✝ ∈ … -/ simp only [mem_um, forall_mem_insert, mem_singleton, forall_eq, and_assoc]

structure Lin (Φ : (ℕ → Fn n) → ℝ) : Prop where
  add : ∀ F G, Φ (F + G) = Φ F + Φ G
  pos : ∀ {G}, 0 ≤ G → 0 ≤ Φ G

namespace Lin
lemma zero : Lin (n := n) fun _ => 0 := ⟨by simp, by simp⟩
lemma eval : Lin (· k P H) := ⟨by simp, (· k P H)⟩
lemma ite {c : Prop} [Decidable c] (h : c → Lin Φ) (i : ¬c → Lin Ψ) : Lin fun G => if c then Φ G else Ψ G := by
  split_ifs with x; /-> x : c  ⊢ Lin fun G => Φ G -/ exacts [h x, i x]
lemma sum {ι : Type} {I : Finset ι} {Φ : ι → (ℕ → Fn n) → ℝ} (h : ∀ i, Lin (Φ i)) : Lin fun G => ∑ i ∈ I, Φ i G :=
  ⟨by simp [(h _).add, sum_add_distrib], fun x => sum_nonneg fun i _ => (h i).pos x⟩
lemma comp (h : Lin Φ) {R : _ → ℕ → Fn n} (i : ∀ m P H, Lin (n := n) (R · m P H)) : Lin fun G => Φ (R G) :=
  ⟨fun _ _ => by rw [← h.add]; congr; ext; apply (i ..).add, fun x => h.pos fun _ _ _ => (i ..).pos x⟩
lemma mono (h : Lin Φ) {F} (l : F ≤ G) : Φ F ≤ Φ G := by grw [← add_sub_cancel F G, h.add, ← h.pos (sub_nonneg.2 l), add_zero]
end Lin

lemma lin_Lz {r m P H} : Lin (Lz q f k · r m P H) := by
  induction e : r + m using Nat.strong_induction_on generalizing r m P H with | h _ ih
  --> ih : ∀ m < n✝, ∀ {r m_1 : ℕ} {P : Finset (Port n)} {H : Finset (Finset (Port n))}, r + m_1 = m → Lin fun x => Lz q f k x r m_1 P H
  --> e : r + m = n✝
  unfold Lz St
  --> ⊢ Lin fun x => if P ⊆ live H ∧ k < m then Lz q f k x r (m - 1) P (um {f (m - 1)} H) else if r = 0 then if m = k then x k P H else 0 else if h : ∃ p ∈ P, p ∉ live H then (∑ T ∈ moves q m P H h.choose, Lz q f k x (r - 1) m (P \ insert h.choose T) (nxt q.S H T)) / ↑n ^ 3 else 0
  refine .ite (fun _ => ih _ (by omega) rfl) fun _ => .ite (fun _ => .ite (fun _ => .eval) fun _ => .zero) fun _ => ?_
  --> x✝¹ : ¬(P ⊆ live H ∧ k < m);  x✝ : ¬r = 0  ⊢ Lin fun x => …
  split_ifs; swap; /-> h✝ : ¬∃ p ∈ P, p ∉ live H  ⊢ Lin fun x => 0 -/ exact .zero
  --> h✝ : ∃ p ∈ P, p ∉ live H
  --> ⊢ Lin fun x => (∑ T ∈ moves q m P H h✝.choose, Lz q f k x (r - 1) m (P \ insert h✝.choose T) (nxt q.S H T)) / ↑n ^ 3
  simp only [sum_div]
  --> ⊢ Lin fun x => ∑ i ∈ moves q m P H h✝.choose, Lz q f k x (r - 1) m (P \ insert h✝.choose i) (nxt q.S H i) / ↑n ^ 3
  have this (P H) := @ih _ (by omega) (r - 1) m P H rfl
  --> this : ∀ (P : Finset (Port n)) (H : Finset (Finset (Port n))), Lin fun x => Lz q f k x (r - 1) m P H
  exact .sum fun _ => ⟨by simp [(this ..).add, add_div], fun x => div_nonneg ((this ..).pos x) (by positivity)⟩

lemma Lz_dead {P H r m} (w : WF q.S P H) (h : k < m ∨ ∀ P H, G k P H ≠ 0 → P ⊆ live H) (ne : Lz q f k G r m P H ≠ 0) :
    #(P \ live (um (marks f k m) H)) ≤ 4 * r + q.S + 2 := by
  rw [Lz] at ne
  --> ne : (if P ⊆ live H ∧ k < m then Lz q f k G r (m - 1) P (um {f (m - 1)} H) else if r = 0 then if m = k then G k P H else 0 else St q m (Lz q f k G (r - 1) m) P H) ≠ 0
  beta_reduce at ne
  split_ifs at ne with a b c
  --> a : P ⊆ live H ∧ k < m;  ne : Lz q f k G r (m - 1) P (um {f (m - 1)} H) ≠ 0
  · rw [← um_marks a.2]
    --> ⊢ #(P \ live (um (marks f k (m - 1)) (um {f (m - 1)} H))) ≤ 4 * r + q.S + 2
    by_cases e : m - 1 = k
    --> e : m - 1 = k
    · grw [e, marks_self, um_empty, w.dead_one a.1]; /-> ⊢ q.S + 2 ≤ 4 * r + q.S + 2 -/ omega
    --> e : ¬m - 1 = k
    exact Lz_dead (w.mono um_sub subset_rfl) (.inl (by omega)) ne
  --> a : ¬(P ⊆ live H ∧ k < m);  b : r = 0;  c : m = k;  ne : G k P H ≠ 0
  · simp [c, sdiff_eq_empty_iff_subset.2 (h.resolve_left c.not_gt _ _ ne)]
  --> a : ¬(P ⊆ live H ∧ k < m);  b : r = 0;  c : ¬m = k;  ne : 0 ≠ 0
  · exact (ne rfl).elim
  --> a : ¬(P ⊆ live H ∧ k < m);  b : ¬r = 0;  ne : St q m (Lz q f k G (r - 1) m) P H ≠ 0
  obtain ⟨c, ne⟩ := dite_ne_right_iff.1 ne
  --> c : ∃ p ∈ P, p ∉ live H
  --> ne : (∑ T ∈ moves q m P H c.choose, Lz q f k G (r - 1) m (P \ insert c.choose T) (nxt q.S H T)) / ↑n ^ 3 ≠ 0
  obtain ⟨x, y⟩ := c.choose_spec
  --> x : c.choose ∈ P;  y : c.choose ∉ live H
  obtain ⟨T, hT, ne⟩ := exists_ne_zero_of_sum_ne_zero (div_ne_zero_iff.1 ne).1
  --> T : Finset (Port n);  hT : T ∈ moves q m P H c.choose
  --> ne : Lz q f k G (r - 1) m (P \ insert c.choose T) (nxt q.S H T) ≠ 0
  obtain ⟨u, γ, i, v⟩ := mem_moves.1 hT
  --> u : T ∈ powersetCard 3 (P.erase c.choose);  γ : Cfg n;  i : Inv q m P H γ
  --> v : γ.fib (γ.f c.choose) = insert c.choose T
  have z := Lz_dead (i.step x y u v).1.wf h ne
  --> z : #((P \ insert c.choose T) \ live (um (marks f k m) (nxt q.S H T))) ≤ 4 * (r - 1) + q.S + 2
  have : live (um (marks f k m) (nxt q.S H T)) ⊆ live (um (marks f k m) H) := by
    by_cases d : ND H T
    --> d : ND H T
    · grw [um_nxt w (mem_powersetCard.1 u).2 d, live_nxt]
    --> d : ¬ND H T
    · rw [nxt, if_neg d]
  grw [this] at z
  --> z : #((P \ insert c.choose T) \ live (um (marks f k m) H)) ≤ 4 * (r - 1) + q.S + 2
  have := dead_move x (notMem_mono (live_mono (um_sub (T := marks f k m))) y) u
  --> this : #((P \ insert c.choose T) \ live (um (marks f k m) H)) + 4 = #(P \ live (um (marks f k m) H)) + #(T ∩ live (um (marks f k m) H))
  omega
termination_by r + m

noncomputable def val (q : Par) (m : ℕ) : Fn n := fun P H => NN P (Inv q m P H)
noncomputable def fin (q : Par) (m : ℕ) : Fn n := fun P H => if P ⊆ live H ∧ m = 0 then val q m P H else 0

lemma fin_nonneg : 0 ≤ fin (n := n) q := fun _ _ _ => ite_nonneg NN_nonneg le_rfl

lemma le_St (hn : 0 < n) (c : ¬P ⊆ live H) (h : ∀ p ∈ P, p ∉ live H → ∀ T ∈ moves q m P H p,
    val q m (P \ insert p T) (nxt q.S H T) ≤ F (P \ insert p T) (nxt q.S H T)) : val q m P H ≤ St q m F P H := by
  replace c := not_subset.1 c
  --> c : ∃ x ∈ P, x ∉ live H
  rw [St, dif_pos c]
  --> ⊢ val q m P H ≤ (∑ T ∈ moves q m P H c.choose, F (P \ insert c.choose T) (nxt q.S H T)) / ↑n ^ 3
  obtain ⟨a, b⟩ := c.choose_spec
  --> a : c.choose ∈ P;  b : c.choose ∉ live H
  generalize c.choose = p at *
  --> p : Port n;  a : p ∈ P;  b : p ∉ live H
  --> ⊢ val q m P H ≤ (∑ T ∈ moves q m P H p, F (P \ insert p T) (nxt q.S H T)) / ↑n ^ 3
  grw [← sum_le_sum (h p a b)]
  --> ⊢ val q m P H ≤ (∑ i ∈ moves q m P H p, val q m (P \ insert p i) (nxt q.S H i)) / ↑n ^ 3
  refine NN_branch hn _ _ _ fun γ i => ?_
  --> γ : Cfg n;  i : Inv q m P H γ
  --> ⊢ ∃ i ∈ moves q m P H p, ∃ v, γ.fib v = insert p i ∧ insert p i ⊆ P ∧ Inv q m (P \ insert p i) (nxt q.S H i) γ
  obtain ⟨A, rfl⟩ := i.sat
  --> A : Finset (Fin n)
  --> h : ∀ p ∈ γ.ports A, p ∉ live H → ∀ T ∈ moves q m (γ.ports A) H p, val q m (γ.ports A \ insert p T) (nxt q.S H T) ≤ F (γ.ports A \ insert p T) (nxt q.S H T)
  --> c : ∃ x ∈ γ.ports A, x ∉ live H;  a : p ∈ γ.ports A;  i : Inv q m (γ.ports A) H γ
  --> ⊢ ∃ i ∈ moves q m (γ.ports A) H p, ∃ v, γ.fib v = insert p i ∧ insert p i ⊆ γ.ports A ∧ Inv q m (γ.ports A \ insert p i) (nxt q.S H i) γ
  obtain ⟨T, x, y, z⟩ := γ.fib_eq a
  --> T : Finset (Port n);  x : T ∈ powersetCard 3 ((γ.ports A).erase p);  y : γ.fib (γ.f p) = insert p T
  --> z : insert p T ⊆ γ.ports A
  exact ⟨T, mem_moves.2 ⟨x, γ, i, y⟩, _, y, z, (i.step a b x y).1⟩

lemma le_Lz {P H r m} (hn : 0 < n) (hq : ¬q.ini) {G : ℕ → ℕ → Fn n} (h0 : 0 ≤ G) (h1 : ∀ j < r, fin q ≤ G j)
    (h2 : ∀ k T H, #T + 4 * r = #P → val q k T H ≤ G r k T H) :
    val q m P H ≤ ∑ j ∈ range (r + 1), ∑ k ∈ range (m + 1), Lz q f k (G j) j m P H := by
  have z (j k) : 0 ≤ Lz q f k (G j) j m P H := lin_Lz.pos (h0 j)
  by_cases a : P ⊆ live H ∧ 0 < m
  --> a : P ⊆ live H ∧ 0 < m
  · refine (NN_mono fun γ i => i.fire (T := {f (m - 1)}) (c := m - 1) hq (by simp [a])).trans
      ((le_Lz hn hq h0 h1 h2).trans (sum_le_sum fun j _ => ?_))
    --> j : ℕ;  x✝ : j ∈ range (r + 1)
    --> ⊢ ∑ k ∈ range (m - 1 + 1), Lz q f k (G j) j (m - 1) P (um {f (m - 1)} H) ≤ …
    grw [Nat.sub_add_cancel a.2, sum_range_succ, ← z j m, add_zero]
    --> ⊢ ∑ k ∈ range m, Lz q f k (G j) j (m - 1) P (um {f (m - 1)} H) ≤ ∑ x ∈ range m, Lz q f x (G j) j m P H
    exact sum_le_sum fun k i => by rw [Lz.eq_1 (m := m)]; /-> k : ℕ;  i : k ∈ range m  ⊢ … ≤ if P ⊆ live H ∧ k < m then Lz q f k (G j) j (m - 1) P (um {f (m - 1)} H) else if j = 0 then if m = k then G j k P H else 0 else St q m (Lz q f k (G j) (j - 1) m) P H -/ simp [a, mem_range.1 i]
  --> a : ¬(P ⊆ live H ∧ 0 < m)
  by_cases b : r = 0 ∨ P ⊆ live H
  --> b : r = 0 ∨ P ⊆ live H
  · grw [← single_le_sum (fun j _ => sum_nonneg fun k _ => z j k) (a := 0) (by simp),
      ← single_le_sum (fun k _ => z 0 k) (a := m) (by simp), Lz]
    --> ⊢ val q m P H ≤ if P ⊆ live H ∧ m < m then Lz q f m (G 0) 0 (m - 1) P (um {f (m - 1)} H) else if 0 = 0 then if m = m then G 0 m P H else 0 else St q m (Lz q f m (G 0) (0 - 1) m) P H
    simp
    --> ⊢ val q m P H ≤ G 0 m P H
    rcases r.eq_zero_or_pos with rfl | l
    --> h1 : ∀ j < 0, fin q ≤ G j
    --> h2 : ∀ (k : ℕ) (T : Finset (Port n)) (H : Finset (Finset (Port n))), #T + 4 * 0 = #P → val q k T H ≤ G 0 k T H
    --> b : 0 = 0 ∨ P ⊆ live H
    · exact h2 _ _ _ rfl
    --> l : r > 0
    · exact le_trans (if_pos (by clear * - a b l; grind)).ge (h1 0 l m P H)
  --> b : ¬(r = 0 ∨ P ⊆ live H)
  rw [not_or] at b
  --> b : ¬r = 0 ∧ ¬P ⊆ live H
  refine (le_St (F := fun P H => ∑ j ∈ range (r - 1 + 1), ∑ k ∈ range (m + 1), Lz q f k (G (j + 1)) j m P H) hn b.2 fun p x _ T i =>
    le_Lz (G := fun j => G (j + 1)) hn hq (fun j => h0 (j + 1)) (fun _ _ => h1 _ (by omega)) fun k U H e => ?_).trans ?_ <;> rw [Nat.sub_one_add_one b.1]
  --> z : ∀ (j k : ℕ), 0 ≤ Lz q f k (G j) j m P H✝;  a : ¬(P ⊆ live H✝ ∧ 0 < m);  b : ¬r = 0 ∧ ¬P ⊆ live H✝
  --> p : Port n;  x : p ∈ P;  x✝ : p ∉ live H✝;  T : Finset (Port n);  i : T ∈ moves q m P H✝ p;  k : ℕ
  --> U : Finset (Port n);  e : #U + 4 * (r - 1) = #(P \ insert p T)  ⊢ val q k U H ≤ G r k U H
  · exact h2 _ _ _ (by have := card_move x (mem_moves.1 i).1; /-> this : #(P \ insert p T) + 4 = #P  ⊢ #U + 4 * r = #P -/ omega)
  --> ⊢ St q m (fun P H => ∑ j ∈ range r, ∑ k ∈ range (m + 1), Lz q f k (G (j + 1)) j m P H) P H ≤ …
  grw [sum_range_succ', ← sum_nonneg fun k _ => z 0 k, add_zero, St, dif_pos (not_subset.1 b.2)]
  --> ⊢ (∑ T ∈ moves q m P H ⋯.choose, ∑ j ∈ range r, ∑ k ∈ range (m + 1), Lz q f k (G (j + 1)) j m (P \ insert ⋯.choose T) (nxt q.S H T)) / ↑n ^ 3 ≤ ∑ k ∈ range r, ∑ k_1 ∈ range (m + 1), Lz q f k_1 (G (k + 1)) (k + 1) m P H
  iterate 2 rw [sum_comm, sum_div]; refine sum_le_sum fun _ _ => ?_
  --> x✝² : x✝³ ∈ range r;  x✝ : x✝¹ ∈ range (m + 1)
  --> ⊢ (∑ x ∈ moves q m P H ⋯.choose, Lz q f x✝¹ (G (x✝³ + 1)) x✝³ m (P \ insert ⋯.choose x) (nxt q.S H x)) / ↑n ^ 3 ≤ Lz q f x✝¹ (G (x✝³ + 1)) (x✝³ + 1) m P H
  rw [Lz.eq_1 (r := _ + 1)]; /-> ⊢ … ≤ if P ⊆ live H ∧ x✝¹ < m then Lz q f x✝¹ (G (x✝³ + 1)) (x✝³ + 1) (m - 1) P (um {f (m - 1)} H) else if x✝³ + 1 = 0 then if m = x✝¹ then G (x✝³ + 1) x✝¹ P H else 0 else St q m (Lz q f x✝¹ (G (x✝³ + 1)) (x✝³ + 1 - 1) m) P H -/ simp [b.2, St, not_subset.1 b.2]
termination_by r + m

lemma le_start (hn : 0 < n) (hq : q.ini) (e : #(P \ live H) = r) (h : ∀ T H, T ⊆ live H → #T + 4 * r = #P → val q m T H ≤ G m T H) :
    val q m P H ≤ Lz q f m G r m P H := by
  induction r generalizing P H with (rw [Lz]; simp)
  --> e : #(P \ live H) = 0
  --> h : ∀ (T : Finset (Port n)) (H : Finset (Finset (Port n))), T ⊆ live H → #T + 4 * 0 = #P → val q m T H ≤ G m T H
  --> ⊢ val q m P H ≤ G m P H
  | zero => exact h _ _ (by simpa using e) rfl
  | succ r ih =>
    --> ih : ∀ {H : Finset (Finset (Port n))} {P : Finset (Port n)}, #(P \ live H) = r → (∀ (T : Finset (Port n)) (H : Finset (Finset (Port n))), T ⊆ live H → #T + 4 * r = #P → val q m T H ≤ G m T H) → val q m P H ≤ Lz q f m G r m P H
    --> e : #(P \ live H) = r + 1
    --> h : ∀ (T : Finset (Port n)) (H : Finset (Finset (Port n))), T ⊆ live H → #T + 4 * (r + 1) = #P → val q m T H ≤ G m T H
    --> ⊢ val q m P H ≤ St q m (Lz q f m G r m) P H
    refine le_St hn (fun c => by simp [sdiff_eq_empty_iff_subset.2 c] at e) fun p a b T i => ?_
    --> p : Port n;  a : p ∈ P;  b : p ∉ live H;  T : Finset (Port n);  i : T ∈ moves q m P H p
    --> ⊢ val q m (P \ insert p T) (nxt q.S H T) ≤ Lz q f m G r m (P \ insert p T) (nxt q.S H T)
    obtain ⟨x, γ, i, y⟩ := mem_moves.1 i
    --> x : T ∈ powersetCard 3 (P.erase p);  γ : Cfg n;  i : Inv q m P H γ;  y : γ.fib (γ.f p) = insert p T
    have st := (i.step a b x y).2 hq
    --> st : T ⊆ live H ∧ (ND H T → #(hit H T) = 3 ∧ ∑ h ∈ hit H T, vol h + 1 < q.S)
    have l : live (nxt q.S H T) = live H := by
      by_cases d : ND H T
      --> d : ND H T
      · rw [nxt, if_pos d, if_pos (st.2 d), live_merge hit_sub]
      --> d : ¬ND H T
      · rw [nxt, if_neg d]
    have := dead_move a b x
    --> this : #((P \ insert p T) \ live H) + 4 = #(P \ live H) + #(T ∩ live H)
    rw [inter_eq_left.2 st.1, (mem_powersetCard.1 x).2] at this
    --> this : #((P \ insert p T) \ live H) + 4 = #(P \ live H) + 3
    exact ih (by rw [l]; omega) fun _ _ c _ => h _ _ c (by linarith [card_move a x])

end CS

end

section -- U.Step


/-! The effect of one step of the exploration on the potential. -/
namespace CS
open Finset Real Filter
open scoped Nat

variable {n S : ℕ} {H K M : Finset (PS n)} {P T D : PS n} {W u : ℕ → ℝ} {z θ : ℝ} {p : Port n}

noncomputable def Base (z θ : ℝ) (P : PS n) (H : Finset (PS n)) : ℝ :=
  z ^ #P * θ ^ (∑ h ∈ H, (vol h + 2)) / (z * θ) ^ #(P ∩ live H)

lemma Base_le (hz : 0 < z) (hθ : 0 < θ) (h : 1 ≤ z * θ) (a b : ℕ) (h1 : #T + 4 = #P)
    (h2 : ∑ h ∈ K, (vol h + 2) + a = ∑ h ∈ H, (vol h + 2)) (h3 : #(P ∩ live H) ≤ #(T ∩ live K) + a + b) :
    Base z θ T K ≤ Base z θ P H * (z ^ (a + b) * θ ^ b / z ^ 4) := by
  unfold Base
  --> ⊢ (z ^ #T * θ ^ ∑ h ∈ K, (vol h + 2)) / (z * θ) ^ #(T ∩ live K) ≤ (z ^ #P * θ ^ ∑ h ∈ H, (vol h + 2)) / (z * θ) ^ #(P ∩ live H) * (z ^ (a + b) * θ ^ b / z ^ 4)
  grw [h3, ← h1, ← h2]
  --> ⊢ … ≤ z ^ (#T + 4) * θ ^ (∑ h ∈ K, (vol h + 2) + a) / (z * θ) ^ (#(T ∩ live K) + a + b) * (z ^ (a + b) * θ ^ b / z ^ 4)
  apply le_of_eq; field_simp; /-> ⊢ (z ^ #T * θ ^ ∑ h ∈ K, (vol h + 2)) * z ^ 4 * (z * θ) ^ (#(T ∩ live K) + a + b) = (z * θ) ^ #(T ∩ live K) * z ^ (#T + 4) * θ ^ (∑ h ∈ K, (vol h + 2) + a) * z ^ (a + b) * θ ^ b -/ ring

lemma card_degenerate (w : WF S P H) (h : ∀ T ∈ M, T ⊆ P ∧ #T = 3 ∧ ¬ND H T) : #M ≤ 16 * n ^ 2 * (S + 2) ^ 2 := by
  have : #H ≤ 4 * n := by have := w.card_live; have := card_ps (live H); /-> this✝ : #(live H) = 4 * ∑ h ∈ H, vol h + #H * 2;  this : #(live H) ≤ 4 * n -/ omega
  grw [card_le_card_of_surjOn (s := H.sigma fun h => (P ∩ h) ×ˢ (P ∩ h) ×ˢ P) (t := M) fun x => {x.2.1, x.2.2.1, x.2.2.2},
    card_sigma, sum_le_card_nsmul _ _ ((S + 2) * ((S + 2) * (4 * n))), smul_eq_mul, this]
  --> ⊢ 4 * n * ((S + 2) * ((S + 2) * (4 * n))) ≤ 16 * n ^ 2 * (S + 2) ^ 2
  · apply le_of_eq; /-> ⊢ 4 * n * ((S + 2) * ((S + 2) * (4 * n))) = 16 * n ^ 2 * (S + 2) ^ 2 -/ ring
  --> ⊢ ∀ x ∈ H, #((P ∩ x) ×ˢ (P ∩ x) ×ˢ P) ≤ (S + 2) * ((S + 2) * (4 * n))
  · intro h i; /-> h : Finset (Port n);  i : h ∈ H  ⊢ #((P ∩ h) ×ˢ (P ∩ h) ×ˢ P) ≤ (S + 2) * ((S + 2) * (4 * n)) -/ grw [card_product, card_product, (w.size h i).2.2, (w.size h i).2.1, card_ps]
  --> ⊢ Set.SurjOn (fun x => {x.snd.1, x.snd.2.1, x.snd.2.2}) ↑(H.sigma fun h => (P ∩ h) ×ˢ (P ∩ h) ×ˢ P) ↑M
  intro T hT
  --> T : Finset (Port n);  hT : T ∈ ↑M
  --> ⊢ T ∈ (fun x => {x.snd.1, x.snd.2.1, x.snd.2.2}) '' ↑(H.sigma fun h => (P ∩ h) ×ˢ (P ∩ h) ×ˢ P)
  obtain ⟨s, e, d⟩ := h T hT
  --> s : T ⊆ P;  e : #T = 3;  d : ¬ND H T
  simp only [ND, not_forall, not_le, one_lt_card, mem_inter] at d
  --> d : ∃ x, ∃ (_ : x ∈ H), ∃ a, (a ∈ T ∧ a ∈ x) ∧ ∃ b, (b ∈ T ∧ b ∈ x) ∧ a ≠ b
  obtain ⟨h, i, a, ha, b, hb, ne⟩ := d
  --> h : Finset (Port n);  i : h ∈ H;  a : Port n;  ha : a ∈ T ∧ a ∈ h;  b : Port n;  hb : b ∈ T ∧ b ∈ h
  --> ne : a ≠ b
  obtain ⟨c, hc⟩ := card_eq_one.1 (by simp [ha, hb, ne.symm, e] : #((T.erase a).erase b) = 1)
  --> c : Port n;  hc : (T.erase a).erase b = {c}
  have : {a, b, c} = T := by rw [← hc, insert_erase (by simp [ne.symm, hb]), insert_erase ha.1]
  exact ⟨⟨h, a, b, c⟩, by simp [i, s ha.1, s hb.1, ha, hb, s (by simp [← this] : c ∈ T)], this⟩

lemma card_fibre (w : WF S P H) (s : K ⊆ H) (h : ∀ T ∈ M, T ⊆ P ∧ #T = 3 ∧ T \ live H ⊆ D ∧ ND H T ∧ hit H T = K) :
    #M ≤ (#D).choose (3 - #K) * ∏ h ∈ K, (vol h + 2) := by
  grw [card_le_card_of_surjOn (s := D.powersetCard (3 - #K) ×ˢ K.pi (P ∩ ·)) (t := M)
    fun x => x.1 ∪ K.attach.image fun h => x.2 h.1 h.2, card_product, card_powersetCard, card_pi]
  --> ⊢ (#D).choose (3 - #K) * ∏ i ∈ K, #(P ∩ i) ≤ (#D).choose (3 - #K) * ∏ h ∈ K, (vol h + 2)
  · gcongr with h i; /-> h : Finset (Port n);  i : h ∈ K  ⊢ #(P ∩ h) ≤ vol h + 2 -/ exact (w.size h (s i)).2.2
  --> ⊢ Set.SurjOn (fun x => x.1 ∪ image (fun h => x.2 ↑h ⋯) K.attach) ↑(powersetCard (3 - #K) D ×ˢ K.pi fun x => P ∩ x) ↑M
  intro T hT
  --> T : Finset (Port n);  hT : T ∈ ↑M
  --> ⊢ T ∈ (fun x => x.1 ∪ image (fun h => x.2 ↑h ⋯) K.attach) '' ↑(powersetCard (3 - #K) D ×ˢ K.pi fun x => P ∩ x)
  obtain ⟨a, b, c, d, rfl⟩ := h T hT
  --> a : T ⊆ P;  b : #T = 3;  c : T \ live H ⊆ D;  d : ND H T;  s : hit H T ⊆ H
  --> h : ∀ T_1 ∈ M, T_1 ⊆ P ∧ #T_1 = 3 ∧ T_1 \ live H ⊆ D ∧ ND H T_1 ∧ hit H T_1 = hit H T
  --> ⊢ T ∈ (fun x => x.1 ∪ image (fun h => x.2 ↑h ⋯) (hit H T).attach) '' ↑(powersetCard (3 - #(hit H T)) D ×ˢ (hit H T).pi fun x => P ∩ x)
  choose f hf using fun h (i : h ∈ hit H T) => (mem_hit.1 i).2
  --> f : (h : Finset (Port n)) → h ∈ hit H T → Port n
  --> hf : ∀ (h : Finset (Port n)) (i : h ∈ hit H T), f h i ∈ T ∧ f h i ∈ h
  have := w.card_hit d
  --> this : #(T ∩ live H) = #(hit H T)
  have := card_sdiff_add_card_inter T (live H)
  --> this : #(T \ live H) + #(T ∩ live H) = #T
  refine ⟨(T \ live H, f), mem_product.2 ⟨mem_powersetCard.2 ⟨c, by dsimp only; /-> ⊢ #(T \ live H) = 3 - #(hit H T) -/ omega⟩,
    mem_pi.2 fun h i => mem_inter.2 ⟨a (hf h i).1, (hf h i).2⟩⟩,
    (union_subset sdiff_subset (image_subset_iff.2 fun h _ => (hf _ _).1)).antisymm fun p hp => ?_⟩
  --> p : Port n;  hp : p ∈ T  ⊢ p ∈ T \ live H ∪ image (fun h => f ↑h ⋯) (hit H T).attach
  by_cases l : p ∈ live H
  --> l : p ∈ live H
  · obtain ⟨h, i, j⟩ := mem_live.1 l
    --> h : Finset (Port n);  i : h ∈ H;  j : p ∈ h
    exact mem_union_right _ (mem_image.2 ⟨⟨h, mem_hit.2 ⟨i, p, hp, j⟩⟩, mem_attach _ _,
      card_le_one.1 (d h i) _ (mem_inter.2 (hf _ _)) _ (mem_inter.2 ⟨hp, j⟩)⟩)
  --> l : p ∉ live H
  · simp [hp, l]

noncomputable def Pot (S : ℕ) (W : ℕ → ℝ) (z θ : ℝ) (P : PS n) (H : Finset (PS n)) : ℝ :=
  Base z θ P H * Fac (range S) vol W H

lemma Base_pos (hz : 0 < z) (hθ : 0 < θ) : 0 < Base z θ P H := by unfold Base; /-> ⊢ 0 < (z ^ #P * θ ^ ∑ h ∈ H, (vol h + 2)) / (z * θ) ^ #(P ∩ live H) -/ positivity

lemma Pot_nonneg (hW : ∀ j, 0 ≤ W j) (hz : 0 < z) (hθ : 0 < θ) : 0 ≤ Pot S W z θ P H :=
  mul_nonneg (Base_pos hz hθ).le (Fac_nonneg fun j _ => hW j)

lemma pot_degenerate (w : WF S P K) (hP : p ∈ P) (hp : p ∉ live H) (hW : ∀ j, 0 < W j) (hz : 0 < z) (hθ : 0 < θ)
    (h : 1 ≤ z * θ) (hM : ∀ T ∈ M, T ∈ (P.erase p).powersetCard 3 ∧ ¬ND K T) :
    ∑ T ∈ M, Pot S W z θ (P \ insert p T) H ≤ Pot S W z θ P H / z * (16 * n ^ 2 * (S + 2) ^ 2 * θ ^ 3) := by
  have F0 : 0 ≤ Fac (range S) vol W H := Fac_nonneg fun j _ => (hW j).le
  have B0 : 0 < Base z θ P H := Base_pos hz hθ
  have m (T) (i : T ∈ M) : T ⊆ P ∧ #T = 3 := (mem_powersetCard.1 (hM T i).1).imp_left (·.trans (erase_subset _ _))
  unfold Pot
  --> ⊢ ∑ T ∈ M, Base z θ (P \ insert p T) H * Fac (range S) vol W H ≤ Base z θ P H * Fac (range S) vol W H / z * …
  grw [sum_le_card_nsmul _ _ _ fun T i => mul_le_mul_of_nonneg_right (Base_le (H := H) hz hθ h 0 3 (card_move hP (hM T i).1) rfl
    (by grw [← card_rest (m T i).1 hp, inter_subset_left (s₁ := T), (m T i).2])) F0, nsmul_eq_mul,
    card_degenerate (M := M) w fun T i => by simp [m T i, hM T i]]
  --> ⊢ ↑(16 * n ^ 2 * (S + 2) ^ 2) * (Base z θ P H * (z ^ (0 + 3) * θ ^ 3 / z ^ 4) * Fac (range S) vol W H) ≤ …
  apply le_of_eq; push_cast; /-> ⊢ 16 * ↑n ^ 2 * (↑S + 2) ^ 2 * (Base z θ P H * (z ^ 3 * θ ^ 3 / z ^ 4) * Fac (range S) vol W H) = … -/ field_simp

lemma pot_nd (w : WF S P H) (hP : p ∈ P) (hp : p ∉ live H) (hW : ∀ j, 0 < W j) (hz : 0 < z) (hθ : 0 < θ)
    (h : 1 ≤ z * θ) (hT : T ∈ (P.erase p).powersetCard 3) (d : ND H T)
    (u1 : ∀ j < S, (cnt vol H j + 1) / W j ≤ u j)
    (u2 : S ≤ ∑ h ∈ hit H T, vol h + 1 → z ^ (∑ h ∈ hit H T, vol h + 3) ≤ u (∑ h ∈ hit H T, vol h + 1)) :
    Pot S W z θ (P \ insert p T) (nxt S H T) ≤ Base z θ P H / z *
      ((if #(hit H T) = 3 then u (∑ h ∈ hit H T, vol h + 1) else z ^ (∑ h ∈ hit H T, vol h + #(hit H T) * 2) / z ^ 3) *
        Fac (range S) vol W (H \ hit H T)) := by
  have c4 := card_move hP hT
  --> c4 : #(P \ insert p T) + 4 = #P
  have t1 := (subset_erase.1 (mem_powersetCard.1 hT).1).1
  --> t1 : T ⊆ P
  have k0 := w.card_hit d
  --> k0 : #(T ∩ live H) = #(hit H T)
  have k1 := inter_unhit (T := T) (H := H)
  --> k1 : T ∩ live (H \ hit H T) = ∅
  have sub : hit H T ⊆ H := hit_sub
  rw [nxt, if_pos d, Pot]
  --> ⊢ Base z θ (P \ insert p T) (if #(hit H T) = 3 ∧ ∑ h ∈ hit H T, vol h + 1 < S then insert (live (hit H T)) (H \ hit H T) else H \ hit H T) * Fac (range S) vol W (if #(hit H T) = 3 ∧ ∑ h ∈ hit H T, vol h + 1 < S then insert (live (hit H T)) (H \ hit H T) else H \ hit H T) ≤ …
  generalize hit H T = K at *
  --> K : Finset (Finset (Port n))
  --> u2 : S ≤ ∑ h ∈ K, vol h + 1 → z ^ (∑ h ∈ K, vol h + 3) ≤ u (∑ h ∈ K, vol h + 1)
  --> k0 : #(T ∩ live H) = #K;  k1 : T ∩ live (H \ K) = ∅;  sub : K ⊆ H
  --> ⊢ Base z θ (P \ insert p T) (if #K = 3 ∧ ∑ h ∈ K, vol h + 1 < S then insert (live K) (H \ K) else H \ K) * Fac (range S) vol W (if #K = 3 ∧ ∑ h ∈ K, vol h + 1 < S then insert (live K) (H \ K) else H \ K) ≤ Base z θ P H / z * ((if #K = 3 then u (∑ h ∈ K, vol h + 1) else z ^ (∑ h ∈ K, vol h + #K * 2) / z ^ 3) * Fac (range S) vol W (H \ K))
  have wK := w.mono sub subset_rfl
  --> wK : WF S P K
  have F0 {H : Finset (PS n)} : 0 ≤ Fac (range S) vol W H := Fac_nonneg fun j _ => (hW j).le
  have := @F0 (H \ K)
  --> this : 0 ≤ Fac (range S) vol W (H \ K)
  have B0 : 0 < Base z θ P H := Base_pos hz hθ
  have e : ∑ h ∈ H \ K, (vol h + 2) + (∑ h ∈ K, vol h + #K * 2) = ∑ h ∈ H, (vol h + 2) := by
    rw [← sum_sdiff sub, sum_add_distrib (s := K), sum_const, smul_eq_mul]
  by_cases c : #K = 3 ∧ ∑ h ∈ K, vol h + 1 < S
  --> c : #K = 3 ∧ ∑ h ∈ K, vol h + 1 < S
  · have v := wK.vol_merge c.1
    --> v : vol (live K) = ∑ h ∈ K, vol h + 1
    have := hW (∑ h ∈ K, vol h + 1)
    --> this : 0 < W (∑ h ∈ K, vol h + 1)
    have l (j) : cnt vol (H \ K) j ≤ cnt vol H j := card_le_card (filter_subset_filter _ sdiff_subset)
    rw [if_pos c, if_pos c.1]
    --> ⊢ Base z θ (P \ insert p T) (insert (live K) (H \ K)) * Fac (range S) vol W (insert (live K) (H \ K)) ≤ Base z θ P H / z * (u (∑ h ∈ K, vol h + 1) * Fac (range S) vol W (H \ K))
    refine (mul_le_mul_of_nonneg_right (Base_le (H := H) hz hθ h 3 0 c4 ?_ ?_) F0).trans ?_
    --> ⊢ ∑ h ∈ insert (live K) (H \ K), (vol h + 2) + 3 = ∑ h ∈ H, (vol h + 2)
    · rw [sum_insert (w.new sub c.1)]; /-> ⊢ vol (live K) + 2 + ∑ x ∈ H \ K, (vol x + 2) + 3 = ∑ h ∈ H, (vol h + 2) -/ omega
    --> ⊢ #(P ∩ live H) ≤ #(P \ insert p T ∩ live (insert (live K) (H \ K))) + 3 + 0
    · rw [live_merge sub, ← card_rest t1 hp]; /-> ⊢ #(P \ insert p T ∩ live H) + #(T ∩ live H) ≤ #(P \ insert p T ∩ live H) + 3 + 0 -/ omega
    --> ⊢ Base z θ P H * (z ^ (3 + 0) * θ ^ 0 / z ^ 4) * … ≤ …
    grw [Fac_insert (w.new sub c.1) (mem_range.2 (v ▸ c.2)), v, l, ← u1 _ c.2]
    --> ⊢ … * (Fac (range S) vol W (H \ K) * ((↑(cnt vol H (∑ h ∈ K, vol h + 1)) + 1) / W (∑ h ∈ K, vol h + 1))) ≤ Base z θ P H / z * ((↑(cnt vol H (∑ h ∈ K, vol h + 1)) + 1) / W (∑ h ∈ K, vol h + 1) * Fac (range S) vol W (H \ K))
    apply le_of_eq; /-> ⊢ Base z θ P H * (z ^ (3 + 0) * θ ^ 0 / z ^ 4) * (Fac (range S) vol W (H \ K) * ((↑(cnt vol H (∑ h ∈ K, vol h + 1)) + 1) / W (∑ h ∈ K, vol h + 1))) = Base z θ P H / z * ((↑(cnt vol H (∑ h ∈ K, vol h + 1)) + 1) / W (∑ h ∈ K, vol h + 1) * Fac (range S) vol W (H \ K)) -/ field_simp
  --> c : ¬(#K = 3 ∧ ∑ h ∈ K, vol h + 1 < S)
  rw [if_neg c]
  --> ⊢ Base z θ (P \ insert p T) (H \ K) * Fac (range S) vol W (H \ K) ≤ …
  refine (mul_le_mul_of_nonneg_right (Base_le hz hθ h _ 0 c4 e ?_) F0).trans ?_
  --> ⊢ #(P ∩ live H) ≤ #(P \ insert p T ∩ live (H \ K)) + (∑ h ∈ K, vol h + #K * 2) + 0
  · grw [← w.split sub, wK.card_free, ← card_rest t1 fun c => hp (live_mono sdiff_subset c), k1]; /-> ⊢ #(P \ insert p T ∩ live (H \ K)) + #∅ + (∑ h ∈ K, vol h + #K * 2) ≤ … -/ rfl
  --> ⊢ Base z θ P H * (z ^ (∑ h ∈ K, vol h + #K * 2 + 0) * θ ^ 0 / z ^ 4) * Fac (range S) vol W (H \ K) ≤ …
  split_ifs with e
  --> e : #K = 3  ⊢ … ≤ Base z θ P H / z * (u (∑ h ∈ K, vol h + 1) * Fac (range S) vol W (H \ K))
  · grw [← u2 (by omega), e]; apply le_of_eq; field_simp; /-> ⊢ z ^ (∑ h ∈ K, vol h + 3 * 2 + 0) * Fac (range S) vol W (H \ K) = z ^ 3 * Fac (range S) vol W (H \ K) * z ^ (∑ h ∈ K, vol h + 3) -/ ring
  --> e : ¬#K = 3  ⊢ … ≤ Base z θ P H / z * (… * Fac (range S) vol W (H \ K))
  · apply le_of_eq; /-> ⊢ Base z θ P H * (z ^ (∑ h ∈ K, vol h + #K * 2 + 0) * θ ^ 0 / z ^ 4) * Fac (range S) vol W (H \ K) = Base z θ P H / z * (z ^ (∑ h ∈ K, vol h + #K * 2) / z ^ 3 * Fac (range S) vol W (H \ K)) -/ ring

lemma pot_step (w : WF S P H) (hP : p ∈ P) (hp : p ∉ live H) (hW : ∀ j, 0 < W j) (hz : 0 < z) (hθ : 0 < θ)
    (h : 1 ≤ z * θ) (hM : M ⊆ (P.erase p).powersetCard 3) (hD : ∀ T ∈ M, T \ live H ⊆ D) (u0 : ∀ j, 0 ≤ u j)
    (u1 : ∀ j < S, (cnt vol H j + 1) / W j ≤ u j)
    (u2 : ∀ T ∈ M, ND H T → S ≤ ∑ h ∈ hit H T, vol h + 1 → z ^ (∑ h ∈ hit H T, vol h + 3) ≤ u (∑ h ∈ hit H T, vol h + 1))
    {Q} (hQ : Q = ∑ j ∈ range S, W j * (j + 2) * z ^ (j + 1)) :
    ∑ T ∈ M, Pot S W z θ (P \ insert p T) (nxt S H T) ≤ Pot S W z θ P H / z *
      (16 * n ^ 2 * (S + 2) ^ 2 * θ ^ 3 + #D / z * (Q ^ 2 / 2 + Q * (#D / z) / 2 + (#D / z) ^ 2 / 6) +
        (∑ a ∈ range S, ∑ b ∈ range S, ∑ c ∈ range S,
          W a * (a + 2) * (W b * (b + 2)) * (W c * (c + 2)) * u (a + b + c + 1)) / 6) := by
  classical
  have F0 {H : Finset (PS n)} : 0 ≤ Fac (range S) vol W H := Fac_nonneg fun j _ => (hW j).le
  have := @F0 H
  --> this : 0 ≤ Fac (range S) vol W H
  have B0 : 0 < Base z θ P H := Base_pos hz hθ
  have m (T) (i : T ∈ M) : T ⊆ P ∧ #T = 3 := (mem_powersetCard.1 (hM i)).imp_left (·.trans (erase_subset _ _))
  have dg := pot_degenerate (M := {T ∈ M | ¬ND H T}) w hP hp hW hz hθ h fun T i => (mem_filter.1 i).imp_left (hM ·)
  --> dg : ∑ T ∈ M with ¬ND H T, Pot S W z θ (P \ insert p T) H ≤ Pot S W z θ P H / z * (16 * ↑n ^ 2 * (↑S + 2) ^ 2 * θ ^ 3)
  let g (k : ℕ) (m : Multiset ℕ) : ℝ := (m.map fun j : ℕ => (j + 2 : ℝ)).prod * if k = 3 then u (m.sum + 1) else z ^ (m.sum + k * 2) / z ^ 3
  have g0 (k m) : 0 ≤ g k m := mul_nonneg (Multiset.prod_map_nonneg fun _ _ => by positivity)
    (by have := u0 (m.sum + 1); /-> k : ℕ;  m : Multiset ℕ;  this : 0 ≤ u (m.sum + 1)  ⊢ 0 ≤ if k = 3 then u (m.sum + 1) else z ^ (m.sum + k * 2) / z ^ 3 -/ positivity)
  have nd (k) : ∑ T ∈ {T ∈ M | ND H T} with #(hit H T) = k, Pot S W z θ (P \ insert p T) (nxt S H T) ≤
      Base z θ P H / z * (#D ^ (3 - k) / (3 - k)!) * (DD (range S) W k (g k) * Fac (range S) vol W H / k !) := by
    grw [← (le_div_iff₀' (by positivity)).2 (picks (fun h i => ⟨mem_range.2 (w.size h i).2.1, hW _⟩)
      (fun j _ => (hW j).le) k _ (g0 k)), mul_sum, ← sum_fiberwise_of_maps_to (g := hit H) (t := H.powersetCard k)
      fun T i => mem_powersetCard.2 ⟨hit_sub, (mem_filter.1 i).2⟩]
    --> ⊢ ∑ j ∈ powersetCard k H, ∑ i ∈ {T ∈ {T ∈ M | ND H T} | #(hit H T) = k} with hit H i = j, Pot S W z θ (P \ insert p i) (nxt S H i) ≤ ∑ i ∈ powersetCard k H, … * (g k (Multiset.map vol i.val) * Fac (range S) vol W (H \ i))
    refine sum_le_sum fun K i => ?_
    --> K : Finset (Finset (Port n));  i : K ∈ powersetCard k H
    --> ⊢ ∑ i ∈ … with hit H i = K, … ≤ … * (g k (Multiset.map vol K.val) * Fac (range S) vol W (H \ K))
    obtain ⟨s, rfl⟩ := mem_powersetCard.1 i
    --> s : K ⊆ H;  i : K ∈ powersetCard (#K) H
    --> ⊢ ∑ i ∈ {T ∈ {T ∈ M | ND H T} | #(hit H T) = #K} with hit H i = K, … ≤ Base z θ P H / z * (↑(#D) ^ (3 - #K) / ↑(3 - #K)!) * (g (#K) (Multiset.map vol K.val) * Fac (range S) vol W (H \ K))
    have := @F0 (H \ K); have := u0 (∑ h ∈ K, vol h + 1)
    --> this✝ : 0 ≤ Fac (range S) vol W (H \ K);  this : 0 ≤ u (∑ h ∈ K, vol h + 1)
    grw [sum_le_card_nsmul _ _ (Base z θ P H / z * ((if #K = 3 then u (∑ h ∈ K, vol h + 1) else
      z ^ (∑ h ∈ K, vol h + #K * 2) / z ^ 3) * Fac (range S) vol W (H \ K))), nsmul_eq_mul]
    --> ⊢ ↑(#({i ∈ … | hit H i = K})) * (Base z θ P H / z * ((if #K = 3 then u (∑ h ∈ K, vol h + 1) else z ^ (∑ h ∈ K, vol h + #K * 2) / z ^ 3) * Fac (range S) vol W (H \ K))) ≤ …
    · refine (mul_le_mul_of_nonneg_right (Nat.cast_le.2 (card_fibre (D := D) w s fun T i => ?_)) (by positivity)).trans ?_
      --> T : Finset (Port n);  i : T ∈ {i ∈ {T ∈ {T ∈ M | ND H T} | #(hit H T) = #K} | hit H i = K}
      --> ⊢ T ⊆ P ∧ #T = 3 ∧ T \ live H ⊆ D ∧ ND H T ∧ hit H T = K
      · simp only [mem_filter] at i; /-> i : ((T ∈ M ∧ ND H T) ∧ #(hit H T) = #K) ∧ hit H T = K -/ simp only [m T i.1.1.1, hD T i.1.1.1, i, and_self]
      --> ⊢ ↑((#D).choose (3 - #K) * ∏ h ∈ K, (vol h + 2)) * … ≤ …
      push_cast
      --> ⊢ (↑((#D).choose (3 - #K)) * ∏ x ∈ K, (↑(vol x) + 2)) * … ≤ …
      grw [Nat.choose_le_pow_div]
      --> ⊢ (↑(#D) ^ (3 - #K) / ↑(3 - #K)! * ∏ x ∈ K, (↑(vol x) + 2)) * … ≤ …
      simp only [g, Multiset.map_map, prod_map_val, sum_map_val, Function.comp]
      --> ⊢ … ≤ … * (((∏ x ∈ K, (↑(vol x) + 2)) * if #K = 3 then u (∑ h ∈ K, vol h + 1) else z ^ (∑ h ∈ K, vol h + #K * 2) / z ^ 3) * Fac (range S) vol W (H \ K))
      apply le_of_eq; /-> ⊢ (↑(#D) ^ (3 - #K) / ↑(3 - #K)! * ∏ x ∈ K, (↑(vol x) + 2)) * (Base z θ P H / z * ((if #K = 3 then u (∑ h ∈ K, vol h + 1) else z ^ (∑ h ∈ K, vol h + #K * 2) / z ^ 3) * Fac (range S) vol W (H \ K))) = Base z θ P H / z * (↑(#D) ^ (3 - #K) / ↑(3 - #K)!) * (((∏ x ∈ K, (↑(vol x) + 2)) * if #K = 3 then u (∑ h ∈ K, vol h + 1) else z ^ (∑ h ∈ K, vol h + #K * 2) / z ^ 3) * Fac (range S) vol W (H \ K)) -/ ring
    --> ⊢ ∀ x ∈ {i ∈ … | hit H i = K}, Pot S W z θ (P \ insert p x) (nxt S H x) ≤ Base z θ P H / z * ((if #K = 3 then u (∑ h ∈ K, vol h + 1) else z ^ (∑ h ∈ K, vol h + #K * 2) / z ^ 3) * Fac (range S) vol W (H \ K))
    simp only [mem_filter]
    --> ⊢ ∀ (x : Finset (Port n)), ((x ∈ M ∧ ND H x) ∧ #(hit H x) = #K) ∧ hit H x = K → …
    rintro T ⟨⟨⟨j, d⟩, -⟩, rfl⟩
    --> T : Finset (Port n);  j : T ∈ M;  d : ND H T;  s : hit H T ⊆ H
    --> i : hit H T ∈ powersetCard (#(hit H T)) H;  this✝ : 0 ≤ Fac (range S) vol W (H \ hit H T)
    --> this : 0 ≤ u (∑ h ∈ hit H T, vol h + 1)
    --> ⊢ Pot S W z θ (P \ insert p T) (nxt S H T) ≤ Base z θ P H / z * ((if #(hit H T) = 3 then u (∑ h ∈ hit H T, vol h + 1) else z ^ (∑ h ∈ hit H T, vol h + #(hit H T) * 2) / z ^ 3) * Fac (range S) vol W (H \ hit H T))
    exact pot_nd w hP hp hW hz hθ h (hM j) d u1 (u2 T j d)
  grw [← sum_filter_add_sum_filter_not M (ND H), sum_congr (s₁ := {T ∈ M | ¬ND H T}) rfl fun T i => by rw [nxt, if_neg (mem_filter.1 i).2], dg, ← sum_fiberwise_of_maps_to (g := fun T => #(hit H T)) (t := range 4),
    sum_le_sum fun k _ => nd k]
  swap
  --> ⊢ ∀ i ∈ {x ∈ M | ND H x}, #(hit H i) ∈ range 4
  · intro T i
    --> T : Finset (Port n);  i : T ∈ {x ∈ M | ND H x}  ⊢ #(hit H T) ∈ range 4
    rw [mem_filter] at i
    --> i : T ∈ M ∧ ND H T
    grw [mem_range_succ_iff, ← w.card_hit i.2, inter_subset_left, (m T i.1).2]
  --> ⊢ ∑ i ∈ range 4, Base z θ P H / z * (↑(#D) ^ (3 - i) / ↑(3 - i)!) * (DD (range S) W i (g i) * Fac (range S) vol W H / ↑i !) + Pot S W z θ P H / z * (16 * ↑n ^ 2 * (↑S + 2) ^ 2 * θ ^ 3) ≤ …
  have e0 : DD (range S) W 0 (g 0) = 1 / z ^ 3 := by simp [DD, g]
  have e1 : DD (range S) W 1 (g 1) = Q / z ^ 2 := by
    simp only [DD, hQ, sum_div]; congr! 1; simp [g]; field_simp; /-> a✝ : x✝ ∈ range S  ⊢ W x✝ * z ^ (x✝ + 2) = W x✝ * z * z ^ (x✝ + 1) -/ ring
  have e2 : DD (range S) W 2 (g 2) = Q * Q / z := by
    rw [hQ, sum_mul]; simp only [DD, mul_sum, sum_div]; congr! 2; simp [g]; field_simp; /-> a✝¹ : x✝¹ ∈ range S;  a✝ : x✝ ∈ range S  ⊢ W x✝¹ * W x✝ * z ^ (x✝¹ + x✝ + 4) = W x✝¹ * W x✝ * z ^ 2 * z ^ (x✝¹ + 1) * z ^ (x✝ + 1) -/ ring
  have e3 : ∑ a ∈ range S, ∑ b ∈ range S, ∑ c ∈ range S,
      W a * (a + 2) * (W b * (b + 2)) * (W c * (c + 2)) * u (a + b + c + 1) = DD (range S) W 3 (g 3) := by
    simp only [DD, mul_sum]; congr! 3; simp [g]; /-> a✝² : x✝² ∈ range S;  a✝¹ : x✝¹ ∈ range S;  a✝ : x✝ ∈ range S  ⊢ W x✝² * (↑x✝² + 2) * (W x✝¹ * (↑x✝¹ + 2)) * (W x✝ * (↑x✝ + 2)) * u (x✝² + x✝¹ + x✝ + 1) = W x✝² * (W x✝¹ * (W x✝ * ((↑x✝² + 2) * ((↑x✝¹ + 2) * (↑x✝ + 2)) * u (x✝² + (x✝¹ + x✝) + 1)))) -/ ring_nf
  simp only [sum_range_succ, sum_range_zero, e0, e1, e2, e3, Pot]
  norm_num [Nat.factorial]
  --> ⊢ Base z θ P H / z * (↑(#D) ^ 3 / 6) * ((z ^ 3)⁻¹ * Fac (range S) vol W H) + Base z θ P H / z * (↑(#D) ^ 2 / 2) * (Q / z ^ 2 * Fac (range S) vol W H) + Base z θ P H / z * ↑(#D) * (Q * Q / z * Fac (range S) vol W H / 2) + Base z θ P H / z * (DD (range S) W 3 (g 3) * Fac (range S) vol W H / 6) + Base z θ P H * Fac (range S) vol W H / z * … ≤ Base z θ P H * Fac (range S) vol W H / z * (… + DD (range S) W 3 (g 3) / 6)
  apply le_of_eq; field_simp; /-> ⊢ Fac (range S) vol W H * (↑(#D) * (↑(#D) * (↑(#D) * 2 + z * 6 * Q) + z ^ 2 * 6 * Q ^ 2) + z ^ 3 * 2 * DD (range S) W 3 (g 3) + z ^ 3 * 6 * 2 * 16 * ↑n ^ 2 * (↑S + 2) ^ 2 * θ ^ 3) = Fac (range S) vol W H * (z ^ 3 * 6 * 2 * 16 * ↑n ^ 2 * (↑S + 2) ^ 2 * θ ^ 3 + ↑(#D) * (z * 6 * Q * (z * Q + ↑(#D)) + ↑(#D) ^ 2 * 2) + z ^ 3 * 2 * DD (range S) W 3 (g 3)) -/ ring

end CS

end

section -- U.Ode


/-! Smoluchowski's equation for the merging of three hyperedges. -/
namespace CS
open Finset Real

noncomputable def cub (p : ℕ → ℝ) (j : ℕ) : ℝ :=
  ∑ a ∈ range j, ∑ b ∈ range j, ∑ c ∈ range j, if a + b + c + 1 = j then p a * p b * p c else 0

noncomputable def sol (p : ℕ → ℝ) (ξ : ℝ) (j : ℕ) : ℝ := p j + ∫ t in 0..ξ, (j + 2) / 6 *
  ∑ a : Fin j, ∑ b : Fin j, ∑ c : Fin j, if a.1 + b + c + 1 = j then sol p t a * sol p t b * sol p t c else 0
termination_by j

variable {p : ℕ → ℝ} {ξ z ζ Q : ℝ}

lemma sol_eq (p ξ j) : sol p ξ j = p j + ∫ t in 0..ξ, (j + 2) / 6 * cub (sol p t) j := by
  rw [sol]; /-> ⊢ (p j + ∫ (t : ℝ) in 0..ξ, (↑j + 2) / 6 * ∑ a, ∑ b, ∑ c, if ↑a + ↑b + ↑c + 1 = j then sol p t ↑a * sol p t ↑b * sol p t ↑c else 0) = … -/ simp only [cub, sum_range]

@[simp] lemma sol_zero : sol p 0 = p := by ext; /-> x✝ : ℕ  ⊢ sol p 0 x✝ = p x✝ -/ simp [sol_eq]

lemma sol_deriv (p j ξ) : HasDerivAt (sol p · j) ((j + 2) / 6 * cub (sol p ξ) j) ξ := by
  induction j using Nat.strong_induction_on generalizing ξ with | h j ih
  --> ih : ∀ m < j, ∀ (ξ : ℝ), HasDerivAt (fun x => sol p x m) ((↑m + 2) / 6 * cub (sol p ξ) m) ξ
  have k {a} (h : a ∈ range j) : Continuous (sol p · a) :=
    continuous_iff_continuousAt.2 fun t => (ih a (mem_range.1 h) t).continuousAt
  have : Continuous fun t => cub (sol p t) j := continuous_finset_sum _ fun _ a => continuous_finset_sum _ fun _ b =>
    continuous_finset_sum _ fun _ c => (((k a).mul (k b)).mul (k c)).if_const _ continuous_const
  simp only [sol_eq p _ j]
  --> ⊢ HasDerivAt (fun x => p j + ∫ (t : ℝ) in 0..x, (↑j + 2) / 6 * cub (sol p t) j) ((↑j + 2) / 6 * cub (sol p ξ) j) ξ
  exact ((this.const_mul _).integral_hasStrictDerivAt 0 ξ).hasDerivAt.const_add _

lemma le_of_deriv {f f' : ℝ → ℝ} {a b : ℝ} (h : a ≤ b) (d : ∀ t ∈ Set.Icc a b, HasDerivAt f (f' t) t)
    (l : ∀ t ∈ Set.Icc a b, f' t ≤ 0) : f b ≤ f a :=
  antitoneOn_of_hasDerivWithinAt_nonpos (convex_Icc a b) (HasDerivAt.continuousOn d)
    (fun t i => (d t (interior_subset i)).hasDerivWithinAt) (fun t i => l t (interior_subset i)) ⟨le_rfl, h⟩ ⟨h, le_rfl⟩ h

lemma cub_nonneg {j} (h : ∀ a ∈ range j, 0 ≤ p a) : 0 ≤ cub p j :=
  sum_nonneg fun _ a => sum_nonneg fun _ b => sum_nonneg fun _ c => by have := h _ a; have := h _ b; have := h _ c; /-> this✝¹ : 0 ≤ p x✝²;  this✝ : 0 ≤ p x✝¹;  this : 0 ≤ p x✝  ⊢ 0 ≤ if x✝² + x✝¹ + x✝ + 1 = j then p x✝² * p x✝¹ * p x✝ else 0 -/ positivity

lemma sol_nonneg (hp : ∀ j, 0 ≤ p j) (h : 0 ≤ ξ) (j) : 0 ≤ sol p ξ j := by
  induction j using Nat.strong_induction_on generalizing ξ with | h j ih
  --> ih : ∀ m < j, ∀ {ξ : ℝ}, 0 ≤ ξ → 0 ≤ sol p ξ m
  rw [sol_eq]
  --> ⊢ 0 ≤ p j + ∫ (t : ℝ) in 0..ξ, (↑j + 2) / 6 * cub (sol p t) j
  exact add_nonneg (hp j) (intervalIntegral.integral_nonneg h fun t i =>
    mul_nonneg (by positivity) (cub_nonneg fun a l => ih a (mem_range.1 l) i.1))

lemma sol_mono (hp : ∀ j, 0 ≤ p j) (h : 0 ≤ ξ) (l : ξ ≤ ζ) (j) : sol p ξ j ≤ sol p ζ j :=
  le_of_neg_le_neg (le_of_deriv (f := (-sol p · j)) l (fun t _ => (sol_deriv p j t).neg) fun t i =>
    neg_nonpos.2 (mul_nonneg (by positivity) (cub_nonneg fun a _ => sol_nonneg hp (h.trans i.1) a)))

lemma sol_pos (hp : ∀ j, 0 ≤ p j) (h0 : 0 < p 0) (h : 0 < ξ) (j) : 0 < sol p ξ j := by
  have z {t} (h : 0 < t) : 0 < sol p t 0 := by grw [← sol_mono hp le_rfl h.le]; /-> ⊢ 0 < sol p 0 0 -/ simpa
  induction j generalizing ξ with
  --> ⊢ 0 < sol p ξ 0
  | zero => exact z h
  | succ j ih =>
    --> ih : ∀ {ξ : ℝ}, 0 < ξ → 0 < sol p ξ j  ⊢ 0 < sol p ξ (j + 1)
    obtain ⟨t, i, e⟩ := exists_hasDerivAt_eq_slope _ _ h (HasDerivAt.continuousOn fun t _ => sol_deriv p (j + 1) t)
      fun t _ => sol_deriv p (j + 1) t
    --> t : ℝ;  i : t ∈ Set.Ioo 0 ξ
    --> e : (↑(j + 1) + 2) / 6 * cub (sol p t) (j + 1) = (sol p ξ (j + 1) - sol p 0 (j + 1)) / (ξ - 0)
    have k (a b c) : 0 ≤ if a + b + c + 1 = j + 1 then sol p t a * sol p t b * sol p t c else 0 := by
      have k := sol_nonneg hp i.1.le; have := k a; have := k b; have := k c; /-> k : ∀ (j : ℕ), 0 ≤ sol p t j;  this✝¹ : 0 ≤ sol p t a;  this✝ : 0 ≤ sol p t b;  this : 0 ≤ sol p t c -/ positivity
    have : 0 < cub (sol p t) (j + 1) := sum_pos' (fun _ _ => sum_nonneg fun _ _ => sum_nonneg fun _ _ => k ..)
      ⟨0, by simp, sum_pos' (fun _ _ => sum_nonneg fun _ _ => k ..) ⟨0, by simp, by simp [z i.1, ih i.1]⟩⟩
    rw [sol_zero, sub_zero, eq_div_iff h.ne', eq_sub_iff_add_eq] at e
    --> e : (↑(j + 1) + 2) / 6 * cub (sol p t) (j + 1) * ξ + p (j + 1) = sol p ξ (j + 1)
    have := hp (j + 1)
    --> this : 0 ≤ p (j + 1)
    rw [← e]; /-> ⊢ 0 < (↑(j + 1) + 2) / 6 * cub (sol p t) (j + 1) * ξ + p (j + 1) -/ positivity

lemma sol_le {q} (hp : ∀ j, 0 ≤ p j) (l : p ≤ q) (h : 0 ≤ ξ) (j) : sol p ξ j ≤ sol q ξ j := by
  induction j using Nat.strong_induction_on generalizing ξ with | h j ih
  --> ih : ∀ m < j, ∀ {ξ : ℝ}, 0 ≤ ξ → sol p ξ m ≤ sol q ξ m
  refine le_of_sub_nonpos ((le_of_deriv h (fun t _ => (sol_deriv p j t).sub (sol_deriv q j t)) fun t i => ?_).trans (by simpa using l j))
  --> t : ℝ;  i : t ∈ Set.Icc 0 ξ  ⊢ (↑j + 2) / 6 * cub (sol p t) j - (↑j + 2) / 6 * cub (sol q t) j ≤ 0
  have x := sol_nonneg hp i.1; have y := sol_nonneg (le_trans hp l) i.1
  --> x : ∀ (j : ℕ), 0 ≤ sol p t j;  y : ∀ (j : ℕ), 0 ≤ sol q t j
  rw [sub_nonpos, cub, cub]
  --> ⊢ ((↑j + 2) / 6 * ∑ a ∈ range j, ∑ b ∈ range j, ∑ c ∈ range j, if a + b + c + 1 = j then sol p t a * sol p t b * sol p t c else 0) ≤ (↑j + 2) / 6 * ∑ a ∈ range j, ∑ b ∈ range j, ∑ c ∈ range j, if a + b + c + 1 = j then sol q t a * sol q t b * sol q t c else 0
  gcongr with a ha b hb c hc
  --> a : ℕ;  ha : a ∈ range j;  b : ℕ;  hb : b ∈ range j;  c : ℕ;  hc : c ∈ range j
  --> ⊢ (if a + b + c + 1 = j then sol p t a * sol p t b * sol p t c else 0) ≤ …
  rw [mem_range] at ha hb hc
  --> ha : a < j;  hb : b < j;  hc : c < j
  have := x a; have := x b; have := x c; have := y a; have := y b
  --> this✝³ : 0 ≤ sol p t a;  this✝² : 0 ≤ sol p t b;  this✝¹ : 0 ≤ sol p t c;  this✝ : 0 ≤ sol q t a
  --> this : 0 ≤ sol q t b
  split_ifs
  --> h✝ : a + b + c + 1 = j  ⊢ sol p t a * sol p t b * sol p t c ≤ sol q t a * sol q t b * sol q t c
  · grw [ih a ha i.1, ih b hb i.1, ih c hc i.1]
  --> h✝ : ¬a + b + c + 1 = j  ⊢ 0 ≤ 0
  · rfl

lemma sol_add (p a ξ) : sol (sol p a) ξ = sol p (a + ξ) := by
  ext j
  --> j : ℕ  ⊢ sol (sol p a) ξ j = sol p (a + ξ) j
  induction j using Nat.strong_induction_on generalizing ξ with | h j ih
  --> ih : ∀ m < j, ∀ (ξ : ℝ), sol (sol p a) ξ m = sol p (a + ξ) m
  have d (t) := (sol_deriv (sol p a) j t).sub ((sol_deriv p j _).comp_const_add a t)
  --> d : ∀ (t : ℝ), HasDerivAt ((fun x => sol (sol p a) x j) - fun x => sol p (a + x) j) ((↑j + 2) / 6 * cub (sol (sol p a) t) j - (↑j + 2) / 6 * cub (sol p (a + t)) j) t
  simpa [sub_eq_zero] using is_const_of_deriv_eq_zero (fun t => (d t).differentiableAt)
    (fun t => by simp [(d t).deriv, cub, sum_range, ih]) ξ 0

lemma cub_eq {j S} (h : j ≤ S) :
    cub p j = ∑ a ∈ range S, ∑ b ∈ range S, ∑ c ∈ range S, if a + b + c + 1 = j then p a * p b * p c else 0 := by
  simp only [cub, ← sum_product']
  --> ⊢ (∑ x ∈ range j ×ˢ range j ×ˢ range j, if x.1 + x.2.1 + x.2.2 + 1 = j then p x.1 * p x.2.1 * p x.2.2 else 0) = ∑ x ∈ range S ×ˢ range S ×ˢ range S, if x.1 + x.2.1 + x.2.2 + 1 = j then p x.1 * p x.2.1 * p x.2.2 else 0
  exact sum_subset (by gcongr) fun x _ i => if_neg (by simp at i; /-> x : ℕ × ℕ × ℕ;  x✝ : x ∈ range S ×ˢ range S ×ˢ range S;  i : x.1 < j → x.2.1 < j → j ≤ x.2.2  ⊢ ¬x.1 + x.2.1 + x.2.2 + 1 = j -/ omega)

lemma sum_cub (S) (u : ℕ → ℝ) : ∑ j ∈ range S, cub p j * u j =
    ∑ a ∈ range S, ∑ b ∈ range S, ∑ c ∈ range S, if a + b + c + 1 < S then p a * p b * p c * u (a + b + c + 1) else 0 := by
  rw [sum_congr rfl fun j i => by rw [cub_eq (mem_range.1 i).le]]
  --> ⊢ ∑ j ∈ range S, (∑ a ∈ range S, ∑ b ∈ range S, ∑ c ∈ range S, if a + b + c + 1 = j then p a * p b * p c else 0) * u j = …
  simp only [sum_mul]
  --> ⊢ ∑ x ∈ range S, ∑ x_1 ∈ range S, ∑ x_2 ∈ range S, ∑ i ∈ range S, (if x_1 + x_2 + i + 1 = x then p x_1 * p x_2 * p i else 0) * u x = …
  iterate 3 rw [sum_comm]; refine sum_congr rfl fun _ _ => ?_
  --> x✝⁴ : x✝⁵ ∈ range S;  x✝² : x✝³ ∈ range S;  x✝ : x✝¹ ∈ range S
  --> ⊢ ∑ x ∈ range S, (if x✝⁵ + x✝³ + x✝¹ + 1 = x then p x✝⁵ * p x✝³ * p x✝¹ else 0) * u x = if x✝⁵ + x✝³ + x✝¹ + 1 < S then p x✝⁵ * p x✝³ * p x✝¹ * u (x✝⁵ + x✝³ + x✝¹ + 1) else 0
  simp

noncomputable def Gs (S : ℕ) (p : ℕ → ℝ) (z : ℝ) : ℝ := ∑ j ∈ range S, p j / (j + 2) * z ^ (j + 2)
noncomputable def Ps (S : ℕ) (p : ℕ → ℝ) (z : ℝ) : ℝ := ∑ j ∈ range S, p j * z ^ (j + 1)
noncomputable def Ds (S : ℕ) (p : ℕ → ℝ) (z : ℝ) : ℝ := ∑ j ∈ range S, p j * ((j + 1) * z ^ j)

lemma Gs_deriv (S p z) : HasDerivAt (Gs S p) (Ps S p z) z :=
  .fun_sum fun j _ => ((hasDerivAt_pow _ z).const_mul _).congr_deriv (by simp [field])

lemma Ps_deriv (S p z) : HasDerivAt (Ps S p) (Ds S p z) z :=
  .fun_sum fun j _ => ((hasDerivAt_pow _ z).const_mul _).congr_deriv (by simp)

lemma Ps_nonneg (hp : ∀ j, 0 ≤ p j) (h : 0 ≤ z) (S) : 0 ≤ Ps S p z := sum_nonneg fun j _ => by have := hp j; /-> this : 0 ≤ p j  ⊢ 0 ≤ p j * z ^ (j + 1) -/ positivity
lemma Ds_nonneg (hp : ∀ j, 0 ≤ p j) (h : 0 ≤ z) (S) : 0 ≤ Ds S p z := sum_nonneg fun j _ => by have := hp j; /-> this : 0 ≤ p j  ⊢ 0 ≤ p j * ((↑j + 1) * z ^ j) -/ positivity
lemma Ps_mono (hp : ∀ j, 0 ≤ p j) (h : 0 ≤ z) (l : z ≤ ζ) (S) : Ps S p z ≤ Ps S p ζ := by unfold Ps; gcongr; /-> j : ℕ;  a✝ : j ∈ range S  ⊢ 0 ≤ p j -/ apply hp
lemma Ds_mono (hp : ∀ j, 0 ≤ p j) (h : 0 ≤ z) (l : z ≤ ζ) (S) : Ds S p z ≤ Ds S p ζ := by unfold Ds; gcongr; apply hp
lemma Gs_mono (hp : ∀ j, 0 ≤ p j) (h : 0 ≤ z) (l : z ≤ ζ) (S) : Gs S p z ≤ Gs S p ζ :=
  sum_le_sum fun j _ => by have := hp j; /-> this : 0 ≤ p j  ⊢ p j / (↑j + 2) * z ^ (j + 2) ≤ p j / (↑j + 2) * ζ ^ (j + 2) -/ gcongr

lemma sum_mul3 (s : Finset ℕ) (f g h : ℕ → ℝ) :
    (∑ a ∈ s, f a) * (∑ a ∈ s, g a) * ∑ a ∈ s, h a = ∑ a ∈ s, ∑ b ∈ s, ∑ c ∈ s, f a * g b * h c := by
  simp only [← mul_sum, ← sum_mul]

/-- The generating function does not grow along a characteristic. -/
lemma Ps_sol (hp : ∀ j, 0 ≤ p j) (hQ : ∀ S, Ps S p ζ ≤ Q) (S) (h : 0 ≤ ξ) (hz : 0 ≤ z) (l : z ≤ ζ - ξ * Q ^ 2 / 2) :
    Ps S (sol p ξ) z ≤ Q := by
  induction S generalizing ξ z with
  --> ⊢ Ps 0 (sol p ξ) z ≤ Q
  | zero => exact hQ 0
  | succ S ih =>
    --> ih : ∀ {ξ z : ℝ}, 0 ≤ ξ → 0 ≤ z → z ≤ ζ - ξ * Q ^ 2 / 2 → Ps S (sol p ξ) z ≤ Q
    --> ⊢ Ps (S + 1) (sol p ξ) z ≤ Q
    grw [Ps_mono (sol_nonneg hp h) hz l]
    --> ⊢ Ps (S + 1) (sol p ξ) (ζ - ξ * Q ^ 2 / 2) ≤ Q
    refine (le_of_deriv h (fun t _ => .fun_sum (u := range (S + 1)) fun j _ => (sol_deriv p j t).fun_mul
      ((((hasDerivAt_mul_const (Q ^ 2)).div_const 2).const_sub ζ).fun_pow (j + 1))) fun t i => ?_).trans (by simpa [Ps] using hQ _)
    --> t : ℝ;  i : t ∈ Set.Icc 0 ξ
    --> ⊢ ∑ i ∈ range (S + 1), ((↑i + 2) / 6 * cub (sol p t) i * (ζ - t * Q ^ 2 / 2) ^ (i + 1) + sol p t i * (↑(i + 1) * (ζ - t * Q ^ 2 / 2) ^ (i + 1 - 1) * -(Q ^ 2 / 2))) ≤ 0
    have x0 : 0 ≤ ζ - t * Q ^ 2 / 2 := by grw [i.2, ← l, ← hz]
    replace ih := ih i.1 x0 le_rfl
    --> ih : Ps S (sol p t) (ζ - t * Q ^ 2 / 2) ≤ Q
    have k := sol_nonneg hp i.1
    --> k : ∀ (j : ℕ), 0 ≤ sol p t j
    generalize ζ - t * Q ^ 2 / 2 = x, sol p t = w at *
    --> x : ℝ;  w : ℕ → ℝ;  x0 : 0 ≤ x;  ih : Ps S w x ≤ Q;  k : ∀ (j : ℕ), 0 ≤ w j
    --> ⊢ ∑ i ∈ range (S + 1), ((↑i + 2) / 6 * cub w i * x ^ (i + 1) + w i * (↑(i + 1) * x ^ (i + 1 - 1) * -(Q ^ 2 / 2))) ≤ 0
    have a : ∑ j ∈ range (S + 1), cub w j * ((j + 2) * x ^ (j + 1)) ≤
        Ds S w x * Ps S w x * Ps S w x + Ps S w x * Ds S w x * Ps S w x + Ps S w x * Ps S w x * Ds S w x := by
      rw [sum_congr rfl fun j i => by rw [cub_eq (mem_range_succ_iff.1 i)]]
      --> ⊢ ∑ j ∈ range (S + 1), (∑ a ∈ range S, ∑ b ∈ range S, ∑ c ∈ range S, if a + b + c + 1 = j then w a * w b * w c else 0) * ((↑j + 2) * x ^ (j + 1)) ≤ …
      simp only [Ds, Ps, sum_mul3, ← sum_add_distrib]
      --> ⊢ … ≤ ∑ x_1 ∈ range S, ∑ x_2 ∈ range S, ∑ x_3 ∈ range S, (w x_1 * ((↑x_1 + 1) * x ^ x_1) * (w x_2 * x ^ (x_2 + 1)) * (w x_3 * x ^ (x_3 + 1)) + w x_1 * x ^ (x_1 + 1) * (w x_2 * ((↑x_2 + 1) * x ^ x_2)) * (w x_3 * x ^ (x_3 + 1)) + w x_1 * x ^ (x_1 + 1) * (w x_2 * x ^ (x_2 + 1)) * (w x_3 * ((↑x_3 + 1) * x ^ x_3)))
      simp only [sum_mul]
      --> ⊢ ∑ x_1 ∈ range (S + 1), ∑ x_2 ∈ range S, ∑ x_3 ∈ range S, ∑ i ∈ range S, (if x_2 + x_3 + i + 1 = x_1 then w x_2 * w x_3 * w i else 0) * ((↑x_1 + 2) * x ^ (x_1 + 1)) ≤ …
      rw [sum_comm]; gcongr with a; rw [sum_comm]; gcongr with b; rw [sum_comm]; gcongr with c
      --> a : ℕ;  a✝² : a ∈ range S;  b : ℕ;  a✝¹ : b ∈ range S;  c : ℕ;  a✝ : c ∈ range S
      --> ⊢ ∑ x_1 ∈ range (S + 1), (if a + b + c + 1 = x_1 then w a * w b * w c else 0) * ((↑x_1 + 2) * x ^ (x_1 + 1)) ≤ w a * ((↑a + 1) * x ^ a) * (w b * x ^ (b + 1)) * (w c * x ^ (c + 1)) + w a * x ^ (a + 1) * (w b * ((↑b + 1) * x ^ b)) * (w c * x ^ (c + 1)) + w a * x ^ (a + 1) * (w b * x ^ (b + 1)) * (w c * ((↑c + 1) * x ^ c))
      have := k a; have := k b; have := k c
      --> this✝¹ : 0 ≤ w a;  this✝ : 0 ≤ w b;  this : 0 ≤ w c
      simp only [ite_mul, zero_mul, sum_ite_eq]
      --> ⊢ (if a + b + c + 1 ∈ range (S + 1) then w a * w b * w c * ((↑(a + b + c + 1) + 2) * x ^ (a + b + c + 1 + 1)) else 0) ≤ …
      split_ifs
      --> h✝ : a + b + c + 1 ∈ range (S + 1)
      --> ⊢ w a * w b * w c * ((↑(a + b + c + 1) + 2) * x ^ (a + b + c + 1 + 1)) ≤ w a * ((↑a + 1) * x ^ a) * (w b * x ^ (b + 1)) * (w c * x ^ (c + 1)) + w a * x ^ (a + 1) * (w b * ((↑b + 1) * x ^ b)) * (w c * x ^ (c + 1)) + w a * x ^ (a + 1) * (w b * x ^ (b + 1)) * (w c * ((↑c + 1) * x ^ c))
      · apply le_of_eq; push_cast; /-> ⊢ w a * w b * w c * ((↑a + ↑b + ↑c + 1 + 2) * x ^ (a + b + c + 1 + 1)) = … -/ ring
      --> h✝ : a + b + c + 1 ∉ range (S + 1)
      --> ⊢ 0 ≤ w a * ((↑a + 1) * x ^ a) * (w b * x ^ (b + 1)) * (w c * x ^ (c + 1)) + w a * x ^ (a + 1) * (w b * ((↑b + 1) * x ^ b)) * (w c * x ^ (c + 1)) + w a * x ^ (a + 1) * (w b * x ^ (b + 1)) * (w c * ((↑c + 1) * x ^ c))
      · positivity
    have b : Ds S w x ≤ Ds (S + 1) w x := by have := k S; simp only [Ds, sum_range_succ, le_add_iff_nonneg_right]; /-> this : 0 ≤ w S  ⊢ 0 ≤ w S * ((↑S + 1) * x ^ S) -/ positivity
    have := Ds_nonneg k x0 S; have := Ps_nonneg k x0 S
    --> this✝ : 0 ≤ Ds S w x;  this : 0 ≤ Ps S w x
    have : Ps S w x ^ 2 * Ds S w x ≤ Q ^ 2 * Ds (S + 1) w x := by gcongr
    refine le_trans (le_of_eq ?_) (by linarith :
      (∑ j ∈ range (S + 1), cub w j * ((j + 2) * x ^ (j + 1))) / 6 - Q ^ 2 / 2 * Ds (S + 1) w x ≤ 0)
    --> ⊢ … = (∑ j ∈ range (S + 1), cub w j * ((↑j + 2) * x ^ (j + 1))) / 6 - Q ^ 2 / 2 * Ds (S + 1) w x
    rw [Ds, mul_sum, sum_div, ← sum_sub_distrib]
    --> ⊢ … = ∑ x_1 ∈ range (S + 1), (cub w x_1 * ((↑x_1 + 2) * x ^ (x_1 + 1)) / 6 - Q ^ 2 / 2 * (w x_1 * ((↑x_1 + 1) * x ^ x_1)))
    refine sum_congr rfl fun j _ => ?_
    --> j : ℕ;  x✝ : j ∈ range (S + 1)
    --> ⊢ (↑j + 2) / 6 * cub w j * x ^ (j + 1) + w j * (↑(j + 1) * x ^ (j + 1 - 1) * -(Q ^ 2 / 2)) = cub w j * ((↑j + 2) * x ^ (j + 1)) / 6 - Q ^ 2 / 2 * (w j * ((↑j + 1) * x ^ j))
    simp; /-> ⊢ … + -(w j * ((↑j + 1) * x ^ j * (Q ^ 2 / 2))) = … -/ ring

lemma Ps_le {N} (hp : ∀ j, 0 ≤ p j) (hN : ∀ j ≥ N, p j = 0) (h : 0 ≤ z) (S) : Ps S p z ≤ Ps N p z :=
  sum_le_hasSum _ (fun j _ => by have := hp j; positivity) (hasSum_sum_of_ne_finset_zero (L := .unconditional _)
    fun j i => by simp [hN j (by simpa using i)])

lemma Gs_sol {N} (hp : ∀ j, 0 ≤ p j) (hN : ∀ j ≥ N, p j = 0) (h : 0 ≤ ξ) (hζ : 0 ≤ ζ) (c : ξ * Ps N p ζ * Ds N p ζ ≤ 1) (S) :
    Gs S (sol p ξ) (ζ - ξ * Ps N p ζ ^ 2 / 2) ≤ Gs N p ζ - ξ * Ps N p ζ ^ 3 / 3 := by
  refine le_of_sub_nonpos ((le_of_deriv hζ (fun x _ => ((Gs_deriv S (sol p ξ) _).comp x ((hasDerivAt_id' x).fun_sub
    ((((Ps_deriv N p x).fun_pow 2).const_mul ξ).div_const 2))).fun_sub ((Gs_deriv N p x).fun_sub
    ((((Ps_deriv N p x).fun_pow 3).const_mul ξ).div_const 3))) fun x ⟨i, j⟩ => ?_).trans (by simp [Gs, Ps]))
  --> x : ℝ;  x✝ : x ∈ Set.Icc 0 ζ;  i : 0 ≤ x;  j : x ≤ ζ
  --> ⊢ Ps S (sol p ξ) (x - ξ * Ps N p x ^ 2 / 2) * (1 - ξ * (↑2 * Ps N p x ^ (2 - 1) * Ds N p x) / 2) - (Ps N p x - ξ * (↑3 * Ps N p x ^ (3 - 1) * Ds N p x) / 3) ≤ 0
  have := Ps_nonneg hp i N; have := Ds_nonneg hp hζ N
  --> this✝ : 0 ≤ Ps N p x;  this : 0 ≤ Ds N p ζ
  grw [← Ps_mono hp i j, ← Ds_mono hp i j] at c
  --> c : ξ * Ps N p x * Ds N p x ≤ 1
  have a : Ps N p x ≤ Ds N p x * x := by
    rw [Ds, sum_mul]; refine sum_le_sum fun j _ => ?_
    --> j : ℕ;  x✝ : j ∈ range N  ⊢ p j * x ^ (j + 1) ≤ p j * ((↑j + 1) * x ^ j) * x
    have := hp j; /-> this : 0 ≤ p j -/ linarith [(by positivity : 0 ≤ p j * j * x ^ j * x), congrArg (p j * ·) (pow_succ x j)]
  have b := Ps_sol hp (Ps_le hp hN i) S h (by linear_combination ξ * Ps N p x / 2 * a + x / 2 * c + i / 2) le_rfl
  --> b : Ps S (sol p ξ) (x - ξ * Ps N p x ^ 2 / 2) ≤ Ps N p x
  have := mul_nonneg (sub_nonneg.2 b) (sub_nonneg.2 c)
  --> this : 0 ≤ (Ps N p x - Ps S (sol p ξ) (x - ξ * Ps N p x ^ 2 / 2)) * (1 - ξ * Ps N p x * Ds N p x)
  norm_num; /-> ⊢ … * (1 - ξ * (2 * Ps N p x * Ds N p x) / 2) ≤ Ps N p x - ξ * (3 * Ps N p x ^ 2 * Ds N p x) / 3 -/ linarith

section
open PowerSeries

noncomputable def ser (p : ℕ → ℝ) : ℝ⟦X⟧ := X * PowerSeries.mk p

lemma coeff_cube (p j) : coeff (j + 2) (ser p ^ 3) = cub p j := by
  rcases j with _ | j
  --> ⊢ (coeff (0 + 2)) (ser p ^ 3) = cub p 0
  · simp [ser, mul_pow, coeff_X_pow_mul', cub]
  --> ⊢ (coeff (j + 1 + 2)) (ser p ^ 3) = cub p (j + 1)
  rw [ser, mul_pow, show j + 1 + 2 = j + 3 from rfl, coeff_X_pow_mul, pow_three]
  --> ⊢ (coeff j) (PowerSeries.mk p * (PowerSeries.mk p * PowerSeries.mk p)) = cub p (j + 1)
  simp only [cub, ← sum_product', coeff_mul, coeff_mk, mul_sum]
  --> ⊢ ∑ x ∈ HasAntidiagonal.antidiagonal j, ∑ i ∈ HasAntidiagonal.antidiagonal x.2, p x.1 * (p i.1 * p i.2) = ∑ x ∈ range (j + 1) ×ˢ range (j + 1) ×ˢ range (j + 1), if x.1 + x.2.1 + x.2.2 + 1 = j + 1 then p x.1 * p x.2.1 * p x.2.2 else 0
  rw [sum_sigma', ← sum_filter]
  --> ⊢ ∑ x ∈ (HasAntidiagonal.antidiagonal j).sigma fun x => HasAntidiagonal.antidiagonal x.2, p x.fst.1 * (p x.snd.1 * p x.snd.2) = ∑ a ∈ … with a.1 + a.2.1 + a.2.2 + 1 = j + 1, p a.1 * p a.2.1 * p a.2.2
  refine sum_nbij' (fun x => (x.1.1, x.2)) (fun x => ⟨(x.1, x.2.1 + x.2.2), x.2⟩) ?_ ?_ ?_ ?_ ?_ <;>
    simp +contextual [mul_assoc] <;> intros <;> omega

lemma pow_deriv (p ξ) (m k : ℕ) : HasDerivAt (fun t => coeff k (ser (sol p t) ^ (m + 1)))
    ((m + 1) / 2 * coeff k (ser (sol p ξ) ^ (m + 2) * derivative ℝ (ser (sol p ξ)))) ξ := by
  have z (k) : HasDerivAt (fun t => coeff k (ser (sol p t)))
      (1 / 2 * coeff k (ser (sol p ξ) ^ 2 * derivative ℝ (ser (sol p ξ)))) ξ := by
    rcases k with _ | k
    --> ⊢ HasDerivAt (fun t => (coeff 0) (ser (sol p t))) (1 / 2 * (coeff 0) …) ξ
    · simpa [ser] using hasDerivAt_const ξ (0 : ℝ)
    --> ⊢ HasDerivAt (fun t => (coeff (k + 1)) (ser (sol p t))) (1 / 2 * (coeff (k + 1)) …) ξ
    have := coeff_derivative (ser (sol p ξ) ^ 3) (k + 1)
    --> this : (coeff (k + 1)) ((d⁄dX ℝ) (ser (sol p ξ) ^ 3)) = (coeff (k + 1 + 1)) (ser (sol p ξ) ^ 3) * (↑(k + 1) + 1)
    rw [coeff_cube, Derivation.leibniz_pow, map_nsmul] at this
    --> this : 3 • (coeff (k + 1)) (ser (sol p ξ) ^ (3 - 1) • (d⁄dX ℝ) (ser (sol p ξ))) = cub (sol p ξ) k * (↑(k + 1) + 1)
    convert sol_deriv p k ξ using 1
    --> ⊢ (fun t => (coeff (k + 1)) (ser (sol p t))) = fun x => sol p x k
    · simp [ser]
    --> ⊢ 1 / 2 * (coeff (k + 1)) (ser (sol p ξ) ^ 2 * (d⁄dX ℝ) (ser (sol p ξ))) = (↑k + 2) / 6 * cub (sol p ξ) k
    · simp at this; /-> this : 3 * (coeff (k + 1)) (ser (sol p ξ) ^ 2 * (d⁄dX ℝ) (ser (sol p ξ))) = cub (sol p ξ) k * (↑k + 1 + 1) -/ linarith
  induction m generalizing k with
  --> ⊢ HasDerivAt (fun t => (coeff k) (ser (sol p t) ^ (0 + 1))) ((↑0 + 1) / 2 * (coeff k) (ser (sol p ξ) ^ (0 + 2) * (d⁄dX ℝ) (ser (sol p ξ)))) ξ
  | zero => simpa using z k
  | succ m ih =>
    --> ih : ∀ (k : ℕ), HasDerivAt (fun t => (coeff k) (ser (sol p t) ^ (m + 1))) ((↑m + 1) / 2 * (coeff k) (ser (sol p ξ) ^ (m + 2) * (d⁄dX ℝ) (ser (sol p ξ)))) ξ
    --> ⊢ HasDerivAt (fun t => (coeff k) (ser (sol p t) ^ (m + 1 + 1))) ((↑(m + 1) + 1) / 2 * (coeff k) (ser (sol p ξ) ^ (m + 1 + 2) * (d⁄dX ℝ) (ser (sol p ξ)))) ξ
    simp only [pow_succ _ (m + 1), coeff_mul k _ (ser _)]
    --> ⊢ HasDerivAt (fun t => ∑ p_1 ∈ HasAntidiagonal.antidiagonal k, (coeff p_1.1) (ser (sol p t) ^ (m + 1)) * (coeff p_1.2) (ser (sol p t))) … ξ
    refine (HasDerivAt.fun_sum fun (x : ℕ × ℕ) _ => (ih x.1).fun_mul (z x.2)).congr_deriv ?_
    --> ⊢ ∑ i ∈ HasAntidiagonal.antidiagonal k, ((↑m + 1) / 2 * (coeff i.1) (ser (sol p ξ) ^ (m + 2) * (d⁄dX ℝ) (ser (sol p ξ))) * (coeff i.2) (ser (sol p ξ)) + (coeff i.1) (ser (sol p ξ) ^ (m + 1)) * (1 / 2 * (coeff i.2) (ser (sol p ξ) ^ 2 * (d⁄dX ℝ) (ser (sol p ξ))))) = (↑(m + 1) + 1) / 2 * …
    simp only [sum_add_distrib, mul_assoc ((m + 1 : ℝ) / 2), mul_left_comm _ (1 / 2 : ℝ), ← mul_sum, ← coeff_mul]
    --> ⊢ (↑m + 1) / 2 * (coeff k) (ser (sol p ξ) ^ (m + 2) * (d⁄dX ℝ) (ser (sol p ξ)) * ser (sol p ξ)) + 1 / 2 * (coeff k) (ser (sol p ξ) ^ (m + 1) * …) = …
    push_cast; /-> ⊢ … = (↑m + 1 + 1) / 2 * … -/ ring_nf

/-- Lagrange's formula. -/
lemma lagrange (p ξ) {L m k : ℕ} (h : k ≤ m + L) : coeff k (ser (sol p ξ) ^ (m + 1)) =
    ∑ l ∈ range L, (m + 1) / (m + 1 + 2 * l) * (k + l).choose l * coeff (k + l) (ser p ^ (m + 1 + 2 * l)) * (ξ / 2) ^ l := by
  induction L generalizing m k ξ with
  --> h : k ≤ m + 0  ⊢ (coeff k) (ser (sol p ξ) ^ (m + 1)) = ∑ l ∈ range 0, …
  | zero => rw [ser, mul_pow, coeff_X_pow_mul', if_neg (by omega)]; /-> ⊢ 0 = ∑ l ∈ range 0, (↑m + 1) / (↑m + 1 + 2 * ↑l) * ↑((k + l).choose l) * (coeff (k + l)) (ser p ^ (m + 1 + 2 * l)) * (ξ / 2) ^ l -/ rfl
  | succ L ih =>
    --> ih : ∀ (ξ : ℝ) {m k : ℕ}, k ≤ m + L → (coeff k) (ser (sol p ξ) ^ (m + 1)) = ∑ l ∈ range L, (↑m + 1) / (↑m + 1 + 2 * ↑l) * ↑((k + l).choose l) * (coeff (k + l)) (ser p ^ (m + 1 + 2 * l)) * (ξ / 2) ^ l
    --> h : k ≤ m + (L + 1)  ⊢ (coeff k) (ser (sol p ξ) ^ (m + 1)) = ∑ l ∈ range (L + 1), …
    have key {f g f' g' : ℝ → ℝ} (a : ∀ t, HasDerivAt f (f' t) t) (b : ∀ t, HasDerivAt g (g' t) t) (c : f 0 = g 0)
        (d : ∀ t, f' t = g' t) : f ξ = g ξ := by
      simpa [c, sub_eq_zero] using is_const_of_deriv_eq_zero (fun t => ((a t).sub (b t)).differentiableAt)
        (fun t => by rw [((a t).sub (b t)).deriv, d, sub_self]) ξ 0
    refine key (pow_deriv p · m k) (fun t => .fun_sum fun l _ => (((hasDerivAt_id' t).div_const 2).fun_pow l).const_mul _)
      (by simp [sum_range_succ', field]) fun t => ?_
    --> t : ℝ
    --> ⊢ (↑m + 1) / 2 * (coeff k) (ser (sol p t) ^ (m + 2) * (d⁄dX ℝ) (ser (sol p t))) = ∑ i ∈ range (L + 1), (↑m + 1) / (↑m + 1 + 2 * ↑i) * ↑((k + i).choose i) * (coeff (k + i)) (ser p ^ (m + 1 + 2 * i)) * (↑i * (t / 2) ^ (i - 1) * (1 / 2))
    have := coeff_derivative (ser (sol p t) ^ (m + 2 + 1)) k
    --> this : (coeff k) ((d⁄dX ℝ) (ser (sol p t) ^ (m + 2 + 1))) = (coeff (k + 1)) (ser (sol p t) ^ (m + 2 + 1)) * (↑k + 1)
    rw [ih t (by omega), Derivation.leibniz_pow, map_nsmul, nsmul_eq_mul, mul_comm, ← eq_div_iff (by positivity)] at this
    --> this : (coeff k) (ser (sol p t) ^ (m + 2 + 1 - 1) • (d⁄dX ℝ) (ser (sol p t))) = (∑ l ∈ range L, (↑(m + 2) + 1) / (↑(m + 2) + 1 + 2 * ↑l) * ↑((k + 1 + l).choose l) * (coeff (k + 1 + l)) (ser p ^ (m + 2 + 1 + 2 * l)) * (t / 2) ^ l) * (↑k + 1) / ↑(m + 2 + 1)
    refine (congrArg _ this).trans ?_
    --> ⊢ (↑m + 1) / 2 * ((∑ l ∈ range L, (↑(m + 2) + 1) / (↑(m + 2) + 1 + 2 * ↑l) * ↑((k + 1 + l).choose l) * (coeff (k + 1 + l)) (ser p ^ (m + 2 + 1 + 2 * l)) * (t / 2) ^ l) * (↑k + 1) / ↑(m + 2 + 1)) = …
    rw [sum_range_succ', sum_mul, sum_div, mul_sum]
    simp only [Nat.cast_zero, zero_mul, mul_zero, add_zero]
    --> ⊢ ∑ i ∈ range L, (↑m + 1) / 2 * ((↑(m + 2) + 1) / (↑(m + 2) + 1 + 2 * ↑i) * ↑((k + 1 + i).choose i) * (coeff (k + 1 + i)) (ser p ^ (m + 2 + 1 + 2 * i)) * (t / 2) ^ i * (↑k + 1) / ↑(m + 2 + 1)) = ∑ k_1 ∈ range L, (↑m + 1) / (↑m + 1 + 2 * ↑(k_1 + 1)) * ↑((k + (k_1 + 1)).choose (k_1 + 1)) * (coeff (k + (k_1 + 1))) (ser p ^ (m + 1 + 2 * (k_1 + 1))) * (↑(k_1 + 1) * (t / 2) ^ (k_1 + 1 - 1) * (1 / 2))
    refine sum_congr rfl fun l _ => ?_
    --> l : ℕ;  x✝ : l ∈ range L
    --> ⊢ (↑m + 1) / 2 * ((↑(m + 2) + 1) / (↑(m + 2) + 1 + 2 * ↑l) * ↑((k + 1 + l).choose l) * (coeff (k + 1 + l)) (ser p ^ (m + 2 + 1 + 2 * l)) * (t / 2) ^ l * (↑k + 1) / ↑(m + 2 + 1)) = (↑m + 1) / (↑m + 1 + 2 * ↑(l + 1)) * ↑((k + (l + 1)).choose (l + 1)) * (coeff (k + (l + 1))) (ser p ^ (m + 1 + 2 * (l + 1))) * (↑(l + 1) * (t / 2) ^ (l + 1 - 1) * (1 / 2))
    have e := Nat.choose_succ_right_eq (k + 1 + l) l
    --> e : (k + 1 + l).choose (l + 1) * (l + 1) = (k + 1 + l).choose l * (k + 1 + l - l)
    rw [Nat.add_sub_cancel] at e; rify at e
    --> e : ↑((k + 1 + l).choose (l + 1)) * (↑l + 1) = ↑((k + 1 + l).choose l) * (↑k + 1)
    rw [show k + (l + 1) = k + 1 + l by ring, show m + 1 + 2 * (l + 1) = m + 2 + 1 + 2 * l by ring,
      eq_div_of_mul_eq (by positivity) e, Nat.add_sub_cancel]
    --> ⊢ … = (↑m + 1) / (↑m + 1 + 2 * ↑(l + 1)) * (↑((k + 1 + l).choose l) * (↑k + 1) / (↑l + 1)) * (coeff (k + 1 + l)) (ser p ^ (m + 2 + 1 + 2 * l)) * (↑(l + 1) * (t / 2) ^ l * (1 / 2))
    push_cast; field_simp; /-> ⊢ ↑((k + 1 + l).choose l) * … * (t / 2) ^ l * (↑m + 1 + 2 * (↑l + 1)) = (↑m + 2 + 1 + 2 * ↑l) * ↑((k + 1 + l).choose l) * … * (t / 2) ^ l -/ ring

lemma sol_formula {N j : ℕ} {sq : ℕ → ℝ} {od : ℕ → ℕ → ℝ} (h1 : ∀ i, sq i = ∑ a ∈ range (i + 1), p a * p (i - a))
    (h2 : ∀ l i, l + i < N → od l i = if l = 0 then p i else ∑ a ∈ range (i + 1), sq a * od (l - 1) (i - a)) (h : j < N) :
    sol p ξ j = ∑ l ∈ range (j + 1), (j + 1 + l).choose l / (2 * l + 1) * od l (j - l) * (ξ / 2) ^ l := by
  have e (l i) (h : l + i < N) : od l i = coeff i (mk p ^ (1 + 2 * l)) := by
    induction l generalizing i with rw [h2 _ _ h]
    --> h : 0 + i < N
    --> ⊢ (if 0 = 0 then p i else ∑ a ∈ range (i + 1), sq a * od (0 - 1) (i - a)) = (coeff i) (PowerSeries.mk p ^ (1 + 2 * 0))
    | zero => simp
    | succ l ih =>
      --> ih : ∀ (i : ℕ), l + i < N → od l i = (coeff i) (PowerSeries.mk p ^ (1 + 2 * l));  h : l + 1 + i < N
      --> ⊢ (if l + 1 = 0 then p i else ∑ a ∈ range (i + 1), sq a * od (l + 1 - 1) (i - a)) = (coeff i) (PowerSeries.mk p ^ (1 + 2 * (l + 1)))
      rw [show PowerSeries.mk p ^ (1 + 2 * (l + 1)) = mk p * mk p * mk p ^ (1 + 2 * l) by ring, coeff_mul,
        Nat.sum_antidiagonal_eq_sum_range_succ_mk, if_neg (by omega)]
      --> ⊢ … = ∑ k ∈ range i.succ, (coeff (k, i - k).1) (PowerSeries.mk p * PowerSeries.mk p) * (coeff (k, i - k).2) (PowerSeries.mk p ^ (1 + 2 * l))
      refine sum_congr rfl fun a _ => ?_
      --> a : ℕ;  x✝ : a ∈ range i.succ
      --> ⊢ sq a * od (l + 1 - 1) (i - a) = (coeff (a, i - a).1) … * (coeff (a, i - a).2) (PowerSeries.mk p ^ (1 + 2 * l))
      simp [h1, ih (i - a) (by omega), coeff_mul, Nat.sum_antidiagonal_eq_sum_range_succ_mk]
  refine Eq.trans (by simp [ser]) ((lagrange p ξ (zero_add (j + 1)).ge).trans (sum_congr rfl fun l i => ?_))
  --> l : ℕ;  i : l ∈ range (j + 1)
  --> ⊢ (↑0 + 1) / (↑0 + 1 + 2 * ↑l) * ↑((j + 1 + l).choose l) * (coeff (j + 1 + l)) (ser p ^ (0 + 1 + 2 * l)) * (ξ / 2) ^ l = …
  rw [mem_range] at i
  --> i : l < j + 1
  rw [e _ _ (by omega), ser, mul_pow, coeff_X_pow_mul', if_pos (by omega), show j + 1 + l - (0 + 1 + 2 * l) = j - l by omega]
  --> ⊢ … * (coeff (j - l)) (PowerSeries.mk p ^ (0 + 1 + 2 * l)) * (ξ / 2) ^ l = … * (coeff (j - l)) (PowerSeries.mk p ^ (1 + 2 * l)) * (ξ / 2) ^ l
  push_cast; /-> ⊢ (0 + 1) / (0 + 1 + 2 * ↑l) * ↑((j + 1 + l).choose l) * … * (ξ / 2) ^ l = ↑((j + 1 + l).choose l) / (2 * ↑l + 1) * (coeff (j - l)) (PowerSeries.mk p ^ (1 + 2 * l)) * (ξ / 2) ^ l -/ ring_nf

end
end CS

end

section -- U.Flow



/-! The potential bounds a whole avalanche. -/
namespace CS
open Finset Real Filter
open scoped Nat

variable {n S m k r : ℕ} {H : Finset (PS n)} {P M : PS n} {q : Par} {w : ℕ → ℝ}

/-- Logarithmic derivative. -/
def LD (f : ℝ → ℝ) (a x : ℝ) : Prop := 0 < f x ∧ HasDerivAt f (f x * a) x

namespace LD
variable {f g : ℝ → ℝ} {a b x : ℝ}
lemma of (d : HasDerivAt f a x) (h : 0 < f x) : LD f (a / f x) x := ⟨h, d.congr_deriv (by field_simp)⟩
lemma const (h : 0 < a) : LD (fun _ => a) 0 x := ⟨h, by simpa using hasDerivAt_const x a⟩
lemma mul (h : LD f a x) (i : LD g b x) : LD (fun t => f t * g t) (a + b) x :=
  ⟨mul_pos h.1 i.1, (h.2.fun_mul i.2).congr_deriv (by ring)⟩
lemma div (h : LD f a x) (i : LD g b x) : LD (fun t => f t / g t) (a - b) x :=
  ⟨div_pos h.1 i.1, (h.2.fun_div i.2 i.1.ne').congr_deriv (by field_simp)⟩
lemma pow (h : LD f a x) (k : ℕ) : LD (fun t => f t ^ k) (k * a) x :=
  ⟨pow_pos h.1 _, (h.2.fun_pow k).congr_deriv (by cases k <;> simp; /-> ⊢ (↑n✝ + 1) * f x ^ n✝ * (f x * a) = f x ^ (n✝ + 1) * ((↑n✝ + 1) * a) -/ ring)⟩
lemma prod {f : ℕ → ℝ → ℝ} {a : ℕ → ℝ} (S) (h : ∀ j, LD (f j) (a j) x) :
    LD (fun t => ∏ j ∈ range S, f j t) (∑ j ∈ range S, a j) x := by
  induction S with
  --> ⊢ LD (fun t => ∏ j ∈ range 0, f j t) (∑ j ∈ range 0, a j) x
  | zero => exact const one_pos
  --> ih : LD (fun t => ∏ j ∈ range S, f j t) (∑ j ∈ range S, a j) x
  --> ⊢ LD (fun t => ∏ j ∈ range (S + 1), f j t) (∑ j ∈ range (S + 1), a j) x
  | succ S ih => simpa only [prod_range_succ, sum_range_succ] using ih.mul (h S)
end LD

noncomputable def Wn (n : ℕ) (w : ℕ → ℝ) (j : ℕ) : ℝ := n * (w j / (j + 2))

noncomputable def flux (S : ℕ) (w : ℕ → ℝ) (z : ℝ) : ℝ :=
  ∑ a ∈ range S, ∑ b ∈ range S, ∑ c ∈ range S, if a + b + c + 1 < S then 0 else w a * w b * w c * z ^ (a + b + c + 3)

noncomputable def rate (S : ℕ) (w : ℕ → ℝ) (H : Finset (PS n)) : ℝ :=
  ∑ j ∈ range S, (cnt vol H j + 1) * ((j + 2) / 6 * cub w j / w j)

noncomputable def kap (Q y : ℝ) : ℝ := Q * (Q + y) / 2 + y * y / 6

@[gcongr] lemma kap_le {a b c d} (_ : 0 ≤ a) (_ : 0 ≤ c) (_ : a ≤ b) (_ : c ≤ d) : kap a c ≤ kap b d := by
  unfold kap; /-> ⊢ a * (a + c) / 2 + c * c / 6 ≤ b * (b + d) / 2 + d * d / 6 -/ gcongr <;> linarith

lemma Wn_nonneg (h : ∀ j, 0 ≤ w j) (j) : 0 ≤ Wn n w j := by have := h j; unfold Wn; /-> this : 0 ≤ w j  ⊢ 0 ≤ ↑n * (w j / (↑j + 2)) -/ positivity

def Calm (S : ℕ) (w : ℕ → ℝ) (z Y κ ε : ℝ) : Prop := kap (Ps S w z) (Y / z) ≤ κ ∧ flux S w z ≤ ε

lemma flow_step (hn : 0 < n) (wf : WF q.S P H) {p} (hP : p ∈ P) (hp : p ∉ live H) (hw : ∀ j, 0 < w j) {z Y κ ε : ℝ}
    (hz : 1 ≤ z * 100) (hκ : 0 ≤ κ) (hε : 0 ≤ ε) (hM : q.ini → M = ∅) (h : ¬q.ini → #(P \ live (um M H)) ≤ n * Y ∧ Calm q.S w z Y κ ε) :
    (∑ T ∈ moves q m P H p, Pot q.S (Wn n w) z 100 (P \ insert p T) (um M (nxt q.S H T))) ≤ Pot q.S (Wn n w) z 100 P (um M H) / z *
      (n ^ 2 * (32 * (q.S + 2) ^ 2 * 100 ^ 3 + n * ε / 6 + #(P \ live (um M H)) * κ / z + rate q.S w (um M H))) := by
  classical
  have z0 : 0 < z := by linarith
  have hW (j) : 0 < Wn n w j := by have := hw j; unfold Wn; /-> this : 0 < w j  ⊢ 0 < ↑n * (w j / (↑j + 2)) -/ positivity
  rw [← sum_filter_add_sum_filter_not _ (ND H), sum_congr (s₁ := filter (¬ND H ·) _) rfl fun T i => by rw [nxt, if_neg (mem_filter.1 i).2]]
  --> ⊢ ∑ x ∈ moves q m P H p with ND H x, Pot q.S (Wn n w) z 100 (P \ insert p x) (um M (nxt q.S H x)) + ∑ T ∈ moves q m P H p with ¬ND H T, Pot q.S (Wn n w) z 100 (P \ insert p T) (um M H) ≤ …
  set N := filter (ND H) (moves q m P H p)
  --> ⊢ ∑ x ∈ N, … + … ≤ …
  have mv (T) (i : T ∈ N) := mem_moves.1 (mem_filter.1 i).1
  --> mv : ∀ T ∈ N, T ∈ powersetCard 3 (P.erase p) ∧ ∃ γ, Inv q m P H γ ∧ γ.fib (γ.f p) = insert p T
  rw [sum_congr rfl fun T i => by rw [um_nxt wf (mem_powersetCard.1 (mv T i).1).2 (mem_filter.1 i).2]]
  --> ⊢ ∑ T ∈ N, Pot q.S (Wn n w) z 100 (P \ insert p T) (nxt q.S (um M H) T) + … ≤ …
  have st (T) (i : T ∈ N) (x : q.ini) := (mv T i).2.elim fun _ j => (j.1.step hP hp (mv T i).1 j.2).2 x
  --> st : ∀ T ∈ N, q.ini → T ⊆ live H ∧ (ND H T → #(hit H T) = 3 ∧ ∑ h ∈ hit H T, vol h + 1 < q.S)
  replace st (T i x) := (show H = um M H by simp [hM x]) ▸ st T i x
  --> st : ∀ T ∈ N, q.ini → T ⊆ live (um M H) ∧ (ND (um M H) T → #(hit (um M H) T) = 3 ∧ ∑ h ∈ hit (um M H) T, vol h + 1 < q.S)
  replace hp := notMem_mono (live_mono (um_sub (T := M))) hp
  --> hp : p ∉ live (um M H)
  grw [pot_degenerate (M := filter (¬ND H ·) _) wf hP hp hW z0 (by simp) hz fun T i => (mem_filter.1 i).imp_left (mem_moves.1 · |>.1)]
  --> ⊢ … + … * (16 * ↑n ^ 2 * (↑q.S + 2) ^ 2 * 100 ^ 3) ≤ Pot q.S (Wn n w) z 100 P (um M H) / z * …
  replace wf := wf.mono (um_sub (T := M)) subset_rfl
  --> wf : WF q.S P (um M H)
  replace mv (T i) := (mv T i).1
  --> mv : ∀ T ∈ N, T ∈ powersetCard 3 (P.erase p)
  clear_value N; generalize um M H = H at wf hp st h
  --> wf : WF q.S P H;  hp : p ∉ live H
  --> st : ∀ T ∈ N, q.ini → T ⊆ live H ∧ (ND H T → #(hit H T) = 3 ∧ ∑ h ∈ hit H T, vol h + 1 < q.S)
  --> h : ¬q.ini → ↑(#(P \ live H)) ≤ ↑n * Y ∧ Calm q.S w z Y κ ε
  --> ⊢ ∑ T ∈ N, Pot q.S (Wn n w) z 100 (P \ insert p T) (nxt q.S H T) + Pot q.S (Wn n w) z 100 P H / z * … ≤ Pot q.S (Wn n w) z 100 P H / z * (↑n ^ 2 * (… + ↑(#(P \ live H)) * κ / z + rate q.S w H))
  rw [← le_sub_iff_add_le, ← mul_sub]
  --> ⊢ … ≤ Pot q.S (Wn n w) z 100 P H / z * (↑n ^ 2 * … - 16 * ↑n ^ 2 * (↑q.S + 2) ^ 2 * 100 ^ 3)
  have e (j) : Wn n w j * (j + 2) = n * w j := by unfold Wn; /-> ⊢ ↑n * (w j / (↑j + 2)) * (↑j + 2) = ↑n * w j -/ field_simp
  refine (pot_step (D := if q.ini then ∅ else P \ live H) (Q := n * Ps q.S w z)
    (u := fun j => if j < q.S then (cnt vol H j + 1) / Wn n w j else (if q.ini then 0 else 1) * z ^ (j + 2))
    wf hP hp hW z0 (by simp) hz mv (fun T i => ?_) (fun j => by have := hW j; /-> j : ℕ;  this : 0 < Wn n w j  ⊢ 0 ≤ if j < q.S then (↑(cnt vol H j) + 1) / Wn n w j else (if q.ini then 0 else 1) * z ^ (j + 2) -/ positivity)
    (fun j i => (if_pos i).ge) (fun T i d l => ?_) (by simp only [e]; simp only [Ps, mul_sum, mul_assoc])).trans ?_
  --> T : Finset (Port n);  i : T ∈ N  ⊢ T \ live H ⊆ if q.ini then ∅ else P \ live H
  · split_ifs with x
    --> x : q.ini  ⊢ T \ live H ⊆ ∅
    · simp [st T i x]
    --> x : ¬q.ini  ⊢ T \ live H ⊆ P \ live H
    · gcongr; /-> ⊢ T ⊆ P -/ exact (subset_erase.1 (mem_powersetCard.1 (mv T i)).1).1
  --> T : Finset (Port n);  i : T ∈ N;  d : ND H T;  l : q.S ≤ ∑ h ∈ hit H T, vol h + 1
  --> ⊢ z ^ (∑ h ∈ hit H T, vol h + 3) ≤ if ∑ h ∈ hit H T, vol h + 1 < q.S then (↑(cnt vol H (∑ h ∈ hit H T, vol h + 1)) + 1) / Wn n w (∑ h ∈ hit H T, vol h + 1) else (if q.ini then 0 else 1) * z ^ (∑ h ∈ hit H T, vol h + 1 + 2)
  · rw [if_neg l.not_gt, if_neg fun x => l.not_gt ((st T i x).2 d).2, one_mul]
  refine mul_le_mul_of_nonneg_left ((add_le_add_three le_rfl (?_ : _ ≤ #(P \ live H) / z * (n ^ 2 * κ))
    (?_ : _ ≤ (n ^ 2 * (6 * rate q.S w H) + n ^ 3 * ε) / 6)).trans (le_of_eq (by ring)))
    (div_nonneg (mul_nonneg (Base_pos z0 (by simp)).le (Fac_nonneg fun j _ => (hW j).le)) z0.le)
  --> ⊢ ↑(#(if q.ini then ∅ else P \ live H)) / z * ((↑n * Ps q.S w z) ^ 2 / 2 + ↑n * Ps q.S w z * (↑(#(if q.ini then ∅ else P \ live H)) / z) / 2 + (↑(#(if q.ini then ∅ else P \ live H)) / z) ^ 2 / 6) ≤ ↑(#(P \ live H)) / z * (↑n ^ 2 * κ)
  · split_ifs with x
    --> x : q.ini
    --> ⊢ ↑(#∅) / z * ((↑n * Ps q.S w z) ^ 2 / 2 + ↑n * Ps q.S w z * (↑(#∅) / z) / 2 + (↑(#∅) / z) ^ 2 / 6) ≤ ↑(#(P \ live H)) / z * (↑n ^ 2 * κ)
    · simp; /-> ⊢ 0 ≤ ↑(#(P \ live H)) / z * (↑n ^ 2 * κ) -/ positivity
    --> x : ¬q.ini
    --> ⊢ ↑(#(P \ live H)) / z * ((↑n * Ps q.S w z) ^ 2 / 2 + ↑n * Ps q.S w z * (↑(#(P \ live H)) / z) / 2 + (↑(#(P \ live H)) / z) ^ 2 / 6) ≤ ↑(#(P \ live H)) / z * (↑n ^ 2 * κ)
    have := Ps_nonneg (fun j => (hw j).le) z0.le q.S
    --> this : 0 ≤ Ps q.S w z
    gcongr _ * ?_
    --> ⊢ … + (↑(#(P \ live H)) / z) ^ 2 / 6 ≤ ↑n ^ 2 * κ
    grw [(h x).1, ← (h x).2.1, kap]; apply le_of_eq; /-> ⊢ (↑n * Ps q.S w z) ^ 2 / 2 + ↑n * Ps q.S w z * (↑n * Y / z) / 2 + (↑n * Y / z) ^ 2 / 6 = ↑n ^ 2 * (Ps q.S w z * (Ps q.S w z + Y / z) / 2 + Y / z * (Y / z) / 6) -/ ring
  --> ⊢ (∑ a ∈ range q.S, ∑ b ∈ range q.S, ∑ c ∈ range q.S, Wn n w a * (↑a + 2) * (Wn n w b * (↑b + 2)) * (Wn n w c * (↑c + 2)) * if a + b + c + 1 < q.S then (↑(cnt vol H (a + b + c + 1)) + 1) / Wn n w (a + b + c + 1) else (if q.ini then 0 else 1) * z ^ (a + b + c + 1 + 2)) / 6 ≤ (↑n ^ 2 * (6 * rate q.S w H) + ↑n ^ 3 * ε) / 6
  have a : 6 * rate q.S w H = n * ∑ j ∈ range q.S, cub w j * ((cnt vol H j + 1) / Wn n w j) := by
    rw [rate, mul_sum, mul_sum]; /-> ⊢ ∑ i ∈ range q.S, 6 * ((↑(cnt vol H i) + 1) * ((↑i + 2) / 6 * cub w i / w i)) = ∑ i ∈ range q.S, ↑n * (cub w i * ((↑(cnt vol H i) + 1) / Wn n w i)) -/ exact sum_congr rfl fun j _ => by unfold Wn; /-> j : ℕ;  x✝ : j ∈ range q.S  ⊢ 6 * ((↑(cnt vol H j) + 1) * ((↑j + 2) / 6 * cub w j / w j)) = ↑n * (cub w j * ((↑(cnt vol H j) + 1) / (↑n * (w j / (↑j + 2))))) -/ field_simp
  have b : (if q.ini then 0 else 1) * flux q.S w z ≤ ε := by split_ifs with x; /-> x : q.ini  ⊢ 0 * flux q.S w z ≤ ε -/ exacts [by simpa, by simpa using (h x).2.2]
  grw [a, ← b, sum_cub, flux]
  --> ⊢ … ≤ (↑n ^ 2 * (↑n * ∑ a ∈ range q.S, ∑ b ∈ range q.S, ∑ c ∈ range q.S, if a + b + c + 1 < q.S then w a * w b * w c * ((↑(cnt vol H (a + b + c + 1)) + 1) / Wn n w (a + b + c + 1)) else 0) + ↑n ^ 3 * ((if q.ini then 0 else 1) * ∑ a ∈ range q.S, ∑ b ∈ range q.S, ∑ c ∈ range q.S, if a + b + c + 1 < q.S then 0 else w a * w b * w c * z ^ (a + b + c + 3))) / 6
  generalize (if q.ini then 0 else 1 : ℝ) = x
  --> x : ℝ
  --> ⊢ (∑ a ∈ range q.S, ∑ b ∈ range q.S, ∑ c ∈ range q.S, … * if a + b + c + 1 < q.S then … else x * z ^ (a + b + c + 1 + 2)) / 6 ≤ (… + ↑n ^ 3 * (x * …)) / 6
  simp only [e, mul_sum, ← sum_add_distrib]
  gcongr (∑ _ ∈ _, ∑ _ ∈ _, ∑ _ ∈ _, ?_) / _
  --> a✝² : x✝² ∈ range q.S;  a✝¹ : x✝¹ ∈ range q.S;  a✝ : x✝ ∈ range q.S  ⊢ (long)
  apply le_of_eq; split_ifs <;> ring

lemma Pot_deriv (hn : 0 < n) {t z κ : ℝ} (hw : ∀ j, 0 < sol w t j) (hz : 0 < z - κ * t) :
    LD (fun t => Pot S (Wn n (sol w t)) (z - κ * t) 100 P H / ∏ j ∈ range S, sol w t j)
      (-(#(P \ live H) * κ / (z - κ * t) + rate S (sol w t) H)) t := by
  have a := LD.of ((hasDerivAt_const_mul κ).const_sub z) hz
  --> a : LD (fun x => z - κ * x) (-κ / (z - κ * t)) t
  have b (j) := LD.of (sol_deriv w j t) (hw j)
  --> b : ∀ (j : ℕ), LD (fun x => sol w x j) ((↑j + 2) / 6 * cub (sol w t) j / sol w t j) t
  have c := LD.const (a := 100) (x := t) (by simp)
  --> c : LD (fun x => 100) 0 t
  have := ((((a.pow #P).mul (c.pow (∑ h ∈ H, (vol h + 2)))).div ((a.mul c).pow #(P ∩ live H))).mul
    (LD.prod S fun j => (LD.const (a := (cnt vol H j)!) (by positivity)).div (((LD.const (a := n) (by positivity)).mul
      ((b j).div (LD.const (a := j + 2) (by positivity)))).pow (cnt vol H j)))).div (LD.prod S b)
  refine (congrArg (LD _ · t) ?_).mp this
  --> ⊢ ↑(#P) * (-κ / (z - κ * t)) + ↑(∑ h ∈ H, (vol h + 2)) * 0 - ↑(#(P ∩ live H)) * (-κ / (z - κ * t) + 0) + ∑ j ∈ range S, (0 - ↑(cnt vol H j) * (0 + ((↑j + 2) / 6 * cub (sol w t) j / sol w t j - 0))) - ∑ j ∈ range S, (↑j + 2) / 6 * cub (sol w t) j / sol w t j = -…
  simp only [rate, ← card_sdiff_add_card_inter P (live H), add_one_mul (cnt vol H _ : ℝ), sum_add_distrib, zero_add, sub_zero,
    zero_sub, sum_neg_distrib]
  --> ⊢ ↑(#(P \ live H) + #(P ∩ live H)) * (-κ / (z - κ * t)) + ↑(∑ x ∈ H, vol x + ∑ x ∈ H, 2) * 0 - … + -∑ x ∈ range S, ↑(cnt vol H x) * ((↑x + 2) / 6 * cub (sol w t) x / sol w t x) - … = -(↑(#(P \ live H)) * κ / (z - κ * t) + (∑ x ∈ range S, ↑(cnt vol H x) * ((↑x + 2) / 6 * cub (sol w t) x / sol w t x) + ∑ x ∈ range S, (↑x + 2) / 6 * cub (sol w t) x / sol w t x))
  push_cast; /-> ⊢ (↑(#(P \ live H)) + ↑(#(P ∩ live H))) * (-κ / (z - κ * t)) + (∑ x ∈ H, ↑(vol x) + ∑ x ∈ H, 2) * 0 - … + … - … = … -/ ring

lemma flux_le (hw : ∀ j, 0 ≤ w j) {z ρ : ℝ} (hz : 0 ≤ z) (hρ : 1 ≤ ρ) : flux S w z ≤ Ps S w (ρ * z) ^ 3 / ρ ^ S := by
  simp only [pow_three', Ps, sum_mul3, flux, sum_div]
  --> ⊢ (∑ a ∈ range S, ∑ b ∈ range S, ∑ c ∈ range S, if a + b + c + 1 < S then 0 else w a * w b * w c * z ^ (a + b + c + 3)) ≤ ∑ x ∈ range S, ∑ x_1 ∈ range S, ∑ i ∈ range S, w x * (ρ * z) ^ (x + 1) * (w x_1 * (ρ * z) ^ (x_1 + 1)) * (w i * (ρ * z) ^ (i + 1)) / ρ ^ S
  gcongr with a _ b _ c
  --> a : ℕ;  a✝² : a ∈ range S;  b : ℕ;  a✝¹ : b ∈ range S;  c : ℕ;  a✝ : c ∈ range S
  --> ⊢ (if a + b + c + 1 < S then 0 else …) ≤ w a * (ρ * z) ^ (a + 1) * (w b * (ρ * z) ^ (b + 1)) * (w c * (ρ * z) ^ (c + 1)) / ρ ^ S
  have := hw a; have := hw b; have := hw c
  --> this✝¹ : 0 ≤ w a;  this✝ : 0 ≤ w b;  this : 0 ≤ w c
  split_ifs with h
  --> h : a + b + c + 1 < S
  --> ⊢ 0 ≤ w a * (ρ * z) ^ (a + 1) * (w b * (ρ * z) ^ (b + 1)) * (w c * (ρ * z) ^ (c + 1)) / ρ ^ S
  · positivity
  --> h : ¬a + b + c + 1 < S
  --> ⊢ w a * w b * w c * z ^ (a + b + c + 3) ≤ w a * (ρ * z) ^ (a + 1) * (w b * (ρ * z) ^ (b + 1)) * (w c * (ρ * z) ^ (c + 1)) / ρ ^ S
  · grw [(by omega : S ≤ a + b + c + 3)]; apply le_of_eq; field_simp; /-> ⊢ … * ρ ^ (a + b + c + 3) = w a * w b * w c * (ρ * z) ^ (a + 1) * (ρ * z) ^ (b + 1) * (ρ * z) ^ (c + 1) -/ ring

noncomputable def Pz (S : ℕ) (w : ℕ → ℝ) (z : ℝ) (P : PS n) (H : Finset (PS n)) : ℝ := z ^ #(P \ live H) * Pot S (Wn n w) 1 100 P H

variable {ξ z κ Y B z' κ' B' x t : ℝ} {ini : Prop}

lemma Pot_eq (hz : 0 < z) : Pot S (Wn n w) z 100 P H = Pz S w z P H := by
  simp only [Pz, Pot, Base, ← card_sdiff_add_card_inter P (live H), mul_pow, one_pow, pow_add]; /-> ⊢ (z ^ #(P \ live H) * z ^ #(P ∩ live H) * 100 ^ ∑ h ∈ H, (vol h + 2)) / (z ^ #(P ∩ live H) * 100 ^ #(P ∩ live H)) * Fac (range S) vol (Wn n w) H = z ^ #(P \ live H) * ((1 * 1 * 100 ^ ∑ h ∈ H, (vol h + 2)) / (1 * 100 ^ #(P ∩ live H)) * Fac (range S) vol (Wn n w) H) -/ field_simp

lemma Pz_nonneg (hw : ∀ j, 0 ≤ w j) (hz : 0 ≤ z) : 0 ≤ Pz S w z P H :=
  mul_nonneg (by positivity) (Pot_nonneg (Wn_nonneg hw) one_pos (by simp))

lemma Pz_le (hw : ∀ j, 0 ≤ w j) (hz : 0 ≤ z) (h : z ≤ x * z') : Pz S w z P H ≤ x ^ #(P \ live H) * Pz S w z' P H := by
  rw [Pz, Pz, ← mul_assoc, ← mul_pow]; gcongr; /-> ⊢ 0 ≤ Pot S (Wn n w) 1 100 P H -/ exact Pot_nonneg (Wn_nonneg hw) one_pos (by simp)

lemma Pz_mono (hw : ∀ j, 0 ≤ w j) (hz : 0 ≤ z) (h : z ≤ z') : Pz S w z P H ≤ Pz S w z' P H := by
  simpa using Pz_le (x := 1) hw hz (by simpa)

lemma Pz_closed (h : P ⊆ live H) (z') : Pz S w z P H = Pz S w z' P H := by simp [Pz, sdiff_eq_empty_iff_subset.2 h]

def pure1 (j : ℕ) : ℝ := if j < 1 then 1 else 0
lemma pure1_nonneg (j) : 0 ≤ pure1 j := by unfold pure1; /-> ⊢ 0 ≤ if j < 1 then 1 else 0 -/ positivity
lemma pure_pos (h : pure1 ≤ w) : 0 < t → ∀ j, 0 < sol w t j := sol_pos (le_trans (a := 0) pure1_nonneg h) (one_pos.trans_le (h 0))

/-- The weight of a dead port falls fast enough, as long as there are at most `Y n` of them. -/
structure Slope (ini : Prop) (w : ℕ → ℝ) (ξ z κ Y : ℝ) : Prop where
  w1 : pure1 ≤ w
  ξ0 : eps < ξ
  ξ1 : ξ ≤ 100
  κ0 : 0 ≤ κ
  z1 : 1 ≤ (z - κ * ξ) * 100
  ex : ∃ Q ≤ 1000, (∀ S, Ps S w ((1 + eps) * z) ≤ Q) ∧ (¬ini → ∃ y, Y ≤ y ∧ 0 ≤ y ∧ kap Q (y / (z - κ * ξ)) ≤ κ)

structure Big (S n : ℕ) : Prop where
  S0 : 255 ≤ S
  flux : 1000 ^ 3 / (1 + eps) ^ S ≤ eps / 100
  pos : 0 < n
  lin : 100000 * (S + 2) ≤ n * eps
  const : log (∏ j ∈ range S, sol (fun j => 1000 * 100 ^ (j + 1)) 100 j) - log (∏ j ∈ range S, sol pure1 eps j) +
    32 * (S + 2) ^ 2 * 100 ^ 4 ≤ n * eps
  fact : ∀ k : ℕ, k ≤ 4 * n → log k ! ≤ n * (xl (k / n) + eps) + k * log n
  log : ∀ k : ℕ, k ≤ 4 * n + 1 → log k + 1 ≤ n * (eps / S)
  poly : (4 * n + 1 : ℝ) ^ 2 ≤ exp (n * eps)

lemma exists_big : ∀ᶠ S in atTop, ∀ᶠ n in atTop, Big S n := by
  have e := eps_pos
  --> e : 0 < eps
  filter_upwards [eventually_ge_atTop 255, (tendsto_pow_atTop_atTop_of_one_lt (lt_add_of_pos_right 1 e)).eventually_ge_atTop
    (1000 ^ 3 / (eps / 100))] with S a b
  --> S : ℕ;  a : 255 ≤ S;  b : 1000 ^ 3 / (eps / 100) ≤ (1 + eps) ^ S  ⊢ ∀ᶠ (n : ℕ) in atTop, Big S n
  filter_upwards [eventually_gt_atTop 0, ev_le_mul (100000 * (S + 2)) e, ev_le_mul (log (∏ j ∈ range S, sol (fun j => 1000 * 100 ^ (j + 1)) 100 j) -
    log (∏ j ∈ range S, sol pure1 eps j) + 32 * (S + 2) ^ 2 * 100 ^ 4) e, ev_fact e, ev_log (ε := eps / S) (by positivity), ev_poly 2 e]
    with n using .mk a ((div_le_comm₀ (by positivity) (by positivity)).1 b)

noncomputable def clk (ξ z κ t : ℝ) : ℝ := (ξ - t) * (z - κ * (ξ + t) / 2)

def Under (S : ℕ) (w : ℕ → ℝ) (ξ z κ B : ℝ) (r : ℕ) (P : PS n) (H : Finset (PS n)) (x : ℝ) : Prop := ∀ t ∈ Set.Icc eps ξ,
  x * (n * clk ξ z κ t) ^ r / r ! ≤ exp B * (∏ j ∈ range S, sol w ξ j) * exp ((32 * (S + 2) ^ 2 * 100 ^ 3 + n * (eps / 100) / 6) * (ξ - t)) *
    (Pot S (Wn n (sol w t)) (z - κ * t) 100 P H / ∏ j ∈ range S, sol w t j)

namespace Slope
variable (s : Slope ini w ξ z κ Y)
include s

lemma w0 (j) : 0 ≤ w j := (pure1_nonneg j).trans (s.w1 j)
lemma pos (h : eps ≤ t) (j) : 0 < sol w t j := pure_pos s.w1 (eps_pos.trans_le h) j
lemma prod (h : eps ≤ t) (S) : 0 < ∏ j ∈ range S, sol w t j := prod_pos fun j _ => s.pos h j
lemma zt (h : t ≤ ξ) : 1 ≤ (z - κ * t) * 100 := by have := s.κ0; /-> this : 0 ≤ κ -/ grw [h, s.z1]
lemma zp (h : t ≤ ξ) : 0 < z - κ * t := by linarith [s.zt h]
lemma ξp : 0 < ξ := eps_pos.trans s.ξ0
lemma z0 : 1 ≤ z * 100 := by simpa using s.zt s.ξp.le
lemma zpos : 0 < z := by linarith [s.z0]

lemma clk0 : 0 < clk ξ z κ eps := mul_pos (sub_pos.2 s.ξ0) (mul_div_assoc κ _ _ ▸ s.zp (by linarith [s.ξ0]))

lemma term (j) : w j * z ^ (j + 1) ≤ 1000 := by
  obtain ⟨Q, a, b, -⟩ := s.ex
  --> Q : ℝ;  a : Q ≤ 1000;  b : ∀ (S : ℕ), Ps S w ((1 + eps) * z) ≤ Q
  have z0 := s.zpos.le
  --> z0 : 0 ≤ z
  grw [← a, ← b (j + 1), ← Ps_mono s.w0 z0 (by grw [← eps_pos]; simp), Ps, sum_range_succ, ← Ps, ← Ps_nonneg s.w0 z0, zero_add]

lemma z_le : z ≤ 1000 := by have := s.zpos; grw [← s.term 0, ← s.w1 0]; /-> this : 0 < z  ⊢ z ≤ pure1 0 * z ^ (0 + 1) -/ simp [pure1]

lemma calm (b : Big S n) (x : ¬ini) (i : t ∈ Set.Icc eps ξ) : ∃ y, Y ≤ y ∧ Calm S (sol w t) (z - κ * t) y κ (eps / 100) := by
  obtain ⟨Q, q, h1, h⟩ := s.ex
  --> Q : ℝ;  q : Q ≤ 1000;  h1 : ∀ (S : ℕ), Ps S w ((1 + eps) * z) ≤ Q
  --> h : ¬ini → ∃ y, Y ≤ y ∧ 0 ≤ y ∧ kap Q (y / (z - κ * ξ)) ≤ κ
  obtain ⟨y, l, y0, h3⟩ := h x
  --> y : ℝ;  l : Y ≤ y;  y0 : 0 ≤ y;  h3 : kap Q (y / (z - κ * ξ)) ≤ κ
  have e := eps_pos
  --> e : 0 < eps
  have t0 := e.le.trans i.1
  --> t0 : 0 ≤ t
  have k := sol_nonneg s.w0 t0
  --> k : ∀ (j : ℕ), 0 ≤ sol w t j
  have z1 := s.zp le_rfl
  --> z1 : 0 < z - κ * ξ
  have z3 := (s.zp i.2).le
  --> z3 : 0 ≤ z - κ * t
  have Q0 : 0 ≤ Q := h1 0
  have κ0 := s.κ0
  --> κ0 : 0 ≤ κ
  have κ1 : kap Q 0 ≤ κ := le_trans (by gcongr; positivity) h3
  have r1 : 1 ≤ 1 + eps := by linarith
  have p1 := Ps_sol (z := (1 + eps) * (z - κ * t)) s.w0 h1 S t0 (by positivity) (by unfold kap at κ1; /-> κ1 : Q * (Q + 0) / 2 + 0 * 0 / 6 ≤ κ  ⊢ (1 + eps) * (z - κ * t) ≤ (1 + eps) * z - t * Q ^ 2 / 2 -/ linear_combination t * κ1 + t * eps * κ0)
  --> p1 : Ps S (sol w t) ((1 + eps) * (z - κ * t)) ≤ Q
  have p2 := (Ps_mono k z3 (le_mul_of_one_le_left z3 r1) S).trans p1
  --> p2 : Ps S (sol w t) (z - κ * t) ≤ Q
  have := Ps_nonneg k z3 S
  --> this : 0 ≤ Ps S (sol w t) (z - κ * t)
  have := Ps_nonneg (z := (1 + eps) * (z - κ * t)) k (by positivity) S
  --> this : 0 ≤ Ps S (sol w t) ((1 + eps) * (z - κ * t))
  exact ⟨y, l, le_trans (by gcongr; exact i.2) h3, by grw [flux_le k z3 r1, p1, q, b.flux]⟩

lemma under_nil (hn : 0 < n) : Under S w ξ z κ B r P H 0 := fun t i => by
  --> ⊢ 0 * (↑n * clk ξ z κ t) ^ r / ↑r ! ≤ (rexp B * ∏ j ∈ range S, sol w ξ j) * rexp ((32 * (↑S + 2) ^ 2 * 100 ^ 3 + ↑n * (eps / 100) / 6) * (ξ - t)) * (Pot S (Wn n (sol w t)) (z - κ * t) 100 P H / ∏ j ∈ range S, sol w t j)
  have := s.prod s.ξ0.le S
  --> this : 0 < ∏ j ∈ range S, sol w ξ j
  rw [zero_mul, zero_div]; /-> ⊢ 0 ≤ (rexp B * ∏ j ∈ range S, sol w ξ j) * rexp ((32 * (↑S + 2) ^ 2 * 100 ^ 3 + ↑n * (eps / 100) / 6) * (ξ - t)) * (Pot S (Wn n (sol w t)) (z - κ * t) 100 P H / ∏ j ∈ range S, sol w t j) -/ exact mul_nonneg (by positivity) (Pot_deriv hn (s.pos i.1) (s.zp i.2)).1.le

lemma under_zero (h : x ≤ exp B * Pz S (sol w ξ) (z - κ * ξ) P H) (hn : 0 < n) : Under S w ξ z κ B 0 P H x := fun t ⟨a, b⟩ => by
  --> ⊢ x * (↑n * clk ξ z κ t) ^ 0 / ↑0! ≤ (rexp B * ∏ j ∈ range S, sol w ξ j) * rexp ((32 * (↑S + 2) ^ 2 * 100 ^ 3 + ↑n * (eps / 100) / 6) * (ξ - t)) * (Pot S (Wn n (sol w t)) (z - κ * t) 100 P H / ∏ j ∈ range S, sol w t j)
  have := s.prod s.ξ0.le S
  --> this : 0 < ∏ j ∈ range S, sol w ξ j
  have D {x} (i : x ∈ Set.Icc t ξ) := Pot_deriv (S := S) (P := P) (H := H) hn (s.pos (a.trans i.1)) (s.zp i.2)
  --> D : ∀ {x : ℝ}, x ∈ Set.Icc t ξ → LD (fun t => Pot S (Wn n (sol w t)) (z - κ * t) 100 P H / ∏ j ∈ range S, sol w t j) (-(↑(#(P \ live H)) * κ / (z - κ * x) + rate S (sol w x) H)) x
  have := (D ⟨b, le_rfl⟩).1; have := eps_pos; have := sub_nonneg.2 b
  --> this✝¹ : 0 < (fun t => Pot S (Wn n (sol w t)) (z - κ * t) 100 P H / ∏ j ∈ range S, sol w t j) ξ
  --> this✝ : 0 < eps;  this : 0 ≤ ξ - t
  grw [← le_of_deriv b (fun x i => (D i).2) fun x i => ?_, ← one_le_exp (x := _ * _) (by positivity), Pot_eq (s.zp le_rfl)]
  --> ⊢ x * (↑n * clk ξ z κ t) ^ 0 / ↑0! ≤ (rexp B * ∏ j ∈ range S, sol w ξ j) * 1 * (Pz S (sol w ξ) (z - κ * ξ) P H / ∏ j ∈ range S, sol w ξ j)
  · simpa [field] using h
  --> h : x✝¹ ≤ rexp B * Pz S (sol w ξ) (z - κ * ξ) P H;  i : x ∈ Set.Icc t ξ
  --> ⊢ (fun t => … / ∏ j ∈ range S, sol w t j) x * -(↑(#(P \ live H)) * κ / (z - κ * x) + rate S (sol w x) H) ≤ 0
  have := s.zp i.2; have := s.κ0
  --> this✝ : 0 < z - κ * x;  this : 0 ≤ κ
  have k := s.pos (a.trans i.1)
  --> k : ∀ (j : ℕ), 0 < sol w x j
  exact mul_nonpos_of_nonneg_of_nonpos (D i).1.le (neg_nonpos.2 (add_nonneg (by positivity) (sum_nonneg fun j _ => by
    --> h : x✝² ≤ rexp B * Pz S (sol w ξ) (z - κ * ξ) P H;  j : ℕ;  x✝ : j ∈ range S
    --> ⊢ 0 ≤ (↑(cnt vol H j) + 1) * ((↑j + 2) / 6 * cub (sol w x) j / sol w x j)
    have := k j; have := cub_nonneg (j := j) fun j _ => (k j).le; /-> this✝ : 0 < sol w x j;  this : 0 ≤ cub (sol w x) j -/ positivity)))

lemma under_out (b : Big S n) (h : Under S w ξ z κ B r P H x) (hr : r ≤ 4 * n) (hH : ∀ h ∈ H, 0 < w (vol h)) :
    x ≤ exp (B + n * (xl (r / n) - r / n * log (clk ξ z κ eps) + 3 * eps)) * Pz S w z P H := by
  have e0 := eps_pos; have hn := b.pos; have κ0 := s.κ0
  --> e0 : 0 < eps;  hn : 0 < n;  κ0 : 0 ≤ κ
  have T0 := s.clk0
  --> T0 : 0 < clk ξ z κ eps
  have p1 := prod_pos (s := range S) fun j _ => pure_pos le_rfl e0 j
  --> p1 : 0 < ∏ i ∈ range S, sol pure1 eps i
  have p2 := prod_le_prod (s := range S) (fun j _ => (pure_pos le_rfl e0 j).le) fun j _ => sol_le pure1_nonneg s.w1 e0.le j
  --> p2 : ∏ i ∈ range S, sol pure1 eps i ≤ ∏ i ∈ range S, sol w eps i
  have p3 := s.prod s.ξ0.le S
  --> p3 : 0 < ∏ j ∈ range S, sol w ξ j
  have p4 := prod_le_prod (s := range S) (fun j _ => (s.pos s.ξ0.le j).le) fun j _ => (sol_mono s.w0 s.ξp.le s.ξ1 j).trans
    (sol_le (q := fun j => 1000 * 100 ^ (j + 1)) s.w0 (fun j => by
      --> x✝ : j✝ ∈ range S;  j : ℕ  ⊢ w j ≤ (fun j => 1000 * 100 ^ (j + 1)) j
      have := s.w0 j; beta_reduce; grw [← s.term j, mul_assoc, ← mul_pow, ← s.z0]; simp) (by simp) j)
  --> p4 : ∏ i ∈ range S, sol w ξ i ≤ ∏ i ∈ range S, sol (fun j => 1000 * 100 ^ (j + 1)) 100 i
  have p5 := p3.trans_le p4
  --> p5 : 0 < ∏ i ∈ range S, sol (fun j => 1000 * 100 ^ (j + 1)) 100 i
  have p6 := s.prod le_rfl S
  --> p6 : 0 < ∏ j ∈ range S, sol w eps j
  have m : Pot S (Wn n (sol w eps)) (z - κ * eps) 100 P H ≤ Pz S w z P H := by
    have k := sol_nonneg s.w0 e0.le
    --> k : ∀ (j : ℕ), 0 ≤ sol w eps j
    have := s.zpos; have : 0 < Base 1 100 P H := Base_pos one_pos (by simp)
    grw [Pot_eq (s.zp s.ξ0.le), Pz_mono k (s.zp s.ξ0.le).le (sub_le_self _ (by positivity))]
    --> ⊢ Pz S (sol w eps) z P H ≤ Pz S w z P H
    unfold Pz Pot; gcongr _ * (_ * ?_)
    --> ⊢ Fac (range S) vol (Wn n (sol w eps)) H ≤ Fac (range S) vol (Wn n w) H
    refine prod_le_prod (fun j _ => by have := Wn_nonneg (n := n) k j; positivity) fun j _ => ?_
    --> j : ℕ;  x✝ : j ∈ range S
    --> ⊢ ↑(cnt vol H j)! / Wn n (sol w eps) j ^ cnt vol H j ≤ ↑(cnt vol H j)! / Wn n w j ^ cnt vol H j
    rcases (cnt vol H j).eq_zero_or_pos with e | e
    --> e : cnt vol H j = 0
    · simp [e]
    --> e : cnt vol H j > 0
    obtain ⟨h, i, rfl⟩ := filter_nonempty_iff.1 (card_pos.1 e)
    --> h : Finset (Port n);  i : h ∈ H;  x✝ : vol h ∈ range S;  e : cnt vol H (vol h) > 0
    --> ⊢ ↑(cnt vol H (vol h))! / Wn n (sol w eps) (vol h) ^ cnt vol H (vol h) ≤ ↑(cnt vol H (vol h))! / Wn n w (vol h) ^ cnt vol H (vol h)
    have := hH h i
    --> this : 0 < w (vol h)
    unfold Wn; gcongr; /-> ⊢ w (vol h) ≤ sol w eps (vol h) -/ simpa using sol_mono s.w0 le_rfl e0.le _
  have P0 : 0 ≤ Pz S w z P H := Pz_nonneg s.w0 s.zpos.le
  replace h := h _ ⟨le_rfl, s.ξ0.le⟩
  --> h : x * (↑n * clk ξ z κ eps) ^ r / ↑r ! ≤ (rexp B * ∏ j ∈ range S, sol w ξ j) * rexp ((32 * (↑S + 2) ^ 2 * 100 ^ 3 + ↑n * (eps / 100) / 6) * (ξ - eps)) * (Pot S (Wn n (sol w eps)) (z - κ * eps) 100 P H / ∏ j ∈ range S, sol w eps j)
  grw [m, ← p2, p4, (by linarith [s.ξ1] : ξ - eps ≤ 100), mul_div_assoc, ← le_div_iff₀ (by positivity), ← mul_comm_div (_ * _), mul_div_right_comm] at h
  --> h : x ≤ ((rexp B * ∏ i ∈ range S, sol (fun j => 1000 * 100 ^ (j + 1)) 100 i) * rexp (… * 100) / ∏ i ∈ range S, sol pure1 eps i) / ((↑n * clk ξ z κ eps) ^ r / ↑r !) * Pz S w z P H
  refine h.trans (mul_le_mul_of_nonneg_right (le_exp_of_log_le ?_) P0)
  --> ⊢ log (((rexp B * ∏ i ∈ range S, sol (fun j => 1000 * 100 ^ (j + 1)) 100 i) * rexp ((32 * (↑S + 2) ^ 2 * 100 ^ 3 + ↑n * (eps / 100) / 6) * 100) / ∏ i ∈ range S, sol pure1 eps i) / ((↑n * clk ξ z κ eps) ^ r / ↑r !)) ≤ B + …
  simp (disch := positivity) only [log_div, log_mul, log_pow, log_exp]
  --> ⊢ B + log (∏ i ∈ range S, …) + … * 100 - log (∏ i ∈ range S, sol pure1 eps i) - (↑r * (log ↑n + log (clk ξ z κ eps)) - log ↑r !) ≤ …
  have e2 : n * (r / n * log (clk ξ z κ eps)) = r * log (clk ξ z κ eps) := by field_simp
  linarith [b.fact r hr, b.const, mul_nonneg n.cast_nonneg e0.le]

lemma under_conv {ρ σ : ℝ} (h : Under S w ξ z' κ' B' r P H x) (x0 : 0 ≤ x) (ρ0 : 0 ≤ ρ)
    (l : ∀ t ∈ Set.Icc 0 ξ, z - κ * t ≤ ρ * (z' - κ' * t)) (σ0 : 0 ≤ σ) (u : ∀ t ∈ Set.Icc 0 ξ, z' - κ' * t ≤ σ * (z - κ * t))
    (e : ρ ^ r * σ ^ #(P \ live H) * exp B' ≤ exp B) : Under S w ξ z κ B r P H x := fun t ⟨i, j⟩ => by
  --> ⊢ x * (↑n * clk ξ z κ t) ^ r / ↑r ! ≤ (rexp B * ∏ j ∈ range S, sol w ξ j) * rexp ((32 * (↑S + 2) ^ 2 * 100 ^ 3 + ↑n * (eps / 100) / 6) * (ξ - t)) * (Pot S (Wn n (sol w t)) (z - κ * t) 100 P H / ∏ j ∈ range S, sol w t j)
  have t0 := eps_pos.le.trans i
  --> t0 : 0 ≤ t
  have z1 := pos_of_mul_pos_right ((s.zp j).trans_le (l t ⟨t0, j⟩)) ρ0
  --> z1 : 0 < z' - κ' * t
  have c0 : 0 ≤ clk ξ z κ t := mul_nonneg (sub_nonneg.2 j) (mul_div_assoc κ _ _ ▸ (s.zp (by linarith)).le)
  have c1 : clk ξ z κ t ≤ ρ * clk ξ z' κ' t := by
    unfold clk; /-> ⊢ (ξ - t) * (z - κ * (ξ + t) / 2) ≤ ρ * ((ξ - t) * (z' - κ' * (ξ + t) / 2)) -/ linarith [mul_le_mul_of_nonneg_left (l ((ξ + t) / 2) ⟨by linarith, by linarith⟩) (sub_nonneg.2 j)]
  have := s.prod i S; have := s.prod s.ξ0.le S
  --> this✝ : 0 < ∏ j ∈ range S, sol w t j;  this : 0 < ∏ j ∈ range S, sol w ξ j
  have k := sol_nonneg s.w0 t0
  --> k : ∀ (j : ℕ), 0 ≤ sol w t j
  have : 0 ≤ Pz S _ _ P H := Pz_nonneg k (s.zp j).le
  --> this : 0 ≤ Pz S (sol w t) (z - κ * t) P H
  replace h := h t ⟨i, j⟩
  --> h : x * (↑n * clk ξ z' κ' t) ^ r / ↑r ! ≤ (rexp B' * ∏ j ∈ range S, sol w ξ j) * rexp ((32 * (↑S + 2) ^ 2 * 100 ^ 3 + ↑n * (eps / 100) / 6) * (ξ - t)) * (Pot S (Wn n (sol w t)) (z' - κ' * t) 100 P H / ∏ j ∈ range S, sol w t j)
  grw [Pot_eq z1, Pz_le k z1.le (u t ⟨t0, j⟩)] at h
  --> h : x * (↑n * clk ξ z' κ' t) ^ r / ↑r ! ≤ … * (σ ^ #(P \ live H) * Pz S (sol w t) (z - κ * t) P H / ∏ j ∈ range S, sol w t j)
  grw [Pot_eq (s.zp j), c1, ← e]
  --> ⊢ x * (↑n * (ρ * clk ξ z' κ' t)) ^ r / ↑r ! ≤ (ρ ^ r * σ ^ #(P \ live H) * rexp B' * ∏ j ∈ range S, sol w ξ j) * … * (Pz S (sol w t) (z - κ * t) P H / ∏ j ∈ range S, sol w t j)
  linear_combination ρ ^ r * h

end Slope

lemma Slope.under_step (s : Slope q.ini w ξ z κ Y) (b : Big q.S n) (wf : WF q.S P H) (hM : q.ini → M = ∅)
    (hY : ¬q.ini → #(P \ live (um M H)) ≤ n * Y) {F : Fn n} (h : ∀ p ∈ P, p ∉ live H → ∀ T ∈ moves q m P H p,
      Under q.S w ξ z κ B r (P \ insert p T) (um M (nxt q.S H T)) (F (P \ insert p T) (nxt q.S H T))) :
    Under q.S w ξ z κ B (r + 1) P (um M H) (St q m F P H) := by
  have hn := b.pos
  --> hn : 0 < n
  unfold St; split_ifs with c; swap; /-> c : ¬∃ p ∈ P, p ∉ live H  ⊢ Under q.S w ξ z κ B (r + 1) P (um M H) 0 -/ exact s.under_nil hn
  --> c : ∃ p ∈ P, p ∉ live H
  --> ⊢ Under q.S w ξ z κ B (r + 1) P (um M H) ((∑ T ∈ moves q m P H c.choose, F (P \ insert c.choose T) (nxt q.S H T)) / ↑n ^ 3)
  obtain ⟨hP, hp⟩ := c.choose_spec
  --> hP : c.choose ∈ P;  hp : c.choose ∉ live H
  generalize c.choose = p at *
  --> p : Port n;  hP : p ∈ P;  hp : p ∉ live H
  --> ⊢ Under q.S w ξ z κ B (r + 1) P (um M H) ((∑ T ∈ moves q m P H p, F (P \ insert p T) (nxt q.S H T)) / ↑n ^ 3)
  intro t ⟨t0, t1⟩
  --> t : ℝ;  t0 : eps ≤ t;  t1 : t ≤ ξ
  --> ⊢ … / ↑n ^ 3 * (↑n * clk ξ z κ t) ^ (r + 1) / ↑(r + 1)! ≤ (rexp B * ∏ j ∈ range q.S, sol w ξ j) * rexp ((32 * (↑q.S + 2) ^ 2 * 100 ^ 3 + ↑n * (eps / 100) / 6) * (ξ - t)) * (Pot q.S (Wn n (sol w t)) (z - κ * t) 100 P (um M H) / ∏ j ∈ range q.S, sol w t j)
  have D {x} (i : x ∈ Set.Icc t ξ) := Pot_deriv (S := q.S) (P := P) (H := um M H) hn (s.pos (t0.trans i.1)) (s.zp i.2)
  --> D : ∀ {x : ℝ}, x ∈ Set.Icc t ξ → LD (fun t => Pot q.S (Wn n (sol w t)) (z - κ * t) 100 P (um M H) / ∏ j ∈ range q.S, sol w t j) (-(↑(#(P \ live (um M H))) * κ / (z - κ * x) + rate q.S (sol w x) (um M H))) x
  have C0 := s.prod s.ξ0.le q.S
  --> C0 : 0 < ∏ j ∈ range q.S, sol w ξ j
  generalize hE : (32 * (q.S + 2) ^ 2 * 100 ^ 3 + n * (eps / 100) / 6 : ℝ) = E
  --> E : ℝ;  hE : 32 * (↑q.S + 2) ^ 2 * 100 ^ 3 + ↑n * (eps / 100) / 6 = E
  --> ⊢ … ≤ … * rexp (E * (ξ - t)) * …
  have this (y : ℝ) := le_of_deriv t1 (fun x i => (((((hasDerivAt_id' x).const_sub ξ).const_mul E).exp.const_mul
    (exp B * ∏ j ∈ range q.S, sol w ξ j)).fun_mul (D i).2).fun_sub
    (((((((hasDerivAt_id' x).const_sub ξ).fun_mul (((((hasDerivAt_id' x).const_add ξ).const_mul κ).div_const 2).const_sub z)).const_mul
      (n : ℝ)).fun_pow (r + 1)).const_mul y).div_const ((r + 1)! : ℝ)))
  refine le_of_sub_nonneg (le_trans ?_ (this _ fun x i => ?_))
  --> ⊢ 0 ≤ … * rexp (E * (ξ - ξ)) * (Pot q.S (Wn n (sol w ξ)) (z - κ * ξ) 100 P (um M H) / ∏ j ∈ range q.S, sol w ξ j) - (∑ T ∈ moves q m P H p, F (P \ insert p T) (nxt q.S H T)) / ↑n ^ 3 * (↑n * ((ξ - ξ) * (z - κ * (ξ + ξ) / 2))) ^ (r + 1) / ↑(r + 1)!
  · simpa using (mul_pos (mul_pos (exp_pos B) C0) (D ⟨t1, le_rfl⟩).1).le
  --> x : ℝ;  i : x ∈ Set.Icc t ξ  ⊢ (long)
  replace i : x ∈ Set.Icc eps ξ := i.imp_left t0.trans
  have zx := s.zp i.2
  --> zx : 0 < z - κ * x  ⊢ (long)
  have := s.prod i.1 q.S
  --> this : 0 < ∏ j ∈ range q.S, sol w x j  ⊢ (long)
  have u := sum_le_sum fun T m => h p hP hp T m x i
  --> u : ∑ i ∈ moves q m P H p, F (P \ insert p i) (nxt q.S H i) * (↑n * clk ξ z κ x) ^ r / ↑r ! ≤ ∑ i ∈ moves q m P H p, (rexp B * ∏ j ∈ range q.S, sol w ξ j) * rexp ((32 * (↑q.S + 2) ^ 2 * 100 ^ 3 + ↑n * (eps / 100) / 6) * (ξ - x)) * (Pot q.S (Wn n (sol w x)) (z - κ * x) 100 (P \ insert p i) (um M (nxt q.S H i)) / ∏ j ∈ range q.S, sol w x j)
  --> ⊢ (long)
  choose! y y1 y2 using fun v => s.calm b v i
  --> y : ℝ;  y1 : ¬q.ini → Y ≤ y;  y2 : ¬q.ini → Calm q.S (sol w x) (z - κ * x) y κ (eps / 100)  ⊢ (long)
  grw [← mul_sum, ← sum_div, ← sum_div, ← sum_mul, flow_step hn wf hP hp (s.pos i.1) (s.zt i.2) s.κ0 (by linarith [eps_pos]) hM
    fun v => ⟨by grw [hY v, y1 v], y2 v⟩, clk, hE] at u
  --> u : (∑ i ∈ moves q m P H p, F (P \ insert p i) (nxt q.S H i)) * (↑n * ((ξ - x) * (z - κ * (ξ + x) / 2))) ^ r / ↑r ! ≤ … * rexp (E * (ξ - x)) * (Pot q.S (Wn n (sol w x)) (z - κ * x) 100 P (um M H) / (z - κ * x) * (↑n ^ 2 * (E + ↑(#(P \ live (um M H))) * κ / (z - κ * x) + rate q.S (sol w x) (um M H))) / ∏ j ∈ range q.S, sol w x j)
  --> ⊢ (long)
  rw [sub_nonpos, Nat.factorial_succ, Nat.add_sub_cancel]
  convert mul_le_mul_of_nonneg_right (neg_le_neg u) (by positivity : 0 ≤ (z - κ * x) / n ^ 2) using 1
  --> ⊢ instLE = partialOrder.toLE
  · rfl
  · beta_reduce; generalize z - κ * x = y at zx; field_simp; /-> y1 : ¬q.ini → Y ≤ y✝;  y2 : ¬q.ini → Calm q.S (sol w x) (z - κ * x) y✝ κ (eps / 100);  zx : 0 < y  ⊢ Pot q.S (Wn n (sol w x)) y 100 P (um M H) * (-(E * y) + -(↑(#(P \ live (um M H))) * κ + y * rate q.S (sol w x) (um M H))) = -(Pot q.S (Wn n (sol w x)) y 100 P (um M H) * (E * y + ↑(#(P \ live (um M H))) * κ + y * rate q.S (sol w x) (um M H))) -/ ring
  --> ⊢ … * (↑(r + 1) * (↑n * ((ξ - x) * (z - κ * (ξ + x) / 2))) ^ r * (↑n * (-1 * (z - κ * (ξ + x) / 2) + (ξ - x) * -(κ * 1 / 2)))) / ↑((r + 1) * r !) = -((∑ i ∈ moves q m P H p, F (P \ insert p i) (nxt q.S H i)) * (↑n * ((ξ - x) * (z - κ * (ξ + x) / 2))) ^ r / ↑r !) * ((z - κ * x) / ↑n ^ 2)
  · push_cast; field_simp; /-> ⊢ … * (↑n * (ξ - x) * (z * 2 - κ * (ξ + x)) / 2) ^ r * (-(z * 2 - κ * (ξ + x)) + -((ξ - x) * κ)) = -((∑ T ∈ moves q m P H p, F (P \ insert p T) (nxt q.S H T)) * 2 * (↑n * (ξ - x) * (z * 2 - κ * (ξ + x)) / 2) ^ r * (z - x * κ)) -/ ring

variable {f : ℕ → Port n} {G : ℕ → Fn n} {K : ℝ}

lemma Slope.under_Lz (s : Slope q.ini w ξ z κ Y) (b : Big q.S n) {R m0 m1 : ℕ} (hM : q.ini → m1 ≤ k)
    (h : ∀ r ≤ R, ∀ m, m0 ≤ m → m ≤ m1 → ∀ P H γ, Inv q m P H γ → #P = K + 4 * r → Lz q f k G r m P H ≠ 0 →
      ¬q.ini ∧ n * Y < #(P \ live (um (marks f k m) H)) ∨ r = 0 ∧ m = k ∨ (P ⊆ live H ∧ k < m) ∧ m = m0 →
      Under q.S w ξ z κ B r P (um (marks f k m) H) (Lz q f k G r m P H))
    {r : ℕ} {m P H γ} (hr : r ≤ R) (l : m0 ≤ m) (u : m ≤ m1) (i : Inv q m P H γ) (e : #P = K + 4 * r) :
    Under q.S w ξ z κ B r P (um (marks f k m) H) (Lz q f k G r m P H) := by
  by_contra c
  --> c : ¬Under q.S w ξ z κ B r P (um (marks f k m) H) (Lz q f k G r m P H)  ⊢ False
  have x := mt (h r hr m l u P H γ i e fun x => c (x ▸ s.under_nil b.pos)) c
  --> x : ¬(¬q.ini ∧ ↑n * Y < ↑(#(P \ live (um (marks f k m) H))) ∨ r = 0 ∧ m = k ∨ (P ⊆ live H ∧ k < m) ∧ m = m0)
  rw [not_or, not_or, not_and, not_lt] at x
  --> x : (¬q.ini → ↑(#(P \ live (um (marks f k m) H))) ≤ ↑n * Y) ∧ ¬(r = 0 ∧ m = k) ∧ ¬((P ⊆ live H ∧ k < m) ∧ m = m0)
  apply c; rw [Lz]; beta_reduce
  --> ⊢ Under q.S w ξ z κ B r P (um (marks f k m) H) (if P ⊆ live H ∧ k < m then Lz q f k G r (m - 1) P (um {f (m - 1)} H) else if r = 0 then if m = k then G k P H else 0 else St q m (Lz q f k G (r - 1) m) P H)
  split_ifs with a y v
  --> a : P ⊆ live H ∧ k < m
  --> ⊢ Under q.S w ξ z κ B r P (um (marks f k m) H) (Lz q f k G r (m - 1) P (um {f (m - 1)} H))
  · rw [← um_marks a.2]
    --> ⊢ Under q.S w ξ z κ B r P (um (marks f k (m - 1)) (um {f (m - 1)} H)) …
    exact s.under_Lz b hM h hr (Nat.le_sub_one_of_lt (l.lt_of_ne' fun y => x.2.2 ⟨a, y⟩)) (by omega)
      (i.fire (mt hM (by omega)) (by simp; omega)) e
  --> a : ¬(P ⊆ live H ∧ k < m);  y : r = 0;  v : m = k
  --> ⊢ Under q.S w ξ z κ B r P (um (marks f k m) H) (G k P H)
  · exact (x.2.1 ⟨y, v⟩).elim
  --> a : ¬(P ⊆ live H ∧ k < m);  y : r = 0;  v : ¬m = k  ⊢ Under q.S w ξ z κ B r P (um (marks f k m) H) 0
  · exact s.under_nil b.pos
  --> a : ¬(P ⊆ live H ∧ k < m);  y : ¬r = 0
  --> ⊢ Under q.S w ξ z κ B r P (um (marks f k m) H) (St q m (Lz q f k G (r - 1) m) P H)
  nth_rw 1 [← Nat.sub_one_add_one y]
  --> ⊢ Under q.S w ξ z κ B (r - 1 + 1) P (um (marks f k m) H) (St q m (Lz q f k G (r - 1) m) P H)
  refine s.under_step b i.wf (fun x => by simp [marks, u.trans (hM x)]) x.1 fun p a c T j => ?_
  --> p : Port n;  a : p ∈ P;  c : p ∉ live H;  T : Finset (Port n);  j : T ∈ moves q m P H p
  --> ⊢ Under q.S w ξ z κ B (r - 1) (P \ insert p T) (um (marks f k m) (nxt q.S H T)) (Lz q f k G (r - 1) m (P \ insert p T) (nxt q.S H T))
  obtain ⟨j, γ, i, v⟩ := mem_moves.1 j
  --> i✝ : Inv q m P H γ✝;  j : T ∈ powersetCard 3 (P.erase p);  v : γ.fib (γ.f p) = insert p T
  exact s.under_Lz b hM h (by omega) l u (i.step a c j v).1 (by
    --> ⊢ ↑(#(P \ insert p T)) = K + 4 * ↑(r - 1)
    have := card_move a j; rw [Nat.cast_pred (by omega)]; rify at this; /-> this : ↑(#(P \ insert p T)) + 4 = ↑(#P)  ⊢ ↑(#(P \ insert p T)) = K + 4 * (↑r - 1) -/ linarith)
termination_by r + m

lemma Slope.avalanche (s : Slope q.ini w ξ z κ Y) (b : Big q.S n) (hY : ¬q.ini → K + 4 * r + q.M - q.e ≤ 4 * (n * Y))
    (h : ∀ P H γ, Inv q k P H γ → #P = K → G k P H ≤ exp B * Pz q.S (sol w ξ) (z - κ * ξ) P H)
    {γ} (i : Inv q k P H γ) (e : #P = K + 4 * r) : Under q.S w ξ z κ B r P H (Lz q f k G r k P H) := by
  refine cast (by rw [marks_self, um_empty]) (s.under_Lz (f := f) (G := G) (B := B) b (fun _ => le_rfl) ?_ le_rfl le_rfl le_rfl i e)
  --> ⊢ ∀ r_1 ≤ r, ∀ (m : ℕ), k ≤ m → m ≤ k → ∀ (P : Finset (Port n)) (H : Finset (Finset (Port n))) (γ : Cfg n), Inv q m P H γ → ↑(#P) = K + 4 * ↑r_1 → Lz q f k G r_1 m P H ≠ 0 → ¬q.ini ∧ ↑n * Y < ↑(#(P \ live (um (marks f k m) H))) ∨ r_1 = 0 ∧ m = k ∨ (P ⊆ live H ∧ k < m) ∧ m = k → Under q.S w ξ z κ B r_1 P (um (marks f k m) H) (Lz q f k G r_1 m P H)
  clear i e
  rintro j l m - u P H γ i e - (x | ⟨rfl, rfl⟩ | x)
  --> j : ℕ;  l : j ≤ r;  m : ℕ;  u : m ≤ k;  i : Inv q m P H γ;  e : ↑(#P) = K + 4 * ↑j
  --> x : ¬q.ini ∧ ↑n * Y < ↑(#(P \ live (um (marks f k m) H)))
  --> ⊢ Under q.S w ξ z κ B j P (um (marks f k m) H) (Lz q f k G j m P H)
  · simp [marks, u] at x; rify at l; /-> x : ¬q.ini ∧ ↑n * Y < ↑(#(P \ live H));  l : ↑j ≤ ↑r -/ linarith [hY x.1, i.dead_le]
  --> m : ℕ;  i : Inv q m P H γ;  l : 0 ≤ r;  e : ↑(#P) = K + 4 * ↑0
  --> h : ∀ (P : Finset (Port n)) (H : Finset (Finset (Port n))) (γ : Cfg n), Inv q m P H γ → ↑(#P) = K → G m P H ≤ …
  --> u : m ≤ m  ⊢ Under q.S w ξ z κ B 0 P (um (marks f m m) H) (Lz q f m G 0 m P H)
  · exact s.under_zero (by rw [Lz]; simpa using h P H γ i (by simpa using e)) b.pos
  --> j : ℕ;  l : j ≤ r;  m : ℕ;  u : m ≤ k;  i : Inv q m P H γ;  e : ↑(#P) = K + 4 * ↑j
  --> x : (P ⊆ live H ∧ k < m) ∧ m = k  ⊢ Under q.S w ξ z κ B j P (um (marks f k m) H) (Lz q f k G j m P H)
  · omega

structure Plan (last : Prop) (w : ℕ → ℝ) (ξ z κ z' κ' r Y : ℝ) : Prop where
  main : Slope False w ξ z κ r
  low : ∃ ρ, 1 ≤ ρ ∧ Slope False w ξ (z / ρ) (κ / ρ) (min (4 * r + eps) Y)
  high : ¬last → Slope False w ξ z' κ' Y ∧ z ≤ z' ∧ z - κ * ξ ≤ z' - κ' * ξ

lemma line_le (a : z ≤ z') (b : z - κ * ξ ≤ z' - κ' * ξ) (i : t ∈ Set.Icc 0 ξ) : z - κ * t ≤ z' - κ' * t := by
  rcases le_total κ' κ with l | l
  --> l : κ' ≤ κ
  · linear_combination a + mul_le_mul_of_nonneg_left l i.1
  --> l : κ ≤ κ'
  · linear_combination b + mul_le_mul_of_nonneg_left l (sub_nonneg.2 i.2)

lemma Plan.under {last} (s : Plan last w ξ z κ z' κ' (r / n) Y) (b : Big q.S n) (hq : q.ini = False)
    (hY : K + 4 * r + q.M - q.e ≤ 4 * (n * Y)) (G0 : 0 ≤ G) (cl : last → ∀ P H, G k P H ≠ 0 → P ⊆ live H) (le : k ≤ m) (lt : ¬last → k < m)
    (h : ∀ P H γ, Inv q k P H γ → #P = K → G k P H ≤ exp B * Pz q.S (sol w ξ) (z' - κ' * ξ) P H)
    {γ} (i : Inv q m P H γ) (e : #P = K + 4 * r) : Under q.S w ξ z κ (n * eps + B) r P (um (marks f k m) H) (Lz q f k G r m P H) := by
  obtain ⟨s1, ⟨ρ, ρ1, s2⟩, s3⟩ := s
  --> s1 : Slope False w ξ z κ (↑r / ↑n)
  --> s3 : ¬last → Slope False w ξ z' κ' Y ∧ z ≤ z' ∧ z - κ * ξ ≤ z' - κ' * ξ;  ρ : ℝ;  ρ1 : 1 ≤ ρ
  --> s2 : Slope False w ξ (z / ρ) (κ / ρ) (min (4 * (↑r / ↑n) + eps) Y)
  rw [← hq] at s1 s2 s3
  --> s1 : Slope q.ini w ξ z κ (↑r / ↑n)
  --> s3 : ¬last → Slope q.ini w ξ z' κ' Y ∧ z ≤ z' ∧ z - κ * ξ ≤ z' - κ' * ξ
  --> s2 : Slope q.ini w ξ (z / ρ) (κ / ρ) (min (4 * (↑r / ↑n) + eps) Y)
  have hn := b.pos; have e0 := eps_pos
  --> hn : 0 < n;  e0 : 0 < eps
  have ρ0 : 0 < ρ := by linarith
  obtain ⟨m0, l, c⟩ : ∃ m0 ≤ m, last ∧ m0 = k ∨ ¬last ∧ m0 = k + 1 := by by_cases c : last <;> simp [c, le, lt]
  have base {j : ℕ} {y ν Y m P H γ} (s : Slope q.ini w ξ y ν Y) (lo : ∀ t ≤ ξ, y - ν * t ≤ z - κ * t) (hj : j ≤ r) (l : m0 ≤ m) (i : Inv q m P H γ) (e : #P = K + 4 * j) :
      j = 0 ∧ m = k ∨ (P ⊆ live H ∧ k < m) ∧ m = m0 → Under q.S w ξ y ν (n * eps + B) j P (um (marks f k m) H) (Lz q f k G j m P H) := by
    obtain ⟨c, x⟩ | ⟨c, rfl⟩ := c <;> rintro (⟨rfl, rfl⟩ | ⟨a, rfl⟩) <;> try omega
    --> c : last;  hj : 0 ≤ r;  e : ↑(#P) = K + 4 * ↑0
    --> cl : last → ∀ (P : Finset (Port n)) (H : Finset (Finset (Port n))), G m P H ≠ 0 → P ⊆ live H
    --> le : m ≤ m✝;  lt : ¬last → m < m✝
    --> h : ∀ (P : Finset (Port n)) (H : Finset (Finset (Port n))) (γ : Cfg n), Inv q m P H γ → ↑(#P) = K → G m P H ≤ …
    --> x : m0 = m  ⊢ Under q.S w ξ y ν (↑n * eps + B) 0 P (um (marks f m m) H) (Lz q f m G 0 m P H)
    · have : 0 ≤ Pz q.S _ _ P H := Pz_nonneg (sol_nonneg s.w0 s.ξp.le) (s.zp le_rfl).le
      --> this : 0 ≤ Pz q.S (sol w ξ) (y - ν * ξ) P H
      refine s.under_zero ?_ hn
      --> ⊢ Lz q f m G 0 m P H ≤ rexp (↑n * eps + B) * Pz q.S (sol w ξ) (y - ν * ξ) P (um (marks f m m) H)
      rw [Lz]; simp
      --> ⊢ G m P H ≤ rexp (↑n * eps + B) * Pz q.S (sol w ξ) (y - ν * ξ) P H
      rcases eq_or_ne (G m P H) 0 with x | x
      --> x : G m P H = 0
      · rw [x]; /-> ⊢ 0 ≤ rexp (↑n * eps + B) * Pz q.S (sol w ξ) (y - ν * ξ) P H -/ positivity
      --> x : G m P H ≠ 0
      · grw [h P H γ i (by simpa using e), Pz_closed (cl c P H x) (y - ν * ξ), ← e0]; /-> ⊢ rexp B * Pz q.S (sol w ξ) (y - ν * ξ) P H ≤ rexp (↑n * 0 + B) * Pz q.S (sol w ξ) (y - ν * ξ) P H -/ simp
    --> le : k ≤ m;  lt : ¬last → k < m;  i✝ : Inv q m P✝ H✝ γ✝;  c : ¬last;  l✝ : k + 1 ≤ m
    --> i : Inv q (k + 1) P H γ;  l : k + 1 ≤ k + 1;  a : P ⊆ live H ∧ k < k + 1
    --> ⊢ Under q.S w ξ y ν (↑n * eps + B) j P (um (marks f k (k + 1)) H) (Lz q f k G j (k + 1) P H)
    obtain ⟨s3, l1, l2⟩ := s3 c
    --> s3 : Slope q.ini w ξ z' κ' Y✝;  l1 : z ≤ z';  l2 : z - κ * ξ ≤ z' - κ' * ξ
    rw [Lz, ← um_marks a.2]; simp [a.1]
    --> ⊢ Under q.S w ξ y ν (↑n * eps + B) j P (um {f k} H) (Lz q f k G j k P (um {f k} H))
    refine s.under_conv (σ := 100000) (s3.avalanche b (fun _ => by grw [hj, hY]) h (i.fire hq.mp (by simp)) e) (lin_Lz.pos G0) zero_le_one
      (fun t x => by simpa using (lo t x.2).trans (line_le l1 l2 x)) (by simp)
      (fun t ⟨x, y⟩ => by linarith [s.zt y, s3.z_le, mul_nonneg s3.κ0 x]) ?_
    --> ⊢ 1 ^ j * 100000 ^ #(P \ live (um {f k} H)) * rexp B ≤ rexp (↑n * eps + B)
    grw [one_pow, one_mul, i.wf.dead_one a.1, exp_add, ← b.lin, mul_comm 100000, ← Nat.cast_two (R := ℝ), ← Nat.cast_add, exp_nat_mul,
      ← add_one_le_exp 100000]
    --> ⊢ 100000 ^ (q.S + 2) * rexp B ≤ (100000 + 1) ^ (q.S + 2) * rexp B
    gcongr; /-> ⊢ 100000 ≤ 100000 + 1 -/ all_goals simp
  have lo (t) (h : t ≤ ξ) : z / ρ - κ / ρ * t ≤ z - κ * t := (div_le_self (s1.zp h).le ρ1).trans_eq' (by ring)
  refine s1.under_Lz b (hq ▸ False.elim) (fun j hj m l _ P H γ i e _ x => x.elim (fun x => ?_) (base s1 (by simp) hj l i e)) le_rfl l le_rfl i e
  --> le : k ≤ m✝;  lt : ¬last → k < m✝;  i✝ : Inv q m✝ P✝ H✝ γ✝;  e✝ : ↑(#P✝) = K + 4 * ↑r;  l✝ : m0 ≤ m✝
  --> j : ℕ;  hj : j ≤ r;  x✝² : m ≤ m✝;  e : ↑(#P) = K + 4 * ↑j;  x✝¹ : Lz q f k G j m P H ≠ 0
  --> x✝ : ¬q.ini ∧ ↑n * (↑r / ↑n) < ↑(#(P \ live (um (marks f k m) H))) ∨ j = 0 ∧ m = k ∨ (P ⊆ live H ∧ k < m) ∧ m = m0
  --> x : ¬q.ini ∧ ↑n * (↑r / ↑n) < ↑(#(P \ live (um (marks f k m) H)))
  --> ⊢ Under q.S w ξ z κ (↑n * eps + B) j P (um (marks f k m) H) (Lz q f k G j m P H)
  refine s1.under_conv (s2.under_Lz b (hq ▸ False.elim) (fun j hj m l _ P H γ i e ne x => base s2 lo hj l i e (x.resolve_left fun x => ?_))
    hj l le_rfl i e) (lin_Lz.pos G0) ρ0.le (fun _ _ => by field_simp; rfl) (inv_pos.2 ρ0).le (fun _ _ => by field_simp; rfl) ?_
  --> le : k ≤ m✝¹;  lt : ¬last → k < m✝¹;  i✝¹ : Inv q m✝¹ P✝¹ H✝¹ γ✝¹;  e✝¹ : ↑(#P✝¹) = K + 4 * ↑r
  --> l✝¹ : m0 ≤ m✝¹;  hj✝ : j✝ ≤ r;  x✝⁵ : m✝ ≤ m✝¹;  e✝ : ↑(#P✝) = K + 4 * ↑j✝
  --> x✝⁴ : Lz q f k G j✝ m✝ P✝ H✝ ≠ 0
  --> x✝³ : ¬q.ini ∧ ↑n * (↑r / ↑n) < ↑(#(P✝ \ live (um (marks f k m✝) H✝))) ∨ j✝ = 0 ∧ m✝ = k ∨ (P✝ ⊆ live H✝ ∧ k < m✝) ∧ m✝ = m0
  --> x✝² : ¬q.ini ∧ ↑n * (↑r / ↑n) < ↑(#(P✝ \ live (um (marks f k m✝) H✝)));  ne : Lz q f k G j m P H ≠ 0
  --> x✝ : ¬q.ini ∧ ↑n * min (4 * (↑r / ↑n) + eps) Y < ↑(#(P \ live (um (marks f k m) H))) ∨ …
  --> x : ¬q.ini ∧ ↑n * min (4 * (↑r / ↑n) + eps) Y < ↑(#(P \ live (um (marks f k m) H)))  ⊢ False
  · have u := Lz_dead i.wf (c.symm.imp (by omega) (cl ·.1)) ne
    --> u : #(P \ live (um (marks f k m) H)) ≤ 4 * j + q.S + 2
    have v := (i.fire (T := marks f k m) (c := 0) hq.mp (by grw [marks, card_image_le]; simp)).dead_le
    --> v : 4 * ↑(#(P \ live (um (marks f k m) H))) + q.e ≤ ↑(#P) + q.M
    rify at u hj
    --> u : ↑(#(P \ live (um (marks f k m) H))) ≤ 4 * ↑j + ↑q.S + 2;  hj : ↑j ≤ ↑r
    refine x.2.not_ge ?_
    --> ⊢ ↑(#(P \ live (um (marks f k m) H))) ≤ ↑n * min (4 * (↑r / ↑n) + eps) Y
    rw [mul_min_of_nonneg _ _ n.cast_nonneg]
    --> ⊢ ↑(#(P \ live (um (marks f k m) H))) ≤ min (↑n * (4 * (↑r / ↑n) + eps)) (↑n * Y)
    exact le_min (by field_simp; linarith [b.lin, q.S.cast_nonneg (α := ℝ)]) (by linarith)
  --> ⊢ ρ ^ j * ρ⁻¹ ^ #(P \ live (um (marks f k m) H)) * rexp (↑n * eps + B) ≤ rexp (↑n * eps + B)
  · rw [mul_div_cancel₀ _ (by positivity), Nat.cast_lt] at x
    --> x : ¬q.ini ∧ r < #(P \ live (um (marks f k m) H))
    grw [hj, x.2, ← mul_pow, mul_inv_cancel₀ ρ0.ne', one_pow, one_mul]

theorem Plan.bound {last} [Decidable last] (s : Plan last w ξ z κ z' κ' (r / n) Y) (b : Big q.S n) (hq : q.ini = False)
    (hY : K + 4 * r + q.M - q.e ≤ 4 * (n * Y)) (G0 : 0 ≤ G) (cl : last → ∀ P H, G k P H ≠ 0 → P ⊆ live H) (le : k ≤ m)
    (h : ∀ P H γ, Inv q k P H γ → #P = K → G k P H ≤ exp B * Pz q.S (sol w ξ) (z' - κ' * ξ) P H)
    {γ} (i : Inv q m P H γ) (e : #P = K + 4 * r) (hr : r ≤ 4 * n) (hH : ∀ h ∈ um (marks f k m) H, 0 < w (vol h)) :
    Lz q f k G r m P H ≤ exp (B + n * (xl (r / n) - r / n * log (clk ξ z κ eps) + 4 * eps)) *
      Pz q.S w (if k = m ∧ ¬last then z' else z) P (um (marks f k m) H) := by
  split_ifs with c; swap
  --> c : ¬(k = m ∧ ¬last)  ⊢ Lz q f k G r m P H ≤ … * Pz q.S w z P (um (marks f k m) H)
  · exact (s.1.under_out b (s.under b hq hY G0 cl le (fun x => le.lt_of_ne (c ⟨·, x⟩)) h i e) hr hH).trans_eq (by ring_nf)
  --> c : k = m ∧ ¬last  ⊢ Lz q f k G r m P H ≤ … * Pz q.S w z' P (um (marks f k m) H)
  obtain ⟨s3, l1, l2⟩ := hq ▸ s.3 c.2
  --> s3 : Slope q.ini w ξ z' κ' Y;  l1 : z ≤ z';  l2 : z - κ * ξ ≤ z' - κ' * ξ
  rw [← c.1] at i hH ⊢; rw [marks_self, um_empty] at hH ⊢
  --> i : Inv q k P H γ;  hH : ∀ h ∈ H, 0 < w (vol h)  ⊢ Lz q f k G r k P H ≤ … * Pz q.S w z' P H
  refine (s3.under_out b (s3.avalanche b (fun _ => hY) h i e) hr hH).trans ?_
  --> ⊢ rexp (B + ↑n * (xl (↑r / ↑n) - ↑r / ↑n * log (clk ξ z' κ' eps) + 3 * eps)) * Pz q.S w z' P H ≤ …
  have := s.1.clk0; have := eps_pos; have := sub_pos.2 s3.ξ0; have : 0 ≤ Pz q.S _ _ P H := Pz_nonneg s3.w0 s3.zpos.le
  --> this✝² : 0 < clk ξ z κ eps;  this✝¹ : 0 < eps;  this✝ : 0 < ξ - eps;  this : 0 ≤ Pz q.S w z' P H
  have : clk ξ z κ eps ≤ clk ξ z' κ' eps := by
    simp only [clk, mul_div_assoc]; gcongr _ * ?_; /-> ⊢ z - κ * ((ξ + eps) / 2) ≤ z' - κ' * ((ξ + eps) / 2) -/ exact line_le l1 l2 ⟨by linarith, by linarith⟩
  gcongr; /-> ⊢ 3 ≤ 4 -/ norm_num

-- Left out here: 33 repetitive declarations (Core, exists_core, cost, …, exists_seeds).
end CS
namespace CS.Gr
open Finset
variable {n : ℕ} (G : Gr n) {A B : VS n} {J b x e c : ℝ}

def Mid (J e : ℝ) (A : VS n) : Prop := G.Core A ∧ G.cut A ≤ n * J ∧ G.inn A ≤ n * e ∧ n * (1e-8 : ℝ) ≤ #A

def Side (b x e c : ℝ) (s : ℕ) (A : VS n) : Prop := G.Tight A s ∧ G.Tough A e c ∧ G.cut A ≤ n * b ∧ #A ≤ n * x

def Lone (b x e c : ℝ) : Prop := ∃ s ≤ 10 ^ 13, ∃ A, G.Side b x e c s A ∧ G.NoHelp A s

def Cover (Q R : Gr n → VS n → Prop) : Prop := ∃ A B F : VS n, #F ≤ n * (1e-20 : ℝ) ∧ G.Stuck 1e-12 (Aᶜ \ F) B ∧ Q G A ∧ R G B

lemma noHelp_one (A) : G.NoHelp A 1 := fun B s l => card_lt_card (s.ssubset_of_ne (by grind))

lemma share {u v d : ℝ} (hu : 0 ≤ u) (hv : 0 ≤ v) (k : ℕ) (h : (k + 1) * d ≤ u + v) : ∃ i j : ℕ, i + j = k ∧ i * d ≤ u ∧ j * d ≤ v := by
  induction k generalizing u with
  --> h : (↑0 + 1) * d ≤ u + v  ⊢ ∃ i j, i + j = 0 ∧ ↑i * d ≤ u ∧ ↑j * d ≤ v
  | zero => exact ⟨0, 0, by simp [hu, hv]⟩
  | succ k ih =>
    --> ih : ∀ {u : ℝ}, 0 ≤ u → (↑k + 1) * d ≤ u + v → ∃ i j, i + j = k ∧ ↑i * d ≤ u ∧ ↑j * d ≤ v
    --> h : (↑(k + 1) + 1) * d ≤ u + v  ⊢ ∃ i j, i + j = k + 1 ∧ ↑i * d ≤ u ∧ ↑j * d ≤ v
    push_cast at h
    --> h : (↑k + 1 + 1) * d ≤ u + v
    rcases le_total d u with l | l
    --> l : d ≤ u
    · obtain ⟨i, j, e, a, b⟩ := ih (sub_nonneg.2 l) (by linarith)
      --> i j : ℕ;  e : i + j = k;  a : ↑i * d ≤ u - d;  b : ↑j * d ≤ v
      exact ⟨i + 1, j, by omega, by push_cast; linarith, b⟩
    --> l : u ≤ d
    · exact ⟨0, _, zero_add _, by simpa, by push_cast; /-> ⊢ (↑k + 1) * d ≤ v -/ linarith⟩

/-- Two sets that are not cheap to dismantle can be improved to two tight cores with a slab between them. -/
lemma exists_cover (d : Disjoint A B) (ha : n ≤ 5000000 * G.cost A) (hb : n ≤ 5000000 * G.cost B) :
    ∃ D E F : VS n, #F ≤ n * (1e-20 : ℝ) ∧ G.Stuck 1e-12 (Dᶜ \ F) E ∧ G.cost univ ≤ G.cut A + G.cost D + G.cost E + n * (1e-8 : ℝ) ∧
      ∀ X ∈ [D, E], G.Tight X (10 ^ 30) ∧ G.cut X ≤ G.cut A + n * (1e-8 : ℝ) ∧ n * (1e-7 : ℝ) ≤ G.cost X := by
  let pen (X) : ℝ := max 0 (n - 5000000 * G.cost X)
  have pp (X) := max_le_iff.1 (le_refl (pen X))
  --> pp : ∀ (X : Finset (Fin n)), 0 ≤ pen X ∧ ↑n - 5000000 * ↑(G.cost X) ≤ pen X
  obtain ⟨⟨A', B'⟩, i, m⟩ := exists_min_image {p : VS n × VS n | Disjoint p.1 p.2}
    (fun p => G.cut p.1 + 10 * (pen p.1 + pen p.2)) ⟨(A, B), by simpa⟩
  --> A' B' : Finset (Fin n);  i : (A', B') ∈ {p | Disjoint p.1 p.2}
  --> m : ∀ x' ∈ {p | Disjoint p.1 p.2}, ↑(G.cut (A', B').1) + 10 * (pen (A', B').1 + pen (A', B').2) ≤ ↑(G.cut x'.1) + 10 * (pen x'.1 + pen x'.2)
  simp only [mem_filter_univ, Prod.forall] at i m
  --> i : Disjoint A' B'
  --> m : ∀ (a b : Finset (Fin n)), Disjoint a b → ↑(G.cut A') + 10 * (pen A' + pen B') ≤ ↑(G.cut a) + 10 * (pen a + pen b)
  obtain ⟨D, F', a1, a2, a3, a4⟩ := G.exists_tight (10 ^ 30) A'
  --> D F' : Finset (Fin n);  a1 : D ⊆ A' \ F';  a2 : G.Peels (A' \ F') D;  a3 : #F' * 10 ^ 30 ≤ #A'
  --> a4 : G.Tight D (10 ^ 30)
  obtain ⟨E, F, b1, b2, b3, b4⟩ := G.exists_tight (10 ^ 30) Dᶜ
  --> E F : Finset (Fin n);  b1 : E ⊆ Dᶜ \ F;  b2 : G.Peels (Dᶜ \ F) E;  b3 : #F * 10 ^ 30 ≤ #Dᶜ
  --> b4 : G.Tight E (10 ^ 30)
  grw [card_le_univ A', Fintype.card_fin] at a3; grw [card_le_univ Dᶜ, Fintype.card_fin] at b3
  --> a3 : #F' * 10 ^ 30 ≤ n;  b3 : #F * 10 ^ 30 ≤ n
  have r := (G.red_sdiff _ _).trans (a2.red a1) le_rfl
  --> r : G.Red A' D (4 * #F' + 0)
  have s := (G.red_sdiff _ _).trans (b2.red b1) le_rfl
  --> s : G.Red Dᶜ E (4 * #F + 0)
  have m1 := m A B d; replace m := m E D (disjoint_compl_left.mono_left s.sub)
  --> m1 : ↑(G.cut A') + 10 * (pen A' + pen B') ≤ ↑(G.cut A) + 10 * (pen A + pen B)
  --> m : ↑(G.cut A') + 10 * (pen A' + pen B') ≤ ↑(G.cut E) + 10 * (pen E + pen D)
  have c1 := s.cut; have c2 := (G.red_sdiff Dᶜ F).cut; have c3 := G.cost_univ D; have c4 := G.cut_le A
  --> c1 : G.cut E ≤ G.cut Dᶜ + (4 * #F + 0);  c2 : G.cut (Dᶜ \ F) ≤ G.cut Dᶜ + 4 * #F
  --> c3 : G.cost univ ≤ G.price D + G.cost D;  c4 : G.cut A ≤ 4 * #A
  rw [cut_compl] at c1 c2; rw [price] at c3; grw [card_le_univ, Fintype.card_fin] at c4
  --> c1 : G.cut E ≤ G.cut D + (4 * #F + 0);  c2 : G.cut (Dᶜ \ F) ≤ G.cut D + 4 * #F
  --> c3 : G.cost univ ≤ G.cut D + G.cost Dᶜ + G.cost D;  c4 : G.cut A ≤ 4 * n
  have r1 := r.cut; have r2 := r.cost; have s1 := G.cost_mono (i.mono_left r.sub).le_compl_left; have s2 := s.cost
  --> r1 : G.cut D ≤ G.cut A' + (4 * #F' + 0);  r2 : G.cost A' ≤ G.cost D + (4 * #F' + 0)
  --> s1 : G.cost B' ≤ G.cost Dᶜ;  s2 : G.cost Dᶜ ≤ G.cost E + (4 * #F + 0)
  rify at a3 b3 c1 c2 c3 c4 r1 r2 s1 s2 ha hb
  --> a3 : ↑(#F') * 10 ^ 30 ≤ ↑n;  b3 : ↑(#F) * 10 ^ 30 ≤ ↑n
  --> c1 : ↑(G.cut E) ≤ ↑(G.cut D) + (4 * ↑(#F) + 0);  c2 : ↑(G.cut (Dᶜ \ F)) ≤ ↑(G.cut D) + 4 * ↑(#F)
  --> c3 : ↑(G.cost univ) ≤ ↑(G.cut D) + ↑(G.cost Dᶜ) + ↑(G.cost D);  c4 : ↑(G.cut A) ≤ 4 * ↑n
  --> r1 : ↑(G.cut D) ≤ ↑(G.cut A') + (4 * ↑(#F') + 0);  r2 : ↑(G.cost A') ≤ ↑(G.cost D) + (4 * ↑(#F') + 0)
  --> s1 : ↑(G.cost B') ≤ ↑(G.cost Dᶜ);  s2 : ↑(G.cost Dᶜ) ≤ ↑(G.cost E) + (4 * ↑(#F) + 0)
  --> ha : ↑n ≤ 5000000 * ↑(G.cost A);  hb : ↑n ≤ 5000000 * ↑(G.cost B)
  have := pp A'; have := pp B'; have := (#F).cast_nonneg (α := ℝ); have := (#F').cast_nonneg (α := ℝ)
  --> this✝² : 0 ≤ pen A' ∧ ↑n - 5000000 * ↑(G.cost A') ≤ pen A'
  --> this✝¹ : 0 ≤ pen B' ∧ ↑n - 5000000 * ↑(G.cost B') ≤ pen B';  this✝ : 0 ≤ ↑(#F);  this : 0 ≤ ↑(#F')
  have : pen A ≤ 0 ∧ pen B ≤ 0 ∧ pen D ≤ pen A' + 10 ^ 8 * #F' ∧ pen E ≤ pen B' + 10 ^ 8 * #F := by and_intros <;> apply max_le <;> linarith
  refine ⟨D, E, F, by linarith, ⟨b1, b2, by rw [b4.1.unst]; push_cast; positivity, by linarith⟩, by linarith, ?_⟩
  --> ⊢ ∀ X ∈ [D, E], G.Tight X (10 ^ 30) ∧ ↑(G.cut X) ≤ ↑(G.cut A) + ↑n * 1e-8 ∧ ↑n * 1e-7 ≤ ↑(G.cost X)
  simp only [List.forall_mem_cons]
  --> ⊢ (G.Tight D (10 ^ 30) ∧ ↑(G.cut D) ≤ ↑(G.cut A) + ↑n * 1e-8 ∧ ↑n * 1e-7 ≤ ↑(G.cost D)) ∧ (G.Tight E (10 ^ 30) ∧ ↑(G.cut E) ≤ ↑(G.cut A) + ↑n * 1e-8 ∧ ↑n * 1e-7 ≤ ↑(G.cost E)) ∧ ∀ x ∈ [], G.Tight x (10 ^ 30) ∧ ↑(G.cut x) ≤ ↑(G.cut A) + ↑n * 1e-8 ∧ ↑n * 1e-7 ≤ ↑(G.cost x)
  exact ⟨⟨a4, by linarith, by linarith⟩, ⟨b4, by linarith, by linarith⟩, by simp⟩

variable {G} (mid : ¬∃ A, G.Mid J e A)
include mid

lemma cost_small (h : G.Core A) (i : G.cut A ≤ n * J) (j : G.inn A ≤ n * e) : G.cost A ≤ n * (4e-8 : ℝ) := by
  have := G.cost_le_card A; rify at this
  --> this : ↑(G.cost A) ≤ 4 * ↑(#A)
  exact le_of_not_ge fun x => mid ⟨A, h, i, j, by linarith⟩

lemma cost_soft (h : ¬G.Tough A e c) (i : G.cut A + n * c ≤ n * J) : G.cost A ≤ n * (c + 4e-8) := by
  unfold Tough at h; push Not at h
  --> h : ∃ B k, G.Red A B k ∧ ↑k ≤ ↑n * c ∧ G.Core B ∧ ↑(G.inn B) < ↑n * e
  obtain ⟨B, k, r, a, b, d⟩ := h
  --> B : Finset (Fin n);  k : ℕ;  r : G.Red A B k;  a : ↑k ≤ ↑n * c;  b : G.Core B
  --> d : ↑(G.inn B) < ↑n * e
  have x := r.cut; have y := r.cost; rify at x y
  --> x : ↑(G.cut B) ≤ ↑(G.cut A) + ↑k;  y : ↑(G.cost A) ≤ ↑(G.cost B) + ↑k
  linarith [cost_small mid b (by linarith) d.le]

lemma lone_case (hn : 10 ^ 30 ≤ n) (hJ : b + c ≤ J) (l : ¬G.Lone b x e c) (p : G.price A ≤ n * (b - 1e-8)) (a : #A ≤ n * x) :
    G.cost univ ≤ n * (b + c + 1e-7) := by
  obtain ⟨B, s, h1, h2, h3, h4, h5⟩ := G.exists_extremal (S := 10 ^ 13) (k := n / 10 ^ 12) (by omega) A
  --> B : Finset (Fin n);  s : ℕ;  h1 : s < 10 ^ 13;  h2 : G.Tight B s;  h3 : G.NoHelp B s;  h4 : #B ≤ #A
  --> h5 : G.price B ≤ G.price A + 2 * (10 ^ 13 + n / 10 ^ 12)
  have h6 : 10 ^ 8 * (G.cut B + G.cost Bᶜ) ≤ 10 ^ 8 * G.price A + n := by rw [← price]; /-> ⊢ 10 ^ 8 * G.price B ≤ 10 ^ 8 * G.price A + n -/ omega
  have h7 := G.cost_univ B
  --> h7 : G.cost univ ≤ G.price B + G.cost B
  rw [price] at h7; rify at h4 h6 h7 hn
  --> h4 : ↑(#B) ≤ ↑(#A);  h6 : 10 ^ 8 * (↑(G.cut B) + ↑(G.cost Bᶜ)) ≤ 10 ^ 8 * ↑(G.price A) + ↑n
  --> h7 : ↑(G.cost univ) ≤ ↑(G.cut B) + ↑(G.cost Bᶜ) + ↑(G.cost B);  hn : 10 ^ 30 ≤ ↑n
  have := (G.cost Bᶜ).cast_nonneg (α := ℝ)
  --> this : 0 ≤ ↑(G.cost Bᶜ)
  linarith [cost_soft mid (fun t => l ⟨s, h1.le, B, ⟨h2, t, by linarith, h4.trans a⟩, h3⟩) (by grw [← hJ]; /-> ⊢ ↑(G.cut B) + ↑n * c ≤ ↑n * (b + c) -/ linarith)]

theorem cost_of_split {d : ℝ} {k : ℕ} (hn : 10 ^ 30 ≤ n) (hJ : b + c + 1e-8 ≤ J) (hd : 0 ≤ d) (hc : (k + 1) * d ≤ c) (l : ¬G.Lone b x e c)
    (cov : ∀ i j : ℕ, i + j = k → ¬G.Cover (·.Side b 1 e (i * d + 1e-8) (10 ^ 30)) (·.Side b 1 e (j * d + 1e-8) (10 ^ 30)))
    (dj : Disjoint A B) (xa : #A ≤ n * x) (xb : #B ≤ n * x) (pa : G.price A ≤ n * (b - 4e-7) + G.cost B)
    (pb : G.price B ≤ n * (b - 4e-7) + G.cost A) : G.cost univ ≤ n * (b + c + 1e-7) := by
  by_contra bad
  --> bad : ¬↑(G.cost univ) ≤ ↑n * (b + c + 1e-7)  ⊢ False
  have n0 : (0 : ℝ) < n := by positivity
  have big {A B} (xb : #B ≤ n * x) (pb : G.price B ≤ n * (b - 4e-7) + G.cost A) : n ≤ 5000000 * G.cost A :=
    le_of_not_ge fun i => bad (lone_case mid hn (by linarith) l (by rify at i; linarith) xb)
  obtain ⟨D, E, F, f, s, u, t⟩ := G.exists_cover dj (big xb pb) (big xa pa)
  --> D E F : Finset (Fin n);  f : ↑(#F) ≤ ↑n * 1e-20;  s : G.Stuck 1e-12 (Dᶜ \ F) E
  --> u : ↑(G.cost univ) ≤ ↑(G.cut A) + ↑(G.cost D) + ↑(G.cost E) + ↑n * 1e-8
  --> t : ∀ X ∈ [D, E], G.Tight X (10 ^ 30) ∧ ↑(G.cut X) ≤ ↑(G.cut A) + ↑n * 1e-8 ∧ ↑n * 1e-7 ≤ ↑(G.cost X)
  grw [G.cost_mono dj.le_compl_left, price, Nat.cast_add] at pa
  --> pa : ↑(G.cut A) + ↑(G.cost Aᶜ) ≤ ↑n * (b - 4e-7) + ↑(G.cost Aᶜ)
  obtain ⟨i, j, ij, p, q⟩ := share (d := n * d) (sub_nonneg.2 (t D (by simp)).2.2) (sub_nonneg.2 (t E (by simp)).2.2) k
    (by grw [mul_left_comm, hc]; /-> ⊢ ↑n * c ≤ ↑(G.cost D) - ↑n * 1e-7 + (↑(G.cost E) - ↑n * 1e-7) -/ linarith)
  --> i j : ℕ;  ij : i + j = k;  p : ↑i * (↑n * d) ≤ ↑(G.cost D) - ↑n * 1e-7
  --> q : ↑j * (↑n * d) ≤ ↑(G.cost E) - ↑n * 1e-7
  have this {X i} (m : X ∈ [D, E]) (l : i ≤ k) (p : i * (n * d) ≤ G.cost X - n * (1e-7 : ℝ)) : G.Side b 1 e (i * d + 1e-8) (10 ^ 30) X := by
    obtain ⟨x, y, -⟩ := t X m
    --> l✝ : ¬G.Lone b x✝ e c;  xa : ↑(#A) ≤ ↑n * x✝;  xb : ↑(#B) ≤ ↑n * x✝
    --> big : ∀ {A B : Finset (Fin n)}, ↑(#B) ≤ ↑n * x✝ → …;  x : G.Tight X (10 ^ 30)
    --> y : ↑(G.cut X) ≤ ↑(G.cut A) + ↑n * 1e-8
    exact ⟨x, by_contra fun h => (cost_soft mid h (by grw [← hJ, ← hc, l]; linarith [mul_nonneg n0.le hd])).not_gt (by linarith),
      by linarith, by simpa using card_le_univ X⟩
  exact cov i j ij ⟨D, E, F, f, s, this (by simp) (by omega) p, this (by simp) (by omega) q⟩

end CS.Gr

end

section -- U.Fire



/-! From cores to the first position of the exploration. -/
namespace CS
open Finset

variable {n : ℕ} {γ : Cfg n} {A : VS n} {P : PS n}

lemma core_stop (h : γ.gr.Core A) {a b} (i : a ∈ bd (γ.ports A)) (j : b ∈ bd (γ.ports A)) (e : γ.f a = γ.f b) : a = b := by
  have x := γ.gr.deg_compl A (γ.f b)
  --> x : γ.gr.deg A (γ.f b) + γ.gr.deg Aᶜ (γ.f b) = 4
  have := h (γ.f b) (by grind)
  --> this : 3 ≤ γ.gr.deg A (γ.f b)
  rw [γ.deg_eq Aᶜ] at x
  --> x : γ.gr.deg A (γ.f b) + #({p ∈ γ.fib (γ.f b) | γ.f (opp p) ∈ Aᶜ}) = 4
  exact card_le_one.1 (by omega : #{p ∈ γ.fib (γ.f b) | γ.f (opp p) ∈ Aᶜ} ≤ 1) a (by simp_all) b (by simp_all)

lemma tight_small {s} (h : γ.gr.Tight A s) : γ.Small (inn (γ.ports A)) s := by
  intro X sub d r
  --> X : Finset (Port n);  sub : X ⊆ inn (γ.ports A);  d : ∀ p ∈ X, ∃ q ∉ inn (γ.ports A), γ.f q = γ.f p
  --> r : γ.Rigid (inn (γ.ports A)) X  ⊢ #X ≤ 3 * s
  rcases X.eq_empty_or_nonempty with rfl | ⟨p, hp⟩
  --> sub : ∅ ⊆ inn (γ.ports A);  d : ∀ p ∈ ∅, ∃ q ∉ inn (γ.ports A), γ.f q = γ.f p
  --> r : γ.Rigid (inn (γ.ports A)) ∅  ⊢ #∅ ≤ 3 * s
  · simp
  --> p : Port n;  hp : p ∈ X
  have d3 (p) (i : p ∈ X) : γ.gr.deg A (γ.f p) < 4 := by
    obtain ⟨q, a, b⟩ := d p i
    --> q : Port n;  a : q ∉ inn (γ.ports A);  b : γ.f q = γ.f p
    have := sub i
    --> this : p ∈ inn (γ.ports A)
    rw [γ.deg_eq, ← γ.card_fib (γ.f p)]
    --> ⊢ #({p ∈ γ.fib (γ.f p) | γ.f (opp p) ∈ A}) < #(γ.fib (γ.f p))
    exact card_lt_card (filter_ssubset.2 ⟨q, by grind⟩)
  have pA : γ.f p ∈ A := γ.mem_ports.1 (mem_inn.1 (sub hp)).1
  obtain ⟨B, a, c, pl⟩ := γ.gr.exists_core (A.erase (γ.f p))
  --> B : Finset (Fin n);  a : B ⊆ A.erase (γ.f p);  c : γ.gr.Core B;  pl : γ.gr.Peels (A.erase (γ.f p)) B
  have := h.2 _ pA (d3 p hp) B a pl
  --> this : #A ≤ #B + s
  have red := subset_erase.1 a
  --> red : B ⊆ A ∧ γ.f p ∉ B
  rw [card_eq_sum_card_fiberwise (f := γ.f) (t := A \ B) fun q i => mem_sdiff.2 ⟨γ.mem_ports.1 (mem_inn.1 (sub i)).1, fun j => ?_⟩]
  --> ⊢ ∑ b ∈ A \ B, #({a ∈ X | γ.f a = b}) ≤ 3 * s
  · refine (sum_le_card_nsmul _ _ 3 fun v _ => not_lt.1 fun l => ?_).trans (by rw [card_sdiff_of_subset red.1, smul_eq_mul]; /-> ⊢ (#A - #B) * 3 ≤ 3 * s -/ omega)
    --> v : Fin n;  x✝ : v ∈ A \ B;  l : 3 < #({a ∈ X | γ.f a = v})  ⊢ False
    obtain ⟨q, i⟩ := card_pos.1 l.pos
    --> q : Port n;  i : q ∈ {a ∈ X | γ.f a = v}
    obtain ⟨i, rfl⟩ := mem_filter.1 i
    --> i✝ : q ∈ X;  x✝ : γ.f q ∈ A \ B;  l : 3 < #({a ∈ X | γ.f a = γ.f q});  i : q ∈ {a ∈ X | γ.f a = γ.f q}
    refine (d3 q ‹_›).not_ge (l.trans_le ?_)
    --> ⊢ #({a ∈ X | γ.f a = γ.f q}) ≤ γ.gr.deg A (γ.f q)
    rw [γ.deg_eq]; /-> ⊢ #({a ∈ X | γ.f a = γ.f q}) ≤ #({p ∈ γ.fib (γ.f q) | γ.f (opp p) ∈ A}) -/ exact card_le_card (by grind)
  --> q : Port n;  i : q ∈ ↑X;  j : γ.f q ∈ B  ⊢ False
  have e : γ.f (opp q) ∈ B := c.nbr red.1 (by have := d3 q i; have := h.1 _ (red.1 j); /-> this✝ : γ.gr.deg A (γ.f q) < 4;  this : 3 ≤ γ.gr.deg A (γ.f q)  ⊢ γ.gr.deg A (γ.f q) = 3 -/ omega)
    (γ.mem_ports.1 (mem_inn.1 (sub i)).2) (card_ne_zero.2 ⟨q, by simp⟩) j
  have := r (inn (γ.ports B)) (by grind) (fun t i => ⟨by grind, fun a b _ _ _ _ => core_stop c (by grind) (by grind) (by grind)⟩)
    q i (by simp [e, j]) hp
  --> this : p ∈ inn (γ.ports B)
  grind

lemma exists_fired {F : PS n} (h : ∀ p ∈ F, opp p ∈ F) (A) :
    ∃ B, γ.gr.Red A B #(inn (γ.ports A) ∩ F) ∧ γ.Stop (inn (γ.ports B) \ F) := by
  induction A using Finset.strongInduction with | H A ih
  --> ih : ∀ t ⊂ A, ∃ B, γ.gr.Red t B #(inn (γ.ports t) ∩ F) ∧ γ.Stop (inn (γ.ports B) \ F)
  by_contra! c
  --> c : ∀ (B : Finset (Fin n)), γ.gr.Red A B #(inn (γ.ports A) ∩ F) → ¬γ.Stop (inn (γ.ports B) \ F)
  --> ⊢ False
  refine c A .refl fun p i => ⟨by grind, fun a b ea eb ha hb => by_contra fun ne => ?_⟩
  --> p : Port n;  i : p ∈ inn (γ.ports A) \ F;  a b : Port n;  ea : γ.f a = γ.f p;  eb : γ.f b = γ.f p
  --> ha : a ∉ inn (γ.ports A) \ F;  hb : b ∉ inn (γ.ports A) \ F;  ne : ¬a = b
  have pA : γ.f p ∈ A := by grind
  generalize γ.f p = v at *
  --> v : Fin n;  ea : γ.f a = v;  eb : γ.f b = v;  pA : v ∈ A
  obtain ⟨B, r, s⟩ := ih _ (erase_ssubset pA)
  --> B : Finset (Fin n);  r : γ.gr.Red (A.erase v) B #(inn (γ.ports (A.erase v)) ∩ F)
  --> s : γ.Stop (inn (γ.ports B) \ F)
  refine c B ((Gr.Red.erase pA).trans r ?_) s
  --> ⊢ γ.gr.cut (A.erase v) - γ.gr.cut A + #(inn (γ.ports (A.erase v)) ∩ F) ≤ #(inn (γ.ports A) ∩ F)
  clear c ih
  have e (A) : #(inn (γ.ports A) \ F) + #(inn (γ.ports A) ∩ F) + γ.gr.cut A = 4 * #A := by
    rw [card_sdiff_add_card_inter, ← γ.card_bd, inn_add_bd, γ.card_ports]
  have : #(inn (γ.ports (A.erase v)) ∩ F) ≤ #(inn (γ.ports A) ∩ F) := card_le_card (by grind)
  have : inn (γ.ports A) \ F ⊆ inn (γ.ports (A.erase v)) \ F ∪ ((γ.fib v).erase b).erase a ∪ (((γ.fib v).erase b).erase a).image opp := by
    intro q; simp only [mem_union, mem_image, opp_eq, exists_eq_right]; /-> q : Port n  ⊢ q ∈ inn (γ.ports A) \ F → (q ∈ inn (γ.ports (A.erase v)) \ F ∨ q ∈ ((γ.fib v).erase b).erase a) ∨ opp q ∈ ((γ.fib v).erase b).erase a -/ grind
  have k := card_le_card this
  --> k : #(inn (γ.ports A) \ F) ≤ #(inn (γ.ports (A.erase v)) \ F ∪ ((γ.fib v).erase b).erase a ∪ image opp (((γ.fib v).erase b).erase a))
  grw [card_union_le, card_union_le, card_image_le, (by simp [ne, ea, eb] : #(((γ.fib v).erase b).erase a) = 2)] at k
  --> k : #(inn (γ.ports A) \ F) ≤ #(inn (γ.ports (A.erase v)) \ F) + 2 + 2
  have := e A; have := e (A.erase v); have := card_erase_add_one pA; /-> this✝¹ : #(inn (γ.ports A) \ F) + #(inn (γ.ports A) ∩ F) + γ.gr.cut A = 4 * #A;  this✝ : #(inn (γ.ports (A.erase v)) \ F) + #(inn (γ.ports (A.erase v)) ∩ F) + γ.gr.cut (A.erase v) = 4 * #(A.erase v);  this : #(A.erase v) + 1 = #A -/ omega

lemma tough_hard {e c d} (h : γ.gr.Tough A e c) (l : 2 * d ≤ n * c) : γ.Hard (n * (e - c)) (inn (γ.ports A)) d := by
  intro F i
  --> F : Finset (Port n);  i : ↑(#F) ≤ d  ⊢ ∃ U ⊆ inn (γ.ports A) \ F, γ.Stop U ∧ ↑n * (e - c) ≤ ↑(#U)
  have k : #(F ∪ F.image opp) ≤ n * c := by grw [card_union_le, card_image_le]; push_cast; /-> ⊢ ↑(#F) + ↑(#F) ≤ ↑n * c -/ linarith
  obtain ⟨B, r, s⟩ := exists_fired (γ := γ) (F := F ∪ F.image opp) (by simp only [mem_union, mem_image, opp_eq, exists_eq_right]; grind) A
  --> B : Finset (Fin n);  r : γ.gr.Red A B #(inn (γ.ports A) ∩ (F ∪ image opp F))
  --> s : γ.Stop (inn (γ.ports B) \ (F ∪ image opp F))
  obtain ⟨D, a, b, r'⟩ := r.core
  --> D : Finset (Fin n);  a : D ⊆ B;  b : γ.gr.Core D
  --> r' : γ.gr.Red A D #(inn (γ.ports A) ∩ (F ∪ image opp F))
  have x := h D _ r' (by grw [inter_subset_right, k]) b
  --> x : ↑n * e ≤ ↑(γ.gr.inn D)
  grw [γ.gr.inn_mono a, ← γ.card_inn, card_le_card_sdiff_add_card (t := F ∪ F.image opp), Nat.cast_add, k] at x
  --> x : ↑n * e ≤ ↑(#(inn (γ.ports B) \ (F ∪ image opp F))) + ↑n * c
  exact ⟨_, by have := r.1; grind, s, by linarith⟩

def edges (P : PS n) : Finset (PS n) := (inn P).image fun p => {opp p, p}

lemma live_edges : live (edges P) = inn P := by
  ext p; simp only [mem_live, edges, exists_mem_image]
  --> p : Port n  ⊢ (∃ x ∈ inn P, p ∈ {opp x, x}) ↔ p ∈ inn P
  exact ⟨by grind, fun h => ⟨p, h, by simp⟩⟩

lemma vol_edges : ∀ h ∈ edges P, vol h = 0 := forall_mem_image.2 (by simp [vol])

lemma wf_edges {S} (h : 0 < S) : WF S P (edges P) :=
  ⟨forall_mem_image.2 fun a _ => forall_mem_image.2 fun b _ p i j => by
      --> ⊢ {opp a, a} = {opp b, b}
      obtain rfl | rfl : a = b ∨ a = opp b := by have := opp_opp a; have := opp_opp b; /-> this✝ : opp (opp a) = a;  this : opp (opp b) = b -/ grind
      --> ⊢ {opp a, a} = {opp a, a}
      all_goals simp [pair_comm],
    forall_mem_image.2 fun p _ => by grw [inter_subset_right]; /-> ⊢ #{opp p, p} = 4 * vol {opp p, p} + 2 ∧ vol {opp p, p} < S ∧ #{opp p, p} ≤ vol {opp p, p} + 2 -/ simpa [vol]⟩

lemma side_inv {b x e c s} {S k : ℕ} (h : γ.gr.Side b x e c s A) (hS : s < S) (l : 2 * (k + 4 * n / S) ≤ n * c) :
    Inv ⟨True, S, s, n * (e - c), 3 * n * (b + c), hS⟩ k (γ.ports A) (edges (γ.ports A)) γ := by
  have l : 2 * (k + #(inn (γ.ports A)) / S) ≤ n * c := by grw [card_ps, ← l]; /-> ⊢ 2 * (↑k + ↑(4 * n) / ↑S) ≤ 2 * (↑k + 4 * ↑n / ↑S) -/ simp
  refine ⟨wf_edges hS.pos, ⟨A, rfl⟩, ?_, forall_mem_image.2 fun p _ U _ s => ?_, ?_, fun _ => ?_⟩ <;> try rw [live_edges]
  --> ⊢ γ.Hard ….e (inn (γ.ports A)) (↑k + ↑(#(inn (γ.ports A))) / ↑{ ini := True, S := S, s := s, e := ↑n * (e - c), M := 3 * ↑n * (b + c), lt := hS }.S)
  · exact tough_hard h.2.1 l
  --> h : γ.gr.Side b x e c s✝ A;  hS : s✝ < S;  p : Port n;  x✝¹ : p ∈ inn (γ.ports A)
  --> U : Finset (Port n);  x✝ : U ⊆ live (edges (γ.ports A));  s : γ.Stop U
  --> ⊢ ∀ p_1 ∈ {opp p, p}, p_1 ∈ U → {opp p, p} ⊆ U
  · have := fun p i => (s p i).1; /-> this : ∀ p ∈ U, opp p ∈ U -/ grind
  --> ⊢ 3 * ↑(#(γ.ports A)) + ↑(#(inn (γ.ports A))) + 6 * (↑k + ↑(#(inn (γ.ports A))) / ↑….S) ≤ 4 * ↑(#(γ.ports A ∩ inn (γ.ports A))) + { ini := True, S := S, s := s, e := ↑n * (e - c), M := 3 * ↑n * (b + c), lt := hS }.M
  · rw [inter_eq_right.2 (by grind), ← inn_add_bd, γ.card_bd]; push_cast; /-> ⊢ 3 * (↑(#(inn (γ.ports A))) + ↑(γ.gr.cut A)) + ↑(#(inn (γ.ports A))) + 6 * (↑k + ↑(#(inn (γ.ports A))) / ↑S) ≤ 4 * ↑(#(inn (γ.ports A))) + 3 * ↑n * (b + c) -/ linarith [h.2.2.1]
  --> x✝ : { ini := True, S := S, s := s, e := ↑n * (e - c), M := 3 * ↑n * (b + c), lt := hS }.ini
  --> ⊢ γ.Small (inn (γ.ports A)) ….s ∧ (∀ p ∈ γ.ports A, ∀ (r : Port n), γ.f r = γ.f p → p ∉ inn (γ.ports A) → r ∉ inn (γ.ports A) → r = p) ∧ ∀ p ∈ inn (γ.ports A), p ∉ γ.ports A → ∃ r ∉ inn (γ.ports A), γ.f r = γ.f p
  · exact ⟨tight_small h.1, fun p _ r e _ _ => core_stop h.1.1 (by grind) (by grind) e, by grind⟩

end CS

end

section -- U.Round



/-! A round of the exploration fires the largest hyperedges until a given number of steps is made. -/
namespace CS
open Finset Real Filter
open scoped Nat

variable {n S s σ m k r : ℕ} {H K : Finset (PS n)} {P : PS n} {u v w f : ℕ → ℝ} {g L p y z α : ℝ} {q : Par} {G : ℕ → Fn n} {l : List (ℕ × ℝ)}

lemma tie {a b : ℕ} {W θ x C : ℝ} (hW : 0 < W) (hx : 0 < x) (hC : log a + 1 ≤ C) (h : 0 < a + b) (e : θ = a / (a + b : ℕ)) :
    a ! / (θ * W) ^ a * x ^ b ≤ (a + b)! / W ^ (a + b) * exp (C + (1 - θ) * W * x) := by
  have u := xl_le_log_fact (a + b)
  --> u : xl ↑(a + b) ≤ log ↑(a + b)!
  generalize hN : ((a + b : ℕ) : ℝ) = N at e u
  --> N : ℝ;  hN : ↑(a + b) = N;  e : θ = ↑a / N;  u : xl N ≤ log ↑(a + b)!
  have N0 : 0 < N := by rw [← hN]; /-> ⊢ 0 < ↑(a + b) -/ positivity
  have v := mul_le_mul_of_nonneg_left (log_le_sub_one_of_pos (x := W * x / N) (by positivity)) b.cast_nonneg
  --> v : ↑b * log (W * x / N) ≤ ↑b * (W * x / N - 1)
  have y := xl_div a N0
  --> y : N * xl (↑a / N) = xl ↑a - ↑a * log N
  have : 0 < θ ^ a := by rw [e]; /-> ⊢ 0 < (↑a / N) ^ a -/ cases a <;> positivity
  rw [mul_pow, ← log_le_log_iff (by generalize θ ^ a = y at this; positivity) (by positivity)]
  --> ⊢ log (↑a ! / (θ ^ a * W ^ a) * x ^ b) ≤ log (↑(a + b)! / W ^ (a + b) * rexp (C + (1 - θ) * W * x))
  simp (disch := first | exact this.ne' | generalize θ ^ a = y at this; positivity) only [log_mul, log_div, log_pow, log_exp] at v ⊢
  --> v : ↑b * (log W + log x - log N) ≤ ↑b * (W * x / N - 1)
  --> ⊢ log ↑a ! - (↑a * log θ + ↑a * log W) + ↑b * log x ≤ log ↑(a + b)! - ↑(a + b) * log W + (C + (1 - θ) * W * x)
  rw [xl, mul_sub, ← mul_assoc, mul_div_cancel₀ _ N0.ne'] at y
  --> y : ↑a * log (↑a / N) - ↑a = xl ↑a - ↑a * log N
  rw [e, one_sub_div N0.ne']
  --> ⊢ log ↑a ! - (↑a * log (↑a / N) + ↑a * log W) + ↑b * log x ≤ log ↑(a + b)! - ↑(a + b) * log W + (C + (N - ↑a) / N * W * x)
  subst hN; rw [xl] at u; push_cast at u v y ⊢
  --> e : θ = ↑a / ↑(a + b);  N0 : 0 < ↑(a + b);  u : (↑a + ↑b) * log (↑a + ↑b) - (↑a + ↑b) ≤ log ↑(a + b)!
  --> v : ↑b * (log W + log x - log (↑a + ↑b)) ≤ ↑b * (W * x / (↑a + ↑b) - 1)
  --> y : ↑a * log (↑a / (↑a + ↑b)) - ↑a = xl ↑a - ↑a * log (↑a + ↑b)
  --> ⊢ log ↑a ! - (↑a * log (↑a / (↑a + ↑b)) + ↑a * log W) + ↑b * log x ≤ log ↑(a + b)! - (↑a + ↑b) * log W + (C + (↑a + ↑b - ↑a) / (↑a + ↑b) * W * x)
  linear_combination u + v - y + log_fact_le a + hC

/-- The weights of the hyperedges that are kept and fired, if the threshold is `σ`. -/
def Split (σ : ℕ) (w v f : ℕ → ℝ) : Prop := ∀ j, 0 ≤ v j ∧ 0 ≤ f j ∧ v j + f j ≤ w j ∧ (j < σ → f j = 0) ∧ (σ < j → v j = 0)

lemma pot_fire (b : Big S n) (wf : WF S P H) (sub : K ⊆ H) (h1 : ∀ h ∈ K, σ ≤ vol h) (h2 : ∀ h ∈ H \ K, vol h ≤ σ)
    (hw : ∀ j, 0 ≤ w j) (hH : ∀ h ∈ H, 0 < w (vol h)) : ∃ v f, Split σ w v f ∧ (∀ h ∈ H \ K, 0 < v (vol h)) ∧
    ∀ u z L, v ≤ u → 1 ≤ z * 100 → Pz S u z P (H \ K) * exp L ^ #K ≤ Pz S w z P H * exp (n * (eps + exp L * Gs S f z)) := by
  have e (j) : cnt vol H j = cnt vol (H \ K) j + cnt vol K j := by simp only [cnt, card_filter, sum_sdiff sub]
  let θ (j) : ℝ := cnt vol (H \ K) j / cnt vol H j
  have θ1 (j) : 0 ≤ 1 - θ j := sub_nonneg.2 (div_le_one_of_le₀ (by simp [e]) (by simp))
  refine ⟨fun j => θ j * w j, fun j => cnt vol K j / cnt vol H j * w j, fun j => ?_, fun h i => ?_, fun u z L l hz => ?_⟩
  --> j : ℕ
  --> ⊢ 0 ≤ (fun j => θ j * w j) j ∧ 0 ≤ (fun j => ↑(cnt vol K j) / ↑(cnt vol H j) * w j) j ∧ (fun j => θ j * w j) j + (fun j => ↑(cnt vol K j) / ↑(cnt vol H j) * w j) j ≤ w j ∧ (j < σ → (fun j => ↑(cnt vol K j) / ↑(cnt vol H j) * w j) j = 0) ∧ (σ < j → (fun j => θ j * w j) j = 0)
  · have := hw j
    --> this : 0 ≤ w j
    refine ⟨by positivity, by positivity, by grw [← add_mul, ← add_div, ← Nat.cast_add, ← e, div_self_le_one, one_mul], fun l => ?_, fun l => ?_⟩
    --> l : j < σ  ⊢ (fun j => ↑(cnt vol K j) / ↑(cnt vol H j) * w j) j = 0
    · simp [show cnt vol K j = 0 from card_filter_eq_zero_iff.2 fun h i => (l.trans_le (h1 h i)).ne']
    --> l : σ < j  ⊢ (fun j => θ j * w j) j = 0
    · simp [θ, show cnt vol (H \ K) j = 0 from card_filter_eq_zero_iff.2 fun h i => ((h2 h i).trans_lt l).ne]
  --> h : Finset (Port n);  i : h ∈ H \ K  ⊢ 0 < (fun j => θ j * w j) (vol h)
  · have := hH h (sdiff_subset i); have := cnt_pos vol i; have := cnt_pos vol (sdiff_subset i); /-> this✝¹ : 0 < w (vol h);  this✝ : 0 < cnt vol (H \ K) (vol h);  this : 0 < cnt vol H (vol h) -/ positivity
  --> u : ℕ → ℝ;  z L : ℝ;  l : (fun j => θ j * w j) ≤ u;  hz : 1 ≤ z * 100
  --> ⊢ Pz S u z P (H \ K) * rexp L ^ #K ≤ Pz S w z P H * rexp (↑n * (eps + rexp L * Gs S (fun j => ↑(cnt vol K j) / ↑(cnt vol H j) * w j) z))
  have z0 : 0 < z := by linarith
  have hn := b.pos; have := b.S0; have := eps_pos
  --> hn : 0 < n;  this✝ : 255 ≤ S;  this : 0 < eps
  have u0 (j) : 0 ≤ u j := le_trans (by have := hw j; positivity) (l j)
  have a : Base z 100 P (H \ K) ≤ Base z 100 P H * ∏ h ∈ K, z ^ (vol h + 2) := by
    unfold Base
    --> ⊢ (z ^ #P * 100 ^ ∑ h ∈ H \ K, (vol h + 2)) / (z * 100) ^ #(P ∩ live (H \ K)) ≤ (z ^ #P * 100 ^ ∑ h ∈ H, (vol h + 2)) / (z * 100) ^ #(P ∩ live H) * ∏ h ∈ K, z ^ (vol h + 2)
    grw [← wf.split sub, (wf.mono sub subset_rfl).card_inter, sum_le_sum fun h i => (wf.size h (sub i)).2.2,
      ← sum_sdiff sub, prod_pow_eq_pow_sum]
    --> ⊢ … ≤ z ^ #P * 100 ^ (∑ x ∈ H \ K, (vol x + 2) + ∑ x ∈ K, (vol x + 2)) / (z * 100) ^ (#(P ∩ live (H \ K)) + ∑ i ∈ K, (vol i + 2)) * z ^ ∑ i ∈ K, (vol i + 2)
    apply le_of_eq; simp only [pow_add, mul_pow]; /-> ⊢ … / (z ^ #(P ∩ live (H \ K)) * 100 ^ #(P ∩ live (H \ K))) = z ^ #P * ((100 ^ ∑ h ∈ H \ K, (vol h + 2)) * 100 ^ ∑ h ∈ K, (vol h + 2)) / (z ^ #(P ∩ live (H \ K)) * 100 ^ #(P ∩ live (H \ K)) * ((z ^ ∑ h ∈ K, (vol h + 2)) * 100 ^ ∑ h ∈ K, (vol h + 2))) * z ^ ∑ h ∈ K, (vol h + 2) -/ field_simp
  have : 0 ≤ Fac (range S) vol (Wn n u) (H \ K) := Fac_nonneg fun j _ => Wn_nonneg u0 j
  grw [← Pot_eq z0, ← Pot_eq z0, Pot, Pot, a, mul_right_comm, mul_assoc (Base ..), prod_mul_pow_card, mul_assoc, mul_assoc]
  --> ⊢ Base z 100 P H * ((∏ a ∈ K, z ^ (vol a + 2) * rexp L) * Fac (range S) vol (Wn n u) (H \ K)) ≤ Base z 100 P H * (Fac (range S) vol (Wn n w) H * …)
  refine mul_le_mul_of_nonneg_left ?_ (Base_pos z0 (by simp)).le
  --> ⊢ (∏ a ∈ K, z ^ (vol a + 2) * rexp L) * Fac (range S) vol (Wn n u) (H \ K) ≤ Fac (range S) vol (Wn n w) H * …
  rw [← prod_fiberwise_of_maps_to' (fun h i => mem_range.2 (wf.size h (sub i)).2.1) fun j => z ^ (j + 2) * exp L, Gs,
    (by simp [field] : eps = ∑ j ∈ range S, eps / S), mul_sum, ← sum_add_distrib, mul_sum, exp_sum, Fac, Fac, ← prod_mul_distrib, ← prod_mul_distrib]
  --> ⊢ ∏ x ∈ range S, (∏ i ∈ K with vol i = x, z ^ (x + 2) * rexp L) * (↑(cnt vol (H \ K) x)! / Wn n u x ^ cnt vol (H \ K) x) ≤ ∏ x ∈ range S, ↑(cnt vol H x)! / Wn n w x ^ cnt vol H x * rexp (↑n * (eps / ↑S + rexp L * (↑(cnt vol K x) / ↑(cnt vol H x) * w x / (↑x + 2) * z ^ (x + 2))))
  refine prod_le_prod (fun j _ => by have := Wn_nonneg (n := n) u0 j; positivity) fun j _ => ?_
  --> j : ℕ;  x✝ : j ∈ range S
  --> ⊢ (∏ i ∈ K with vol i = j, z ^ (j + 2) * rexp L) * (↑(cnt vol (H \ K) j)! / Wn n u j ^ cnt vol (H \ K) j) ≤ ↑(cnt vol H j)! / Wn n w j ^ cnt vol H j * rexp (↑n * (eps / ↑S + rexp L * (↑(cnt vol K j) / ↑(cnt vol H j) * w j / (↑j + 2) * z ^ (j + 2))))
  rw [prod_const, ← cnt]
  --> ⊢ (z ^ (j + 2) * rexp L) ^ cnt vol K j * … ≤ …
  rcases (cnt vol H j).eq_zero_or_pos with x | x
  --> x : cnt vol H j = 0
  · simp [x, Nat.add_eq_zero_iff.1 (e j ▸ x)]; /-> ⊢ 0 ≤ ↑n * (eps / ↑S) -/ positivity
  --> x : cnt vol H j > 0
  have : 0 < w j := by obtain ⟨h, i, rfl⟩ := filter_nonempty_iff.1 (card_pos.1 x); /-> h : Finset (Port n);  i : h ∈ H;  x✝ : vol h ∈ range S;  x : cnt vol H (vol h) > 0  ⊢ 0 < w (vol h) -/ exact hH h i
  refine le_trans ?_ ((tie (W := Wn n w j) (θ := θ j) (x := z ^ (j + 2) * exp L) (by unfold Wn; positivity) (by positivity)
    (b.log _ ?_) (e j ▸ x) (by rw [← e])).trans_eq ?_)
  --> ⊢ … ≤ ↑(cnt vol (H \ K) j)! / (θ j * Wn n w j) ^ cnt vol (H \ K) j * (z ^ (j + 2) * rexp L) ^ cnt vol K j
  · rcases (cnt vol (H \ K) j).eq_zero_or_pos with x | x
    --> x : cnt vol (H \ K) j = 0
    · simp [x]
    --> x : cnt vol (H \ K) j > 0
    rw [mul_comm, Wn, Wn]; gcongr _ / ?_ ^ _ * _; grw [← l j]; apply le_of_eq; /-> ⊢ θ j * (↑n * (w j / (↑j + 2))) = ↑n * ((fun j => θ j * w j) j / (↑j + 2)) -/ ring
  --> ⊢ cnt vol (H \ K) j ≤ 4 * n + 1
  · grw [cnt, card_filter_le, sdiff_subset]; have := wf.card_live; have := card_ps (live H); /-> this✝ : #(live H) = 4 * ∑ h ∈ H, vol h + #H * 2;  this : #(live H) ≤ 4 * n  ⊢ #H ≤ 4 * n + 1 -/ omega
  --> ⊢ ↑(cnt vol (H \ K) j + cnt vol K j)! / Wn n w j ^ (cnt vol (H \ K) j + cnt vol K j) * rexp (↑n * (eps / ↑S) + (1 - θ j) * Wn n w j * (z ^ (j + 2) * rexp L)) = …
  · rw [← e, one_sub_div (by positivity), Wn]; congr 2; rw [e]; push_cast; /-> ⊢ ↑n * (eps / ↑S) + (↑(cnt vol (H \ K) j) + ↑(cnt vol K j) - ↑(cnt vol (H \ K) j)) / (↑(cnt vol (H \ K) j) + ↑(cnt vol K j)) * (↑n * (w j / (↑j + 2))) * (z ^ (j + 2) * rexp L) = ↑n * (eps / ↑S + rexp L * (↑(cnt vol K j) / (↑(cnt vol (H \ K) j) + ↑(cnt vol K j)) * w j / (↑j + 2) * z ^ (j + 2))) -/ ring

lemma free_count : ∀ᶠ n : ℕ in atTop, ∀ (P : PS n) (Q : Cfg n → Prop), (∀ γ, Q γ → ∃ A, γ.ports A = P) →
    NN P Q ≤ exp (n * (3 / 4 * xl (#P / n) - #P / n * (log 6 / 4) + eps)) := by
  filter_upwards [static Unit, eventually_gt_atTop 0] with n hs hn P Q h
  --> n : ℕ
  --> hs : ∀ (P : Finset (Port n)) (Q : Cfg n → Prop) (l : Port n → Unit) (z : Unit → ℝ) (g : Multiset Unit → ℝ) (c : ℝ), (∀ (a : Unit), 0 ≤ z a) → (∀ (m : Multiset Unit), 0 ≤ g m) → (∀ p ∈ P, 0 < z (l p)) → (∀ (γ : Cfg n), Q γ → ∃ S, γ.ports S = P ∧ 1 ≤ rexp (↑n * c) * ∏ v ∈ S, g (Multiset.map l (γ.fib v).val)) → NN P Q ≤ rexp (↑n * (c + DD univ z 4 g / 24 + ∑ a, (xl (↑(cnt l P a) / ↑n) - ↑(cnt l P a) / ↑n * log (z a)) + eps))
  --> hn : 0 < n;  P : Finset (Port n);  Q : Cfg n → Prop;  h : ∀ (γ : Cfg n), Q γ → ∃ A, γ.ports A = P
  grw [hs P Q (fun _ => ()) (fun _ => √√(6 * (#P / n))) (fun _ => 1) 0 (fun _ => sqrt_nonneg _) (by simp)
    (fun p i => by have := card_pos.2 ⟨p, i⟩; positivity) (by simpa using h)]
  --> ⊢ rexp (↑n * (0 + (DD univ (fun x => √√(6 * (↑(#P) / ↑n))) 4 fun x => 1) / 24 + ∑ a, (xl (↑(cnt (fun x => ()) P a) / ↑n) - ↑(cnt (fun x => ()) P a) / ↑n * log √√(6 * (↑(#P) / ↑n))) + eps)) ≤ …
  gcongr exp (n * (?_ + _))
  --> ⊢ 0 + (DD univ (fun x => √√(6 * (↑(#P) / ↑n))) 4 fun x => 1) / 24 + ∑ a, (xl (↑(cnt (fun x => ()) P a) / ↑n) - ↑(cnt (fun x => ()) P a) / ↑n * log √√(6 * (↑(#P) / ↑n))) ≤ 3 / 4 * xl (↑(#P) / ↑n) - ↑(#P) / ↑n * (log 6 / 4)
  simp only [DD, univ_unique, sum_singleton, cnt, filter_true, mul_one]
  --> ⊢ 0 + √√(6 * (↑(#P) / ↑n)) * (√√(6 * (↑(#P) / ↑n)) * (√√(6 * (↑(#P) / ↑n)) * √√(6 * (↑(#P) / ↑n)))) / 24 + (xl (↑(#P) / ↑n) - ↑(#P) / ↑n * log √√(6 * (↑(#P) / ↑n))) ≤ …
  have : (0 : ℝ) ≤ #P / n := by positivity
  generalize (#P / n : ℝ) = p at *
  --> p : ℝ;  this : 0 ≤ p
  --> ⊢ 0 + √√(6 * p) * (√√(6 * p) * (√√(6 * p) * √√(6 * p))) / 24 + (xl p - p * log √√(6 * p)) ≤ 3 / 4 * xl p - p * (log 6 / 4)
  rcases this.eq_or_lt with rfl | l
  --> this : 0 ≤ 0
  --> ⊢ 0 + √√(6 * 0) * (√√(6 * 0) * (√√(6 * 0) * √√(6 * 0))) / 24 + (xl 0 - 0 * log √√(6 * 0)) ≤ 3 / 4 * xl 0 - 0 * (log 6 / 4)
  · simp
  --> l : 0 < p
  rw [← mul_assoc]
  --> ⊢ 0 + √√(6 * p) * √√(6 * p) * (√√(6 * p) * √√(6 * p)) / 24 + (xl p - p * log √√(6 * p)) ≤ 3 / 4 * xl p - p * (log 6 / 4)
  simp (disch := positivity) only [mul_self_sqrt, log_sqrt, log_mul, xl]
  --> ⊢ 0 + 6 * p / 24 + (p * log p - p - p * ((log 6 + log p) / 2 / 2)) ≤ 3 / 4 * (p * log p - p) - p * (log 6 / 4)
  linarith

/-- `α` bounds the entropy of a history, which lists the threshold and the length of each round. -/
def Valid (g L : ℝ) : List (ℕ × ℝ) → ℝ → (ℕ → ℝ) → ℝ → ℝ → Prop
  | [], p, w, _, α => ∃ z, 1 ≤ z * 100 ∧ ∀ S, Gs S w z + 3 / 4 * xl p - p * (log z + log 6 / 4) + 2 * eps ≤ α
  | (σ, r) :: l, p, w, y, α => ∀ v f, Split σ w v f → ∃ u ξ z κ z' κ' β, v ≤ u ∧ Plan (l = []) u ξ z κ z' κ' r ((p - g) / 4) ∧
    z ≤ y ∧ (255 ≤ σ → z' ≤ y) ∧ 0 ≤ z' - κ' * ξ ∧ Valid g L l (p - 4 * r) (sol u ξ) (z' - κ' * ξ) β ∧
    ∀ S, β + exp L * Gs S f z + xl r - r * log (clk ξ z κ eps) + 6 * eps ≤ α

lemma Valid.clip {r} (h : Valid g L ((min σ s, r) :: l) p w y α) (hu : u ≤ w) (e : ∀ j > s, u j = 0) :
    Valid g L ((σ, r) :: l) p u 1000 α := fun v f x => by
  --> ⊢ ∃ u ξ z κ z' κ' β, v ≤ u ∧ Plan (l = []) u ξ z κ z' κ' r ((p - g) / 4) ∧ z ≤ 1000 ∧ (255 ≤ σ → z' ≤ 1000) ∧ 0 ≤ z' - κ' * ξ ∧ Valid g L l (p - 4 * r) (sol u ξ) (z' - κ' * ξ) β ∧ ∀ (S : ℕ), β + rexp L * Gs S f z + xl r - r * log (clk ξ z κ eps) + 6 * eps ≤ α
  obtain ⟨u, ξ, z, κ, z', κ', β, a, b, -, -, c⟩ := h v f fun j => by have := x j; have := hu j; have := e j; clear h x e hu; /-> j : ℕ;  this✝¹ : 0 ≤ v j ∧ 0 ≤ f j ∧ v j + f j ≤ u j ∧ (j < σ → f j = 0) ∧ (σ < j → v j = 0);  this✝ : u j ≤ w j;  this : j > s → u j = 0  ⊢ 0 ≤ v j ∧ 0 ≤ f j ∧ v j + f j ≤ w j ∧ (j < min σ s → f j = 0) ∧ (min σ s < j → v j = 0) -/ grind
  --> hu : u✝ ≤ w;  e : ∀ j > s, u✝ j = 0;  x : Split σ u✝ v f;  ξ z κ z' κ' β : ℝ;  a : v ≤ u
  --> b : Plan (l = []) u ξ z κ z' κ' r ((p - g) / 4)
  --> c : 0 ≤ z' - κ' * ξ ∧ Valid g L l (p - 4 * r) (sol u ξ) (z' - κ' * ξ) β ∧ ∀ (S : ℕ), β + rexp L * Gs S f z + xl r - r * log (clk ξ z κ eps) + 6 * eps ≤ α
  by_cases e : l = []
  --> e : l = []
  · subst e; /-> e : ∀ j > s, u✝ j = 0;  h : Valid g L [(min σ s, r)] p w y α;  b : Plan ([] = []) u ξ z κ z' κ' r ((p - g) / 4);  c : 0 ≤ z' - κ' * ξ ∧ Valid g L [] (p - 4 * r) (sol u ξ) (z' - κ' * ξ) β ∧ …  ⊢ ∃ u ξ z κ z' κ' β, v ≤ u ∧ Plan ([] = []) u ξ z κ z' κ' r ((p - g) / 4) ∧ z ≤ 1000 ∧ (255 ≤ σ → z' ≤ 1000) ∧ 0 ≤ z' - κ' * ξ ∧ Valid g L [] (p - 4 * r) (sol u ξ) (z' - κ' * ξ) β ∧ … -/ exact ⟨u, ξ, z, κ, 0, 0, β, a, ⟨b.1, b.2, by simp⟩, b.1.z_le, by simp, by simp, c.2⟩
  --> e : ¬l = []
  · exact ⟨u, ξ, z, κ, z', κ', β, a, b, b.1.z_le, fun _ => (b.3 e).1.z_le, c⟩

def Bd (q : Par) (g : ℝ) (l : List (ℕ × ℝ)) (G : ℕ → Fn n) : Prop := 0 ≤ G ∧ ∀ m P H γ w L y α, Inv q m P H γ → (∀ j, 0 ≤ w j) →
  (∀ h ∈ H, 0 < w (vol h)) → 0 ≤ y → Valid g L l (#P / n) w y α → G m P H ≤ exp (n * α - m * L) * Pz q.S w y P H

lemma terminal : ∀ᶠ n in atTop, ∀ q, Big q.S n → Bd (n := n) q g [] (fin q) := by
  filter_upwards [free_count] with n hf q b
  --> n : ℕ
  --> hf : ∀ (P : Finset (Port n)) (Q : Cfg n → Prop), (∀ (γ : Cfg n), Q γ → ∃ A, γ.ports A = P) → NN P Q ≤ rexp (↑n * (3 / 4 * xl (↑(#P) / ↑n) - ↑(#P) / ↑n * (log 6 / 4) + eps))
  --> q : Par;  b : Big q.S n
  refine ⟨fin_nonneg, fun m P H γ w L y α i hw hH y0 ⟨z, hz, l⟩ => ?_⟩
  --> m : ℕ;  P : Finset (Port n);  H : Finset (Finset (Port n));  γ : Cfg n;  w : ℕ → ℝ;  L y α : ℝ
  --> i : Inv q m P H γ;  hw : ∀ (j : ℕ), 0 ≤ w j;  hH : ∀ h ∈ H, 0 < w (vol h);  y0 : 0 ≤ y
  --> x✝ : Valid g L [] (↑(#P) / ↑n) w y α;  z : ℝ;  hz : 1 ≤ z * 100
  --> l : ∀ (S : ℕ), Gs S w z + 3 / 4 * xl (↑(#P) / ↑n) - ↑(#P) / ↑n * (log z + log 6 / 4) + 2 * eps ≤ α
  --> ⊢ fin q m P H ≤ rexp (↑n * α - ↑m * L) * Pz q.S w y P H
  unfold fin; split_ifs with c; swap; /-> c : ¬(P ⊆ live H ∧ m = 0)  ⊢ 0 ≤ rexp (↑n * α - ↑m * L) * Pz q.S w y P H -/ exact mul_nonneg (exp_pos _).le (Pz_nonneg hw y0)
  --> c : P ⊆ live H ∧ m = 0  ⊢ val q m P H ≤ rexp (↑n * α - ↑m * L) * Pz q.S w y P H
  obtain ⟨v, f, s, -, a⟩ := pot_fire (σ := 0) b i.wf subset_rfl (by simp) (by simp) hw hH
  --> v f : ℕ → ℝ;  s : Split 0 w v f
  --> a : ∀ (u : ℕ → ℝ) (z L : ℝ), v ≤ u → 1 ≤ z * 100 → Pz q.S u z P (H \ H) * rexp L ^ #H ≤ Pz q.S w z P H * rexp (↑n * (eps + rexp L * Gs q.S f z))
  have z0 : 0 < z := by linarith
  have : Gs q.S f z ≤ Gs q.S w z := by unfold Gs; gcongr with j; /-> j : ℕ;  a✝ : j ∈ range q.S  ⊢ f j ≤ w j -/ linarith [(s j).1, (s j).2.2.1]
  grw [val, hf P _ fun _ => Inv.sat, Pz_closed c.1 z, ← (div_le_iff₀ (exp_pos _)).2 (a v z 0 le_rfl hz), ← l q.S, ← this]
  --> ⊢ rexp (↑n * (3 / 4 * xl (↑(#P) / ↑n) - ↑(#P) / ↑n * (log 6 / 4) + eps)) ≤ rexp (↑n * (Gs q.S f z + 3 / 4 * xl (↑(#P) / ↑n) - ↑(#P) / ↑n * (log z + log 6 / 4) + 2 * eps) - ↑m * L) * (Pz q.S v z P (H \ H) * rexp 0 ^ #H / rexp (↑n * (eps + rexp 0 * Gs q.S f z)))
  all_goals simp [Pz, Pot, Base, live, c.2]
  any_goals positivity
  --> ⊢ … ≤ rexp (↑n * …) * (z ^ #P / rexp (↑n * (eps + Gs q.S f z)))
  have := b.pos
  --> this : 0 < n
  rw [← le_log_iff_exp_le (by positivity)]
  --> ⊢ ↑n * … ≤ log (… * …)
  simp (disch := positivity) only [log_mul, log_div, log_pow, log_exp]
  --> ⊢ … ≤ ↑n * … + (↑(#P) * log z - ↑n * (eps + Gs q.S f z))
  apply le_of_eq; field_simp; /-> ⊢ ↑n * 3 * xl (↑(#P) / ↑n) - ↑(#P) * log 6 + ↑n * 4 * eps = ↑n * (4 * Gs q.S f z + 3 * xl (↑(#P) / ↑n)) - ↑(#P) * (4 * log z + log 6) + ↑n * 4 * eps * 2 + 4 * … -/ ring

lemma exists_top (w : WF S P H) (h : m < #H) : ∃ f : ℕ → Port n, ∀ k ≤ m,
    k + #(hit H (marks f k m)) = m ∧ ∀ h ∈ hit H (marks f k m), ∀ j ∈ um (marks f k m) H, vol j ≤ vol h := by
  induction m generalizing H with
    (obtain ⟨a, i, j⟩ := exists_max_image _ vol (card_pos.1 h.pos)
     obtain ⟨p, hp⟩ := card_pos.1 (by have := w.size a i; omega : 0 < #a))
  --> h : 0 < #H;  a : Finset (Port n);  i : a ∈ H;  j : ∀ x' ∈ H, vol x' ≤ vol a;  p : Port n;  hp : p ∈ a
  --> ⊢ ∃ f, ∀ k ≤ 0, k + #(hit H (marks f k 0)) = 0 ∧ ∀ h ∈ hit H (marks f k 0), ∀ j ∈ um (marks f k 0) H, vol j ≤ vol h
  | zero => exact ⟨fun _ => p, by simp [hit]⟩
  | succ m ih =>
    --> ih : ∀ {H : Finset (Finset (Port n))}, WF S P H → m < #H → ∃ f, ∀ k ≤ m, k + #(hit H (marks f k m)) = m ∧ ∀ h ∈ hit H (marks f k m), ∀ j ∈ um (marks f k m) H, vol j ≤ vol h
    --> h : m + 1 < #H;  a : Finset (Port n);  i : a ∈ H;  j : ∀ x' ∈ H, vol x' ≤ vol a;  p : Port n
    --> hp : p ∈ a
    --> ⊢ ∃ f, ∀ k ≤ m + 1, k + #(hit H (marks f k (m + 1))) = m + 1 ∧ ∀ h ∈ hit H (marks f k (m + 1)), ∀ j ∈ um (marks f k (m + 1)) H, vol j ≤ vol h
    obtain ⟨f, x⟩ := ih (w.mono (erase_subset a _) subset_rfl) (by rw [card_erase_of_mem i]; /-> ⊢ m < #H - 1 -/ omega)
    --> f : ℕ → Port n
    --> x : ∀ k ≤ m, k + #(hit (H.erase a) (marks f k m)) = m ∧ ∀ h ∈ hit (H.erase a) (marks f k m), ∀ j ∈ um (marks f k m) (H.erase a), vol j ≤ vol h
    refine ⟨Function.update f m p, fun k l => ?_⟩
    --> k : ℕ;  l : k ≤ m + 1
    --> ⊢ k + #(hit H (marks (Function.update f m p) k (m + 1))) = m + 1 ∧ ∀ h ∈ hit H (marks (Function.update f m p) k (m + 1)), ∀ j ∈ um (marks (Function.update f m p) k (m + 1)) H, vol j ≤ vol h
    rcases Nat.le_succ_iff.1 l with l | rfl
    swap; /-> l : m.succ ≤ m + 1  ⊢ m.succ + #(hit H (marks (Function.update f m p) m.succ (m + 1))) = m + 1 ∧ ∀ h ∈ hit H (marks (Function.update f m p) m.succ (m + 1)), ∀ j ∈ um (marks (Function.update f m p) m.succ (m + 1)) H, vol j ≤ vol h -/ · simp [hit]
    --> l : k ≤ m
    rw [marks, ← insert_Ico_right_eq_Ico_add_one l, image_insert, image_congr (g := f) fun j i => Function.update_of_ne (mem_Ico.1 i).2.ne ..,
      Function.update_self, ← marks]
    --> ⊢ k + #(hit H (insert p (marks f k m))) = m + 1 ∧ ∀ h ∈ hit H (insert p (marks f k m)), ∀ j ∈ um (insert p (marks f k m)) H, vol j ≤ vol h
    replace x := x k l
    --> x : k + #(hit (H.erase a) (marks f k m)) = m ∧ ∀ h ∈ hit (H.erase a) (marks f k m), ∀ j ∈ um (marks f k m) (H.erase a), vol j ≤ vol h
    generalize marks f k m = M at x
    --> M : Finset (Port n)
    --> x : k + #(hit (H.erase a) M) = m ∧ ∀ h ∈ hit (H.erase a) M, ∀ j ∈ um M (H.erase a), vol j ≤ vol h
    --> ⊢ k + #(hit H (insert p M)) = m + 1 ∧ ∀ h ∈ hit H (insert p M), ∀ j ∈ um (insert p M) H, vol j ≤ vol h
    rw [um, show hit H (insert p M) = insert a (hit (H.erase a) M) by ext h; have := (w.disj a i h · p hp); clear * - this i hp; /-> h : Finset (Port n);  this : h ∈ H → p ∈ h → a = h  ⊢ h ∈ hit H (insert p M) ↔ h ∈ insert a (hit (H.erase a) M) -/ grind [mem_hit],
      card_insert_of_notMem (by simp [mem_hit])]
    --> ⊢ k + (#(hit (H.erase a) M) + 1) = m + 1 ∧ ∀ h ∈ insert a (hit (H.erase a) M), ∀ j ∈ H \ insert a (hit (H.erase a) M), vol j ≤ vol h
    clear * - x j; grind [um]

lemma Inv.budget {γ} (i : Inv q m P H γ) (he : 0 < q.e) : m < #H := not_le.1 fun l => by
  --> ⊢ False
  choose f hf using fun h : H => card_pos.1 (by have := i.wf.size h h.2; omega : 0 < #h.1)
  --> f : ↥H → Port n;  hf : ∀ (h : ↥H), f h ∈ ↑h
  obtain ⟨U, a, b, c⟩ := i.hard (univ.image f) (by grw [card_image_le, ← l]; simp; /-> ⊢ 0 ≤ ↑(#(live H)) / ↑q.S -/ positivity)
  --> U : Finset (Port n);  a : U ⊆ live H \ image f univ;  b : γ.Stop U;  c : q.e ≤ ↑(#U)
  obtain ⟨p, hp⟩ := card_pos.1 (Nat.cast_pos.1 (he.trans_le c))
  --> p : Port n;  hp : p ∈ U
  obtain ⟨h, x, y⟩ := mem_live.1 (sdiff_subset (a hp))
  --> h : Finset (Port n);  x : h ∈ H;  y : p ∈ h
  exact (Finset.mem_sdiff.1 (a (i.rigid h x U (a.trans sdiff_subset) b p y hp (hf ⟨h, x⟩)))).2 (mem_image_of_mem _ (mem_univ _))

structure Par.Ok (q : Par) (n : ℕ) (g : ℝ) : Prop where
  big : Big q.S n
  ini : q.ini = False
  pos : 0 < q.e
  gap : n * g ≤ q.e - q.M
  fin : Bd (n := n) q g [] (fin q)

/-- The order of the firings, and the size of the last hyperedge that is fired. -/
def Rule (S m : ℕ) (H : Finset (PS n)) (f : ℕ → Port n) (σ : ℕ → ℕ) : Prop := ∀ k ≤ m, σ k ≤ S ∧ (k = m → σ k = S) ∧
  k + #(hit H (marks f k m)) = m ∧ (∀ h ∈ hit H (marks f k m), σ k ≤ vol h) ∧ ∀ h ∈ um (marks f k m) H, vol h ≤ σ k

lemma exists_rule (w : WF S P H) (h : m < #H) : ∃ f σ, Rule S m H f σ := by
  obtain ⟨f, x⟩ := exists_top w h
  --> f : ℕ → Port n
  --> x : ∀ k ≤ m, k + #(hit H (marks f k m)) = m ∧ ∀ h ∈ hit H (marks f k m), ∀ j ∈ um (marks f k m) H, vol j ≤ vol h
  have this (M h) (i : h ∈ um M H) := (w.size h (um_sub i)).2.1.le
  --> this : ∀ (M h : Finset (Port n)), h ∈ um M H → vol h ≤ S
  refine ⟨f, fun k => if k = m then S else (um (marks f k m) H).sup vol, fun k l => ?_⟩
  --> k : ℕ;  l : k ≤ m
  --> ⊢ (fun k => if k = m then S else (um (marks f k m) H).sup vol) k ≤ S ∧ (k = m → (fun k => if k = m then S else (um (marks f k m) H).sup vol) k = S) ∧ k + #(hit H (marks f k m)) = m ∧ (∀ h ∈ hit H (marks f k m), (fun k => if k = m then S else (um (marks f k m) H).sup vol) k ≤ vol h) ∧ ∀ h ∈ um (marks f k m) H, vol h ≤ (fun k => if k = m then S else (um (marks f k m) H).sup vol) k
  by_cases e : k = m
  --> e : k = m
  · simpa [e, hit] using this ∅
  --> e : ¬k = m
  · simpa [e] using ⟨this _, (x k l).1, (x k l).2, fun _ => le_sup⟩

lemma round_le {f σ γ} (ok : q.Ok n g) (bd : Bd q g l G) (cl : l = [] → G = fin q) (i : Inv q m P H γ) (R : Rule q.S m H f σ) (hk : k ≤ m)
    (hr : r ≤ 4 * n) (hw : ∀ j, 0 ≤ w j) (hH : ∀ h ∈ H, 0 < w (vol h)) (h : Valid g L ((σ k, r / n) :: l) (#P / n) w y α) :
    Lz q f k G r m P H ≤ exp (n * (α - eps) - m * L) * Pz q.S w y P H := by
  obtain ⟨-, r1, r2, r3, r4⟩ := R k hk
  --> r1 : k = m → σ k = q.S;  r2 : k + #(hit H (marks f k m)) = m
  --> r3 : ∀ h ∈ hit H (marks f k m), σ k ≤ vol h;  r4 : ∀ h ∈ um (marks f k m) H, vol h ≤ σ k
  obtain ⟨v, f', s, v0, pf⟩ := pot_fire ok.big i.wf hit_sub r3 r4 hw hH
  --> v f' : ℕ → ℝ;  s : Split (σ k) w v f';  v0 : ∀ h ∈ H \ hit H (marks f k m), 0 < v (vol h)
  --> pf : ∀ (u : ℕ → ℝ) (z L : ℝ), v ≤ u → 1 ≤ z * 100 → Pz q.S u z P (H \ hit H (marks f k m)) * rexp L ^ #(hit H (marks f k m)) ≤ Pz q.S w z P H * rexp (↑n * (eps + rexp L * Gs q.S f' z))
  obtain ⟨u, ξ, z, κ, z', κ', β, le, s, y1, y2, y0, nx, h⟩ := h v f' s
  --> u : ℕ → ℝ;  ξ z κ z' κ' β : ℝ;  le : v ≤ u
  --> s : Plan (l = []) u ξ z κ z' κ' (↑r / ↑n) ((↑(#P) / ↑n - g) / 4);  y1 : z ≤ y
  --> y2 : 255 ≤ σ k → z' ≤ y;  y0 : 0 ≤ z' - κ' * ξ
  --> nx : Valid g L l (↑(#P) / ↑n - 4 * (↑r / ↑n)) (sol u ξ) (z' - κ' * ξ) β
  --> h : ∀ (S : ℕ), β + rexp L * Gs S f' z + xl (↑r / ↑n) - ↑r / ↑n * log (clk ξ z κ eps) + 6 * eps ≤ α
  have hn := ok.big.pos
  --> hn : 0 < n
  refine (s.bound (K := #P - 4 * r) ok.big ok.ini (by field_simp; linarith [ok.gap]) bd.1 (fun x _ _ y => ?_) hk
    (fun T H γ i e => bd.2 k T H γ _ L _ β i (sol_nonneg s.1.w0 s.1.ξp.le) (fun _ _ => s.1.pos s.1.ξ0.le _) y0
    (by rwa [e, sub_div, mul_div_assoc])) i (by simp) hr fun h i => (v0 h i).trans_le (le _)).trans ?_
  --> h✝ : Valid g L ((σ k, ↑r / ↑n) :: l) (↑(#P) / ↑n) w y✝ α;  y1 : z ≤ y✝;  y2 : 255 ≤ σ k → z' ≤ y✝
  --> x : l = [];  y : G k x✝¹ x✝ ≠ 0  ⊢ x✝¹ ⊆ live x✝
  · rw [cl x] at y; /-> y : fin q k x✝¹ x✝ ≠ 0 -/ exact (ite_ne_right_iff.1 y).1.1
  --> ⊢ rexp (↑n * β - ↑k * L + ↑n * (xl (↑r / ↑n) - ↑r / ↑n * log (clk ξ z κ eps) + 4 * eps)) * Pz q.S u (if k = m ∧ ¬l = [] then z' else z) P (um (marks f k m) H) ≤ …
  have z0 := s.1.zpos
  --> z0 : 0 < z
  replace pf := pf u z L le s.1.z0
  --> pf : Pz q.S u z P (H \ hit H (marks f k m)) * rexp L ^ #(hit H (marks f k m)) ≤ Pz q.S w z P H * rexp (↑n * (eps + rexp L * Gs q.S f' z))
  grw [show Pz _ _ _ _ _ ≤ Pz q.S w y P H * exp (n * (eps + exp L * Gs q.S f' z)) / exp L ^ #(hit H (marks f k m)) from ?_]
  --> ⊢ … * (Pz q.S w y P H * rexp (↑n * (eps + rexp L * Gs q.S f' z)) / rexp L ^ #(hit H (marks f k m))) ≤ …
  · have : 0 ≤ Pz q.S w y P H := Pz_nonneg hw (z0.le.trans y1)
    grw [← h q.S, ← exp_nat_mul, mul_div_assoc, ← exp_sub, mul_comm (Pz ..), ← mul_assoc, ← exp_add]
    --> ⊢ rexp (↑n * β - ↑k * L + … + (↑n * (eps + rexp L * Gs q.S f' z) - ↑(#(hit H (marks f k m))) * L)) * Pz q.S w y P H ≤ rexp (↑n * (β + rexp L * Gs q.S f' z + xl (↑r / ↑n) - ↑r / ↑n * log (clk ξ z κ eps) + 6 * eps - eps) - ↑m * L) * Pz q.S w y P H
    gcongr exp ?_ * _; rify at r2; /-> r2 : ↑k + ↑(#(hit H (marks f k m))) = ↑m  ⊢ … + … ≤ … - ↑m * L -/ linear_combination (-L) * r2
  --> ⊢ … ≤ Pz q.S w y P H * rexp (↑n * (eps + rexp L * Gs q.S f' z)) / rexp L ^ #(hit H (marks f k m))
  rw [le_div_iff₀ (by positivity)]
  --> ⊢ … * rexp L ^ #(hit H (marks f k m)) ≤ …
  split_ifs with c; swap; /-> c : ¬(k = m ∧ ¬l = [])  ⊢ Pz q.S u z P (um (marks f k m) H) * rexp L ^ #(hit H (marks f k m)) ≤ … -/ · grw [um, pf, Pz_mono hw z0.le y1]
  --> c : k = m ∧ ¬l = []  ⊢ Pz q.S u z' P (um (marks f k m) H) * rexp L ^ #(hit H (marks f k m)) ≤ …
  grw [Pz_mono s.1.w0 (s.3 c.2).1.zpos.le (y2 (r1 c.1 ▸ ok.big.S0))]
  --> ⊢ Pz q.S u y P (um (marks f k m) H) * rexp L ^ #(hit H (marks f k m)) ≤ …
  have := z0.trans_le y1
  --> this : 0 < y
  simpa [c.1, hit, Pz, mul_assoc, z0, this] using pf

def Paths (R : ℕ → ℝ) (i : ℕ) : ℕ → List (ℕ × ℝ) → Prop
  | D + 1, (_, r) :: l => 0 ≤ r ∧ r ≤ R i ∧ (l = [] ∨ R i - eps ≤ r ∧ Paths R (i + 1) D l)
  | _, _ => False

noncomputable def below (q : Par) (p : ℝ) (m : ℕ) : Fn n := fun P H => if #P < n * p then val q m P H else 0

lemma below_nonneg : 0 ≤ below (n := n) q p := fun _ _ _ => ite_nonneg NN_nonneg le_rfl

/-- One history dominates, so the multipliers may be chosen with hindsight. -/
theorem hindsight (ok : q.Ok n g) {R : ℕ → ℝ} (hR : ∀ j, 0 ≤ R j ∧ R j ≤ 4) {D i} {Φ : (ℕ → Fn n) → ℝ} (lin : Lin Φ) {t} (t0 : 0 ≤ t)
    (h : ∀ l G, Paths R i D l → Bd q g l G → Φ G ≤ t) : Φ (below q (g + 4 * ∑ j ∈ range D, (R (i + j) - eps))) ≤ t * exp (n * eps) ^ D := by
  have hn := ok.big.pos; have e0 := eps_pos
  --> hn : 0 < n;  e0 : 0 < eps
  induction D generalizing i Φ with let A := AddMonoidHom.mk' Φ lin.add
  | zero =>
    --> h : ∀ (l : List (ℕ × ℝ)) (G : ℕ → Fn n), Paths R i 0 l → Bd q g l G → Φ G ≤ t;  A : (ℕ → Fn n) →+ ℝ
    --> ⊢ Φ (below q (g + 4 * ∑ j ∈ range 0, (R (i + j) - eps))) ≤ t * rexp (↑n * eps) ^ 0
    refine (lin.mono fun m P H => ?_).trans (A.map_zero.trans_le (by simpa))
    --> m : ℕ;  P : Finset (Port n);  H : Finset (Finset (Port n))
    --> ⊢ below q (g + 4 * ∑ j ∈ range 0, (R (i + j) - eps)) m P H ≤ 0 m P H
    unfold below; split_ifs with c; swap; /-> c : ¬↑(#P) < ↑n * (g + 4 * ∑ j ∈ range 0, (R (i + j) - eps))  ⊢ 0 ≤ 0 m P H -/ rfl
    --> c : ↑(#P) < ↑n * (g + 4 * ∑ j ∈ range 0, (R (i + j) - eps))  ⊢ val q m P H ≤ 0 m P H
    exact NN_wlog le_rfl fun γ i => by simp at c; /-> h : ∀ (l : List (ℕ × ℝ)) (G : ℕ → Fn n), Paths R i✝ 0 l → Bd q g l G → Φ G ≤ t;  γ : Cfg n;  i : Inv q m P H γ;  c : ↑(#P) < ↑n * g  ⊢ NN P (Inv q m P H) ≤ 0 m P H -/ linarith [i.dead_le, ok.gap, (#(P \ live H)).cast_nonneg (α := ℝ)]
  | succ D ih =>
    --> ih : ∀ {i : ℕ} {Φ : (ℕ → Fn n) → ℝ}, Lin Φ → (∀ (l : List (ℕ × ℝ)) (G : ℕ → Fn n), Paths R i D l → Bd q g l G → Φ G ≤ t) → Φ (below q (g + 4 * ∑ j ∈ range D, (R (i + j) - eps))) ≤ t * rexp (↑n * eps) ^ D
    --> h : ∀ (l : List (ℕ × ℝ)) (G : ℕ → Fn n), Paths R i (D + 1) l → Bd q g l G → Φ G ≤ t
    --> A : (ℕ → Fn n) →+ ℝ
    --> ⊢ Φ (below q (g + 4 * ∑ j ∈ range (D + 1), (R (i + j) - eps))) ≤ t * rexp (↑n * eps) ^ (D + 1)
    have := Fin.pos_iff_nonempty.1 hn
    --> this : Nonempty (Fin n)
    choose! f σ ru using fun m H (w : WF (n := n) q.S ∅ H) (h : m < #H) => exists_rule w h
    --> f : ℕ → Finset (Finset (Port n)) → ℕ → Port n;  σ : ℕ → Finset (Finset (Port n)) → ℕ → ℕ
    --> ru : ∀ (m : ℕ) (H : Finset (Finset (Port n))), WF q.S ∅ H → m < #H → Rule q.S m H (f m H) (σ m H)
    let Rd (s j G m P H) := ∑ k ∈ range (m + 1) with σ m H k = s, Lz q (f m H) k G j m P H
    have lr (s j m P H) : Lin (Rd s j · m P H) := .sum fun _ => lin_Lz
    replace ru {m P H γ} (i : Inv q m P H γ) := ru m H (i.wf.mono subset_rfl (by simp)) (i.budget ok.pos)
    --> ru : ∀ {m : ℕ} {P : Finset (Port n)} {H : Finset (Finset (Port n))} {γ : Cfg n}, Inv q m P H γ → Rule q.S m H (f m H) (σ m H)
    have bd (s j l G) (a : j ≤ 4 * n) (b : Bd q g l G) (c : l = [] → G = fin q) : Bd q g ((s, j / n) :: l) (Rd s j G) := by
      refine ⟨fun _ _ _ => (lr ..).pos b.1, fun m P H γ w L y α i hw hH y0 v => ?_⟩
      --> h : ∀ (l : List (ℕ × ℝ)) (G : ℕ → Fn n), Paths R i✝ (D + 1) l → Bd q g l G → Φ G ≤ t;  m : ℕ
      --> P : Finset (Port n);  H : Finset (Finset (Port n));  γ : Cfg n;  w : ℕ → ℝ;  L y α : ℝ
      --> i : Inv q m P H γ;  hw : ∀ (j : ℕ), 0 ≤ w j;  hH : ∀ h ∈ H, 0 < w (vol h);  y0 : 0 ≤ y
      --> v : Valid g L ((s, ↑j / ↑n) :: l) (↑(#P) / ↑n) w y α
      --> ⊢ Rd s j G m P H ≤ rexp (↑n * α - ↑m * L) * Pz q.S w y P H
      have : 0 ≤ Pz q.S w y P H := Pz_nonneg hw y0
      have : m ≤ 4 * n := by have := i.wf.card_live; have := card_ps (live H); have := i.budget ok.pos; /-> this✝¹ : #(live H) = 4 * ∑ h ∈ H, vol h + #H * 2;  this✝ : #(live H) ≤ 4 * n;  this : m < #H -/ omega
      refine (sum_le_card_nsmul _ _ _ fun k x => round_le ok b c i (ru i) (mem_range_succ_iff.1 (mem_filter.1 x).1) a hw hH
        ((mem_filter.1 x).2.symm ▸ v)).trans ?_
      --> ⊢ #({k ∈ range m.succ | σ m H k = s}) • (rexp (↑n * (α - eps) - ↑m * L) * Pz q.S w y P H) ≤ …
      grw [nsmul_eq_mul, card_filter_le, card_range, (Nat.succ_le_succ this).trans (Nat.le_self_pow two_ne_zero _)]; push_cast
      --> ⊢ (4 * ↑n + 1) ^ 2 * (rexp (↑n * (α - eps) - ↑m * L) * Pz q.S w y P H) ≤ rexp (↑n * α - ↑m * L) * Pz q.S w y P H
      grw [ok.big.poly, ← mul_assoc, ← exp_add]; apply le_of_eq; /-> ⊢ rexp (↑n * eps + (↑n * (α - eps) - ↑m * L)) * Pz q.S w y P H = rexp (↑n * α - ↑m * L) * Pz q.S w y P H -/ ring_nf
    have r0 := Nat.floor_le (mul_nonneg n.cast_nonneg (hR i).1)
    --> r0 : ↑⌊↑n * R i⌋₊ ≤ ↑n * R i
    have r1 := Nat.lt_floor_add_one (n * R i)
    --> r1 : ↑n * R i < ↑⌊↑n * R i⌋₊ + 1
    generalize ⌊n * R i⌋₊ = r at r0 r1
    --> r : ℕ;  r0 : ↑r ≤ ↑n * R i;  r1 : ↑n * R i < ↑r + 1
    have S0 := q.S.cast_nonneg (α := ℝ); have S1 := ok.big.lin
    --> S0 : 0 ≤ ↑q.S;  S1 : 100000 * (↑q.S + 2) ≤ ↑n * eps
    replace r1 : n * (R i - eps) ≤ r := by linarith
    have r2 : r ≤ 4 * n := by rify; /-> ⊢ ↑r ≤ 4 * ↑n -/ grw [r0, (hR i).2, mul_comm]
    grw [lin.mono (G := ∑ x ∈ range (r + 1) ×ˢ range (q.S + 1),
      Rd x.2 x.1 (if x.1 = r then below q (g + 4 * ∑ j ∈ range D, (R (i + 1 + j) - eps)) else fin q)) fun m P H => ?_]
    --> ⊢ Φ (∑ x ∈ range (r + 1) ×ˢ range (q.S + 1), Rd x.2 x.1 (if x.1 = r then below q (g + 4 * ∑ j ∈ range D, (R (i + 1 + j) - eps)) else fin q)) ≤ t * rexp (↑n * eps) ^ (D + 1)
    · refine (map_sum A _ _).trans_le ((sum_le_card_nsmul _ _ (t * exp (n * eps) ^ D) ?_).trans ?_)
      --> ⊢ ∀ x ∈ range (r + 1) ×ˢ range (q.S + 1), A (Rd x.2 x.1 …) ≤ t * rexp (↑n * eps) ^ D
      rintro ⟨j, s⟩ x
      --> j s : ℕ;  x : (j, s) ∈ range (r + 1) ×ˢ range (q.S + 1)
      --> ⊢ A (Rd (j, s).2 (j, s).1 (if (j, s).1 = r then … else fin q)) ≤ t * rexp (↑n * eps) ^ D
      · have l : j ≤ r := mem_range_succ_iff.1 (mem_product.1 x).1
        have u : j / n ≤ R i := by grw [l, r0]; field_simp; /-> ⊢ R i ≤ R i -/ rfl
        dsimp only; split_ifs with e
        --> e : j = r
        --> ⊢ A (Rd s j (below q (g + 4 * ∑ j ∈ range D, (R (i + 1 + j) - eps)))) ≤ t * rexp (↑n * eps) ^ D
        · exact ih (lin.comp (lr s j)) fun a G b c => h ((s, j / n) :: a) _ ⟨by positivity, u, .inr ⟨by rw [e]; field_simp; linarith, b⟩⟩
            (bd _ _ _ _ (by omega) c fun e => by simp [e, Paths] at b)
        --> e : ¬j = r  ⊢ A (Rd s j (fin q)) ≤ t * rexp (↑n * eps) ^ D
        · exact (h [(s, j / n)] _ ⟨by positivity, u, .inl rfl⟩ (bd _ _ _ _ (by omega) ok.fin fun _ => rfl)).trans
            (le_mul_of_one_le_right t0 (one_le_pow₀ (one_le_exp (by positivity))))
      --> ⊢ #(range (r + 1) ×ˢ range (q.S + 1)) • (t * rexp (↑n * eps) ^ D) ≤ t * rexp (↑n * eps) ^ (D + 1)
      grw [nsmul_eq_mul, card_product, card_range, card_range, r2, (by rify; unfold eps at S1; linarith : q.S ≤ 4 * n)]; push_cast
      --> ⊢ (4 * ↑n + 1) * (4 * ↑n + 1) * (t * rexp (↑n * eps) ^ D) ≤ t * rexp (↑n * eps) ^ (D + 1)
      grw [← sq, ok.big.poly]; apply le_of_eq; /-> ⊢ rexp (↑n * eps) * (t * rexp (↑n * eps) ^ D) = t * rexp (↑n * eps) ^ (D + 1) -/ ring
    --> m : ℕ;  P : Finset (Port n);  H : Finset (Finset (Port n))
    --> ⊢ below q … m P H ≤ (∑ x ∈ range (r + 1) ×ˢ range (q.S + 1), Rd x.2 x.1 (if x.1 = r then below q (g + 4 * ∑ j ∈ range D, (R (i + 1 + j) - eps)) else fin q)) m P H
    have G0 (p j) : 0 ≤ if j = r then below (n := n) q p else fin q := ite_nonneg below_nonneg fin_nonneg
    simp only [Finset.sum_apply]
    --> ⊢ … ≤ ∑ c ∈ range (r + 1) ×ˢ range (q.S + 1), Rd c.2 c.1 (if c.1 = r then … else fin q) m P H
    rw [below]; split; swap; /-> h✝ : ¬↑(#P) < ↑n * (g + 4 * ∑ j ∈ range (D + 1), (R (i + j) - eps))  ⊢ 0 ≤ ∑ c ∈ range (r + 1) ×ˢ range (q.S + 1), Rd c.2 c.1 (if c.1 = r then below q (g + 4 * ∑ j ∈ range D, (R (i + 1 + j) - eps)) else fin q) m P H -/ exact sum_nonneg fun _ _ => (lr ..).pos (G0 _ _)
    --> h✝ : ↑(#P) < ↑n * (g + 4 * ∑ j ∈ range (D + 1), (R (i + j) - eps))  ⊢ val q m P H ≤ …
    rename_i c
    --> c : ↑(#P) < ↑n * (g + 4 * ∑ j ∈ range (D + 1), (R (i + j) - eps))
    refine NN_wlog (sum_nonneg fun _ _ => (lr ..).pos (G0 _ _)) fun γ i => ?_
    --> h : ∀ (l : List (ℕ × ℝ)) (G : ℕ → Fn n), Paths R i✝ (D + 1) l → Bd q g l G → Φ G ≤ t
    --> r0 : ↑r ≤ ↑n * R i✝;  r1 : ↑n * (R i✝ - eps) ≤ ↑r
    --> c : ↑(#P) < ↑n * (g + 4 * ∑ j ∈ range (D + 1), (R (i✝ + j) - eps));  γ : Cfg n;  i : Inv q m P H γ
    --> ⊢ NN P (Inv q m P H) ≤ ∑ c ∈ range (r + 1) ×ˢ range (q.S + 1), Rd c.2 c.1 (if c.1 = r then below q (g + 4 * ∑ j ∈ range D, (R (i✝ + 1 + j) - eps)) else fin q) m P H
    rw [sum_product]; dsimp +instances only [Rd]
    --> ⊢ NN P (Inv q m P H) ≤ ∑ x ∈ range (r + 1), ∑ y ∈ range (q.S + 1), ∑ k ∈ range (m + 1) with σ m H k = y, Lz q (f m H) k (if x = r then … else fin q) x m P H
    have this (k) (x : k ∈ range (m + 1)) : σ m H k ∈ range (q.S + 1) := mem_range_succ_iff.2 (ru i k (mem_range_succ_iff.1 x)).1
    simp only [sum_fiberwise_of_maps_to this]
    --> ⊢ NN P (Inv q m P H) ≤ ∑ x ∈ range (r + 1), ∑ k ∈ range (m + 1), …
    refine le_Lz hn ok.ini.mp (G0 _) (fun j l => (if_neg l.ne).ge) fun k T H e => ?_
    --> i : Inv q m P H✝ γ;  this : ∀ k ∈ range (m + 1), σ m H✝ k ∈ range (q.S + 1);  k : ℕ
    --> T : Finset (Port n);  e : #T + 4 * r = #P
    --> ⊢ val q k T H ≤ (if r = r then below q (g + 4 * ∑ j ∈ range D, (R (i✝ + 1 + j) - eps)) else fin q) k T H
    simp only [sum_range_succ', add_zero, ← add_assoc, add_right_comm _ _ 1] at c
    --> c : ↑(#P) < ↑n * (g + 4 * (∑ x ∈ range D, (R (i✝ + 1 + x) - eps) + (R i✝ - eps)))
    rify at e; /-> e : ↑(#T) + 4 * ↑r = ↑(#P) -/ rw [if_pos rfl, below, if_pos (by linarith)]

/-- A bound on the entropy of the sets with `b n` cut ports and `(p + 3 b) n` inner ports. -/
def AB (Q : Gr n → VS n → Prop) (b p t : ℝ) : Prop := ∀ P : PS n, #(bd P) / n = b → #(inn P) / n - 3 * b = p →
  NN P (fun γ => ∃ A, γ.ports A = P ∧ Q γ.gr A) ≤ exp (n * (xl (#(inn P) / n) / 2 + xl b + t + 4 * eps))

def Won (g c : ℝ) (s : ℕ) (u p t : ℝ) (l : List (ℕ × ℝ)) : Prop := ∃ L ξ w y, -100 ≤ L ∧ eps < ξ ∧ ξ ≤ 100 ∧
  (fun j => if j ≤ s then sol pure1 ξ j else 0) ≤ w ∧ Valid g L l p w y (t + c * L + u * log (ξ - eps) - 200 * eps)

def Game (g c : ℝ) (s : ℕ) (u p t : ℝ) : Prop := ∃ R : ℕ → ℝ, ∃ D ≤ 100, (∀ j, 0 ≤ R j ∧ R j ≤ 4) ∧ 0 ≤ p ∧
  p < g + 4 * ∑ j ∈ range D, (R (2 + j) - eps) ∧ ∀ σ ≤ s, ∀ r l, Paths R 2 D ((σ, r) :: l) → Won g c s u p t ((σ, r) :: l)

theorem root (g s) : ∀ᶠ n : ℕ in atTop, ∀ b x e d c u p t, 0 ≤ c → 2 * c + 1e-9 ≤ d → d < e → g ≤ e - 4 * d - 3 * b → Game g c s u p t →
    AB (n := n) (·.Side b x e d s) u p t := by
  obtain ⟨S, h, hS, S1⟩ := (exists_big.and ((eventually_gt_atTop s).and (eventually_ge_atTop (10 ^ 10)))).exists
  --> S : ℕ;  h : ∀ᶠ (n : ℕ) in atTop, Big S n;  hS : s < S;  S1 : 10 ^ 10 ≤ S
  filter_upwards [h, terminal (g := g), eventually_ge_atTop (10 ^ 11)] with n big fi n1
  --> n : ℕ;  big : Big S n;  fi : ∀ (q : Par), Big q.S n → Bd q g [] (fin q);  n1 : 10 ^ 11 ≤ n
  rintro b x e d c _ _ t c0 c1 c2 hg ⟨R, D, D1, hR, p0, p1, won⟩ P rfl rfl
  --> b x e d c t : ℝ;  c0 : 0 ≤ c;  c1 : 2 * c + 1e-9 ≤ d;  c2 : d < e;  hg : g ≤ e - 4 * d - 3 * b
  --> R : ℕ → ℝ;  D : ℕ;  D1 : D ≤ 100;  hR : ∀ (j : ℕ), 0 ≤ R j ∧ R j ≤ 4;  P : Finset (Port n)
  --> p0 : 0 ≤ ↑(#(inn P)) / ↑n - 3 * (↑(#(bd P)) / ↑n)
  --> p1 : ↑(#(inn P)) / ↑n - 3 * (↑(#(bd P)) / ↑n) < g + 4 * ∑ j ∈ range D, (R (2 + j) - eps)
  --> won : ∀ σ ≤ s, ∀ (r : ℝ) (l : List (ℕ × ℝ)), Paths R 2 D ((σ, r) :: l) → Won g c s (↑(#(bd P)) / ↑n) (↑(#(inn P)) / ↑n - 3 * (↑(#(bd P)) / ↑n)) t ((σ, r) :: l)
  --> ⊢ (NN P fun γ => ∃ A, γ.ports A = P ∧ (fun x_1 => x_1.Side b x e d s) γ.gr A) ≤ rexp (↑n * (xl (↑(#(inn P)) / ↑n) / 2 + xl (↑(#(bd P)) / ↑n) + t + 4 * eps))
  have S0 := hS.pos; have hn := big.pos; have e0 := eps_pos
  --> S0 : 0 < S;  hn : 0 < n;  e0 : 0 < eps
  let q (i) : Par := ⟨i, S, s, n * (e - d), 3 * n * (b + d), hS⟩
  have ok : (q False).Ok n g := ⟨big, rfl, by have := sub_pos.2 c2; positivity, by grw [hg]; dsimp only [q]; linarith, fi _ big⟩
  have m0 := Nat.le_ceil (n * c)
  --> m0 : ↑n * c ≤ ↑⌈↑n * c⌉₊
  have m1 := (Nat.ceil_lt_add_one (by positivity : 0 ≤ n * c)).le
  --> m1 : ↑⌈↑n * c⌉₊ ≤ ↑n * c + 1
  generalize ⌈n * c⌉₊ = m at m0 m1
  --> m : ℕ;  m0 : ↑n * c ≤ ↑m;  m1 : ↑m ≤ ↑n * c + 1
  have ib := inn_add_bd P
  --> ib : #(inn P) + #(bd P) = #P
  rify at ib n1
  --> ib : ↑(#(inn P)) + ↑(#(bd P)) = ↑(#P);  n1 : 10 ^ 11 ≤ ↑n
  generalize hp : (#(inn P) / n - 3 * (#(bd P) / n) : ℝ) = p at *
  --> p : ℝ;  hp : ↑(#(inn P)) / ↑n - 3 * (↑(#(bd P)) / ↑n) = p;  p0 : 0 ≤ p
  --> p1 : p < g + 4 * ∑ j ∈ range D, (R (2 + j) - eps)
  --> won : ∀ σ ≤ s, ∀ (r : ℝ) (l : List (ℕ × ℝ)), Paths R 2 D ((σ, r) :: l) → Won g c s (↑(#(bd P)) / ↑n) p t ((σ, r) :: l)
  replace hp : #P = n * p + 4 * #(bd P) := by field_simp at hp; /-> hp : ↑(#(inn P)) - 3 * ↑(#(bd P)) = ↑n * p -/ linarith
  refine (NN_mono (R := Inv (q True) m P (edges P)) fun γ ⟨A, e, h⟩ => e ▸ side_inv h hS (by grw [← S1, ← c1]; push_cast; linarith)).trans
    (NN_wlog (exp_pos _).le fun γ i => ?_)
  --> γ : Cfg n;  i : Inv (q True) m P (edges P) γ  ⊢ NN P (Inv (q True) m P (edges P)) ≤ …
  let f (_ : ℕ) : Port n := ((⟨0, hn⟩, true), true)
  have P0 : 0 ≤ Pz S pure1 1 P (edges P) := Pz_nonneg pure1_nonneg zero_le_one
  refine le_trans ?_ ((hindsight ok hR (D := D) (i := 2) ((@lin_Lz n (q True) f m #(bd P) m P (edges P)).comp
    (R := fun G k P H => if P ⊆ live H then G k P H else 0) fun _ _ _ => .ite (fun _ => .eval) fun _ => .zero)
    (mul_nonneg (exp_pos (n * (t + xl (#(bd P) / n) - 97 * eps))).le P0) fun l G pa hb => ?_).trans ?_)
  --> ⊢ NN P (Inv (q True) m P (edges P)) ≤ Lz (q True) f m (fun k P H => if P ⊆ live H then below (q False) (g + 4 * ∑ j ∈ range D, (R (2 + j) - eps)) k P H else 0) (#(bd P)) m P (edges P)
  · refine le_start hn trivial (by rw [live_edges]; congr 1; clear * -; grind) fun T H a e => ?_
    --> c2 : d < e✝;  hg : g ≤ e✝ - 4 * d - 3 * b;  T : Finset (Port n);  H : Finset (Finset (Port n))
    --> a : T ⊆ live H;  e : #T + 4 * #(bd P) = #P
    --> ⊢ val (q True) m T H ≤ if T ⊆ live H then below (q False) … m T H else 0
    rify at e; grw [if_pos a, below, if_pos (by linear_combination (n : ℝ) * p1 + e + hp)]
    --> e : ↑(#T) + 4 * ↑(#(bd P)) = ↑(#P)  ⊢ val (q True) m T H ≤ val (q False) m T H
    exact NN_mono fun _ i => {i with ini := False.elim}
  --> l : List (ℕ × ℝ);  G : ℕ → Fn n;  pa : Paths R 2 D l;  hb : Bd (q False) g l G
  --> ⊢ Lz (q True) f m (fun k P H => if P ⊆ live H then G k P H else 0) (#(bd P)) m P (edges P) ≤ rexp (↑n * (t + xl (↑(#(bd P)) / ↑n) - 97 * eps)) * Pz S pure1 1 P (edges P)
  · obtain _ | ⟨⟨σ, r⟩, l⟩ := l
    --> pa : Paths R 2 D [];  hb : Bd (q False) g [] G
    · simp [Paths] at pa
    --> σ : ℕ;  r : ℝ;  pa : Paths R 2 D ((σ, r) :: l);  hb : Bd (q False) g ((σ, r) :: l) G
    obtain ⟨L, ξ, w, y, L0, ξ0, ξ1, hw, v⟩ := won _ (min_le_right σ s) r l (by cases D <;> exact pa)
    --> L ξ : ℝ;  w : ℕ → ℝ;  y : ℝ;  L0 : -100 ≤ L;  ξ0 : eps < ξ;  ξ1 : ξ ≤ 100
    --> hw : (fun j => if j ≤ s then sol pure1 ξ j else 0) ≤ w
    --> v : Valid g L ((min σ s, r) :: l) p w y (t + c * L + ↑(#(bd P)) / ↑n * log (ξ - eps) - 200 * eps)
    have sl : Slope (q True).ini pure1 ξ 1 0 0 := ⟨le_rfl, ξ0, ξ1, le_rfl, by simp, _, le_rfl, fun S =>
      (Ps_le (N := 1) pure1_nonneg (fun _ h => if_neg h.not_gt) (by positivity) S).trans (by norm_num [Ps, pure1, eps]), (absurd trivial ·)⟩
    have pos := sl.pos ξ0.le
    --> pos : ∀ (j : ℕ), 0 < sol pure1 ξ j
    refine (sl.under_out big (sl.avalanche (B := n * (t + c * L + #(bd P) / n * log (ξ - eps) - 200 * eps) - m * L) big (absurd trivial ·)
      (fun T H γ i e => ?_) i hp) (card_ps _) fun h i => by simp [vol_edges h i, pure1]).trans ?_
    --> c2 : d < e✝;  hg : g ≤ e✝ - 4 * d - 3 * b;  i✝ : Inv (q True) m P (edges P) γ✝;  T : Finset (Port n)
    --> H : Finset (Finset (Port n));  i : Inv (q True) m T H γ;  e : ↑(#T) = ↑n * p
    --> ⊢ (if T ⊆ live H then G m T H else 0) ≤ rexp (↑n * (t + c * L + ↑(#(bd P)) / ↑n * log (ξ - eps) - 200 * eps) - ↑m * L) * Pz (q True).S (sol pure1 ξ) (1 - 0 * ξ) T H
    · split_ifs with a; swap; /-> a : ¬T ⊆ live H  ⊢ 0 ≤ rexp (↑n * (t + c * L + ↑(#(bd P)) / ↑n * log (ξ - eps) - 200 * eps) - ↑m * L) * Pz (q True).S (sol pure1 ξ) (1 - 0 * ξ) T H -/ exact mul_nonneg (exp_pos _).le (Pz_nonneg (pos · |>.le) (by simp))
      --> a : T ⊆ live H
      --> ⊢ G m T H ≤ rexp (↑n * (t + c * L + ↑(#(bd P)) / ↑n * log (ξ - eps) - 200 * eps) - ↑m * L) * Pz (q True).S (sol pure1 ξ) (1 - 0 * ξ) T H
      have vs (h) (j : h ∈ H) : vol h ≤ s := (i.ini trivial).1.vol_le (i.ini trivial).2.2 (sub_live j) (i.rigid h j) (i.wf.size h j).2.2
      refine (hb.2 m T H γ _ L 1000 _ {i with ini := False.elim} (fun j => ite_nonneg (pos j).le le_rfl) (fun h j => by simp [vs h j, pos]) (by simp)
        (eq_div_of_mul_eq (by positivity) ((mul_comm ..).trans e.symm) ▸ v.clip hw fun _ h => if_neg h.not_ge)).trans_eq ?_
      --> ⊢ … * Pz (q False).S (fun j => if j ≤ s then sol pure1 ξ j else 0) 1000 T H = rexp (↑n * (t + c * L + ↑(#(bd P)) / ↑n * log (ξ - eps) - 200 * eps) - ↑m * L) * …
      rw [Pz_closed a (1 - 0 * ξ), Pz, Pz, Pot, Pot]; congr 3
      --> ⊢ Fac (range (q False).S) vol (Wn n fun j => if j ≤ s then sol pure1 ξ j else 0) H = Fac (range (q True).S) vol (Wn n (sol pure1 ξ)) H
      refine prod_congr rfl fun j _ => ?_
      --> j : ℕ;  x✝ : j ∈ range (q True).S
      --> ⊢ ↑(cnt vol H j)! / Wn n (fun j => if j ≤ s then sol pure1 ξ j else 0) j ^ cnt vol H j = ↑(cnt vol H j)! / Wn n (sol pure1 ξ) j ^ cnt vol H j
      by_cases l : j ≤ s
      --> pa : Paths R 2 D ((σ, r) :: l✝);  hb : Bd (q False) g ((σ, r) :: l✝) G
      --> v : Valid g L ((min σ s, r) :: l✝) p w y (t + c * L + ↑(#(bd P)) / ↑n * log (ξ - eps) - 200 * eps)
      --> l : j ≤ s
      · simp [Wn, l]
      --> pa : Paths R 2 D ((σ, r) :: l✝);  hb : Bd (q False) g ((σ, r) :: l✝) G
      --> v : Valid g L ((min σ s, r) :: l✝) p w y (t + c * L + ↑(#(bd P)) / ↑n * log (ξ - eps) - 200 * eps)
      --> l : ¬j ≤ s
      · simp [show cnt vol H j = 0 from card_filter_eq_zero_iff.2 fun h i e => l (e ▸ vs h i)]
    --> ⊢ rexp (↑n * (t + c * L + ↑(#(bd P)) / ↑n * log (ξ - eps) - 200 * eps) - ↑m * L + ↑n * (xl (↑(#(bd P)) / ↑n) - ↑(#(bd P)) / ↑n * log (clk ξ 1 0 eps) + 3 * eps)) * Pz S pure1 1 P (edges P) ≤ …
    gcongr exp ?_ * _
    --> ⊢ ↑n * (t + c * L + ↑(#(bd P)) / ↑n * log (ξ - eps) - 200 * eps) - ↑m * L + ↑n * (xl (↑(#(bd P)) / ↑n) - ↑(#(bd P)) / ↑n * log (clk ξ 1 0 eps) + 3 * eps) ≤ ↑n * (t + xl (↑(#(bd P)) / ↑n) - 97 * eps)
    simp only [clk, zero_mul, zero_div, sub_zero, mul_one]
    --> ⊢ … + ↑n * (xl (↑(#(bd P)) / ↑n) - ↑(#(bd P)) / ↑n * log (ξ - eps) + 3 * eps) ≤ …
    linarith [mul_le_mul_of_nonneg_left L0 (sub_nonneg.2 m0), big.lin, S.cast_nonneg (α := ℝ)]
  --> ⊢ rexp (↑n * (t + xl (↑(#(bd P)) / ↑n) - 97 * eps)) * Pz S pure1 1 P (edges P) * rexp (↑n * eps) ^ D ≤ …
  grw [← exp_nat_mul, D1, ← Pot_eq one_pos]
  --> ⊢ … * Pot S (Wn n pure1) 1 100 P (edges P) * rexp (↑100 * (↑n * eps)) ≤ …
  have e := (wf_edges (P := P) S0).card_live
  --> c2 : d < e✝;  hg : g ≤ e✝ - 4 * d - 3 * b
  --> e : #(live (edges P)) = 4 * ∑ h ∈ edges P, vol h + #(edges P) * 2
  rw [live_edges, sum_eq_zero vol_edges, mul_zero, zero_add] at e
  --> e : #(inn P) = #(edges P) * 2
  rw [Pot, Base, Fac, prod_eq_single_of_mem 0 (mem_range.2 S0) fun j _ x => by
    --> j : ℕ;  x✝ : j ∈ range S;  x : j ≠ 0
    --> ⊢ ↑(cnt vol (edges P) j)! / Wn n pure1 j ^ cnt vol (edges P) j = 1
    simp [show cnt vol (edges P) j = 0 from card_filter_eq_zero_iff.2 fun h i => vol_edges h i ▸ x.symm],
    cnt, filter_true_of_mem vol_edges, sum_add_distrib, sum_eq_zero vol_edges, live_edges, (inter_eq_right (s := inn P)).2 (filter_subset _ _), e]
  --> ⊢ … * (1 ^ #P * 100 ^ (0 + ∑ x ∈ edges P, 2) / (1 * 100) ^ (#(edges P) * 2) * (↑(#(edges P))! / Wn n pure1 0 ^ #(edges P))) * rexp (↑100 * (↑n * eps)) ≤ rexp (↑n * (xl (↑(#(edges P) * 2) / ↑n) / 2 + xl (↑(#(bd P)) / ↑n) + t + 4 * eps))
  simp [Wn, pure1]
  --> ⊢ … * (↑(#(edges P))! / (↑n * 2⁻¹) ^ #(edges P)) * rexp (100 * (↑n * eps)) ≤ rexp (↑n * (xl (↑(#(edges P)) * 2 / ↑n) / 2 + xl (↑(#(bd P)) / ↑n) + t + 4 * eps))
  apply le_exp_of_log_le
  --> ⊢ log (… * rexp (100 * (↑n * eps))) ≤ ↑n * …
  simp (disch := positivity) only [log_mul, log_div, log_pow, log_exp, log_inv]
  --> ⊢ ↑n * … + (log ↑(#(edges P))! - ↑(#(edges P)) * (log ↑n + -log 2)) + 100 * (↑n * eps) ≤ …
  have x (y : ℝ) : xl (y * 2) / 2 = xl y + y * log 2 := by
    have := xl_div (y * 2) two_pos; rw [mul_div_cancel_right₀ _ two_ne_zero] at this; /-> this : 2 * xl y = xl (y * 2) - y * 2 * log 2 -/ linarith
  grw [big.fact _ (by have := card_ps (inn P); omega), mul_div_right_comm, x]
  --> ⊢ … + (↑n * (xl (↑(#(edges P)) / ↑n) + eps) + ↑(#(edges P)) * log ↑n - ↑(#(edges P)) * (log ↑n + -log 2)) + 100 * (↑n * eps) ≤ ↑n * (xl (↑(#(edges P)) / ↑n) + ↑(#(edges P)) / ↑n * log 2 + xl (↑(#(bd P)) / ↑n) + t + 4 * eps)
  apply le_of_eq; field_simp; /-> ⊢ … + ↑n * eps * 100 = ↑n * xl (↑(#(edges P)) / ↑n) + ↑(#(edges P)) * log 2 + ↑n * xl (↑(#(bd P)) / ↑n) + ↑n * t + ↑n * eps * 4 -/ ring

end CS

end

section -- U.Series



/-! The solution and its adjoint in fixed point. -/
namespace CS
open Finset PowerSeries Numerics

scoped notation "ONE" => 1073741824

noncomputable scoped instance : PartialOrder ℝ⟦X⟧ := .lift (fun f n => coeff n f) fun _ _ h => PowerSeries.ext (congrFun h)
scoped instance : IsOrderedAddMonoid ℝ⟦X⟧ where add_le_add_left _ _ h _ n := by simpa using h n
scoped instance : ZeroLEOneClass ℝ⟦X⟧ := ⟨fun n => by simp; /-> ⊢ 0 ≤ if n = 0 then 1 else 0 -/ positivity⟩
scoped instance : IsOrderedRing ℝ⟦X⟧ := .of_mul_nonneg fun _ _ a b _ => by
  --> ⊢ (fun f n => (coeff n) f) 0 x✝ ≤ (fun f n => (coeff n) f) (x✝² * x✝¹) x✝
  simpa [coeff_mul] using sum_nonneg fun (x : ℕ × ℕ) _ => mul_nonneg (a x.1) (b x.2)

@[gcongr] lemma coeff_le {A B : ℝ⟦X⟧} (h : A ≤ B) (j) : coeff j A ≤ coeff j B := h j

def scl (s : ℝ) (u : ℕ → ℝ) : ℝ⟦X⟧ := .mk fun j => u j * s ^ (j + 1)
def nbin (t : ℝ) (m l : ℕ) : ℝ := (m + l).choose l * t ^ l * (1 - t) ^ m

lemma sol_scl (s t ν u j) : sol u (2 * s * t * ν) j * (s * (1 - t)) ^ (j + 1) =
    ∑ l ∈ range (j + 1), nbin t (j + 1) l * coeff (j - l) ((C ν * (scl s u * scl s u)) ^ l * scl s u) / (2 * l + 1) := by
  have := lagrange u (2 * s * t * ν) (zero_add (j + 1)).ge
  --> this : (coeff (j + 1)) (ser (sol u (2 * s * t * ν)) ^ (0 + 1)) = ∑ l ∈ range (j + 1), (↑0 + 1) / (↑0 + 1 + 2 * ↑l) * ↑((j + 1 + l).choose l) * (coeff (j + 1 + l)) (ser u ^ (0 + 1 + 2 * l)) * (2 * s * t * ν / 2) ^ l
  rw [pow_one, ser, coeff_succ_X_mul, coeff_mk] at this
  --> this : sol u (2 * s * t * ν) j = …
  rw [this, sum_mul, show scl s u = C s * rescale s (.mk u) by ext; simp [scl]; /-> ⊢ u n✝ * s ^ (n✝ + 1) = s * (s ^ n✝ * u n✝) -/ ring]
  --> ⊢ ∑ i ∈ range (j + 1), (↑0 + 1) / (↑0 + 1 + 2 * ↑i) * ↑((j + 1 + i).choose i) * (coeff (j + 1 + i)) (ser u ^ (0 + 1 + 2 * i)) * (2 * s * t * ν / 2) ^ i * (s * (1 - t)) ^ (j + 1) = ∑ l ∈ range (j + 1), nbin t (j + 1) l * (coeff (j - l)) ((C ν * (C s * (rescale s) (PowerSeries.mk u) * (C s * (rescale s) (PowerSeries.mk u)))) ^ l * (C s * (rescale s) (PowerSeries.mk u))) / (2 * ↑l + 1)
  refine sum_congr rfl fun l i => ?_
  --> l : ℕ;  i : l ∈ range (j + 1)
  --> ⊢ (↑0 + 1) / (↑0 + 1 + 2 * ↑l) * ↑((j + 1 + l).choose l) * (coeff (j + 1 + l)) (ser u ^ (0 + 1 + 2 * l)) * (2 * s * t * ν / 2) ^ l * (s * (1 - t)) ^ (j + 1) = …
  obtain ⟨k, rfl⟩ := Nat.le.dest (mem_range_succ_iff.1 i)
  --> k : ℕ
  --> this : sol u (2 * s * t * ν) (l + k) = ∑ l_1 ∈ range (l + k + 1), (↑0 + 1) / (↑0 + 1 + 2 * ↑l_1) * ↑((l + k + 1 + l_1).choose l_1) * (coeff (l + k + 1 + l_1)) (ser u ^ (0 + 1 + 2 * l_1)) * (2 * s * t * ν / 2) ^ l_1
  --> i : l ∈ range (l + k + 1)
  --> ⊢ (↑0 + 1) / (↑0 + 1 + 2 * ↑l) * ↑((l + k + 1 + l).choose l) * (coeff (l + k + 1 + l)) (ser u ^ (0 + 1 + 2 * l)) * (2 * s * t * ν / 2) ^ l * (s * (1 - t)) ^ (l + k + 1) = nbin t (l + k + 1) l * (coeff (l + k - l)) … / (2 * ↑l + 1)
  have e (B : ℝ⟦X⟧) : (C ν * (C s * B * (C s * B))) ^ l * (C s * B) = C (ν ^ l * s ^ (1 + 2 * l)) * B ^ (1 + 2 * l) := by simp; /-> ⊢ (C ν * (C s * B * (C s * B))) ^ l * (C s * B) = C ν ^ l * C s ^ (1 + 2 * l) * B ^ (1 + 2 * l) -/ ring
  rw [e, coeff_C_mul, ← map_pow, coeff_rescale, ser, mul_pow X, coeff_X_pow_mul', if_pos (by omega), Nat.add_sub_cancel_left,
    show l + k + 1 + l - (0 + 1 + 2 * l) = k by omega, nbin, mul_pow s]
  --> ⊢ … * (coeff k) (PowerSeries.mk u ^ (0 + 1 + 2 * l)) * (2 * s * t * ν / 2) ^ l * (s ^ (l + k + 1) * (1 - t) ^ (l + k + 1)) = ↑((l + k + 1 + l).choose l) * t ^ l * (1 - t) ^ (l + k + 1) * (ν ^ l * s ^ (1 + 2 * l) * (s ^ k * (coeff k) (PowerSeries.mk u ^ (1 + 2 * l)))) / (2 * ↑l + 1)
  push_cast; /-> ⊢ (0 + 1) / (0 + 1 + 2 * ↑l) * ↑((l + k + 1 + l).choose l) * … * (2 * s * t * ν / 2) ^ l * (s ^ (l + k + 1) * (1 - t) ^ (l + k + 1)) = ↑((l + k + 1 + l).choose l) * t ^ l * (1 - t) ^ (l + k + 1) * (ν ^ l * s ^ (1 + 2 * l) * (s ^ k * (coeff k) (PowerSeries.mk u ^ (1 + 2 * l)))) / (2 * ↑l + 1) -/ ring

/-- `a` is a lower bound of `x` in fixed point if `r = 0`, and otherwise an upper bound. -/
def Ap (r a : ℕ) (x : ℝ) : Prop := 0 ≤ x ∧ if r = 0 then a / ONE ≤ x else x ≤ a / ONE

namespace Ap
variable {r a b k t : ℕ} {x y : ℝ}

lemma le (h : Ap 0 a x) : a / ONE ≤ x := h.2
lemma ge (h : Ap (r + 1) a x) : x ≤ a / ONE := h.2
lemma self : Ap r a (a / ONE) := ⟨by positivity, by simp⟩
lemma zero : Ap r 0 0 := by simp [Ap]
lemma nil (h : 0 ≤ x) : Ap 0 0 x := by simpa [Ap]
lemma eq (h : Ap r a x) (e : x = y) : Ap r a y := e ▸ h
lemma low (h : Ap 0 a x) (l : b ≤ a) (m : x ≤ y) : Ap 0 b y := ⟨h.1.trans m, show _ ≤ y by grw [l, h.le, m]⟩

lemma ite {p : Prop} [Decidable p] (h : p → Ap r a x) (i : ¬p → Ap r b y) : Ap r (if p then a else b) (if p then x else y) := by
  split_ifs with c; /-> c : p  ⊢ Ap r a x -/ exacts [h c, i c]

lemma add (h : Ap r a x) (i : Ap r b y) : Ap r (a + b) (x + y) := by unfold Ap at *; push_cast; /-> h : 0 ≤ x ∧ if r = 0 then ↑a / 1073741824 ≤ x else x ≤ ↑a / 1073741824;  i : 0 ≤ y ∧ if r = 0 then ↑b / 1073741824 ≤ y else y ≤ ↑b / 1073741824  ⊢ 0 ≤ x + y ∧ if r = 0 then (↑a + ↑b) / 1073741824 ≤ x + y else x + y ≤ (↑a + ↑b) / 1073741824 -/ grind

lemma mul (h : Ap r a x) (i : Ap r b y) : Ap r (a * b) (x * y * ONE) := by
  have := h.1; have := i.1
  --> this✝ : 0 ≤ x;  this : 0 ≤ y
  refine ⟨by positivity, ?_⟩
  --> ⊢ if r = 0 then ↑(a * b) / 1073741824 ≤ x * y * 1073741824 else x * y * 1073741824 ≤ ↑(a * b) / 1073741824
  cases r <;> simp
  --> h : Ap 0 a x;  i : Ap 0 b y  ⊢ ↑a * ↑b / 1073741824 ≤ x * y * 1073741824
  · grw [← h.le, ← i.le]; /-> ⊢ ↑a * ↑b / 1073741824 ≤ ↑a / 1073741824 * (↑b / 1073741824) * 1073741824 -/ linarith
  --> h : Ap (n✝ + 1) a x;  i : Ap (n✝ + 1) b y  ⊢ x * y * 1073741824 ≤ ↑a * ↑b / 1073741824
  · grw [h.ge, i.ge]; /-> ⊢ ↑a / 1073741824 * (↑b / 1073741824) * 1073741824 ≤ ↑a * ↑b / 1073741824 -/ linarith

lemma smul (h : Ap r a x) : Ap r (a * k) (x * k) := (h.mul self).eq (by ring)

lemma sum {s : Finset ℕ} {a : ℕ → ℕ} {x : ℕ → ℝ} (h : ∀ i ∈ s, Ap r (a i) (x i)) : Ap r (∑ i ∈ s, a i) (∑ i ∈ s, x i) := by
  induction s using Finset.cons_induction with
  --> h : ∀ i ∈ ∅, Ap r (a i) (x i)  ⊢ Ap r (∑ i ∈ ∅, a i) (∑ i ∈ ∅, x i)
  | empty => exact zero
  --> i : ℕ;  h✝ : i ∉ s;  ih : (∀ i ∈ s, Ap r (a i) (x i)) → Ap r (∑ i ∈ s, a i) (∑ i ∈ s, x i)
  --> h : ∀ i_1 ∈ cons i s h✝, Ap r (a i_1) (x i_1)
  --> ⊢ Ap r (∑ i ∈ cons i s h✝, a i) (∑ i ∈ cons i s h✝, x i)
  | cons i s _ ih => rw [sum_cons, sum_cons]; /-> ⊢ Ap r (a i + ∑ x ∈ s, a x) (x i + ∑ x_1 ∈ s, x x_1) -/ exact (h i (by simp)).add (ih fun j m => h j (by simp [m]))

lemma sum_le {a : ℕ → ℕ} {x : ℕ → ℝ} (h : ∀ i < k, Ap r (a i) (x i)) (l : t ≤ k) (e : r = 0 ∨ t = k) :
    Ap r (∑ i ∈ range t, a i) (∑ i ∈ range k, x i) := by
  have := sum fun i m => h i (mem_range.1 m)
  --> this : Ap r (∑ i ∈ range k, a i) (∑ i ∈ range k, x i)
  rcases e with rfl | rfl
  --> h : ∀ i < k, Ap 0 (a i) (x i);  this : Ap 0 (∑ i ∈ range k, a i) (∑ i ∈ range k, x i)
  --> ⊢ Ap 0 (∑ i ∈ range t, a i) (∑ i ∈ range k, x i)
  exacts [this.low (by gcongr) le_rfl, this]

lemma div (h : Ap r a x) : Ap r (fdiv r a (k + 1)) (x / (k + 1 : ℕ)) := by
  refine ⟨by have := h.1; positivity, ?_⟩
  --> ⊢ if r = 0 then ↑(fdiv r a (k + 1)) / 1073741824 ≤ x / ↑(k + 1) else x / ↑(k + 1) ≤ ↑(fdiv r a (k + 1)) / 1073741824
  cases r <;> simp [fdiv]
  --> h : Ap 0 a x  ⊢ ↑(a / (k + 1)) / 1073741824 ≤ x / (↑k + 1)
  · grw [← h.le, Nat.cast_div_le, div_right_comm]; /-> ⊢ ↑a / 1073741824 / ↑(k + 1) ≤ ↑a / 1073741824 / (↑k + 1) -/ simp
  --> h : Ap (n✝ + 1) a x  ⊢ x / (↑k + 1) ≤ ↑((a + (n✝ + 1) * k) / (k + 1)) / 1073741824
  · grw [h.ge, ← Nat.le_add_left 1 _, one_mul]
    --> ⊢ ↑a / 1073741824 / (↑k + 1) ≤ ↑((a + k) / (k + 1)) / 1073741824
    field_simp; norm_cast; /-> ⊢ a ≤ (k + 1) * ((a + k) / (k + 1)) -/ linarith [Nat.lt_mul_div_succ (a + k) k.add_one_pos]

lemma red (h : Ap r a y) (e : y = x * ONE) : Ap r (fdiv r a ONE) x := h.div.eq (by simp [e])

lemma fmul (h : Ap r a x) (i : Ap r b y) : Ap r (fmul r a b) (x * y) := by
  refine (congrArg (Ap r · _) ?_).mp ((h.mul i).red rfl)
  --> ⊢ fdiv r (a * b) 1073741824 = Numerics.fmul r a b
  rw [Numerics.fmul, fdiv, fdiv, ← Nat.add_mul_div_left _ _ (by simp)]
  --> ⊢ (a * b + r * (1073741824 - 1)) / 1073741824 = (a % 1073741824 * (b % 1073741824) + r * (1073741824 - 1) + 1073741824 * (a / 1073741824 * b + a % 1073741824 * (b / 1073741824))) / 1073741824
  congr 1; /-> ⊢ a * b + r * (1073741824 - 1) = … + … -/ linear_combination b * (Nat.div_add_mod a ONE).symm + a % ONE * (Nat.div_add_mod b ONE).symm

lemma fpow (h : Ap r a x) : Ap r (fpow r a k) (x ^ k) := by
  induction k using Nat.strong_induction_on generalizing a x with | h k ih
  --> ih : ∀ m < k, ∀ {a : ℕ} {x : ℝ}, Ap r a x → Ap r (Numerics.fpow r a m) (x ^ m)
  rw [Numerics.fpow]
  --> ⊢ Ap r (if k = 0 then 1073741824 else Numerics.fmul r (if k % 2 = 0 then 1073741824 else a) (Numerics.fpow r (Numerics.fmul r a a) (k / 2))) (x ^ k)
  split_ifs with z e
  --> z : k = 0  ⊢ Ap r 1073741824 (x ^ k)
  · exact self.eq (by simp [z])
  --> z : ¬k = 0;  e : k % 2 = 0
  --> ⊢ Ap r (Numerics.fmul r 1073741824 (Numerics.fpow r (Numerics.fmul r a a) (k / 2))) (x ^ k)
  · exact (self.fmul (ih _ (by omega) (h.fmul h))).eq (by simp [← sq, ← pow_mul]; congr 1; /-> ⊢ 2 * (k / 2) = k -/ omega)
  --> z : ¬k = 0;  e : ¬k % 2 = 0
  --> ⊢ Ap r (Numerics.fmul r a (Numerics.fpow r (Numerics.fmul r a a) (k / 2))) (x ^ k)
  · exact (h.fmul (ih _ (by omega) (h.fmul h))).eq (by rw [← sq, ← pow_mul, ← pow_succ']; congr 1; /-> ⊢ 2 * (k / 2) + 1 = k -/ omega)

lemma fix (h : 0 ≤ x) : Ap 0 (toFix x) x := by
  have this (k a : ℕ) (y z : ℝ) (h : a ≤ z) (l : y ≤ z) : digits k a y ≤ z := by
    induction k using Nat.strong_induction_on generalizing a with | h k ih
    --> ih : ∀ m < k, ∀ (a : ℕ), ↑a ≤ z → ↑(digits m a y) ≤ z
    rw [digits]; split_ifs; /-> h✝ : k = 0  ⊢ ↑a ≤ z -/ exacts [h, ih _ (by omega) _ (l.trans' ‹_›), ih _ (by omega) _ h]
  exact ⟨h, (div_le_iff₀ (by simp)).2 (this _ _ _ _ (by simpa) (by norm_num))⟩

lemma binom (h : t ≤ 256) (m l) : Ap r (binom r t m l) (nbin (t / 256) m l) := by
  suffices Ap r (pascal r t m l) (nbin (t / 256) m l * 16777216) from this.div.eq (by simp)
  induction e : m + l using Nat.strong_induction_on generalizing m l with | h _ ih
  --> ih : ∀ m < n✝, ∀ (m_1 l : ℕ), m_1 + l = m → Ap r (pascal r t m_1 l) (nbin (↑t / 256) m_1 l * 16777216)
  --> e : m + l = n✝
  rw [pascal]
  --> ⊢ Ap r (if m + l = 0 then 1073741824 * 16777216 else fdiv r ((if l = 0 then 0 else pascal r t m (l - 1)) * t + (if m = 0 then 0 else pascal r t (m - 1) l) * (256 - t)) 256) (nbin (↑t / 256) m l * 16777216)
  refine (ite (fun _ => self) fun _ => ((ite (fun _ => zero) fun _ => ih _ (by omega) m (l - 1) rfl).smul.add
    (ite (fun _ => zero) fun _ => ih _ (by omega) (m - 1) l rfl).smul).div).eq ?_
  --> ⊢ (if m + l = 0 then ↑(1073741824 * 16777216) / 1073741824 else ((if l = 0 then 0 else nbin (↑t / 256) m (l - 1) * 16777216) * ↑t + (if m = 0 then 0 else nbin (↑t / 256) (m - 1) l * 16777216) * ↑(256 - t)) / ↑(255 + 1)) = nbin (↑t / 256) m l * 16777216
  rcases m with _ | m <;> rcases l with _ | l <;> simp [nbin, h] <;> try ring1
  --> e : m + 1 + (l + 1) = n✝
  --> ⊢ (↑((m + 1 + l).choose l) * (↑t / 256) ^ l * (1 - ↑t / 256) ^ (m + 1) * 16777216 * ↑t + ↑((m + (l + 1)).choose (l + 1)) * (↑t / 256) ^ (l + 1) * (1 - ↑t / 256) ^ m * 16777216 * (256 - ↑t)) / 256 = ↑((m + 1 + (l + 1)).choose (l + 1)) * (↑t / 256) ^ (l + 1) * (1 - ↑t / 256) ^ (m + 1) * 16777216
  rw [← add_assoc (m + 1), Nat.choose_succ_succ']; push_cast; /-> ⊢ … = (↑((m + 1 + l).choose l) + ↑((m + 1 + l).choose (l + 1))) * (↑t / 256) ^ (l + 1) * (1 - ↑t / 256) ^ (m + 1) * 16777216 -/ ring_nf

lemma conv {f g : ℕ → ℕ} {A B : ℝ⟦X⟧} (h : ∀ a, Ap r (f a) (coeff a A)) (i : ∀ a, Ap r (g (k - a)) (coeff (k - a) B)) :
    Ap r (fdiv r (∑ a ∈ range (k + 1), f a * g (k - a)) ONE) (coeff k (A * B)) :=
  (sum fun a _ => (h a).mul (i a)).red (by rw [coeff_mul, Nat.sum_antidiagonal_eq_sum_range_succ_mk, sum_mul])

end Ap

variable {e i r n N L : ℕ} {v c : ℕ → ℕ} {o : ℕ → ℕ → ℕ}

lemma tilt_lt : tilt e i < 256 := Nat.mod_lt _ (by simp)
lemma tilt_pos : (0 : ℝ) < 1 - tilt e i / 256 := by have := @tilt_lt e i; rify at this; /-> this : ↑(tilt e i) < 256 -/ linarith

lemma scale_pos : 0 < scale e i := by
  induction i with rw [scale, ratio, word]
  --> ⊢ 0 < ↑((256 * hint 1 0 (child e) + hint (1 + 1) 0 (child e) + 1) * 65536) / 1073741824 * if 0 = 0 then 1 else scale e (0 - 1) * if 255 < above e 0 then 1 else 1 - ↑(tilt e (0 - 1)) / 256
  | zero => rw [if_pos rfl]; /-> ⊢ 0 < ↑((256 * hint 1 0 (child e) + hint (1 + 1) 0 (child e) + 1) * 65536) / 1073741824 * 1 -/ positivity
  --> ih : 0 < scale e i
  --> ⊢ 0 < ↑((256 * hint 1 (i + 1) (child e) + hint (1 + 1) (i + 1) (child e) + 1) * 65536) / 1073741824 * if i + 1 = 0 then 1 else scale e (i + 1 - 1) * if 255 < above e (i + 1) then 1 else 1 - ↑(tilt e (i + 1 - 1)) / 256
  | succ i ih => have := @tilt_pos e i; rw [Nat.add_sub_cancel]; /-> this : 0 < 1 - ↑(tilt e i) / 256  ⊢ 0 < … * if i + 1 = 0 then 1 else scale e i * if 255 < above e (i + 1) then 1 else 1 - ↑(tilt e i) / 256 -/ positivity

lemma shrunk_pos : 0 < shrunk e i := mul_pos scale_pos tilt_pos
lemma age_nonneg : 0 ≤ age e i := by have := @scale_pos e i; unfold age; /-> this : 0 < scale e i  ⊢ 0 ≤ 2 * scale e i * (↑(tilt e i) / 256) * (↑(weight e i) / 1073741824) -/ positivity

noncomputable def sqF (e i r : ℕ) (v : ℕ → ℕ) (j : ℕ) : ℕ := fmul r (weight e i) (fdiv r (∑ a ∈ range (j + 1), v a * v (j - a)) ONE)

def Tracks (e i r : ℕ) (v : ℕ → ℕ) (u : ℕ → ℝ) : Prop := ∀ j, Ap r (v j) (u j * scale e i ^ (j + 1))

lemma Tracks.coeff {u} (h : Tracks e i r v u) (j) : Ap r (v j) (coeff j (scl (scale e i) u)) := (h j).eq (by simp [scl])

lemma Tracks.sq {u} (h : Tracks e i r v u) (j) :
    Ap r (sqF e i r v j) ((C (weight e i / ONE : ℝ) * (scl (scale e i) u * scl (scale e i) u)).coeff j) :=
  (Ap.self.fmul (.conv h.coeff fun _ => h.coeff _)).eq (by simp)

def Flows (e i r n N : ℕ) (v w : ℕ → ℕ) : Prop :=
  (∀ j ≥ N, v j = 0) → ∀ u, Tracks e i r v u → ∀ j < n, Ap r (w j) (sol u (age e i) j * shrunk e i ^ (j + 1))

lemma flows (ho : ∀ l j, o l j = if n ≤ l + j then 0 else if l = 0 then if j < min n (2 * N) then v j else 0 else
      fdiv r (∑ a ∈ range (min (j + 1) (min n (2 * N))), sqF e i r v a * o (l - 1) (j - a)) ONE) (hL : r = 0 ∨ r = 1 ∧ L = n) :
    Flows e i r n N v fun j => fdiv r (∑ l ∈ range (min (j + 1) L), fdiv r (binom r (tilt e i) (j + 1) l * o l (j - l)) (2 * l + 1)) ONE := by
  intro z u h j hj
  --> z : ∀ j ≥ N, v j = 0;  u : ℕ → ℝ;  h : Tracks e i r v u;  j : ℕ;  hj : j < n
  --> ⊢ Ap r ((fun j => …) j) (sol u (age e i) j * shrunk e i ^ (j + 1))
  rw [age, shrunk, sol_scl]
  --> ⊢ Ap r … (∑ l ∈ range (j + 1), nbin (↑(tilt e i) / 256) (j + 1) l * (coeff (j - l)) ((C (↑(weight e i) / 1073741824) * (scl (scale e i) u * scl (scale e i) u)) ^ l * scl (scale e i) u) / (2 * ↑l + 1))
  have s := h.sq
  --> s : ∀ (j : ℕ), Ap r (sqF e i r v j) ((coeff j) (C (↑(weight e i) / 1073741824) * (scl (scale e i) u * scl (scale e i) u)))
  generalize C (_ : ℝ) * _ = S at s
  --> S : ℝ⟦X⟧;  s : ∀ (j : ℕ), Ap r (sqF e i r v j) ((coeff j) S)
  --> ⊢ Ap r … (∑ l ∈ range (j + 1), nbin (↑(tilt e i) / 256) (j + 1) l * (coeff (j - l)) (S ^ l * scl (scale e i) u) / (2 * ↑l + 1))
  have key (l j) (x : l + j < n) : Ap r (o l j) (coeff j (S ^ l * scl (scale e i) u)) := by
    induction l generalizing j with rw [ho, if_neg x.not_ge]
    --> x : 0 + j < n
    --> ⊢ Ap r (if 0 = 0 then if j < min n (2 * N) then v j else 0 else fdiv r (∑ a ∈ range (min (j + 1) (min n (2 * N))), sqF e i r v a * o (0 - 1) (j - a)) 1073741824) ((coeff j) (S ^ 0 * scl (scale e i) u))
    | zero => rw [if_pos rfl, ite_eq_left_iff.2 fun _ => (z j (by omega)).symm]; /-> ⊢ Ap r (v j) ((coeff j) (S ^ 0 * scl (scale e i) u)) -/ simpa using h.coeff j
    | succ l ih =>
      --> ih : ∀ (j : ℕ), l + j < n → Ap r (o l j) ((coeff j) (S ^ l * scl (scale e i) u));  x : l + 1 + j < n
      --> ⊢ Ap r (if l + 1 = 0 then if j < min n (2 * N) then v j else 0 else fdiv r (∑ a ∈ range (min (j + 1) (min n (2 * N))), sqF e i r v a * o (l + 1 - 1) (j - a)) 1073741824) ((coeff j) (S ^ (l + 1) * scl (scale e i) u))
      rw [if_neg l.succ_ne_zero, sum_subset (range_mono (min_le_left _ _)) fun a x y => ?_, pow_succ', mul_assoc]
      --> ⊢ Ap r (fdiv r (∑ x ∈ range (j + 1), sqF e i r v x * o (l + 1 - 1) (j - x)) 1073741824) ((coeff j) (S * (S ^ l * scl (scale e i) u)))
      · exact .conv s fun _ => ih _ (by omega)
      --> a : ℕ;  x : a ∈ range (j + 1);  y : a ∉ range (min (j + 1) (min n (2 * N)))
      --> ⊢ sqF e i r v a * o (l + 1 - 1) (j - a) = 0
      rw [mem_range] at x y
      --> x : a < j + 1;  y : ¬a < min (j + 1) (min n (2 * N))
      rw [sqF, sum_eq_zero fun b _ => mul_eq_zero.2 (.imp (z _) (z _) (by omega))]
      --> ⊢ fmul r (weight e i) (fdiv r 0 1073741824) * o (l + 1 - 1) (j - a) = 0
      obtain rfl | rfl : r = 0 ∨ r = 1 := by omega
      --> ⊢ fmul 0 (weight e i) (fdiv 0 0 1073741824) * o (l + 1 - 1) (j - a) = 0
      all_goals simp [fmul, fdiv]
  refine (Ap.sum_le (fun l _ => ((Ap.binom tilt_lt.le _ _).mul (key l (j - l) (by omega))).div) (min_le_left _ _) (by omega)).red ?_
  --> ⊢ ∑ i_1 ∈ range (j + 1), nbin (↑(tilt e i) / 256) (j + 1) i_1 * (coeff (j - i_1)) (S ^ i_1 * scl (scale e i) u) * 1073741824 / ↑(2 * i_1 + 1) = … * 1073741824
  simp [sum_mul, mul_div_right_comm _ (ONE : ℝ)]

def Adj (e i : ℕ) (v c k : ℕ → ℕ) : Prop := ∀ u w, Tracks e i 0 v u → u ≤ w → ∑ j ∈ range 300, k j / ONE * ((w j - u j) * scale e i ^ (j + 1)) ≤
  ∑ j ∈ range 300, c j / ONE * ((sol w (age e i) j - sol u (age e i) j) * shrunk e i ^ (j + 1))

lemma adj (ho : ∀ l j, o l j = if n ≤ L - l + j then 0 else fdiv 0 (c (L - l + j) * binom 0 (tilt e i) (L - l + j + 1) (L - l) +
    if l = 0 then 0 else ∑ a ∈ range (min (n - (L - l + j)) N), sqF e i 0 v a * o (l - 1) (j + a)) ONE) 
    {p : Prop} [Decidable p] {a b} (hn : n = if p then min 300 a else 0) (hb : b ≤ n) (hL : L = b - 1) : Adj e i v c (o L) := by
  replace hn : n ≤ 300 := by split at hn <;> omega
  intro u w h le
  --> u w : ℕ → ℝ;  h : Tracks e i 0 v u;  le : u ≤ w
  --> ⊢ ∑ j ∈ range 300, ↑(o L j) / 1073741824 * ((w j - u j) * scale e i ^ (j + 1)) ≤ ∑ j ∈ range 300, ↑(c j) / 1073741824 * ((sol w (age e i) j - sol u (age e i) j) * shrunk e i ^ (j + 1))
  have := @scale_pos e i; have := @tilt_pos e i
  --> this✝ : 0 < scale e i;  this : 0 < 1 - ↑(tilt e i) / 256
  have s := h.sq
  --> s : ∀ (j : ℕ), Ap 0 (sqF e i 0 v j) ((coeff j) (C (↑(weight e i) / 1073741824) * (scl (scale e i) u * scl (scale e i) u)))
  have B0 : 0 ≤ scl (scale e i) u := fun j => (h.coeff j).1
  have D0 : 0 ≤ scl (scale e i) w - scl (scale e i) u := sub_nonneg.2 fun j => by simp [scl, le j, *]
  simp only [fun j => show (w j - u j) * scale e i ^ (j + 1) = coeff j (scl (scale e i) w - scl (scale e i) u) by simp [scl, sub_mul]]
  --> ⊢ ∑ x ∈ range 300, ↑(o L x) / 1073741824 * (coeff x) (scl (scale e i) w - scl (scale e i) u) ≤ …
  simp only [sub_mul, age, shrunk, sol_scl, ← sum_sub_distrib, ← sub_div, ← mul_sub, ← map_sub]
  --> ⊢ … ≤ ∑ x ∈ range 300, ↑(c x) / 1073741824 * ∑ x_1 ∈ range (x + 1), nbin (↑(tilt e i) / 256) (x + 1) x_1 * (coeff (x - x_1)) ((C (↑(weight e i) / 1073741824) * (scl (scale e i) w * scl (scale e i) w)) ^ x_1 * scl (scale e i) w - (C (↑(weight e i) / 1073741824) * (scl (scale e i) u * scl (scale e i) u)) ^ x_1 * scl (scale e i) u) / (2 * ↑x_1 + 1)
  have C0 : 0 ≤ C (weight e i / ONE : ℝ) := fun j => by simp [coeff_C]; /-> j : ℕ  ⊢ 0 ≤ if j = 0 then ↑(weight e i) / 1073741824 else 0 -/ positivity
  have b0 (m l) : 0 ≤ nbin (tilt e i / 256) m l := by unfold nbin; /-> ⊢ 0 ≤ ↑((m + l).choose l) * (↑(tilt e i) / 256) ^ l * (1 - ↑(tilt e i) / 256) ^ m -/ positivity
  generalize scl _ u = B, scl _ w = A, C (_ : ℝ) = ν at *
  --> B A ν : ℝ⟦X⟧;  s : ∀ (j : ℕ), Ap 0 (sqF e i 0 v j) ((coeff j) (ν * (B * B)));  B0 : 0 ≤ B
  --> D0 : 0 ≤ A - B;  C0 : 0 ≤ ν
  --> ⊢ ∑ x ∈ range 300, ↑(o L x) / 1073741824 * (coeff x) (A - B) ≤ ∑ x ∈ range 300, ↑(c x) / 1073741824 * ∑ x_1 ∈ range (x + 1), … * (coeff (x - x_1)) ((ν * (A * A)) ^ x_1 * A - (ν * (B * B)) ^ x_1 * B) / (2 * ↑x_1 + 1)
  obtain ⟨D, rfl⟩ : ∃ D, A = B + D := ⟨A - B, by simp⟩
  --> ⊢ ∑ x ∈ range 300, ↑(o L x) / 1073741824 * (coeff x) (B + D - B) ≤ ∑ x ∈ range 300, ↑(c x) / 1073741824 * ∑ x_1 ∈ range (x + 1), … * (coeff (x - x_1)) ((ν * ((B + D) * (B + D))) ^ x_1 * (B + D) - (ν * (B * B)) ^ x_1 * B) / (2 * ↑x_1 + 1)
  rw [add_sub_cancel_left] at D0 ⊢
  --> D0 : 0 ≤ D  ⊢ ∑ x ∈ range 300, ↑(o L x) / 1073741824 * (coeff x) D ≤ …
  have ber (k) : (k + 1) • (B ^ k * D) + B ^ (k + 1) ≤ (B + D) ^ (k + 1) := by
    induction k with
    --> ⊢ (0 + 1) • (B ^ 0 * D) + B ^ (0 + 1) ≤ (B + D) ^ (0 + 1)
    | zero => simp [add_comm]
    | succ k ih =>
      --> ih : (k + 1) • (B ^ k * D) + B ^ (k + 1) ≤ (B + D) ^ (k + 1)
      --> ⊢ (k + 1 + 1) • (B ^ (k + 1) * D) + B ^ (k + 1 + 1) ≤ (B + D) ^ (k + 1 + 1)
      grw [pow_succ (B + D), ← ih]
      --> ⊢ (k + 1 + 1) • (B ^ (k + 1) * D) + B ^ (k + 1 + 1) ≤ ((k + 1) • (B ^ k * D) + B ^ (k + 1)) * (B + D)
      exact (le_add_of_nonneg_right (by positivity : 0 ≤ (k + 1) • (B ^ k * (D * D)))).trans_eq (by simp; /-> ⊢ (↑k + 1 + 1) * (B ^ (k + 1) * D) + B ^ (k + 1 + 1) + (↑k + 1) * (B ^ k * (D * D)) = ((↑k + 1) * (B ^ k * D) + B ^ (k + 1)) * (B + D) -/ ring)
  replace ber (l) : (2 * l + 1) • ((ν * (B * B)) ^ l * D) ≤ (ν * ((B + D) * (B + D))) ^ l * (B + D) - (ν * (B * B)) ^ l * B := by
    have := mul_le_mul_of_nonneg_left (le_sub_iff_add_le.2 (ber (2 * l))) (pow_nonneg C0 l)
    --> this : ν ^ l * (2 * l + 1) • (B ^ (2 * l) * D) ≤ ν ^ l * ((B + D) ^ (2 * l + 1) - B ^ (2 * l + 1))
    generalize B + D = A at this; /-> this : ν ^ l * (2 * l + 1) • (B ^ (2 * l) * D) ≤ ν ^ l * (A ^ (2 * l + 1) - B ^ (2 * l + 1))  ⊢ (2 * l + 1) • ((ν * (B * B)) ^ l * D) ≤ (ν * (A * A)) ^ l * A - (ν * (B * B)) ^ l * B -/ convert this using 1 <;> simp [mul_pow] <;> ring
  have E0 (l j) : 0 ≤ coeff j ((ν * (B * B)) ^ l * D) := (by positivity : 0 ≤ (ν * (B * B)) ^ l * D) j
  generalize ν * (B * B) = S at *
  --> S : ℝ⟦X⟧;  s : ∀ (j : ℕ), Ap 0 (sqF e i 0 v j) ((coeff j) S)
  --> ber : ∀ (l : ℕ), (2 * l + 1) • (S ^ l * D) ≤ (ν * ((B + D) * (B + D))) ^ l * (B + D) - S ^ l * B
  --> E0 : ∀ (l j : ℕ), 0 ≤ (coeff j) (S ^ l * D)
  --> ⊢ … ≤ ∑ x ∈ range 300, ↑(c x) / 1073741824 * ∑ x_1 ∈ range (x + 1), … * (coeff (x - x_1)) (… - S ^ x_1 * B) / (2 * ↑x_1 + 1)
  let Y (l j) : ℝ := if l ≤ L then o (L - l) j / ONE else 0
  have Y1 (l j) : Y l j ≤ (if j ∈ range (300 - l) then c (l + j) / ONE * nbin (tilt e i / 256) (l + j + 1) l else 0) +
      ∑ a ∈ range (300 - j), coeff a S * Y (l + 1) (j + a) := by
    have := b0 (l + j + 1) l
    --> this : 0 ≤ nbin (↑(tilt e i) / 256) (l + j + 1) l
    have := sum_nonneg (s := range (300 - j)) fun a _ => mul_nonneg (s a).1 (by positivity : 0 ≤ Y (l + 1) (j + a))
    --> this : 0 ≤ ∑ i ∈ range (300 - j), (coeff i) S * Y (l + 1) (j + i)
    change ite .. ≤ _
    --> ⊢ (if l ≤ L then ↑(o (L - l) j) / 1073741824 else 0) ≤ …
    split; swap; /-> h✝ : ¬l ≤ L  ⊢ 0 ≤ (if j ∈ range (300 - l) then ↑(c (l + j)) / 1073741824 * nbin (↑(tilt e i) / 256) (l + j + 1) l else 0) + ∑ a ∈ range (300 - j), (coeff a) S * Y (l + 1) (j + a) -/ positivity
    --> h✝ : l ≤ L  ⊢ ↑(o (L - l) j) / 1073741824 ≤ …
    rw [ho, Nat.sub_sub_self ‹_›]; split; /-> h✝ : n ≤ l + j  ⊢ ↑0 / 1073741824 ≤ … -/ · rw [Nat.cast_zero, zero_div]; /-> ⊢ 0 ≤ (if j ∈ range (300 - l) then ↑(c (l + j)) / 1073741824 * nbin (↑(tilt e i) / 256) (l + j + 1) l else 0) + ∑ a ∈ range (300 - j), (coeff a) S * Y (l + 1) (j + a) -/ positivity
    --> h✝ : ¬n ≤ l + j
    --> ⊢ ↑(fdiv 0 (c (l + j) * binom 0 (tilt e i) (l + j + 1) l + if L - l = 0 then 0 else ∑ a ∈ range (min (n - (l + j)) N), sqF e i 0 v a * o (L - l - 1) (j + a)) 1073741824) / 1073741824 ≤ …
    have := (Ap.self (a := c (l + j))).mul (.binom (r := 0) (@tilt_lt e i).le (l + j + 1) l)
    --> this : Ap 0 (c (l + j) * binom 0 (tilt e i) (l + j + 1) l) (↑(c (l + j)) / 1073741824 * nbin (↑(tilt e i) / 256) (l + j + 1) l * 1073741824)
    rw [if_pos (mem_range.2 (by omega))]; split
    --> h✝ : L - l = 0  ⊢ ↑(fdiv 0 (… + 0) 1073741824) / 1073741824 ≤ … + …
    · exact (this.red rfl).le.trans (by simpa)
    --> h✝ : ¬L - l = 0  ⊢ ↑(fdiv 0 (… + …) 1073741824) / 1073741824 ≤ … + …
    refine ((this.add (.sum_le (k := 300 - j) (fun a _ => (s a).mul .self) (by omega) (.inl rfl))).red ?_).le
    --> ⊢ … * 1073741824 + ∑ i ∈ range (300 - j), (coeff i) S * (↑(o (L - l - 1) (j + i)) / 1073741824) * 1073741824 = (↑(c (l + j)) / 1073741824 * nbin (↑(tilt e i) / 256) (l + j + 1) l + …) * 1073741824
    simp [Y, (by omega : l < L), add_mul, sum_mul, Nat.sub_sub]
  let T (l j) := c (l + j) / ONE * nbin (tilt e i / 256) (l + j + 1) l * coeff j (S ^ l * D)
  have key (k) : ∑ j ∈ range 300, o L j / ONE * coeff j D ≤
      ∑ l ∈ range k, ∑ j ∈ range (300 - l), T l j + ∑ j ∈ range 300, Y k j * coeff j (S ^ k * D) := by
    induction k with
    --> ⊢ … ≤ ∑ l ∈ range 0, ∑ j ∈ range (300 - l), T l j + ∑ j ∈ range 300, Y 0 j * (coeff j) (S ^ 0 * D)
    | zero => simp [Y]
    | succ k ih =>
      --> ih : ∑ j ∈ range 300, ↑(o L j) / 1073741824 * (coeff j) D ≤ ∑ l ∈ range k, ∑ j ∈ range (300 - l), T l j + ∑ j ∈ range 300, Y k j * (coeff j) (S ^ k * D)
      --> ⊢ … ≤ ∑ l ∈ range (k + 1), ∑ j ∈ range (300 - l), T l j + ∑ j ∈ range 300, Y (k + 1) j * (coeff j) (S ^ (k + 1) * D)
      grw [ih, sum_range_succ _ k, add_assoc, sum_le_sum fun j _ => mul_le_mul_of_nonneg_right (Y1 k j) (E0 k j)]
      --> ⊢ ∑ l ∈ range k, ∑ j ∈ range (300 - l), T l j + ∑ i_1 ∈ range 300, ((if i_1 ∈ range (300 - k) then ↑(c (k + i_1)) / 1073741824 * nbin (↑(tilt e i) / 256) (k + i_1 + 1) k else 0) + ∑ a ∈ range (300 - i_1), (coeff a) S * Y (k + 1) (i_1 + a)) * (coeff i_1) (S ^ k * D) ≤ ∑ x ∈ range k, ∑ j ∈ range (300 - x), T x j + (∑ j ∈ range (300 - k), T k j + …)
      simp only [add_mul, sum_add_distrib, ite_mul, zero_mul, sum_ite_mem, inter_eq_right.2 (range_mono (Nat.sub_le _ _)), sum_mul]
      --> ⊢ … + (∑ x ∈ range (300 - k), ↑(c (k + x)) / 1073741824 * nbin (↑(tilt e i) / 256) (k + x + 1) k * (coeff x) (S ^ k * D) + ∑ x ∈ range 300, ∑ i ∈ range (300 - x), (coeff i) S * Y (k + 1) (x + i) * (coeff x) (S ^ k * D)) ≤ ∑ l ∈ range k, ∑ j ∈ range (300 - l), T l j + …
      refine add_le_add le_rfl (add_le_add le_rfl ?_)
      --> ⊢ ∑ x ∈ range 300, ∑ i ∈ range (300 - x), (coeff i) S * Y (k + 1) (x + i) * (coeff x) (S ^ k * D) ≤ ∑ j ∈ range 300, Y (k + 1) j * (coeff j) (S ^ (k + 1) * D)
      rw [← sum_range_diag_flip]; gcongr with j
      --> j : ℕ;  a✝ : j ∈ range 300
      --> ⊢ ∑ k_1 ∈ range (j + 1), (coeff (j - k_1)) S * Y (k + 1) (k_1 + (j - k_1)) * (coeff k_1) (S ^ k * D) ≤ …
      rw [pow_succ, mul_right_comm, coeff_mul j _ S, Nat.sum_antidiagonal_eq_sum_range_succ_mk, mul_sum]
      --> ⊢ … ≤ ∑ i ∈ range j.succ, Y (k + 1) j * ((coeff (i, j - i).1) (S ^ k * D) * (coeff (i, j - i).2) S)
      exact sum_le_sum fun a x => by rw [Nat.add_sub_cancel' (mem_range_succ_iff.1 x)]; /-> x : a ∈ range (j + 1)  ⊢ (coeff (j - a)) S * Y (k + 1) j * (coeff a) (S ^ k * D) ≤ Y (k + 1) j * ((coeff (a, j - a).1) (S ^ k * D) * (coeff (a, j - a).2) S) -/ linarith
  grw [key 300, ← sum_range_diag_flip]
  --> ⊢ ∑ m ∈ range 300, ∑ k ∈ range (m + 1), T k (m - k) + ∑ j ∈ range 300, Y 300 j * (coeff j) (S ^ 300 * D) ≤ …
  simp only [Y, if_neg (by omega : ¬300 ≤ L), zero_mul, sum_const_zero, add_zero, mul_sum]
  --> ⊢ … ≤ ∑ x ∈ range 300, ∑ i_1 ∈ range (x + 1), ↑(c x) / 1073741824 * (nbin (↑(tilt e i) / 256) (x + 1) i_1 * (coeff (x - i_1)) ((ν * ((B + D) * (B + D))) ^ i_1 * (B + D) - S ^ i_1 * B) / (2 * ↑i_1 + 1))
  gcongr with j _ l x
  --> j : ℕ;  a✝ : j ∈ range 300;  l : ℕ;  x : l ∈ range (j + 1)
  --> ⊢ T l (j - l) ≤ ↑(c j) / 1073741824 * (nbin (↑(tilt e i) / 256) (j + 1) l * (coeff (j - l)) ((ν * ((B + D) * (B + D))) ^ l * (B + D) - S ^ l * B) / (2 * ↑l + 1))
  have := b0 (j + 1) l
  --> this : 0 ≤ nbin (↑(tilt e i) / 256) (j + 1) l
  grw [← ber, map_nsmul]; simp [T, Nat.add_sub_cancel' (mem_range_succ_iff.1 x)]
  --> ⊢ ↑(c j) / 1073741824 * nbin (↑(tilt e i) / 256) (j + 1) l * (coeff (j - l)) (S ^ l * D) ≤ ↑(c j) / 1073741824 * (nbin (↑(tilt e i) / 256) (j + 1) l * ((2 * ↑l + 1) * (coeff (j - l)) (S ^ l * D)) / (2 * ↑l + 1))
  apply le_of_eq; /-> ⊢ ↑(c j) / 1073741824 * nbin (↑(tilt e i) / 256) (j + 1) l * (coeff (j - l)) (S ^ l * D) = ↑(c j) / 1073741824 * (nbin (↑(tilt e i) / 256) (j + 1) l * ((2 * ↑l + 1) * (coeff (j - l)) (S ^ l * D)) / (2 * ↑l + 1)) -/ field_simp

end CS

end

section -- U.Block


/-! One round, for all thresholds and lengths in a box. -/
namespace CS
open Finset Real Numerics

variable {e i r q N σ : ℕ} {v k k' F W : ℕ → ℕ} {V V' : ℕ → ℕ → ℕ} {u u' : ℕ → ℝ} {Q G L p y α a ξ f x Y : ℝ}

lemma numXl : Numerics.xl = xl := by ext x; simp +contextual [Numerics.xl, xl]

lemma le_ends (c) (ha : 0 ≤ a) (h : 0 ≤ y ∧ y ≤ x ∧ x ≤ z) : a * xl x + c * x ≤ ends a c y z := by
  rw [ends, numXl]; /-> ⊢ a * xl x + c * x ≤ max (a * xl y + c * y) (a * xl z + c * z) -/ exact xl_ends c ha h.1 h.2.1 h.2.2

lemma le_sol (h : ∀ j, 0 ≤ u j) (l : 0 ≤ a) : u ≤ sol u a := fun j => by simpa using sol_mono h le_rfl l j

lemma falls_ok (h : falls a ξ z f x Q Y ≠ 0) (u1 : pure1 ≤ u) (a0 : 0 ≤ a) (q : ∀ S, Ps S u x ≤ Q) (l : y ≤ Y) :
    Slope False (sol u a) ξ z ((z - f) / ξ) y := by
  obtain ⟨h1, h2, h3, h4, h5, h6, h7⟩ := (ite_ne_right_iff.1 h).1
  --> h1 : Numerics.eps < ξ;  h2 : ξ ≤ 100;  h3 : 1 ≤ f * 100;  h4 : Q ≤ 1000;  h5 : 0 ≤ Y
  --> h6 : (1 + Numerics.eps) * z ≤ drift a x Q;  h7 : Numerics.kap Q (Y / f) ≤ (z - f) / ξ
  have u0 : ∀ j, 0 ≤ u j := le_trans (a := 0) pure1_nonneg u1
  have ξ0 := eps_pos.trans h1; have := eps_pos
  --> ξ0 : 0 < ξ;  this : 0 < eps
  have : 0 ≤ Q := q 0
  have : 0 < f := by linarith
  have κ0 : 0 ≤ (z - f) / ξ := le_trans (by unfold Numerics.kap; positivity) h7
  have : 0 < z := by field_simp at κ0; /-> κ0 : 0 * ξ ≤ z - f -/ linarith
  have e : z - (z - f) / ξ * ξ = f := by simp [ξ0.ne']
  exact ⟨u1.trans (le_sol u0 a0), h1, h2, κ0, by rwa [e], Q, h4, (Ps_sol u0 q · a0 (by positivity) h6), fun _ => ⟨Y, l, h5, by rwa [e]⟩⟩

lemma clock_ok {last hi z1 z3 f3 x2 Q2 x3 Q3 T} {r R Y' : ℝ} (e : T = clock last hi a ξ z1 y z3 f3 R Y x Q x2 Q2 x3 Q3) (h : 0 < T)
    (u1 : pure1 ≤ u) (a0 : 0 ≤ a) (q1 : ∀ S, Ps S u x ≤ Q) (q2 : ∀ S, Ps S u x2 ≤ Q2) (q3 : ∀ S, Ps S u x3 ≤ Q3) (hr : r ≤ R) (hY : Y' ≤ Y) :
    ∃ z κ κ', Plan (last = 0) (sol u a) ξ z κ z3 κ' r Y' ∧ z ≤ z1 ∧ z ≤ y ∧ (hi ≤ 255 ∨ z3 ≤ y) ∧ 0 ≤ f3 ∧ z3 - κ' * ξ = f3 ∧ T ≤ clk ξ z κ eps := by
  unfold clock at e; extract_lets _ z f at e; clear_value z f
  --> z f : ℝ
  --> e : T = if falls a ξ z f x Q R ≠ 0 ∧ falls a ξ (z / 1.5) (f / 1.5) x2 Q2 Y2✝ ≠ 0 ∧ (last = 0 ∨ falls a ξ z3 f3 x3 Q3 Y ≠ 0 ∧ z ≤ z3 ∧ f ≤ f3) ∧ z ≤ z1 ∧ z ≤ y ∧ (hi ≤ 255 ∨ z3 ≤ y) ∧ 0 ≤ f3 then ξ * (z + f) / 2 - z * Numerics.eps else 0
  split at e; swap; /-> h✝ : ¬(falls a ξ z f x Q R ≠ 0 ∧ falls a ξ (z / 1.5) (f / 1.5) x2 Q2 Y2✝ ≠ 0 ∧ (last = 0 ∨ falls a ξ z3 f3 x3 Q3 Y ≠ 0 ∧ z ≤ z3 ∧ f ≤ f3) ∧ z ≤ z1 ∧ z ≤ y ∧ (hi ≤ 255 ∨ z3 ≤ y) ∧ 0 ≤ f3);  e : T = 0 -/ linarith
  --> h✝ : falls a ξ z f x Q R ≠ 0 ∧ falls a ξ (z / 1.5) (f / 1.5) x2 Q2 Y2✝ ≠ 0 ∧ (last = 0 ∨ falls a ξ z3 f3 x3 Q3 Y ≠ 0 ∧ z ≤ z3 ∧ f ≤ f3) ∧ z ≤ z1 ∧ z ≤ y ∧ (hi ≤ 255 ∨ z3 ≤ y) ∧ 0 ≤ f3
  --> e : T = ξ * (z + f) / 2 - z * Numerics.eps
  obtain ⟨s1, s2, s3, b, c, d, g⟩ := ‹_ ∧ _›
  --> s1 : falls a ξ z f x Q R ≠ 0;  s2 : falls a ξ (z / 1.5) (f / 1.5) x2 Q2 Y2✝ ≠ 0
  --> s3 : last = 0 ∨ falls a ξ z3 f3 x3 Q3 Y ≠ 0 ∧ z ≤ z3 ∧ f ≤ f3;  b : z ≤ z1;  c : z ≤ y
  --> d : hi ≤ 255 ∨ z3 ≤ y;  g : 0 ≤ f3
  replace s1 := falls_ok s1 u1 a0 q1 hr
  --> s1 : Slope False (sol u a) ξ z ((z - f) / ξ) r
  have ξ0 := s1.ξp.ne'; have e0 := eps_pos
  --> ξ0 : ξ ≠ 0;  e0 : 0 < eps
  refine ⟨z, _, (z3 - f3) / ξ, ⟨s1, ⟨1.5, by norm_num, ?_⟩, fun x => (s3.resolve_left x).imp (falls_ok · u1 a0 q3 hY) (by simp [ξ0])⟩,
    b, c, d, g, by simp [ξ0], ?_⟩
  --> ⊢ Slope False (sol u a) ξ (z / 1.5) ((z - f) / ξ / 1.5) (min (4 * r + eps) Y')
  · rw [div_right_comm, sub_div]; /-> ⊢ Slope False (sol u a) ξ (z / 1.5) ((z / 1.5 - f / 1.5) / ξ) (min (4 * r + eps) Y') -/ exact falls_ok s2 u1 a0 q2 (by grw [hr, hY]; /-> ⊢ min (4 * R + eps) Y ≤ Y2✝ -/ rfl)
  --> ⊢ T ≤ clk ξ z ((z - f) / ξ) eps
  have f0 := s1.zp le_rfl
  --> f0 : 0 < z - (z - f) / ξ * ξ
  have κ0 := s1.κ0
  --> κ0 : 0 ≤ (z - f) / ξ
  have := div_mul_cancel₀ (z - f) ξ0
  --> this : (z - f) / ξ * ξ = z - f
  unfold clk; rw [show Numerics.eps = eps from rfl] at e
  --> e : T = ξ * (z + f) / 2 - z * eps  ⊢ T ≤ (ξ - eps) * (z - (z - f) / ξ * (ξ + eps) / 2)
  linear_combination e + ξ / 2 * this + eps ^ 2 / 2 * κ0

noncomputable def unfix (e i : ℕ) (v : ℕ → ℕ) (j : ℕ) : ℝ := v j / ONE / scale e i ^ (j + 1)

lemma unfix_mul (j) : unfix e i v j * scale e i ^ (j + 1) = v j / ONE := div_mul_cancel₀ _ (pow_pos scale_pos _).ne'
lemma tracks_unfix : Tracks e i r v (unfix e i v) := fun j => Ap.self.eq (unfix_mul j).symm
lemma place_nonneg : 0 ≤ place e i q := by have := @scale_pos e i; unfold place; /-> this : 0 < scale e i  ⊢ 0 ≤ scale e i * (↑q / 1073741824) -/ positivity

noncomputable abbrev spot (e i : ℕ) : ℝ := place e i (point e i)

lemma spot_pos : 0 < spot e i := by have := @scale_pos e i; unfold spot place point word; /-> this : 0 < scale e i  ⊢ 0 < scale e i * (↑((256 * hint 5 i (child e) + hint (5 + 1) i (child e) + 1) * 16384) / 1073741824) -/ positivity

namespace Tracks

lemma nonneg (h : Tracks e i r v u) (j) : 0 ≤ u j := nonneg_of_mul_nonneg_left (h j).1 (pow_pos scale_pos _)
lemma le (h : Tracks e i 1 v u) (j) : u j ≤ unfix e i v j := (le_div_iff₀ (pow_pos scale_pos _)).2 (h j).2
lemma zero (h : Tracks e i 1 v u) (z : ∀ j ≥ N, v j = 0) (j) (l : j ≥ N) : u j = 0 :=
  (h.nonneg j).antisymm' ((h.le j).trans (by simp [unfix, z j l]))

lemma ps (h : Tracks e i r v u) (N q) : Ap r (fdiv r (∑ j ∈ range N, v j * fpow r q (j + 1)) ONE) (Ps N u (place e i q)) :=
  (Ap.sum fun j _ => (h j).mul Ap.self.fpow).red (by simp [Ps, place, sum_mul, mul_pow, mul_assoc])

end Tracks

structure Seg (e i : ℕ) (v : ℕ → ℕ) (a Q G : ℝ) : Prop where
  zero : ∀ j ≥ width e i 1, v j = 0
  a0 : 0 ≤ a
  z : 1 ≤ drift a (spot e i) Q * 100
  q : Ps (width e i 1) (unfix e i v) (spot e i) ≤ Q
  g : Gs (width e i 1) (unfix e i v) (spot e i) ≤ G
  crit : a * Q * Ds (width e i 1) (unfix e i v) (spot e i) ≤ 1

lemma seg (a0 : 0 ≤ a) (z : ∀ j ≥ width e i 1, v j = 0) (q : Ps (width e i 1) (unfix e i v) (spot e i) ≤ Q) (h : 1 ≤ drift a (spot e i) Q * 100 ∧
    a * Q * ((∑ j ∈ range (width e i 1), fmul 1 (v j) (fpow 1 (point e i) (j + 1)) * (j + 1) : ℕ) / ONE / spot e i) ≤ 1) :
    Seg e i v a Q (spot e i * (fdiv 1 (∑ j ∈ range (width e i 1), fdiv 1 (v j * fpow 1 (point e i) (j + 1)) (j + 2)) ONE / ONE)) := by
  have t := @tracks_unfix e i 1 v
  --> t : Tracks e i 1 v (unfix e i v)
  refine ⟨z, a0, h.1, q, (div_le_iff₀' spot_pos).1 ((Ap.sum fun j _ => ((t j).mul Ap.self.fpow).div).red ?_).ge, le_trans (mul_le_mul_of_nonneg_left
    ((le_div_iff₀ spot_pos).2 ((Ap.sum fun j _ => ((t j).fmul Ap.self.fpow).smul).eq ?_).ge) (mul_nonneg a0 ((t.ps _ _).1.trans q))) h.2⟩
  --> ⊢ ∑ i_1 ∈ range (width e i 1), unfix e i v i_1 * scale e i ^ (i_1 + 1) * (↑(point e i) / 1073741824) ^ (i_1 + 1) * 1073741824 / ↑(i_1 + 1 + 1) = Gs (width e i 1) (unfix e i v) (spot e i) / spot e i * 1073741824
  · rw [div_mul_eq_mul_div, eq_div_iff spot_pos.ne', Gs, sum_mul, sum_mul, spot, place]; congr! 1; push_cast; /-> a✝ : x✝ ∈ range (width e i 1)  ⊢ unfix e i v x✝ * scale e i ^ (x✝ + 1) * (↑(point e i) / 1073741824) ^ (x✝ + 1) * 1073741824 / (↑x✝ + 1 + 1) * (scale e i * (↑(point e i) / 1073741824)) = unfix e i v x✝ / (↑x✝ + 2) * (scale e i * (↑(point e i) / 1073741824)) ^ (x✝ + 2) * 1073741824 -/ ring
  --> ⊢ ∑ i_1 ∈ range (width e i 1), unfix e i v i_1 * scale e i ^ (i_1 + 1) * (↑(point e i) / 1073741824) ^ (i_1 + 1) * ↑(i_1 + 1) = Ds (width e i 1) (unfix e i v) (spot e i) * spot e i
  · rw [Ds, sum_mul, spot, place]; congr! 1; push_cast; /-> a✝ : x✝ ∈ range (width e i 1)  ⊢ unfix e i v x✝ * scale e i ^ (x✝ + 1) * (↑(point e i) / 1073741824) ^ (x✝ + 1) * (↑x✝ + 1) = unfix e i v x✝ * ((↑x✝ + 1) * (scale e i * (↑(point e i) / 1073741824)) ^ x✝) * (scale e i * (↑(point e i) / 1073741824)) -/ ring

lemma Seg.gs (s : Seg e i v a Q G) (t : Tracks e i 1 v u) : Ps (width e i 1) u (spot e i) ≤ Q ∧ ∀ S, Gs S (sol u a)
    (drift a (spot e i) (Ps (width e i 1) u (spot e i))) ≤ Gs (width e i 1) u (spot e i) - a * Ps (width e i 1) u (spot e i) ^ 3 / 3 := by
  have x := (@spot_pos e i).le; have := s.a0
  --> x : 0 ≤ spot e i;  this : 0 ≤ a
  have q : Ps (width e i 1) u (spot e i) ≤ Q := by grw [← s.q, Ps, t.le, Ps]
  have := (t.ps _ _).1.trans q; have := Ds_nonneg t.nonneg x (width e i 1)
  --> this✝ : 0 ≤ Q;  this : 0 ≤ Ds (width e i 1) u (spot e i)
  exact ⟨q, Gs_sol t.nonneg (t.zero s.zero) s.a0 x (by grw [q, ← s.crit, Ds, t.le, Ds])⟩

structure In (e i : ℕ) (V : ℕ → ℕ → ℕ) (u : ℕ → ℝ) : Prop where
  one : pure1 ≤ u
  lo : Tracks e i 0 (V 0) u
  hi : Tracks e i 1 (V 1) u

/-- What is gained if the start `u` is below its upper bound `v`. -/
noncomputable def lack (e i : ℕ) (v k : ℕ → ℕ) (u : ℕ → ℝ) : ℝ := ∑ j ∈ range 300, k j / ONE * ((unfix e i v j - u j) * scale e i ^ (j + 1))

lemma need_le : need e i r ≤ 256 := min_le_left _ _
lemma width_le : width e i r ≤ 256 := by fun_induction width <;> simp [*, need_le]

lemma Seg.valid {Q0 μ} (s : Seg e i (V 1) a Q G) (t : In e i V u) (q0 : 0 ≤ Q0) (q1 : Q0 ≤ Ps N u (spot e i)) (μ0 : 0 ≤ μ) (p0 : 0 ≤ p)
    (hk : ∀ j, k j = fmul 0 (fdiv 0 (toFix (spot e i / (1 + exp L))) (j + 2) + toFix (μ * (Q + Q0) / 2 / (1 + exp L))) (fpow 0 (point e i) (j + 1)))
    (h : ∀ q, q = Q ∨ q = Q0 → (Q * a + μ) * (Q ^ 2 - q ^ 2) / 2 + 3 / 4 * xl p -
      p * (log (drift a (spot e i) q) + log 6 / 4) + (G - a * Q ^ 3 / 3) + 2 * eps ≤ α) :
    Valid gap L [] p (sol u a) y (α - (1 + exp L) * lack e i (V 1) k u) := by
  have x := @spot_pos e i; have a0 := s.a0
  --> x : 0 < spot e i;  a0 : 0 ≤ a
  obtain ⟨q2, g⟩ := s.gs t.hi
  --> q2 : Ps (width e i 1) u (spot e i) ≤ Q
  --> g : ∀ (S : ℕ), Gs S (sol u a) (drift a (spot e i) (Ps (width e i 1) u (spot e i))) ≤ Gs (width e i 1) u (spot e i) - a * Ps (width e i 1) u (spot e i) ^ 3 / 3
  grw [Ps_le t.hi.nonneg (t.hi.zero s.zero) x.le] at q1
  --> q1 : Q0 ≤ Ps (width e i 1) u (spot e i)
  have q3 := q0.trans q1; have q4 := q3.trans q2
  --> q3 : 0 ≤ Ps (width e i 1) u (spot e i);  q4 : 0 ≤ Q
  have l : (1 + exp L) * lack e i (V 1) k u ≤ G - Gs (width e i 1) u (spot e i) + μ * (Q + Q0) / 2 * (Q - Ps (width e i 1) u (spot e i)) := by
    nth_grw 2 [← s.q]
    --> ⊢ (1 + rexp L) * lack e i (V 1) k u ≤ G - Gs (width e i 1) u (spot e i) + μ * (Q + Q0) / 2 * (Ps (width e i 1) (unfix e i (V 1)) (spot e i) - Ps (width e i 1) u (spot e i))
    grw [← s.g, lack, eventually_constant_sum (fun j l => by simp [t.hi.zero s.zero j l, tracks_unfix.zero s.zero j l]) (by grw [width_le]; simp : width e i 1 ≤ _)]
    --> ⊢ (1 + rexp L) * ∑ k_1 ∈ range (width e i 1), ↑(k k_1) / 1073741824 * ((unfix e i (V 1) k_1 - u k_1) * scale e i ^ (k_1 + 1)) ≤ Gs (width e i 1) (unfix e i (V 1)) (spot e i) - Gs (width e i 1) u (spot e i) + …
    simp only [Gs, Ps, ← sum_sub_distrib, mul_sum, ← sum_add_distrib]
    --> ⊢ ∑ i_1 ∈ range (width e i 1), (1 + rexp L) * (↑(k i_1) / 1073741824 * ((unfix e i (V 1) i_1 - u i_1) * scale e i ^ (i_1 + 1))) ≤ ∑ x ∈ range (width e i 1), (unfix e i (V 1) x / (↑x + 2) * spot e i ^ (x + 2) - u x / (↑x + 2) * spot e i ^ (x + 2) + μ * (Q + Q0) / 2 * (unfix e i (V 1) x * spot e i ^ (x + 1) - u x * spot e i ^ (x + 1)))
    gcongr with j
    --> j : ℕ;  a✝ : j ∈ range (width e i 1)
    --> ⊢ (1 + rexp L) * (↑(k j) / 1073741824 * ((unfix e i (V 1) j - u j) * scale e i ^ (j + 1))) ≤ unfix e i (V 1) j / (↑j + 2) * spot e i ^ (j + 2) - u j / (↑j + 2) * spot e i ^ (j + 2) + μ * (Q + Q0) / 2 * (unfix e i (V 1) j * spot e i ^ (j + 1) - u j * spot e i ^ (j + 1))
    have := sub_nonneg.2 (t.hi.le j); have := @scale_pos e i
    --> this✝ : 0 ≤ unfix e i (V 1) j - u j;  this : 0 < scale e i
    grw [hk, (((Ap.fix (by positivity)).div.add (.fix (by positivity))).fmul Ap.self.fpow).le, spot, place]
    apply le_of_eq; push_cast; field_simp; /-> ⊢ (scale e i * ↑(point e i) * 2 + 1073741824 * (↑j + 1 + 1) * μ * (Q + Q0)) * (↑(point e i) / 1073741824) ^ (j + 1) * (unfix e i (V 1) j - u j) * scale e i ^ (j + 1) * (↑j + 2) = 1073741824 * (↑j + 1 + 1) * (unfix e i (V 1) j - u j) * (2 * (scale e i * ↑(point e i) / 1073741824) ^ (j + 2) + μ * (Q + Q0) * (↑j + 2) * (scale e i * ↑(point e i) / 1073741824) ^ (j + 1)) -/ ring
  generalize Ps _ u _ = q at *
  --> q : ℝ;  q1 : Q0 ≤ q;  q2 : q ≤ Q
  --> g : ∀ (S : ℕ), Gs S (sol u a) (drift a (spot e i) q) ≤ Gs (width e i 1) u (spot e i) - a * q ^ 3 / 3
  --> q3 : 0 ≤ q
  --> l : (1 + rexp L) * lack e i (V 1) k u ≤ G - Gs (width e i 1) u (spot e i) + μ * (Q + Q0) / 2 * (Q - q)
  have z1 : drift a (spot e i) Q ≤ drift a (spot e i) q := by unfold drift; /-> ⊢ spot e i - a * Q ^ 2 / 2 ≤ spot e i - a * q ^ 2 / 2 -/ gcongr
  have z2 : drift a (spot e i) q ≤ drift a (spot e i) Q0 := by unfold drift; /-> ⊢ spot e i - a * q ^ 2 / 2 ≤ spot e i - a * Q0 ^ 2 / 2 -/ gcongr
  have z0 := s.z
  --> z0 : 1 ≤ drift a (spot e i) Q * 100
  refine ⟨_, z0.trans (by grw [z1]), fun S => ?_⟩
  --> S : ℕ
  --> ⊢ Gs S (sol u a) (drift a (spot e i) q) + 3 / 4 * xl p - p * (log (drift a (spot e i) q) + log 6 / 4) + 2 * eps ≤ α - (1 + rexp L) * lack e i (V 1) k u
  have := sub_nonneg.2 q2; have := sub_nonneg.2 q1
  --> this✝ : 0 ≤ Q - q;  this : 0 ≤ q - Q0
  have k : 0 ≤ (Q - q) * (a * (Q - q) * (Q + 2 * q) + 3 * μ * (q - Q0)) := by positivity
  --> ⊢ … ≤ α - (1 + rexp L) * lack e i (V 1) k✝ u
  obtain ⟨b, c, b0, c0, bc, eq⟩ := Icc_subset_segment (x := Q0 ^ 2) (y := Q ^ 2) (a := q ^ 2) ⟨by gcongr, by gcongr⟩
  --> b c : ℝ;  b0 : 0 ≤ b;  c0 : 0 ≤ c;  bc : b + c = 1;  eq : b • Q0 ^ 2 + c • Q ^ 2 = q ^ 2
  have := strictConcaveOn_log_Ioi.concaveOn.2 (x := drift a (spot e i) Q0) (y := drift a (spot e i) Q) (by simp; linarith) (by simp; linarith) b0 c0 bc
  --> this : b • log (drift a (spot e i) Q0) + c • log (drift a (spot e i) Q) ≤ log (b • drift a (spot e i) Q0 + c • drift a (spot e i) Q)
  obtain rfl := eq_sub_of_add_eq bc
  --> b0 : 0 ≤ 1 - c;  bc : 1 - c + c = 1;  eq : (1 - c) • Q0 ^ 2 + c • Q ^ 2 = q ^ 2
  --> this : (1 - c) • log (drift a (spot e i) Q0) + c • log (drift a (spot e i) Q) ≤ log ((1 - c) • drift a (spot e i) Q0 + c • drift a (spot e i) Q)
  rw [show _ • drift .. + _ = drift a (spot e i) q by simp [drift, ← eq]; ring] at this
  --> this : (1 - c) • log (drift a (spot e i) Q0) + c • log (drift a (spot e i) Q) ≤ log (drift a (spot e i) q)
  simp only [smul_eq_mul] at this eq
  --> eq : (1 - c) * Q0 ^ 2 + c * Q ^ 2 = q ^ 2
  --> this : (1 - c) * log (drift a (spot e i) Q0) + c * log (drift a (spot e i) Q) ≤ log (drift a (spot e i) q)
  linear_combination g S + l + k / 6 + p * this + c * h Q (by simp) + mul_le_mul_of_nonneg_left (h Q0 (by simp)) b0 + (Q * a + μ) / 2 * eq

def Fwd (e i : ℕ) (V V' : ℕ → ℕ → ℕ) (W n : ℕ → ℕ) : Prop := ∃ a b, Flows e i 0 (n 0) (width e i 0) (V 0) a ∧ Flows e i 1 (n 1) (width e i 1) (V 1) b ∧
  Flows e i 0 (n 2) (width e i 1) (V 1) W ∧ V' = fun c j => if j < width e (i + 1) c then
    fmul c (if 255 < above e (i + 1) then V c j else if c = 0 then a j else b j) (fpow c (ratio e (i + 1)) (j + 1)) else 0

noncomputable def kept (e i : ℕ) (k : ℕ → ℕ) (j : ℕ) : ℕ := if j < width e i 1 then fmul 0 (k j) (fpow 0 (ratio e i) (j + 1)) else 0

lemma scale_succ : scale e (i + 1) = (if 255 < above e (i + 1) then scale e i else shrunk e i) * (ratio e (i + 1) / ONE) := by
  rw [scale, mul_comm]; /-> ⊢ (if i + 1 = 0 then 1 else scale e (i + 1 - 1) * if 255 < above e (i + 1) then 1 else 1 - ↑(tilt e (i + 1 - 1)) / 256) * (↑(ratio e (i + 1)) / 1073741824) = … -/ simp [shrunk]

lemma keep_mem (h : least e i < above e i) : 0 < keep e i ∧ least e i ≤ keep e i ∧ keep e i ≤ above e i :=
  ⟨by simp [keep], by simp [keep], by grw [keep, min_le_left]; /-> ⊢ max 1 (least e i + (above e i - least e i) * 2 / 2) ≤ above e i -/ omega⟩

namespace Fwd
variable (h : Fwd e i V V' W (need e i)) (z : ∀ c, ∀ j ≥ width e i c, V c j = 0)
include h

lemma zero (c j) (l : j ≥ width e (i + 1) c) : V' c j = 0 := by obtain ⟨_, _, -, -, -, rfl⟩ := h; /-> ⊢ (fun c j => if j < width e (i + 1) c then fmul c (if 255 < above e (i + 1) then V c j else if c = 0 then w✝¹ j else w✝ j) (fpow c (ratio e (i + 1)) (j + 1)) else 0) c j = 0 -/ exact if_neg l.not_gt

include z

lemma ap {c j} (t : Tracks e i c (V c) u) (hc : c < 2) (l : j < width e (i + 1) c) :
    Ap c (V' c j) (sol u (age e i - carry e i) j * scale e (i + 1) ^ (j + 1)) := by
  obtain ⟨a, b, x, y, -, rfl⟩ := h
  --> a b : ℕ → ℕ;  x : Flows e i 0 (need e i 0) (width e i 0) (V 0) a
  --> y : Flows e i 1 (need e i 1) (width e i 1) (V 1) b
  --> ⊢ Ap c ((fun c j => if j < width e (i + 1) c then fmul c (if 255 < above e (i + 1) then V c j else if c = 0 then a j else b j) (fpow c (ratio e (i + 1)) (j + 1)) else 0) c j) …
  simp only [if_pos l, scale_succ, mul_pow, ← mul_assoc]
  --> ⊢ Ap c (fmul c … (fpow c (ratio e (i + 1)) (j + 1))) (sol u (age e i - carry e i) j * (if 255 < above e (i + 1) then scale e i else shrunk e i) ^ (j + 1) * (↑(ratio e (i + 1)) / 1073741824) ^ (j + 1))
  refine .fmul ?_ Ap.self.fpow
  --> ⊢ Ap c … (sol u (age e i - carry e i) j * …)
  rw [width] at l
  --> l : j < if i + 1 = 0 then 1 else if 255 < above e (i + 1) then width e (i + 1 - 1) c else need e (i + 1 - 1) c
  by_cases top : 255 < above e (i + 1) <;> simp [top, carry, t j] at l ⊢
  --> top : ¬255 < above e (i + 1);  l : j < need e i c
  --> ⊢ Ap c (if c = 0 then a j else b j) (sol u (age e i) j * shrunk e i ^ (j + 1))
  interval_cases c; /-> t : Tracks e i 0 (V 0) u;  hc : 0 < 2;  l : j < need e i 0  ⊢ Ap 0 (if 0 = 0 then a j else b j) (sol u (age e i) j * shrunk e i ^ (j + 1)) -/ exacts [x (z 0) u t j l, y (z 1) u t j l]

variable (t : In e i V u) (hσ : least e (i + 1) ≤ min σ 255 ∧ min σ 255 < above e (i + 1))
include t hσ

lemma next (a : pure1 ≤ u') (b : ∀ j, u' j ≤ sol u (age e i) j ∧ (j < keep e (i + 1) → u' j = sol u (age e i) j) ∧ (above e (i + 1) ≤ j → σ < j → u' j = 0)) :
    In e (i + 1) V' (if 255 < above e (i + 1) then u else u') := by
  have x (j) := h.ap z t.lo (j := j) two_pos; have y (j) := h.ap z t.hi (j := j) one_lt_two
  --> x : ∀ j < width e (i + 1) 0, Ap 0 (V' 0 j) (sol u (age e i - carry e i) j * scale e (i + 1) ^ (j + 1))
  --> y : ∀ j < width e (i + 1) 1, Ap 1 (V' 1 j) (sol u (age e i - carry e i) j * scale e (i + 1) ^ (j + 1))
  have w (c) := width.eq_1 e (i + 1) c
  --> w : ∀ (c : ℕ), width e (i + 1) c = if i + 1 = 0 then 1 else if 255 < above e (i + 1) then width e (i + 1 - 1) c else need e (i + 1 - 1) c
  have := @scale_pos e (i + 1)
  --> this : 0 < scale e (i + 1)
  refine ⟨by split; exacts [t.one, a], fun j => ?_, fun j => ?_⟩
  --> j : ℕ  ⊢ Ap 0 (V' 0 j) ((if 255 < above e (i + 1) then u else u') j * scale e (i + 1) ^ (j + 1))
  · rcases le_or_gt (width e (i + 1) 0) j with l | l
    --> l : width e (i + 1) 0 ≤ j
    · rw [h.zero _ _ l, ite_apply]; /-> ⊢ Ap 0 0 ((if 255 < above e (i + 1) then u j else u' j) * scale e (i + 1) ^ (j + 1)) -/ exact .nil (by have := t.hi.nonneg j; have := (pure1_nonneg j).trans (a j); /-> this✝ : 0 ≤ u j;  this : 0 ≤ u' j  ⊢ 0 ≤ (if 255 < above e (i + 1) then u j else u' j) * scale e (i + 1) ^ (j + 1) -/ positivity)
    --> l : j < width e (i + 1) 0
    refine (x j l).eq (congrArg (· * _) ?_)
    --> ⊢ sol u (age e i - carry e i) j = (if 255 < above e (i + 1) then u else u') j
    split_ifs with c <;> simp [carry, c, w, need] at l ⊢
    --> c : ¬255 < above e (i + 1);  l : j < 256 ∧ j < keep e (i + 1)  ⊢ sol u (age e i) j = u' j
    exact ((b j).2.1 (by omega)).symm
  --> j : ℕ  ⊢ Ap 1 (V' 1 j) ((if 255 < above e (i + 1) then u else u') j * scale e (i + 1) ^ (j + 1))
  rcases le_or_gt (width e (i + 1) 1) j with l | l
  --> l : width e (i + 1) 1 ≤ j
  · rw [h.zero _ _ l]; refine Ap.zero.eq (mul_eq_zero_of_left ?_ _).symm
    --> ⊢ (if 255 < above e (i + 1) then u else u') j = 0
    split_ifs with c <;> simp [c, w, need] at l
    --> c : 255 < above e (i + 1);  l : width e i 1 ≤ j  ⊢ u j = 0
    exacts [t.hi.zero (z 1) j l, (b j).2.2 (by omega) (by omega)]
  --> l : j < width e (i + 1) 1
  replace y := y j l
  --> y : Ap 1 (V' 1 j) (sol u (age e i - carry e i) j * scale e (i + 1) ^ (j + 1))
  split_ifs with c <;> simp [carry, c] at y
  --> c : 255 < above e (i + 1);  y : Ap 1 (V' 1 j) (u j * scale e (i + 1) ^ (j + 1))
  --> ⊢ Ap 1 (V' 1 j) (u j * scale e (i + 1) ^ (j + 1))
  exacts [y, ⟨by have := (pure1_nonneg j).trans (a j); positivity, y.ge.trans' (by grw [(b j).1])⟩]

lemma step {v f o P} (s : Seg e i (V 1) (age e i) Q G) (P0 : 0 ≤ P) (P1 : P ≤ Ps (width e i 1) (unfix e i (V 1)) (spot e i))
    (hF : ∀ j, F j = fdiv 0 (fmul 0 (toFix (exp L * x / (1 + exp L))) (fpow 0 (toFix (x / shrunk e i)) (j + 1))) (j + 2)) (hx : drift (age e i) (spot e i) Q = x)
    (ad : Adj e i (V 0) (fun j => worth e (i + 1) j (if j < least e (i + 1) then 0 else F j) (kept e (i + 1) k' j)) o)
    (hk : ∀ j, k j = if 255 < above e (i + 1) then kept e (i + 1) k' j else o j) (sp : Split σ (sol u (age e i)) v f) :
    ∃ u', In e (i + 1) V' u' ∧ v ≤ sol u' (carry e i) ∧ ∀ S, exp L * Gs S f x + (1 + exp L) * (lack e i (V 1) k u - lack e (i + 1) (V' 1) k' u') ≤
      exp L * (G - age e i * P ^ 3 / 3) - (1 + exp L) / (ONE ^ 2 : ℕ) *
      (∑ j ∈ range (need e i 2), (if j < least e (i + 1) then F j else if j < keep e (i + 1) then 0 else min (F j) (kept e (i + 1) k' j)) * W j : ℕ) := by
  have a0 := @age_nonneg e i; have := @scale_pos e i; have := @shrunk_pos e i; have := @scale_pos e (i + 1)
  --> a0 : 0 ≤ age e i;  this✝¹ : 0 < scale e i;  this✝ : 0 < shrunk e i;  this : 0 < scale e (i + 1)
  have x0 : 0 < x := by linarith [s.z]
  have up (r) := @tracks_unfix e i r (V 1)
  --> up : ∀ (r : ℕ), Tracks e i r (V 1) (unfix e i (V 1))
  have le := sol_le t.hi.nonneg t.hi.le a0
  --> le : ∀ (j : ℕ), sol u (age e i) j ≤ sol (unfix e i (V 1)) (age e i) j
  have km := keep_mem (hσ.1.trans_lt hσ.2)
  --> km : 0 < keep e (i + 1) ∧ least e (i + 1) ≤ keep e (i + 1) ∧ keep e (i + 1) ≤ above e (i + 1)
  have t' := h.next z t hσ (u' := fun j => if j < above e (i + 1) then sol u (age e i) j - if j < keep e (i + 1) then 0 else f j else 0)
    (fun j => by have a := sp j; have b := t.one.trans (le_sol t.hi.nonneg a0) j; clear * - a b km; /-> j : ℕ;  a : 0 ≤ v j ∧ 0 ≤ f j ∧ v j + f j ≤ sol u (age e i) j ∧ (j < σ → f j = 0) ∧ (σ < j → v j = 0);  b : pure1 j ≤ sol u (age e i) j  ⊢ pure1 j ≤ (fun j => if j < above e (i + 1) then sol u (age e i) j - if j < keep e (i + 1) then 0 else f j else 0) j -/ grind [pure1])
    fun j => by have a := sp j; clear * - a km; grind
  --> t' : In e (i + 1) V' (if 255 < above e (i + 1) then u else fun j => if j < above e (i + 1) then sol u (age e i) j - if j < keep e (i + 1) then 0 else f j else 0)
  refine ⟨_, t', fun j => ?_, fun S => ?_⟩
  --> j : ℕ
  --> ⊢ v j ≤ sol (if 255 < above e (i + 1) then u else fun j => if j < above e (i + 1) then sol u (age e i) j - if j < keep e (i + 1) then 0 else f j else 0) (carry e i) j
  · have a := sp j
    --> a : 0 ≤ v j ∧ 0 ≤ f j ∧ v j + f j ≤ sol u (age e i) j ∧ (j < σ → f j = 0) ∧ (σ < j → v j = 0)
    by_cases c : 255 < above e (i + 1)
    --> c : 255 < above e (i + 1)
    · simp [carry, c]; /-> ⊢ v j ≤ sol u (age e i) j -/ linarith
    --> c : ¬255 < above e (i + 1)
    · grw [← le_sol t'.hi.nonneg (by simp [carry, c]) j, if_neg c]; clear * - a c hσ; /-> ⊢ v j ≤ if j < above e (i + 1) then sol u (age e i) j - if j < keep e (i + 1) then 0 else f j else 0 -/ grind
  --> S : ℕ
  --> ⊢ rexp L * Gs S f x + (1 + rexp L) * (lack e i (V 1) k u - lack e (i + 1) (V' 1) k' (if 255 < above e (i + 1) then u else fun j => if j < above e (i + 1) then sol u (age e i) j - if j < keep e (i + 1) then 0 else f j else 0)) ≤ …
  generalize hu : (if 255 < above e (i + 1) then u else _) = u' at t'
  --> u' : ℕ → ℝ
  --> hu : (if 255 < above e (i + 1) then u else fun j => if j < above e (i + 1) then sol u (age e i) j - if j < keep e (i + 1) then 0 else f j else 0) = u'
  --> t' : In e (i + 1) V' u'
  --> ⊢ rexp L * Gs S f x + (1 + rexp L) * (lack e i (V 1) k u - lack e (i + 1) (V' 1) k' u') ≤ …
  have g : Gs S f x + (Gs 300 (sol (unfix e i (V 1)) (age e i)) x - Gs 300 f x) ≤ G - age e i * P ^ 3 / 3 := by
    have := P0.trans P1
    --> this : 0 ≤ Ps (width e i 1) (unfix e i (V 1)) (spot e i)
    grw [← s.g, P1, ← (s.gs (up 1)).2 (300 + S), ← Gs_mono (sol_nonneg (up 1).nonneg a0) (ζ := drift ..) x0.le (by grw [← hx, drift, drift, s.q]),
      show Gs S f x ≤ Gs (300 + S) f x from sum_le_sum_of_subset_of_nonneg (by simp) fun j _ _ => by have := (sp j).2.1; /-> j : ℕ;  x✝¹ : j ∈ range (300 + S);  x✝ : j ∉ range S;  this : 0 ≤ f j  ⊢ 0 ≤ f j / (↑j + 2) * x ^ (j + 2) -/ positivity]
    --> ⊢ Gs (300 + S) f x + … ≤ Gs (300 + S) (sol (unfix e i (V 1)) (age e i)) x
    simp only [Gs, sum_range_add]
    rw [add_sub_assoc', add_assoc, add_sub_cancel_left, add_comm]; gcongr with j; /-> j : ℕ;  a✝ : j ∈ range S  ⊢ f (300 + j) ≤ sol (unfix e i (V 1)) (age e i) (300 + j) -/ linarith [sp (300 + j), le (300 + j)]
  have kp (j) : kept e (i + 1) k' j / ONE * ((sol (unfix e i (V 1)) (age e i - carry e i) j - u' j) * (if 255 < above e (i + 1) then scale e i else shrunk e i) ^ (j + 1)) ≤
      k' j / ONE * ((unfix e (i + 1) (V' 1) j - u' j) * scale e (i + 1) ^ (j + 1)) := by
    have := sub_nonneg.2 (t'.hi.le j)
    --> this : 0 ≤ unfix e (i + 1) (V' 1) j - u' j
    unfold kept; split; swap; /-> h✝ : ¬j < width e (i + 1) 1  ⊢ ↑0 / 1073741824 * … ≤ … -/ · simp; /-> ⊢ 0 ≤ ↑(k' j) / 1073741824 * ((unfix e (i + 1) (V' 1) j - u' j) * scale e (i + 1) ^ (j + 1)) -/ positivity
    --> h✝ : j < width e (i + 1) 1
    --> ⊢ ↑(fmul 0 (k' j) (fpow 0 (ratio e (i + 1)) (j + 1))) / 1073741824 * … ≤ …
    grw [(le_div_iff₀ (by positivity)).2 (h.ap z (up 1) one_lt_two ‹j < _›).ge, ← unfix, (Ap.self.fmul Ap.self.fpow).le, scale_succ, mul_pow]
    --> ⊢ ↑(k' j) / 1073741824 * (↑(ratio e (i + 1)) / 1073741824) ^ (j + 1) * ((unfix e (i + 1) (V' 1) j - u' j) * …) ≤ ↑(k' j) / 1073741824 * ((unfix e (i + 1) (V' 1) j - u' j) * ((if 255 < above e (i + 1) then scale e i else shrunk e i) ^ (j + 1) * (↑(ratio e (i + 1)) / 1073741824) ^ (j + 1)))
    linarith
  have fl (j) : F j / ONE ≤ exp L * x / (1 + exp L) * (x / shrunk e i) ^ (j + 1) / (j + 2 : ℕ) :=
    hF j ▸ ((Ap.fix (by positivity)).fmul (Ap.fix (by positivity)).fpow).div.le
  suffices lack e i (V 1) k u + ∑ j ∈ range 300 ∩ range (need e i 2), (if j < least e (i + 1) then F j else if j < keep e (i + 1) then 0 else min (F j) (kept e (i + 1) k' j) : ℕ) / ONE * (W j / ONE : ℝ) ≤
      ∑ j ∈ range 300, F j / ONE * ((sol (unfix e i (V 1)) (age e i) j - f j) * shrunk e i ^ (j + 1)) + lack e (i + 1) (V' 1) k' u' by
    --> this : lack e i (V 1) k u + ∑ j ∈ range 300 ∩ range (need e i 2), ↑(if j < least e (i + 1) then F j else if j < keep e (i + 1) then 0 else min (F j) (kept e (i + 1) k' j)) / 1073741824 * (↑(W j) / 1073741824) ≤ ∑ j ∈ range 300, ↑(F j) / 1073741824 * ((sol (unfix e i (V 1)) (age e i) j - f j) * shrunk e i ^ (j + 1)) + lack e (i + 1) (V' 1) k' u'
    grw [sum_le_sum fun j _ => mul_le_mul_of_nonneg_right (fl j) (mul_nonneg (by linarith [sp j, le j]) (by positivity)),
      inter_eq_right.2 (range_mono (by grw [need_le]; simp))] at this
    --> this : lack e i (V 1) k u + ∑ j ∈ range (need e i 2), … ≤ ∑ i_1 ∈ range 300, rexp L * x / (1 + rexp L) * (x / shrunk e i) ^ (i_1 + 1) / ↑(i_1 + 2) * ((sol (unfix e i (V 1)) (age e i) i_1 - f i_1) * shrunk e i ^ (i_1 + 1)) + lack e (i + 1) (V' 1) k' u'
    grw [← g, le_sub_iff_add_le.2 this, sub_right_comm, add_sub_cancel_right]
    rw [mul_sub, mul_add (exp L), add_sub_assoc]
    gcongr _ + (?_ - ?_) <;> push_cast <;> simp only [Gs, ← sum_sub_distrib, mul_sum, div_pow] <;> refine sum_le_sum fun _ _ => le_of_eq ?_
    --> x✝ : x✝¹ ∈ range 300
    --> ⊢ (1 + rexp L) * (rexp L * x / (1 + rexp L) * (x ^ (x✝¹ + 1) / shrunk e i ^ (x✝¹ + 1)) / (↑x✝¹ + 2) * ((sol (unfix e i (V 1)) (age e i) x✝¹ - f x✝¹) * shrunk e i ^ (x✝¹ + 1))) = rexp L * (sol (unfix e i (V 1)) (age e i) x✝¹ / (↑x✝¹ + 2) * x ^ (x✝¹ + 2) - f x✝¹ / (↑x✝¹ + 2) * x ^ (x✝¹ + 2))
    exacts [by field_simp; ring, by ring]
  obtain ⟨_, _, -, -, w, -⟩ := h
  --> w : Flows e i 0 (need e i 2) (width e i 1) (V 1) W
  replace w (j) (l : j ∈ range 300 ∩ _) := (w (z 1) _ (up 0) j (mem_range.1 (mem_inter.1 l).2)).le
  --> w : ∀ j ∈ range 300 ∩ range (need e i 2), ↑(W j) / 1073741824 ≤ sol (unfix e i (V 1)) (age e i) j * shrunk e i ^ (j + 1)
  grw [lack, lack, ← sum_le_sum fun j _ => kp j, sum_le_sum fun j l => mul_le_mul_of_nonneg_left (w j l) (by positivity), ← sum_ite_mem, ← hu]
  by_cases c : 255 < above e (i + 1) <;> simp only [hk, carry, need, c, reduceIte, sub_self, sub_zero, sol_zero, mem_range, two_ne_zero]
  --> c : 255 < above e (i + 1)  ⊢ (long)
  · rw [add_comm]; gcongr with j
    --> j : ℕ;  a✝ : j ∈ range 300
    --> ⊢ (if j < min 256 (least e (i + 1)) then … * (sol (unfix e i (V 1)) (age e i) j * shrunk e i ^ (j + 1)) else 0) ≤ …
    have := sp j; have := le j
    --> this✝ : 0 ≤ v j ∧ 0 ≤ f j ∧ v j + f j ≤ sol u (age e i) j ∧ (j < σ → f j = 0) ∧ (σ < j → v j = 0)
    --> this : sol u (age e i) j ≤ sol (unfix e i (V 1)) (age e i) j
    split
    --> h✝ : j < min 256 (least e (i + 1))
    --> ⊢ ↑(if j < least e (i + 1) then F j else if j < keep e (i + 1) then 0 else min (F j) (kept e (i + 1) k' j)) / 1073741824 * (sol (unfix e i (V 1)) (age e i) j * shrunk e i ^ (j + 1)) ≤ ↑(F j) / 1073741824 * ((sol (unfix e i (V 1)) (age e i) j - f j) * shrunk e i ^ (j + 1))
    · rw [if_pos (by omega), (sp j).2.2.2.1 (by omega), sub_zero]
    --> h✝ : ¬j < min 256 (least e (i + 1))
    --> ⊢ 0 ≤ ↑(F j) / 1073741824 * ((sol (unfix e i (V 1)) (age e i) j - f j) * shrunk e i ^ (j + 1))
    · exact mul_nonneg (by positivity) (mul_nonneg (by linarith) (by positivity))
  --> c : ¬255 < above e (i + 1)  ⊢ (long)
  grw [ad _ _ t.lo t.hi.le, ← sum_add_distrib, ← sum_add_distrib]
  refine sum_le_sum fun j _ => ?_
  --> j : ℕ;  x✝ : j ∈ range 300  ⊢ (long)
  have k0 : kept e (i + 1) k' j = 0 ∨ j < above e (i + 1) := by rw [kept, width]; simp [c, need]; /-> ⊢ (j < 256 → j < above e (i + 1) → fmul 0 (k' j) (fpow 0 (ratio e (i + 1)) (j + 1)) = 0) ∨ j < above e (i + 1) -/ omega
  obtain ⟨s1, s2, s3, s4, -⟩ := sp j
  --> s1 : 0 ≤ v j;  s2 : 0 ≤ f j;  s3 : v j + f j ≤ sol u (age e i) j;  s4 : j < σ → f j = 0  ⊢ (long)
  have w0 := sol_nonneg (up 1).nonneg a0 j
  --> w0 : 0 ≤ sol (unfix e i (V 1)) (age e i) j  ⊢ (long)
  have y0 := pow_pos (@shrunk_pos e i) (j + 1)
  --> y0 : 0 < shrunk e i ^ (j + 1)  ⊢ (long)
  unfold worth; beta_reduce
  generalize kept e (i + 1) k' j = κ, F j = a, shrunk e i ^ (j + 1) = y, sol (unfix e i _) _ j = w at k0 w0 y0
  --> κ a : ℕ;  y w : ℝ;  k0 : κ = 0 ∨ j < above e (i + 1);  w0 : 0 ≤ w;  y0 : 0 < y  ⊢ (long)
  grw [ite_le_sup _ (0 : ℝ), max_eq_left (b := (0 : ℝ)) (by positivity)]
  refine le_of_le_of_eq (b := a / ONE * ((w - f j) * y) + κ / ONE * ((w - (sol u (age e i) j - if j < keep e (i + 1) then 0 else f j)) * y)) ?_ (by rcases k0 with k | k <;> simp [k])
  --> ⊢ ↑(if j < keep e (i + 1) then (if j < least e (i + 1) then 0 else a) + κ else max (if j < least e (i + 1) then 0 else a) κ) / 1073741824 * ((w - sol u (age e i) j) * y) + ↑(if j < least e (i + 1) then a else if j < keep e (i + 1) then 0 else min a κ) / 1073741824 * (w * y) ≤ ↑a / 1073741824 * ((w - f j) * y) + ↑κ / 1073741824 * ((w - (sol u (age e i) j - if j < keep e (i + 1) then 0 else f j)) * y)
  split_ifs
  --> h✝¹ : j < keep e (i + 1);  h✝ : j < least e (i + 1)
  --> ⊢ ↑(0 + κ) / 1073741824 * ((w - sol u (age e i) j) * y) + ↑a / 1073741824 * (w * y) ≤ ↑a / 1073741824 * ((w - f j) * y) + ↑κ / 1073741824 * ((w - (sol u (age e i) j - 0)) * y)
  · simp [s4 (by omega), add_comm]
  --> h✝¹ : j < keep e (i + 1);  h✝ : ¬j < least e (i + 1)
  --> ⊢ ↑(a + κ) / 1073741824 * ((w - sol u (age e i) j) * y) + ↑0 / 1073741824 * (w * y) ≤ ↑a / 1073741824 * ((w - f j) * y) + ↑κ / 1073741824 * ((w - (sol u (age e i) j - 0)) * y)
  · simp; /-> ⊢ (↑a + ↑κ) / 1073741824 * ((w - sol u (age e i) j) * y) ≤ ↑a / 1073741824 * ((w - f j) * y) + ↑κ / 1073741824 * ((w - sol u (age e i) j) * y) -/ linear_combination y / ONE * a * (s1 + s3)
  --> h✝¹ : ¬j < keep e (i + 1);  h✝ : j < least e (i + 1)
  --> ⊢ ↑(max 0 κ) / 1073741824 * ((w - sol u (age e i) j) * y) + ↑a / 1073741824 * (w * y) ≤ ↑a / 1073741824 * ((w - f j) * y) + ↑κ / 1073741824 * ((w - (sol u (age e i) j - f j)) * y)
  · omega
  --> h✝¹ : ¬j < keep e (i + 1);  h✝ : ¬j < least e (i + 1)
  --> ⊢ ↑(max a κ) / 1073741824 * ((w - sol u (age e i) j) * y) + ↑(min a κ) / 1073741824 * (w * y) ≤ ↑a / 1073741824 * ((w - f j) * y) + ↑κ / 1073741824 * ((w - (sol u (age e i) j - f j)) * y)
  rcases le_total a κ with l | l <;> simp [l] <;> rify at l
  --> l : ↑a ≤ ↑κ  ⊢ ↑κ / 1073741824 * ((w - sol u (age e i) j) * y) + ↑a / 1073741824 * (w * y) ≤ …
  · linear_combination f j * y / ONE * l
  --> l : ↑κ ≤ ↑a  ⊢ ↑a / 1073741824 * ((w - sol u (age e i) j) * y) + ↑κ / 1073741824 * (w * y) ≤ …
  · linear_combination y / ONE * mul_le_mul_of_nonneg_left l (by linarith : 0 ≤ sol u (age e i) j - f j)

end Fwd
end CS

end

section -- U.Leaf


/-! The tree of boxes wins the game. -/
namespace CS
open Finset Real Numerics

variable {e g d : ℕ} {σ : ℕ → ℕ} {r : ℕ → ℝ} {u x : ℝ}

def hist (σ : ℕ → ℕ) (r : ℕ → ℝ) (k m : ℕ) : List (ℕ × ℝ) := (List.range' k m).map fun j => (σ (j + 2), r j)

lemma Paths.hist {R D k l} (h : Paths R (k + 2) D l) (s) : ∃ σ r, ∃ d < D, σ 1 = s ∧ l = hist σ r k (d + 1) ∧
    ∀ j, k ≤ j → j ≤ k + d → 0 ≤ r j ∧ r j ≤ R (j + 2) ∧ (j < k + d → R (j + 2) - eps ≤ r j) := by
  induction l generalizing D k with cases D <;> try exact False.elim h
  | cons a l ih =>
    --> a : ℕ × ℝ
    --> ih : ∀ {D k : ℕ}, Paths R (k + 2) D l → ∃ σ r, ∃ d < D, σ 1 = s ∧ l = CS.hist σ r k (d + 1) ∧ ∀ (j : ℕ), k ≤ j → j ≤ k + d → 0 ≤ r j ∧ r j ≤ R (j + 2) ∧ (j < k + d → R (j + 2) - eps ≤ r j)
    --> h : Paths R (k + 2) (n✝ + 1) (a :: l)
    --> ⊢ ∃ σ r, ∃ d < n✝ + 1, σ 1 = s ∧ a :: l = CS.hist σ r k (d + 1) ∧ …
    obtain ⟨x, y, rfl | ⟨z, h⟩⟩ := h
    --> x : 0 ≤ a.2;  y : a.2 ≤ R (k + 2)
    --> ih : ∀ {D k : ℕ}, Paths R (k + 2) D [] → ∃ σ r, ∃ d < D, σ 1 = s ∧ [] = CS.hist σ r k (d + 1) ∧ …
    --> ⊢ ∃ σ r, ∃ d < n✝ + 1, σ 1 = s ∧ [a] = CS.hist σ r k (d + 1) ∧ …
    · exact ⟨fun j => if j = 1 then s else a.1, fun _ => a.2, 0, by simp, rfl, rfl, by grind⟩
    --> x : 0 ≤ a.2;  y : a.2 ≤ R (k + 2);  z : R (k + 2) - eps ≤ a.2;  h : Paths R (k + 2 + 1) n✝ l
    obtain ⟨σ, r, d, b, c, rfl, e⟩ := ih (k := k + 1) h
    --> σ : ℕ → ℕ;  r : ℕ → ℝ;  d : ℕ;  b : d < n✝;  c : σ 1 = s
    --> e : ∀ (j : ℕ), k + 1 ≤ j → j ≤ k + 1 + d → 0 ≤ r j ∧ r j ≤ R (j + 2) ∧ (j < k + 1 + d → R (j + 2) - eps ≤ r j)
    --> ih : ∀ {D k_1 : ℕ}, Paths R (k_1 + 2) D (CS.hist σ r (k + 1) (d + 1)) → ∃ σ_1 r_1, ∃ d_1 < D, σ_1 1 = s ∧ CS.hist σ r (k + 1) (d + 1) = CS.hist σ_1 r_1 k_1 (d_1 + 1) ∧ ∀ (j : ℕ), k_1 ≤ j → j ≤ k_1 + d_1 → 0 ≤ r_1 j ∧ r_1 j ≤ R (j + 2) ∧ (j < k_1 + d_1 → R (j + 2) - eps ≤ r_1 j)
    --> h : Paths R (k + 2 + 1) n✝ (CS.hist σ r (k + 1) (d + 1))
    --> ⊢ ∃ σ_1 r_1, ∃ d_1 < n✝ + 1, σ_1 1 = s ∧ a :: CS.hist σ r (k + 1) (d + 1) = CS.hist σ_1 r_1 k (d_1 + 1) ∧ ∀ (j : ℕ), k ≤ j → j ≤ k + d_1 → 0 ≤ r_1 j ∧ r_1 j ≤ R (j + 2) ∧ (j < k + d_1 → R (j + 2) - eps ≤ r_1 j)
    refine ⟨fun j => if j = k + 2 then a.1 else σ j, fun j => if j = k then a.2 else r j, d + 1, by omega, c, ?_,
      fun j => by have := e j; clear * - this x y z; /-> j : ℕ;  this : k + 1 ≤ j → j ≤ k + 1 + d → 0 ≤ r j ∧ r j ≤ R (j + 2) ∧ (j < k + 1 + d → R (j + 2) - eps ≤ r j)  ⊢ k ≤ j → j ≤ k + (d + 1) → 0 ≤ (fun j => if j = k then a.2 else r j) j ∧ (fun j => if j = k then a.2 else r j) j ≤ R (j + 2) ∧ (j < k + (d + 1) → R (j + 2) - eps ≤ (fun j => if j = k then a.2 else r j) j) -/ grind⟩
    --> ⊢ a :: CS.hist σ r (k + 1) (d + 1) = CS.hist (fun j => if j = k + 2 then a.1 else σ j) (fun j => if j = k then a.2 else r j) k (d + 1 + 1)
    simp [CS.hist, List.range'_succ (n := d + 1)]; /-> ⊢ ∀ (a_1 : ℕ), k < a_1 → a_1 < k + 1 + (d + 1) → (a_1 = k → σ (a_1 + 2) = a.1) ∧ (a_1 = k → r a_1 = a.2) -/ omega

lemma corner_ends {X : ℕ → ℝ} (h : X 0 ≤ x ∧ x ≤ X 1) (a b c : ℝ) (r y : ℝ → ℝ) (h0 : ∀ k < 2, 0 ≤ r (X k) ∧ r (X k) ≤ y (X k))
    (e : ∀ t p q, r (t * p + (1 - t) * q) = t * r p + (1 - t) * r q ∧ y (t * p + (1 - t) * q) = t * y p + (1 - t) * y q := by intros; constructor <;> ring) :
    ∃ k < 2, corner (r x) (y x) a b - c * x ≤ corner (r (X k)) (y (X k)) a b - c * X k := by
  obtain ⟨t, s, t0, s0, ts, rfl⟩ := Icc_subset_segment h
  --> t s : ℝ;  t0 : 0 ≤ t;  s0 : 0 ≤ s;  ts : t + s = 1
  --> h : X 0 ≤ t • X 0 + s • X 1 ∧ t • X 0 + s • X 1 ≤ X 1
  --> ⊢ ∃ k < 2, corner (r (t • X 0 + s • X 1)) (y (t • X 0 + s • X 1)) a b - c * (t • X 0 + s • X 1) ≤ …
  have this (p q : ℝ) (x : 0 ≤ p) (y : 0 ≤ q) := convexOn_mul_log.2 x y t0 s0 ts
  --> this : ∀ (p q : ℝ), 0 ≤ p → 0 ≤ q → (fun x => x * log x) (t • p + s • q) ≤ t • (fun x => x * log x) p + s • (fun x => x * log x) q
  obtain ⟨p, q⟩ := h0 0 two_pos; obtain ⟨v, w⟩ := h0 1 one_lt_two
  --> p : 0 ≤ r (X 0);  q : r (X 0) ≤ y (X 0);  v : 0 ≤ r (X 1);  w : r (X 1) ≤ y (X 1)
  have h1 := this _ _ p v
  --> h1 : (fun x => x * log x) (t • r (X 0) + s • r (X 1)) ≤ t • (fun x => x * log x) (r (X 0)) + s • (fun x => x * log x) (r (X 1))
  have h2 := this (4 * (y (X 0) - r (X 0))) (4 * (y (X 1) - r (X 1))) (by linarith) (by linarith)
  --> h2 : (fun x => x * log x) (t • (4 * (y (X 0) - r (X 0))) + s • (4 * (y (X 1) - r (X 1)))) ≤ t • (fun x => x * log x) (4 * (y (X 0) - r (X 0))) + s • (fun x => x * log x) (4 * (y (X 1) - r (X 1)))
  obtain rfl := eq_sub_of_add_eq' ts
  --> s0 : 0 ≤ 1 - t;  ts : t + (1 - t) = 1
  --> h : X 0 ≤ t • X 0 + (1 - t) • X 1 ∧ t • X 0 + (1 - t) • X 1 ≤ X 1
  --> this : ∀ (p q : ℝ), 0 ≤ p → 0 ≤ q → (fun x => x * log x) (t • p + (1 - t) • q) ≤ t • (fun x => x * log x) p + (1 - t) • (fun x => x * log x) q
  --> h1 : (fun x => x * log x) (t • r (X 0) + (1 - t) • r (X 1)) ≤ t • (fun x => x * log x) (r (X 0)) + (1 - t) • (fun x => x * log x) (r (X 1))
  --> h2 : (fun x => x * log x) (t • (4 * (y (X 0) - r (X 0))) + (1 - t) • (4 * (y (X 1) - r (X 1)))) ≤ … + (1 - t) • …
  --> ⊢ ∃ k < 2, corner (r (t • X 0 + (1 - t) • X 1)) (y (t • X 0 + (1 - t) • X 1)) a b - c * (t • X 0 + (1 - t) • X 1) ≤ …
  obtain ⟨k, l, m⟩ := exists_max_image (range 2) (fun k => corner (r (X k)) (y (X k)) a b - c * X k) (by simp)
  --> k : ℕ;  l : k ∈ range 2
  --> m : ∀ x' ∈ range 2, corner (r (X x')) (y (X x')) a b - c * X x' ≤ corner (r (X k)) (y (X k)) a b - c * X k
  refine ⟨k, mem_range.1 l, ?_⟩
  --> ⊢ corner (r (t • X 0 + (1 - t) • X 1)) (y (t • X 0 + (1 - t) • X 1)) a b - c * (t • X 0 + (1 - t) • X 1) ≤ corner (r (X k)) (y (X k)) a b - c * X k
  simp only [smul_eq_mul, e, corner, numXl, xl] at h1 h2 m ⊢
  --> h1 : (t * r (X 0) + (1 - t) * r (X 1)) * log (t * r (X 0) + (1 - t) * r (X 1)) ≤ t * (r (X 0) * log (r (X 0))) + (1 - t) * (r (X 1) * log (r (X 1)))
  --> h2 : (t * (4 * (y (X 0) - r (X 0))) + (1 - t) * (4 * (y (X 1) - r (X 1)))) * log (t * (4 * (y (X 0) - r (X 0))) + (1 - t) * (4 * (y (X 1) - r (X 1)))) ≤ t * (4 * (y (X 0) - r (X 0)) * log (4 * (y (X 0) - r (X 0)))) + (1 - t) * (4 * (y (X 1) - r (X 1)) * log (4 * (y (X 1) - r (X 1))))
  --> m : ∀ x' ∈ range 2, r (X x') * log (r (X x')) - r (X x') - r (X x') * a + 3 / 4 * (4 * (y (X x') - r (X x')) * log (4 * (y (X x') - r (X x'))) - 4 * (y (X x') - r (X x'))) - 4 * (y (X x') - r (X x')) * b - c * X x' ≤ r (X k) * log (r (X k)) - r (X k) - r (X k) * a + 3 / 4 * (4 * (y (X k) - r (X k)) * log (4 * (y (X k) - r (X k))) - 4 * (y (X k) - r (X k))) - 4 * (y (X k) - r (X k)) * b - c * X k
  --> ⊢ (long)
  linear_combination (norm := (apply le_of_eq; ring_nf)) h1 + 3 / 4 * h2 + t * m 0 (by simp) + mul_le_mul_of_nonneg_left (m 1 (by simp)) s0

lemma corners {R U X : ℕ → ℝ} {r t} (hr : R 0 ≤ r ∧ r ≤ R 1) (hu : U 0 ≤ u ∧ u ≤ U 1) (hx : X 0 ≤ x ∧ x ≤ X 1) (h0 : 0 ≤ R 0) (h1 : t + R 1 ≤ X 0 - U 1)
    (a b c d) : ∃ i < 2, ∃ j < 2, ∃ k < 2, corner r (x - u - t) a b - c * u - d * x ≤ corner (R i) (X k - U j - t) a b - c * U j - d * X k := by
  obtain ⟨i, l, p⟩ := corner_ends hr a b 0 (·) (fun _ => x - u - t) (fun i _ => by interval_cases i <;> constructor <;> linarith)
  --> i : ℕ;  l : i < 2;  p : corner r (x - u - t) a b - 0 * r ≤ corner (R i) (x - u - t) a b - 0 * R i
  obtain ⟨j, m, q⟩ := corner_ends hu a b c (fun _ => R i) (x - · - t) (fun j _ => by interval_cases i <;> interval_cases j <;> constructor <;> linarith)
  --> j : ℕ;  m : j < 2
  --> q : corner (R i) (x - u - t) a b - c * u ≤ corner (R i) (x - U j - t) a b - c * U j
  obtain ⟨k, n, s⟩ := corner_ends hx a b d (fun _ => R i) (· - U j - t) (fun k _ => by
    --> k : ℕ;  x✝ : k < 2  ⊢ 0 ≤ R i ∧ R i ≤ X k - U j - t
    interval_cases i <;> interval_cases j <;> interval_cases k <;> constructor <;> linarith)
  --> k : ℕ;  n : k < 2
  --> s : corner (R i) (x - U j - t) a b - d * x ≤ corner (R i) (X k - U j - t) a b - d * X k
  exact ⟨i, l, j, m, k, n, by linarith⟩

lemma Fwd.start {V V' W s} (h : Fwd e 0 V V' W (need e 0)) (hV : V = fun _ j => if j < 1 then ratio e 0 else 0)
    (hs : least e 1 ≤ min s 255 ∧ min s 255 < above e 1) (l : above e 1 ≤ 255 ∨ age e 0 ≤ age e 1) (k : ℕ → ℕ) :
    ∃ u, In e 1 V' u ∧ (fun j => if j ≤ s then sol pure1 (age e 0) j else 0) ≤ sol u (age e 1) ∧
      (∑ j ∈ range (width e 1 1), if min s 255 < j ∧ keep e 1 ≤ j then k j * V' 1 j else 0 : ℕ) / (ONE ^ 2 : ℕ) ≤ lack e 1 (V' 1) k u := by
  have t (c) : Tracks e 0 c (V c) pure1 := fun j => hV ▸ Ap.self.eq (by rw [scale]; /-> c j : ℕ  ⊢ ↑((fun x j => if j < 1 then ratio e 0 else 0) c j) / 1073741824 = pure1 j * (↑(ratio e 0) / 1073741824 * if 0 = 0 then 1 else scale e (0 - 1) * if 255 < above e 0 then 1 else 1 - ↑(tilt e (0 - 1)) / 256) ^ (j + 1) -/ cases j <;> simp [pure1])
  have a := le_sol pure1_nonneg (@age_nonneg e 0)
  --> a : pure1 ≤ sol pure1 (age e 0)
  have km := keep_mem (hs.1.trans_lt hs.2)
  --> km : 0 < keep e 1 ∧ least e 1 ≤ keep e 1 ∧ keep e 1 ≤ above e 1
  replace t := h.next (by simp [hV, width.eq_1 e 0]; omega) ⟨le_rfl, t 0, t 1⟩ hs (u' := fun j => if s < j ∧ keep e 1 ≤ j then 0 else sol pure1 (age e 0) j)
    (fun j => by have := a j; clear * - this; grind [pure1]) fun j => by have := a j; clear * - this km; /-> j : ℕ;  this : pure1 j ≤ sol pure1 (age e 0) j  ⊢ (if s < j ∧ keep e 1 ≤ j then 0 else sol pure1 (age e 0) j) ≤ sol pure1 (age e 0) j ∧ (j < keep e (0 + 1) → (if s < j ∧ keep e 1 ≤ j then 0 else sol pure1 (age e 0) j) = sol pure1 (age e 0) j) ∧ (above e (0 + 1) ≤ j → s < j → (if s < j ∧ keep e 1 ≤ j then 0 else sol pure1 (age e 0) j) = 0) -/ grind [pure1]
  --> t : In e (0 + 1) V' (if 255 < above e (0 + 1) then pure1 else fun j => if s < j ∧ keep e 1 ≤ j then 0 else sol pure1 (age e 0) j)
  refine ⟨_, t, ?_, ?_⟩
  --> ⊢ … ≤ sol (if 255 < above e (0 + 1) then pure1 else fun j => if s < j ∧ keep e 1 ≤ j then 0 else sol pure1 (age e 0) j) (age e 1)
  · split_ifs at t ⊢ with c
    --> c : 255 < above e (0 + 1);  t : In e (0 + 1) V' pure1
    --> ⊢ (fun j => if j ≤ s then sol pure1 (age e 0) j else 0) ≤ sol pure1 (age e 1)
    · exact fun j => le_trans (by have := a j; clear * - this; grind [pure1]) (sol_mono pure1_nonneg age_nonneg (l.resolve_left c.not_ge) j)
    --> c : ¬255 < above e (0 + 1)
    --> t : In e (0 + 1) V' fun j => if s < j ∧ keep e 1 ≤ j then 0 else sol pure1 (age e 0) j
    --> ⊢ … ≤ sol (fun j => …) (age e 1)
    · exact le_trans (fun j => by have := a j; clear * - this; grind [pure1]) (le_sol t.hi.nonneg age_nonneg)
  --> ⊢ … ≤ lack e 1 (V' 1) k (if 255 < above e (0 + 1) then pure1 else fun j => if s < j ∧ keep e 1 ≤ j then 0 else sol pure1 (age e 0) j)
  grw [width_le.trans (by simp : 256 ≤ 300), Nat.cast_sum, sum_div]
  --> ⊢ ∑ i ∈ range 300, ↑(if min s 255 < i ∧ keep e 1 ≤ i then k i * V' 1 i else 0) / ↑(1073741824 ^ 2) ≤ …
  refine sum_le_sum fun j _ => ?_
  --> j : ℕ;  x✝ : j ∈ range 300
  --> ⊢ ↑(if min s 255 < j ∧ keep e 1 ≤ j then k j * V' 1 j else 0) / ↑(1073741824 ^ 2) ≤ ↑(k j) / 1073741824 * ((unfix e 1 (V' 1) j - … j) * scale e 1 ^ (j + 1))
  rw [sub_mul, unfix_mul]
  --> ⊢ … ≤ ↑(k j) / 1073741824 * (↑(V' 1 j) / 1073741824 - … * scale e 1 ^ (j + 1))
  have := sub_nonneg.2 (t.hi j).ge
  --> this : 0 ≤ ↑(V' 1 j) / 1073741824 - (if 255 < above e (0 + 1) then pure1 else fun j => if s < j ∧ keep e 1 ≤ j then 0 else sol pure1 (age e 0) j) j * scale e (0 + 1) ^ (j + 1)
  by_cases c : s < j ∧ keep e 1 ≤ j
  --> c : s < j ∧ keep e 1 ≤ j
  · simp [c, ite_apply, pure1, c.1.pos.ne']; /-> ⊢ ↑(k j) * ↑(V' 1 j) / 1152921504606846976 ≤ ↑(k j) / 1073741824 * (↑(V' 1 j) / 1073741824) -/ linarith
  --> c : ¬(s < j ∧ keep e 1 ≤ j)
  rw [ite_eq_right_iff.2 fun _ => by rw [h.zero _ _ (width_le.trans (by omega)), mul_zero], Nat.cast_zero, zero_div]; /-> ⊢ 0 ≤ ↑(k j) / 1073741824 * (↑(V' 1 j) / 1073741824 - (if 255 < above e (0 + 1) then pure1 else fun j => if s < j ∧ keep e 1 ≤ j then 0 else sol pure1 (age e 0) j) j * scale e 1 ^ (j + 1)) -/ positivity

lemma steps_mem (g j) : eps ≤ steps g j ∧ steps g j ≤ 4 := by unfold steps eps; field_simp; norm_cast; /-> ⊢ 65536 ≤ 10 ^ 14 * (goalR g j % 60000 + 1) ∧ goalR g j % 60000 + 1 ≤ 65536 * 4 -/ omega

open wonBox in
theorem won_box (h : wonBox e g d ≠ 0) (hd : d < 12) (hu : goalU g 0 ≤ u ∧ u ≤ goalU g 1) (hx : goalX g 0 ≤ x ∧ x + 12 * eps ≤ goalX g 1)
    (hσ : ∀ i < 13, least e (i + 1) ≤ min (σ (i + 1)) 255 ∧ min (σ (i + 1)) 255 < above e (i + 1))
    (hr : ∀ j ≤ d, 0 ≤ r j ∧ r j ≤ steps g j ∧ (j < d → steps g j - eps ≤ r j)) {n}
    (hn : cell e 0 0 ≤ n ∧ n < cell e 0 1) (r0 : (n * n : ℕ) / 65536 ≤ r d) (r1 : r d ≤ ((n + 1) * (n + 1) : ℕ) / 65536) :
    Won gap (goalC g) (σ 1) u (4 * (x - u)) (goalA g (min (σ 1) 255) + goalU g 2 * u + goalX g 2 * x) (hist σ r 0 (d + 1)) := by
  unfold wonBox at h
  extract_lets -merge -underBinder at h
  expose_names
  have fwd (i) (l : i < 13) : Fwd e i (V i) (V (i + 1)) (W i) fun c => if i < d + 2 then need e i c else 0 := match i with
    | 0 => ⟨w0a, w0b, flows (o0a.eq_1 v0 n0a m0a s0a) (.inl rfl), flows (o0b.eq_1 v0 n0b m0b s0b) (.inr ⟨rfl, rfl⟩),
      flows (o0c.eq_1 v0 n0c m0c s0c) (.inl rfl) (L := l0c), rfl⟩
    | 1 => ⟨w1a, w1b, flows (o1a.eq_1 v1 n1a m1a s1a) (.inl rfl), flows (o1b.eq_1 v1 n1b m1b s1b) (.inr ⟨rfl, rfl⟩),
      flows (o1c.eq_1 v1 n1c m1c s1c) (.inl rfl) (L := l1c), rfl⟩
    | 2 => ⟨w2a, w2b, flows (o2a.eq_1 v2 n2a m2a s2a) (.inl rfl), flows (o2b.eq_1 v2 n2b m2b s2b) (.inr ⟨rfl, rfl⟩),
      flows (o2c.eq_1 v2 n2c m2c s2c) (.inl rfl) (L := l2c), rfl⟩
    | 3 => ⟨w3a, w3b, flows (o3a.eq_1 v3 n3a m3a s3a) (.inl rfl), flows (o3b.eq_1 v3 n3b m3b s3b) (.inr ⟨rfl, rfl⟩),
      flows (o3c.eq_1 v3 n3c m3c s3c) (.inl rfl) (L := l3c), rfl⟩
    | 4 => ⟨w4a, w4b, flows (o4a.eq_1 v4 n4a m4a s4a) (.inl rfl), flows (o4b.eq_1 v4 n4b m4b s4b) (.inr ⟨rfl, rfl⟩),
      … (16 more lines like those above)
      flows (o12c.eq_1 v12 n12c m12c s12c) (.inl rfl) (L := l12c), rfl⟩
    | _ + 13 => nomatch (Nat.le_add_left ..).not_gt l
  have bwd (i) (l : i < 12) : ∃ o, Adj e (i + 1) (V (i + 1) 0) (fun j => worth e (i + 2) j (if j < least e (i + 2) then 0 else F (i + 1) j) (kept e (i + 2) (K (i + 2)) j)) o ∧
      K (i + 1) = fun j => if d + 2 = i + 1 then k13 j else if 255 < above e (i + 2) then kept e (i + 2) (K (i + 2)) j else o j := match i with
    | 0 => ⟨_, adj (o1.eq_1 t1 n1 m1 l1 s1 c1) (b := rows n1 t1 4 4) rfl (min_le_left _ _) rfl, rfl⟩
    | 1 => ⟨_, adj (o2.eq_1 t2 n2 m2 l2 s2 c2) (b := rows n2 t2 4 4) rfl (min_le_left _ _) rfl, rfl⟩
    | 2 => ⟨_, adj (o3.eq_1 t3 n3 m3 l3 s3 c3) (b := rows n3 t3 4 4) rfl (min_le_left _ _) rfl, rfl⟩
    | 3 => ⟨_, adj (o4.eq_1 t4 n4 m4 l4 s4 c4) (b := rows n4 t4 4 4) rfl (min_le_left _ _) rfl, rfl⟩
    | 4 => ⟨_, adj (o5.eq_1 t5 n5 m5 l5 s5 c5) (b := rows n5 t5 4 4) rfl (min_le_left _ _) rfl, rfl⟩
    | 5 => ⟨_, adj (o6.eq_1 t6 n6 m6 l6 s6 c6) (b := rows n6 t6 4 4) rfl (min_le_left _ _) rfl, rfl⟩
    | 6 => ⟨_, adj (o7.eq_1 t7 n7 m7 l7 s7 c7) (b := rows n7 t7 4 4) rfl (min_le_left _ _) rfl, rfl⟩
    | 7 => ⟨_, adj (o8.eq_1 t8 n8 m8 l8 s8 c8) (b := rows n8 t8 4 4) rfl (min_le_left _ _) rfl, rfl⟩
    | 8 => ⟨_, adj (o9.eq_1 t9 n9 m9 l9 s9 c9) (b := rows n9 t9 4 4) rfl (min_le_left _ _) rfl, rfl⟩
    | 9 => ⟨_, adj (o10.eq_1 t10 n10 m10 l10 s10 c10) (b := rows n10 t10 4 4) rfl (min_le_left _ _) rfl, rfl⟩
    | 10 => ⟨_, adj (o11.eq_1 t11 n11 m11 l11 s11 c11) (b := rows n11 t11 4 4) rfl (min_le_left _ _) rfl, rfl⟩
    | 11 => ⟨_, adj (o12.eq_1 t12 n12 m12 l12 s12 c12) (b := rows n12 t12 4 4) rfl (min_le_left _ _) rfl, rfl⟩
    | _ + 12 => nomatch (Nat.le_add_left ..).not_gt l
  have kd : K (d + 2) = k13 := if c : d = 11 then (congrArg (fun d => K (d + 2)) c).trans rfl else
    (bwd (d + 1) (by omega)).elim fun _ h => h.2.trans (funext fun _ => if_pos rfl)
  have V0 : V 0 = fun _ j => if j < 1 then ratio e 0 else 0 := rfl
  clear_value K V W
  obtain ⟨a0, a1, a2, hZ, hT, hM, hc⟩ := (ite_ne_right_iff.1 h).1
  obtain ⟨t0, z0, z1, a3, hc⟩ := (ite_ne_right_iff.1 ((hc n hn.2).resolve_left hn.1.not_gt)).1
  clear * - a0 a1 a2 a3 t0 z0 z1 hZ hT hM hc hd hu hx hσ hr r0 r1 fwd bwd kd V0
  replace fwd (i) (l : i < d + 2) : Fwd e i (V i) (V (i + 1)) (W i) (need e i) := by simpa [l] using fwd i (by omega)
  have z (i) (l : i < d + 3) : ∀ c, ∀ j ≥ width e i c, V i c j = 0 := by
    cases i
    · simp [V0, width.eq_1 e 0]; omega
    · exact (fwd _ (by omega)).zero
  have sg (k) (l : k < d + 2) {a} (a0 h) : Seg e (k + 1) (V (k + 1) 1) a (Q (k + 1)) (G (k + 1)) := seg a0 (z _ (by omega) 1) (tracks_unfix.ps _ _).ge h
  have A0 (n) : 0 ≤ A n := add_nonneg (ite_nonneg age_nonneg le_rfl) (by positivity)
  let ag (k) := if k = d + 1 then A n else age e (k + 1)
  let T' (k) := timer k (ag (k + 1)) (if k = d then rend (n + 1) else steps g k)
  have eT (k) : T' k = if k = d then timer d (A n) (rend (n + 1)) else T k := by by_cases c : k = d <;> simp [T', T, ag, c]
  replace hT (k) (l : k ≤ d) : 0 < T' k := by rw [eT]; split; exacts [t0, hT k (by omega)]
  have e0 := eps_pos
  have dl (k) (l : k ≤ d) : ∑ j ∈ range k, r j ≤ total g k ∧ total g k - ∑ j ∈ range k, r j ≤ 12 * eps := by
    refine ⟨sum_le_sum fun j i => (hr j ((mem_range.1 i).le.trans l)).2.1, ?_⟩
    grw [total, ← sum_sub_distrib, sum_le_card_nsmul _ _ eps fun j i => ?_, card_range, l, hd]; simp
    rw [mem_range] at i; exact sub_le_comm.1 ((hr j (by omega)).2.2 (by omega))
  have rd : rend n ≤ r d ∧ r d ≤ rend (n + 1) := ⟨min_le_of_right_le r0, le_min (hr d le_rfl).2.1 r1⟩
  let Y := Y e d cap Qh zh
  suffices key : ∀ m k w, k + m = d + 1 → In e (k + 1) (V (k + 1)) w → ∀ α, M + goalC g * L + cu * u + goalX g 2 * x - 200 * eps -
      ∑ j ∈ range k, (fired (j + 1) + (1 * xl (r j) + -log (T' j) * r j) + 6 * eps) - E * lack e (k + 1) (V (k + 1) 1) (K (k + 1)) w ≤ α →
      Valid gap L (hist σ r k m) (4 * (x - u - ∑ j ∈ range k, r j)) (sol w (ag k)) (Y k) α by
    have s := hσ 0 (by simp)
    obtain ⟨w, t, a, b⟩ := (fwd 0 (by simp)).start V0 s a2 (K 1)
    refine ⟨L, _, _, Y 0, neg_le_sub_iff_le_add.2 (le_add_of_nonneg_of_le (by positivity) (by norm_num)), a0, a1, a, ?_⟩
    rw [← sub_zero (x - u)]
    refine key _ 0 w (by simp) t _ ?_
    rw [zero_add] at s
    grw [hM (min (σ 1) 255 - least e 1) (by omega), ← b]
    simp only [room, cu, Nat.add_sub_cancel' s.1, sum_range_zero, show Numerics.eps = eps from rfl]
    apply le_of_eq; ring
  intro m
  induction m with intro k w hk t α h
  | zero =>
    obtain rfl : k = d + 1 := hk
    have dl := dl d le_rfl
    have tt : tot = total g d := rfl
    rw [← add_sub_cancel_right α (E * lack e (d + 2) (V (d + 2) 1) (K (d + 2)) w), sum_range_succ]
    rw [show ag (d + 1) = A n from if_pos rfl]
    refine (sg _ (by omega) (A0 n) ⟨z0, z1⟩).valid (μ := mu) (Q0 := Q0) t (by positivity) (t.lo.ps _ _).le (mul_nonneg (A0 _) (le_max_left _ _)) (by linarith) (congrFun kd) fun q hq => ?_
    replace hc := (ite_ne_right_iff.1 (show (fun q => ite _ 1 0 ≠ 0) q from
      (fun (P : ℝ → Prop) (h : P (Q (d + 2)) ∧ P Q0) => hq.elim (· ▸ h.1) (· ▸ h.2) : ∀ P : ℝ → Prop, _ → P q) (fun q => (if ∀ i < 2, ∀ j < 2, ∀ k < 2,
      corner (rend (n + i)) (goalX g k - goalU g j - tot) (log (timer d (A n) (rend (n + 1)))) (log (drift (A n) (spot e (d + 2)) q) + log 6 / 4) ≤
      left + A n * Q (d + 2) ^ 3 / 3 - (Q (d + 2) * A n + mu) * (Q (d + 2) ^ 2 - q ^ 2) / 2 + cu * goalU g j + goalX g 2 * goalX g k then 1 else 0) ≠ 0) hc)).1
    rw [← (eT d).trans (if_pos rfl)] at hc
    obtain ⟨i, a, j, b, k, c, l⟩ := corners (R := (rend <| n + ·)) (X := goalX g) (x := x + (tot - ∑ j ∈ range d, r j)) rd hu (by constructor <;> linarith)
      (le_min (by unfold steps; positivity) (by positivity)) a3 (log (T' d)) (log (drift (A n) (spot e (d + 2)) q) + log 6 / 4) cu (goalX g 2)
    replace hc := hc i a j b k c
    rw [corner, numXl, show x + (tot - ∑ j ∈ range d, r j) - u - tot - r d = x - u - (∑ j ∈ range d, r j + r d) by ring] at l
    rw [sum_add_distrib, sum_add_distrib, sum_range_succ (fun _ => _ + _)] at h
    grw [sum_le_sum (s := range d) fun j i => le_ends _ zero_le_one ⟨sub_nonneg.2 (steps_mem g j).1, (hr j (mem_range.1 i).le).2.2 (mem_range.1 i),
      (hr j (mem_range.1 i).le).2.1⟩, sum_const, (by simpa : #(range (d + 1)) ≤ 12), nsmul_eq_mul] at h
    have := mul_le_mul (le_abs_self (goalX g 2)) dl.2 (sub_nonneg.2 dl.1) (abs_nonneg _)
    rw [sum_congr (f := fun j => ends 1 (-log (T' j)) _ _) rfl fun j i => by rw [eT, if_neg (mem_range.1 i).ne]] at h
    simp only [left, tt, show Numerics.eps = eps from rfl] at hc l
    push_cast at h; linarith
  | succ m ih =>
    rw [show ag k = age e (k + 1) from if_neg (by omega)]
    intro v f sp
    have l : k ≤ d := by omega
    obtain ⟨o, ad, eq⟩ := bwd k (by omega)
    replace hσ := hσ (k + 1) (by omega)
    obtain ⟨w', t', a, b⟩ := (fwd _ (by omega)).step (P := P (k + 1) 1 0 (point e (k + 1))) (x := Z (k + 1)) (z _ (by omega)) t hσ (sg k (by omega) age_nonneg (hZ k (by omega))) (by positivity)
      (tracks_unfix.ps _ _).le (F := F (k + 1)) (L := L) (fun _ => rfl) rfl ad (fun j => (congrFun eq j).trans (if_neg (by omega))) sp
    have q (q S) := (Ps_le t'.hi.nonneg (t'.hi.zero (z _ (by omega) 1)) place_nonneg S).trans (t'.hi.ps _ q).ge
    obtain ⟨z, κ, κ', pl, c1, c2, c3, c4, c5, c6⟩ := clock_ok (T := T' k) (r := r k) (Y' := (4 * (x - u - ∑ j ∈ range k, r j) - gap) / 4) rfl (hT k (by omega))
      t'.one (ite_nonneg age_nonneg le_rfl) (q _) (q _) (q _) (by split; exacts [(by omega : d = k) ▸ rd.2, (hr k l).2.1]) (by unfold cap; linarith [dl k l])
    refine ⟨_, _, z, κ, _, κ', α - fired (k + 1) - xl (r k) + r k * log (T' k) - 6 * eps + E * (lack e (k + 1) (V (k + 1) 1) (K (k + 1)) w -
      lack e (k + 2) (V (k + 2) 1) (K (k + 2)) w'), a, ⟨pl.1, pl.2, fun x => pl.3 (by simp at x; omega)⟩, c2,
      fun _ => c3.resolve_left (by simp only [add_assoc, Nat.reduceAdd] at hσ; omega), c4.trans c5.ge, ?_, fun S => ?_⟩
    · rw [c5, sol_add, add_sub_cancel, ← mul_sub, sub_sub (x - u), ← sum_range_succ]
      exact ih _ _ (by omega) t' _ (by rw [sum_range_succ]; linarith)
    have := hT k (by omega); have := (hr k l).1
    grw [Gs_mono (fun j => (sp j).2.1) pl.1.zpos.le c1, ← c6]
    linarith [show _ ≤ fired (k + 1) from b S]

lemma won_leaf (h : Facts) (p : ℕ → ℕ) (hp : ∀ k, p k < 65536) :
    ∃ e, wonLeaf e (cell e 14 0) (cell e 15 0) ≠ 0 ∧ ∀ k < 16, cell e k 0 ≤ p k ∧ p k < cell e k 1 := by
  classical
  obtain ⟨e, a, b⟩ := exists_max_image {e ∈ range nodes | ∀ k < 16, cell e k 0 ≤ p k ∧ p k < cell e k 1} (·) ⟨0, by simp [h.1.1, cell.eq_1 0, hp]⟩
  --> e : ℕ;  a : e ∈ {e ∈ range nodes | ∀ k < 16, cell e k 0 ≤ p k ∧ p k < cell e k 1}
  --> b : ∀ x' ∈ {e ∈ range nodes | ∀ k < 16, cell e k 0 ≤ p k ∧ p k < cell e k 1}, x' ≤ e
  simp only [mem_filter, mem_range] at a b
  --> a : e < nodes ∧ ∀ k < 16, cell e k 0 ≤ p k ∧ p k < cell e k 1
  --> b : ∀ (x' : ℕ), (x' < nodes ∧ ∀ k < 16, cell x' k 0 ≤ p k ∧ p k < cell x' k 1) → x' ≤ e
  have := h.2.1 e a.1
  --> this : if axis e = 16 then wonLeaf e (cell e 14 0) (cell e 15 0) ≠ 0 else e < child e ∧ child e + 1 < nodes ∧ ∀ c < 2, ∀ s < 2, ∀ k < 16, cell (child e + c) k s = if k = axis e ∧ c ≠ s then plane e else cell e k s
  split at this; /-> h✝ : axis e = 16;  this : wonLeaf e (cell e 14 0) (cell e 15 0) ≠ 0 -/ exact ⟨e, this, a.2⟩
  --> h✝ : ¬axis e = 16
  --> this : e < child e ∧ child e + 1 < nodes ∧ ∀ c < 2, ∀ s < 2, ∀ k < 16, cell (child e + c) k s = if k = axis e ∧ c ≠ s then plane e else cell e k s
  obtain ⟨x, y, z⟩ := this
  --> x : e < child e;  y : child e + 1 < nodes
  --> z : ∀ c < 2, ∀ s < 2, ∀ k < 16, cell (child e + c) k s = if k = axis e ∧ c ≠ s then plane e else cell e k s
  obtain ⟨c, l, i⟩ : ∃ c < 2, c = 0 ↔ p (axis e) < plane e := by by_cases c : p (axis e) < plane e <;> simp +decide [c]
  have := b (child e + c) ⟨by omega, fun k m => by rw [z c l 0 two_pos k m, z c l 1 one_lt_two k m]; have := a.2 k m; clear * - this i l; /-> k : ℕ;  this : cell e k 0 ≤ p k ∧ p k < cell e k 1  ⊢ (if k = axis e ∧ c ≠ 0 then plane e else cell e k 0) ≤ p k ∧ p k < if k = axis e ∧ c ≠ 1 then plane e else cell e k 1 -/ grind⟩
  --> this : child e + c ≤ e
  omega

theorem game_of_goal (h : Facts) (hg : g < goals) (hu : goalU g 0 ≤ u ∧ u ≤ goalU g 1) (hx : goalX g 0 ≤ x ∧ x + 12 * eps ≤ goalX g 1) (s) :
    Game gap (goalC g) s u (4 * (x - u)) (goalA g (min s 255) + goalU g 2 * u + goalX g 2 * x) := by
  obtain ⟨a, _, b, c⟩ := h.1.2 g hg
  --> a : goalD g ≤ 12;  left✝ : g < 65536;  b : goalU g 1 ≤ goalX g 0
  --> c : 4 * (goalX g 1 - goalU g 0) < gap + 4 * ∑ j ∈ range (goalD g), (steps g j - Numerics.eps)
  have := eps_pos
  --> this : 0 < eps
  refine ⟨fun j => steps g (j - 2), goalD g, by omega, fun _ => (steps_mem ..).imp_left this.le.trans, by linarith,
    by simp only [Nat.add_sub_cancel_left]; exact lt_of_le_of_lt (by linarith) c, fun σ0 le r0 l pa => ?_⟩
  --> σ0 : ℕ;  le : σ0 ≤ s;  r0 : ℝ;  l : List (ℕ × ℝ)
  --> pa : Paths (fun j => steps g (j - 2)) 2 (goalD g) ((σ0, r0) :: l)
  --> ⊢ Won gap (goalC g) s u (4 * (x - u)) (goalA g (min s 255) + goalU g 2 * u + goalX g 2 * x) ((σ0, r0) :: l)
  obtain ⟨σ, r, d, hd, rfl, eq, hr⟩ := pa.hist (k := 0) s
  --> σ : ℕ → ℕ;  r : ℕ → ℝ;  d : ℕ;  hd : d < goalD g;  le : σ0 ≤ σ 1
  --> eq : (σ0, r0) :: l = hist σ r 0 (d + 1)
  --> hr : ∀ (j : ℕ), 0 ≤ j → j ≤ 0 + d → 0 ≤ r j ∧ r j ≤ steps g (j + 2 - 2) ∧ (j < 0 + d → steps g (j + 2 - 2) - eps ≤ r j)
  --> ⊢ Won gap (goalC g) (σ 1) u (4 * (x - u)) (goalA g (min (σ 1) 255) + goalU g 2 * u + goalX g 2 * x) ((σ0, r0) :: l)
  obtain rfl : σ0 = σ 2 := congrArg (·.headI.1) eq
  --> ⊢ Won gap (goalC g) (σ 1) u (4 * (x - u)) … ((σ 2, r0) :: l)
  simp only [zero_le, zero_add, true_imp_iff, Nat.add_sub_cancel] at hr
  --> hr : ∀ j ≤ d, 0 ≤ r j ∧ r j ≤ steps g j ∧ (j < d → steps g j - eps ≤ r j)
  have r0 := (hr d le_rfl).1
  --> pa : Paths (fun j => steps g (j - 2)) 2 (goalD g) ((σ 2, r0✝) :: l)
  --> eq : (σ 2, r0✝) :: l = hist σ r 0 (d + 1);  r0 : 0 ≤ r d
  --> ⊢ Won gap (goalC g) (σ 1) u (4 * (x - u)) … ((σ 2, r0✝) :: l)
  obtain ⟨e, w, i⟩ := won_leaf h (fun k => if k = 0 then ⌊65536 * r d⌋₊.sqrt else if k = 14 then g else if k = 15 then d else min (σ k) 255) fun k => by
    --> k : ℕ
    --> ⊢ (if k = 0 then ⌊65536 * r d⌋₊.sqrt else if k = 14 then g else if k = 15 then d else min (σ k) 255) < 65536
    split; swap; /-> h✝ : ¬k = 0  ⊢ (if k = 14 then g else if k = 15 then d else min (σ k) 255) < 65536 -/ split_ifs <;> omega
    --> h✝ : k = 0  ⊢ ⌊65536 * r d⌋₊.sqrt < 65536
    grw [Nat.sqrt_le_self, Nat.floor_lt' (by simp), (hr d le_rfl).2.1, steps]; field_simp; norm_cast; /-> ⊢ goalR g d % 60000 + 1 < 65536 -/ omega
  --> e : ℕ;  w : wonLeaf e (cell e 14 0) (cell e 15 0) ≠ 0
  --> i : ∀ k < 16, (cell e k 0 ≤ if k = 0 then ⌊65536 * r d⌋₊.sqrt else if k = 14 then g else if k = 15 then d else min (σ k) 255) ∧ (if k = 0 then ⌊65536 * r d⌋₊.sqrt else if k = 14 then g else if k = 15 then d else min (σ k) 255) < cell e k 1
  have i0 := i 0; have i1 := i 1; have i2 := i 2; have i3 := i 14; have i4 := i 15
  --> i0 : 0 < 16 → (cell e 0 0 ≤ if 0 = 0 then ⌊65536 * r d⌋₊.sqrt else if 0 = 14 then g else if 0 = 15 then d else min (σ 0) 255) ∧ (if 0 = 0 then ⌊65536 * r d⌋₊.sqrt else if 0 = 14 then g else if 0 = 15 then d else min (σ 0) 255) < cell e 0 1
  --> i1 : 1 < 16 → (cell e 1 0 ≤ if 1 = 0 then ⌊65536 * r d⌋₊.sqrt else if 1 = 14 then g else if 1 = 15 then d else min (σ 1) 255) ∧ (if 1 = 0 then ⌊65536 * r d⌋₊.sqrt else if 1 = 14 then g else if 1 = 15 then d else min (σ 1) 255) < cell e 1 1
  --> i2 : 2 < 16 → (cell e 2 0 ≤ if 2 = 0 then ⌊65536 * r d⌋₊.sqrt else if 2 = 14 then g else if 2 = 15 then d else min (σ 2) 255) ∧ (if 2 = 0 then ⌊65536 * r d⌋₊.sqrt else if 2 = 14 then g else if 2 = 15 then d else min (σ 2) 255) < cell e 2 1
  --> i3 : 14 < 16 → (cell e 14 0 ≤ if 14 = 0 then ⌊65536 * r d⌋₊.sqrt else if 14 = 14 then g else if 14 = 15 then d else min (σ 14) 255) ∧ (if 14 = 0 then ⌊65536 * r d⌋₊.sqrt else if 14 = 14 then g else if 14 = 15 then d else min (σ 14) 255) < cell e 14 1
  --> i4 : 15 < 16 → (cell e 15 0 ≤ if 15 = 0 then ⌊65536 * r d⌋₊.sqrt else if 15 = 14 then g else if 15 = 15 then d else min (σ 15) 255) ∧ (if 15 = 0 then ⌊65536 * r d⌋₊.sqrt else if 15 = 14 then g else if 15 = 15 then d else min (σ 15) 255) < cell e 15 1
  have n0 := (Nat.le_floor_iff (by positivity)).1 ⌊65536 * r d⌋₊.sqrt_le
  --> n0 : ↑(⌊65536 * r d⌋₊.sqrt * ⌊65536 * r d⌋₊.sqrt) ≤ 65536 * r d
  have n1 := Nat.lt_of_floor_lt ⌊65536 * r d⌋₊.lt_succ_sqrt
  --> n1 : 65536 * r d < ↑(⌊65536 * r d⌋₊.sqrt.succ * ⌊65536 * r d⌋₊.sqrt.succ)
  simp only [Nat.reduceLT, Nat.reduceEqDiff, reduceIte, true_imp_iff] at i0 i1 i2 i3 i4
  --> i0 : cell e 0 0 ≤ ⌊65536 * r d⌋₊.sqrt ∧ ⌊65536 * r d⌋₊.sqrt < cell e 0 1
  --> i1 : cell e 1 0 ≤ min (σ 1) 255 ∧ min (σ 1) 255 < cell e 1 1
  --> i2 : cell e 2 0 ≤ min (σ 2) 255 ∧ min (σ 2) 255 < cell e 2 1;  i3 : cell e 14 0 ≤ g ∧ g < cell e 14 1
  --> i4 : cell e 15 0 ≤ d ∧ d < cell e 15 1
  obtain ⟨x, w⟩ := (ite_ne_right_iff.1 w).1.resolve_left (by omega)
  --> hx : goalX g 0 ≤ x✝ ∧ x✝ + 12 * eps ≤ goalX g 1;  x : cell e 14 1 = cell e 14 0 + 1
  --> w : goalD (cell e 14 0) ≤ cell e 15 0 ∨ cell e 15 1 = cell e 15 0 + 1 ∧ (goalR (cell e 14 0) (cell e 15 0) + 1 < cell e 0 0 * cell e 0 0 ∨ wonBox e (cell e 14 0) (cell e 15 0) ≠ 0)
  --> ⊢ Won gap (goalC g) (σ 1) u (4 * (x✝ - u)) (… + goalX g 2 * x✝) ((σ 2, r0✝) :: l)
  rw [(by omega : cell e 14 0 = g)] at w
  --> w : goalD g ≤ cell e 15 0 ∨ cell e 15 1 = cell e 15 0 + 1 ∧ (goalR g (cell e 15 0) + 1 < cell e 0 0 * cell e 0 0 ∨ wonBox e g (cell e 15 0) ≠ 0)
  obtain ⟨y, w⟩ := w.resolve_left (by omega)
  --> y : cell e 15 1 = cell e 15 0 + 1
  --> w : goalR g (cell e 15 0) + 1 < cell e 0 0 * cell e 0 0 ∨ wonBox e g (cell e 15 0) ≠ 0
  rw [(by omega : cell e 15 0 = d)] at w
  --> w : goalR g d + 1 < cell e 0 0 * cell e 0 0 ∨ wonBox e g d ≠ 0
  replace w := w.resolve_left (not_lt.2 (by
    --> ⊢ cell e 0 0 * cell e 0 0 ≤ goalR g d + 1
    grw [i0.1, ← Nat.cast_le (α := ℝ), n0, (hr d le_rfl).2.1, steps, Nat.mod_le]; /-> ⊢ 65536 * (↑(goalR g d + 1) / 65536) ≤ ↑(goalR g d + 1) -/ linarith))
  --> w : wonBox e g d ≠ 0
  refine eq ▸ won_box w (by omega) hu hx (fun k l => ?_) hr i0 (by linarith) (by linarith)
  --> pa : Paths (fun j => steps g (j - 2)) 2 (goalD g) ((σ 2, r0✝) :: l✝)
  --> eq : (σ 2, r0✝) :: l✝ = hist σ r 0 (d + 1);  k : ℕ;  l : k < 13
  --> ⊢ least e (k + 1) ≤ min (σ (k + 1)) 255 ∧ min (σ (k + 1)) 255 < above e (k + 1)
  have := i (k + 1); clear * - this l i1 i2 le; /-> x : ℝ;  this : k + 1 < 16 → (cell e (k + 1) 0 ≤ if k + 1 = 0 then ⌊65536 * r d⌋₊.sqrt else if k + 1 = 14 then g else if k + 1 = 15 then d else min (σ (k + 1)) 255) ∧ (if k + 1 = 0 then ⌊65536 * r d⌋₊.sqrt else if k + 1 = 14 then g else if k + 1 = 15 then d else min (σ (k + 1)) 255) < cell e (k + 1) 1 -/ grind [least, above]

end CS

end

section -- U.Help


/-! The entropy of a complement in which no small set lowers the cut. -/
namespace CS
open Finset Real Filter

variable {n K s : ℕ} {γ : Cfg n} {A : VS n} {f : Fin n → ℕ}

/-- The number of vertices that must be infected from `A` to reach a vertex, up to `K + 1`. -/
structure Level (γ : Cfg n) (A : VS n) (K : ℕ) (f : Fin n → ℕ) : Prop where
  le : ∀ v, f v ≤ K + 1
  zero : ∀ v, f v = 0 ↔ v ∈ A
  pair : ∀ v a b, γ.f a = v → γ.f b = v → a ≠ b → f v ≤ f (γ.f (opp a)) + f (γ.f (opp b)) + 1
  eq : ∀ v ∉ A, f v ≤ K → ∃ a b, γ.f a = v ∧ γ.f b = v ∧ a ≠ b ∧ f v = f (γ.f (opp a)) + f (γ.f (opp b)) + 1

lemma exists_level (γ : Cfg n) (A K) : ∃ f, Level γ A K f := by
  obtain ⟨f, m⟩ := Set.Finite.exists_maximal (s := {f : Fin n → ℕ | (∀ v, f v ≤ K + 1) ∧ (∀ v ∈ A, f v = 0) ∧
    ∀ v a b, γ.f a = v → γ.f b = v → a ≠ b → f v ≤ f (γ.f (opp a)) + f (γ.f (opp b)) + 1})
    ((Set.finite_Iic fun _ => K + 1).subset fun _ h => h.1) ⟨0, by simp⟩
  --> f : Fin n → ℕ
  --> m : Maximal (fun x => x ∈ {f | (∀ (v : Fin n), f v ≤ K + 1) ∧ (∀ v ∈ A, f v = 0) ∧ ∀ (v : Fin n) (a b : Port n), γ.f a = v → γ.f b = v → a ≠ b → f v ≤ f (γ.f (opp a)) + f (γ.f (opp b)) + 1}) f
  obtain ⟨h1, h2, h3⟩ := m.1
  --> h1 : ∀ (v : Fin n), f v ≤ K + 1;  h2 : ∀ v ∈ A, f v = 0
  --> h3 : ∀ (v : Fin n) (a b : Port n), γ.f a = v → γ.f b = v → a ≠ b → f v ≤ f (γ.f (opp a)) + f (γ.f (opp b)) + 1
  have e : ∀ v ∉ A, f v ≤ K → ∃ a b, γ.f a = v ∧ γ.f b = v ∧ a ≠ b ∧ f v = f (γ.f (opp a)) + f (γ.f (opp b)) + 1 := by
    intro v i l
    --> v : Fin n;  i : v ∉ A;  l : f v ≤ K
    by_contra! c
    --> c : ∀ (a b : Port n), γ.f a = v → γ.f b = v → a ≠ b → f v ≠ f (γ.f (opp a)) + f (γ.f (opp b)) + 1
    --> ⊢ False
    simpa using m.2 (y := fun u => f u + if u = v then 1 else 0) ⟨by grind, by grind, fun u a b x y z => by
      --> u : Fin n;  a b : Port n;  x : γ.f a = u;  y : γ.f b = u;  z : a ≠ b
      --> ⊢ (fun u => f u + if u = v then 1 else 0) u ≤ (fun u => f u + if u = v then 1 else 0) (γ.f (opp a)) + (fun u => f u + if u = v then 1 else 0) (γ.f (opp b)) + 1
      have := h3 u a b x y z; have := c a b; clear h3 c; grind⟩ (fun _ => by simp) v
  exact ⟨f, h1, fun v => ⟨fun z => by_contra fun i => by simpa [z] using e v i, h2 v⟩, h3, e⟩

lemma le_deg {v} (T : PS n) (h : ∀ p ∈ T, γ.f p = v ∧ γ.f (opp p) ∈ A) : #T ≤ γ.gr.deg A v :=
  γ.deg_eq A v ▸ card_le_card fun p i => by simpa using h p i

namespace Level
variable (L : Level γ A K f)
include L

lemma reach {v w B} (h : f v ≤ K) (l : f v ≤ f w) (s : A ⊆ B) (i : w ∉ B) :
    ∃ D, B ⊆ D ∧ w ∉ D ∧ v ∈ insert w D ∧ #D ≤ #B + f v ∧ γ.gr.cut D ≤ γ.gr.cut B := by
  induction v using (measure f).wf.induction generalizing B with | h v ih
  --> ih : ∀ (y : Fin n), WellFoundedRelation.rel y v → ∀ {B : Finset (Fin n)}, f y ≤ K → f y ≤ f w → A ⊆ B → w ∉ B → ∃ D, B ⊆ D ∧ w ∉ D ∧ y ∈ insert w D ∧ #D ≤ #B + f y ∧ γ.gr.cut D ≤ γ.gr.cut B
  by_cases c : v ∈ insert w B
  --> c : v ∈ insert w B
  · exact ⟨B, by simp [i, c]⟩
  --> c : v ∉ insert w B
  obtain ⟨a, b, ea, eb, ne, e⟩ := L.eq v (fun x => c (mem_insert_of_mem (s x))) h
  --> a b : Port n;  ea : γ.f a = v;  eb : γ.f b = v;  ne : a ≠ b
  --> e : f v = f (γ.f (opp a)) + f (γ.f (opp b)) + 1
  obtain ⟨D, d1, d2, d3, d4⟩ := ih _ (by omega : f (γ.f (opp a)) < f v) (by omega) (by omega) s i
  --> D : Finset (Fin n);  d1 : B ⊆ D;  d2 : w ∉ D;  d3 : γ.f (opp a) ∈ insert w D
  --> d4 : #D ≤ #B + f (γ.f (opp a)) ∧ γ.gr.cut D ≤ γ.gr.cut B
  obtain ⟨E, e1, e2, e3, e4⟩ := ih _ (by omega : f (γ.f (opp b)) < f v) (by omega) (by omega) (s.trans d1) d2
  --> E : Finset (Fin n);  e1 : D ⊆ E;  e2 : w ∉ E;  e3 : γ.f (opp b) ∈ insert w E
  --> e4 : #E ≤ #D + f (γ.f (opp b)) ∧ γ.gr.cut E ≤ γ.gr.cut D
  clear ih
  refine ⟨insert v E, by grind, by grind, by simp, by grw [card_insert_le]; omega, ?_⟩
  --> ⊢ γ.gr.cut (insert v E) ≤ γ.gr.cut B
  by_cases x : v ∈ E
  --> x : v ∈ E
  · rw [insert_eq_of_mem x]; /-> ⊢ γ.gr.cut E ≤ γ.gr.cut B -/ omega
  --> x : v ∉ E
  have : #{a, b} ≤ γ.gr.deg E v := le_deg _ (by simp [ea, eb,
    e1 (mem_of_mem_insert_of_ne d3 (ne_of_apply_ne f (by omega))), mem_of_mem_insert_of_ne e3 (ne_of_apply_ne f (by omega))])
  have := γ.gr.cut_insert x; have := card_pair ne; /-> this✝ : γ.gr.cut (insert v E) + 2 * γ.gr.deg E v + γ.gr.m v v = γ.gr.cut E + 4;  this : #{a, b} = 2 -/ omega

lemma congr {ψ : Cfg n} (e : γ.gr = ψ.gr) : Level ψ A K f := by
  have this {γ ψ : Cfg n} (e : γ.gr = ψ.gr) {v a b} (x : γ.f a = v) (y : γ.f b = v) (ne : a ≠ b) :
      ∃ c d, ψ.f c = v ∧ ψ.f d = v ∧ c ≠ d ∧ ψ.f (opp c) = γ.f (opp a) ∧ ψ.f (opp d) = γ.f (opp b) := by
    obtain ⟨g, h⟩ : ∃ g : Port n ≃ Port n, ∀ p, (ψ.f (g p), ψ.f (opp (g p))) = (γ.f p, γ.f (opp p)) :=
      ⟨_, Equiv.ofFiberEquiv_map (g := fun p => (ψ.f p, ψ.f (opp p))) fun (u, v) => Fintype.equivOfCardEq (by
        --> x : γ.f a = v✝;  y : γ.f b = v✝;  x✝ : Fin n × Fin n;  u : Fin n
        --> ⊢ Fintype.card { a // (γ.f a, γ.f (opp a)) = (u, v) } = Fintype.card { b // (ψ.f b, ψ.f (opp b)) = (u, v) }
        simpa [Fintype.card_subtype, Cfg.gr, Cfg.fib, filter_filter] using congrArg (·.m u v) e)⟩
    simp only [Prod.mk.injEq] at h; /-> h : ∀ (p : Port n), ψ.f (g p) = γ.f p ∧ ψ.f (opp (g p)) = γ.f (opp p) -/ exact ⟨g a, g b, by simp [h, x, y, ne]⟩
  refine ⟨L.le, L.zero, fun v a b x y ne => ?_, fun v i l => ?_⟩
  --> v : Fin n;  a b : Port n;  x : ψ.f a = v;  y : ψ.f b = v;  ne : a ≠ b
  --> ⊢ f v ≤ f (ψ.f (opp a)) + f (ψ.f (opp b)) + 1
  · obtain ⟨c, d, x, y, ne, p, q⟩ := this e.symm x y ne
    --> c d : Port n;  x : γ.f c = v;  y : γ.f d = v;  ne : c ≠ d;  p : γ.f (opp c) = ψ.f (opp a)
    --> q : γ.f (opp d) = ψ.f (opp b)
    exact p ▸ q ▸ L.pair v c d x y ne
  --> v : Fin n;  i : v ∉ A;  l : f v ≤ K
  --> ⊢ ∃ a b, ψ.f a = v ∧ ψ.f b = v ∧ a ≠ b ∧ f v = f (ψ.f (opp a)) + f (ψ.f (opp b)) + 1
  obtain ⟨a, b, x, y, ne, z⟩ := L.eq v i l
  --> a b : Port n;  x : γ.f a = v;  y : γ.f b = v;  ne : a ≠ b
  --> z : f v = f (γ.f (opp a)) + f (γ.f (opp b)) + 1
  obtain ⟨c, d, h⟩ := this e x y ne
  --> c d : Port n
  --> h : ψ.f c = v ∧ ψ.f d = v ∧ c ≠ d ∧ ψ.f (opp c) = γ.f (opp a) ∧ ψ.f (opp d) = γ.f (opp b)
  exact ⟨c, d, by simp [h, z]⟩

variable (nh : γ.gr.NoHelp A s)
include nh

lemma triple {v a b c} (i : v ∉ A) (ha : γ.f a = v ∧ f (γ.f (opp a)) < f v) (hb : γ.f b = v ∧ f (γ.f (opp b)) < f v)
    (hc : γ.f c = v ∧ f (γ.f (opp c)) ≤ f v) (l : f (γ.f (opp c)) ≤ K) (ne : a ≠ b ∧ a ≠ c ∧ b ≠ c) :
    s ≤ f (γ.f (opp a)) + f (γ.f (opp b)) + f (γ.f (opp c)) + 1 := by
  have := L.le v
  --> this : f v ≤ K + 1
  obtain ⟨B, b1, b2, b3, b4⟩ := L.reach l hc.2 subset_rfl i
  --> B : Finset (Fin n);  b1 : A ⊆ B;  b2 : v ∉ B;  b3 : γ.f (opp c) ∈ insert v B
  --> b4 : #B ≤ #A + f (γ.f (opp c)) ∧ γ.gr.cut B ≤ γ.gr.cut A
  obtain ⟨D, d1, d2, d3, d4⟩ := L.reach (by omega) ha.2.le b1 b2
  --> D : Finset (Fin n);  d1 : B ⊆ D;  d2 : v ∉ D;  d3 : γ.f (opp a) ∈ insert v D
  --> d4 : #D ≤ #B + f (γ.f (opp a)) ∧ γ.gr.cut D ≤ γ.gr.cut B
  obtain ⟨E, e1, e2, e3, e4⟩ := L.reach (by omega) hb.2.le (b1.trans d1) d2
  --> E : Finset (Fin n);  e1 : D ⊆ E;  e2 : v ∉ E;  e3 : γ.f (opp b) ∈ insert v E
  --> e4 : #E ≤ #D + f (γ.f (opp b)) ∧ γ.gr.cut E ≤ γ.gr.cut D
  have x : #{a, b} ≤ γ.gr.deg E v := le_deg _ (by grind)
  have y : #{a, b, c} ≤ γ.gr.deg (insert v E) v := le_deg _ (by grind)
  have z := nh (insert v E) (by grind)
  --> z : γ.gr.cut (insert v E) + 2 ≤ γ.gr.cut A → #A + s ≤ #(insert v E)
  rw [Gr.deg, sum_insert e2, ← Gr.deg] at y
  --> y : #{a, b, c} ≤ γ.gr.m v v + γ.gr.deg E v
  simp [ne, e2] at x y z
  --> x : 2 ≤ γ.gr.deg E v;  y : 3 ≤ γ.gr.m v v + γ.gr.deg E v
  --> z : γ.gr.cut (insert v E) + 2 ≤ γ.gr.cut A → #A + s ≤ #E + 1
  have := γ.gr.cut_insert e2; have := γ.gr.loop v; /-> this✝ : γ.gr.cut (insert v E) + 2 * γ.gr.deg E v + γ.gr.m v v = γ.gr.cut E + 4;  this : 2 ∣ γ.gr.m v v -/ omega

lemma low (hK : 2 * K < s) {v} (i : v ∉ A) (l : f v ≤ K) : ∃ a b, a ≠ b ∧ f v = f (γ.f (opp a)) + f (γ.f (opp b)) + 1 ∧
    ∀ c, γ.f c = v ∧ f (γ.f (opp c)) ≤ f v ↔ c = a ∨ c = b := by
  obtain ⟨a, b, ea, eb, ne, e⟩ := L.eq v i l
  --> a b : Port n;  ea : γ.f a = v;  eb : γ.f b = v;  ne : a ≠ b
  --> e : f v = f (γ.f (opp a)) + f (γ.f (opp b)) + 1
  refine ⟨a, b, ne, e, fun c => ?_⟩
  --> c : Port n
  have := L.triple (c := c) nh i ⟨ea, by omega⟩ ⟨eb, by omega⟩
  --> this : γ.f c = v ∧ f (γ.f (opp c)) ≤ f v → f (γ.f (opp c)) ≤ K → a ≠ b ∧ a ≠ c ∧ b ≠ c → s ≤ f (γ.f (opp a)) + f (γ.f (opp b)) + f (γ.f (opp c)) + 1
  grind

lemma slab (hK : 2 * K < s) {B} (hB : ∀ v, v ∈ B ↔ f v ≤ K) : γ.gr.cut B ≤ γ.gr.cut A ∧
    #{p ∈ γ.ports (B \ A) | f (γ.f p) ≤ f (γ.f (opp p))} + 2 * #A = 2 * #B := by
  have sub : A ⊆ B := fun v i => by simp [hB, (L.zero v).2 i]
  have two (v) (i : v ∉ A) (j : v ∈ B) : γ.gr.deg {u | f v ≤ f u} v = 2 := by
    obtain ⟨a, b, ne, e, x⟩ := L.low nh hK i ((hB v).1 j)
    --> a b : Port n;  ne : a ≠ b;  e : f v = f (γ.f (opp a)) + f (γ.f (opp b)) + 1
    --> x : ∀ (c : Port n), γ.f c = v ∧ f (γ.f (opp c)) ≤ f v ↔ c = a ∨ c = b
    have : γ.gr.deg ({u | f v ≤ f u} : VS n)ᶜ v = #{a, b} := by rw [γ.deg_eq]; congr 1; ext p; have := x p; simp; clear * - this e; /-> p : Port n;  this : γ.f p = v ∧ f (γ.f (opp p)) ≤ f v ↔ p = a ∨ p = b  ⊢ γ.f p = v ∧ f (γ.f (opp p)) < f v ↔ p = a ∨ p = b -/ grind
    linarith [γ.gr.deg_compl {u | f v ≤ f u} v, card_pair ne]
  have : γ.gr.Peels Aᶜ Bᶜ := fun U s d u i => by
    --> nh : γ.gr.NoHelp A s✝;  hK : 2 * K < s✝;  U : Finset (Fin n);  s : U ⊆ Aᶜ
    --> d : ∀ v ∈ U, v ∉ Bᶜ → 3 ≤ γ.gr.deg U v;  u : Fin n;  i : u ∈ U  ⊢ u ∈ Bᶜ
    obtain ⟨v, j, m⟩ := exists_min_image U f ⟨u, i⟩
    --> v : Fin n;  j : v ∈ U;  m : ∀ x' ∈ U, f v ≤ f x'
    refine mem_compl.2 fun k => ?_
    --> k : u ∈ B  ⊢ False
    replace k := (hB v).2 ((m u i).trans ((hB u).1 k))
    --> k : v ∈ B
    exact (two v (mem_compl.1 (s j)) k).not_gt ((d v j (by simpa)).trans (γ.gr.deg_mono (by simpa [subset_iff]) v))
  replace this := this.cut_le (by simpa)
  --> this : γ.gr.cut Bᶜ ≤ γ.gr.cut Aᶜ
  rw [Gr.cut_compl, Gr.cut_compl] at this
  --> this : γ.gr.cut B ≤ γ.gr.cut A
  rw [γ.card_filter_ports, sum_const_nat (m := 2) fun v i => ?_, ← card_sdiff_add_card_eq_card sub]; /-> ⊢ γ.gr.cut B ≤ γ.gr.cut A ∧ #(B \ A) * 2 + 2 * #A = 2 * (#(B \ A) + #A) -/ omega
  --> v : Fin n;  i : v ∈ B \ A  ⊢ #({p ∈ γ.fib v | f (γ.f p) ≤ f (γ.f (opp p))}) = 2
  rw [← two v (mem_sdiff.1 i).2 (mem_sdiff.1 i).1, γ.deg_eq]; congr 1; ext; /-> a✝ : Port n  ⊢ a✝ ∈ {p ∈ γ.fib v | f (γ.f p) ≤ f (γ.f (opp p))} ↔ a✝ ∈ {p ∈ γ.fib v | γ.f (opp p) ∈ {u | f v ≤ f u}} -/ simp +contextual

end Level

/-- Exactly `N` vertices outside `A` have level at most `K`. -/
def Gr.Reach (G : Gr n) (A : VS n) (K N : ℕ) : Prop := ∃ γ f, γ.gr = G ∧ Level γ A K f ∧ #{v | f v ≤ K} = #A + N

lemma Level.count (L : Level γ A K f) : ∃ N, #{v | f v ≤ K} = #A + N := exists_add_of_le (card_le_card fun v i => by simp [(L.zero v).2 i])

lemma exists_reach (ω A K) : ∃ N, (ofPerm (n := n) ω).Reach A K N :=
  (exists_level (presC (ω, 1, ⊥)) A K).elim fun f L => L.count.imp fun _ e => ⟨_, f, presC_gr _, L, e⟩

lemma Gr.Reach.zero {G : Gr n} {N} : G.Reach A 0 N → N = 0 := fun ⟨_, _, _, L, e⟩ => by simpa [L.zero] using e

lemma Gr.Reach.step {G : Gr n} {N} (h : G.Reach A (K + 1) N) (nh : G.NoHelp A s) (hK : 2 * K < s) : ∃ M, G.Reach A K M ∧ 2 * N ≤ 2 * M + G.cut A := by
  obtain ⟨γ, f, rfl, L, e⟩ := h
  --> γ : Cfg n;  f : Fin n → ℕ;  nh : γ.gr.NoHelp A s;  L : Level γ A (K + 1) f
  --> e : #{v | f v ≤ K + 1} = #A + N  ⊢ ∃ M, γ.gr.Reach A K M ∧ 2 * N ≤ 2 * M + γ.gr.cut A
  have M : Level γ A K fun v => min (f v) (K + 1) := ⟨by simp, by simp [L.zero], fun v a b x y z => by have := L.pair v a b x y z; /-> v : Fin n;  a b : Port n;  x : γ.f a = v;  y : γ.f b = v;  z : a ≠ b;  this : f v ≤ f (γ.f (opp a)) + f (γ.f (opp b)) + 1  ⊢ min (f v) (K + 1) ≤ min (f (γ.f (opp a))) (K + 1) + min (f (γ.f (opp b))) (K + 1) + 1 -/ omega,
    fun v i _ => (L.eq v i (by omega)).imp fun a ⟨b, x, y, z, _⟩ => ⟨b, x, y, z, by omega⟩⟩
  refine M.count.imp fun k h => ⟨⟨_, _, rfl, M, h⟩, ?_⟩
  --> k : ℕ;  h : #{v | min (f v) (K + 1) ≤ K} = #A + k  ⊢ 2 * N ≤ 2 * k + γ.gr.cut A
  have := card_nsmul_le_sum {v | f v = K + 1} (γ.gr.deg {v | f v ≤ K}) 2 fun v i => by
    --> v : Fin n;  i : v ∈ {v | f v = K + 1}  ⊢ 2 ≤ γ.gr.deg {v | f v ≤ K} v
    rw [mem_filter_univ] at i
    --> i : f v = K + 1
    obtain ⟨a, b, x, y, z, _⟩ := L.eq v (by simp [← L.zero, i]) i.le
    --> a b : Port n;  x : γ.f a = v;  y : γ.f b = v;  z : a ≠ b
    --> right✝ : f v = f (γ.f (opp a)) + f (γ.f (opp b)) + 1
    exact card_pair z ▸ le_deg _ (by simp [x, y]; /-> ⊢ f (γ.f (opp a)) ≤ K ∧ f (γ.f (opp b)) ≤ K -/ omega)
  --> this : #{v | f v = K + 1} • 2 ≤ {v | f v = K + 1}.sum (γ.gr.deg {v | f v ≤ K})
  grw [sum_le_sum_of_subset (t := ({v | f v ≤ K} : VS n)ᶜ) (by simp +contextual [subset_iff]), Gr.sum_deg, ← Gr.cut, (M.slab nh hK (by simp)).1] at this
  --> this : #{v | f v = K + 1} • 2 ≤ γ.gr.cut A
  have u := card_union_le ({v | f v ≤ K} : VS n) {v | f v = K + 1}
  --> u : #({v | f v ≤ K} ∪ {v | f v = K + 1}) ≤ #{v | f v ≤ K} + #{v | f v = K + 1}
  simp [← filter_or, ← Nat.le_add_one_iff] at u h this; /-> this : #{v | f v = K + 1} * 2 ≤ γ.gr.cut A;  u : #{x | f x ≤ K + 1} ≤ #{v | f v ≤ K} + #{v | f v = K + 1};  h : #{x | f x ≤ K} = #A + k -/ omega

abbrev Lab (K : ℕ) := Bool ⊕ Fin (K + 1) ⊕ Fin (K + 1)

def lab (K a b : ℕ) : Lab K :=
  if a = 0 then .inl (b = 0) else if b < a then .inr (.inl (.ofNat _ b)) else .inr (.inr (.ofNat _ a))

def labOpp : Lab K → Lab K
  | .inl b => if b then .inl b else .inr (.inl 0)
  | .inr (.inl j) => if j = 0 then .inl false else .inr (.inr j)
  | .inr (.inr j) => if j = 0 then .inr (.inr 0) else .inr (.inl j)

def labIn : Lab K → Multiset ℕ
  | .inr (.inl j) => {j.1}
  | _ => 0

def labW (o : Fin (K + 1)) (F : Multiset ℕ → ℝ) (m : Multiset (Lab K)) : ℝ :=
  if ∀ j, .inr (.inr j) ∈ m → j = o then F (m.bind labIn) else 0

open Classical in
noncomputable def inW (K s o : ℕ) (m : Multiset ℕ) : ℝ :=
  if o = (if m.card = 2 ∧ m.sum < K then m.sum + 1 else 0) then if m.card < 3 ∨ ∀ t ∈ m.powersetCard 3, s ≤ t.sum + 1 then 1 else 0 else 0

lemma labW_nonneg (s) (o : Fin (K + 1)) (m) : 0 ≤ labW o (inW K s o) m := by unfold labW inW; /-> ⊢ 0 ≤ if ∀ (j : Fin (K + 1)), Sum.inr (Sum.inr j) ∈ m → j = o then if ↑o = if (m.bind labIn).card = 2 ∧ (m.bind labIn).sum < K then (m.bind labIn).sum + 1 else 0 then if (m.bind labIn).card < 3 ∨ ∀ t ∈ Multiset.powersetCard 3 (m.bind labIn), s ≤ t.sum + 1 then 1 else 0 else 0 else 0 -/ positivity

lemma Level.weight (L : Level γ A K f) (nh : γ.gr.NoHelp A s) (hK : 2 * K < s) {v} (i : v ∉ A) :
    1 ≤ ∑ o : Fin (K + 1), labW o (inW K s o) ((γ.fib v).val.map fun p => lab K (f (γ.f p)) (f (γ.f (opp p)))) := by
  refine le_trans ?_ (single_le_sum (fun o _ => labW_nonneg s o _) (mem_univ (.ofNat _ (f v))))
  --> ⊢ 1 ≤ labW (Fin.ofNat (K + 1) (f v)) (inW K s ↑(Fin.ofNat (K + 1) (f v))) …
  have le := L.le v
  --> le : f v ≤ K + 1
  rw [labW, if_pos (by simp only [Multiset.mem_map, mem_val, lab]; grind), Multiset.bind_map]
  --> ⊢ 1 ≤ inW K s (↑(Fin.ofNat (K + 1) (f v))) ((γ.fib v).val.bind fun a => labIn (lab K (f (γ.f a)) (f (γ.f (opp a)))))
  set I := {p ∈ γ.fib v | f (γ.f (opp p)) < f v} with hI
  rw [show Multiset.bind _ _ = I.val.map fun p => f (γ.f (opp p)) by
    rw [← Multiset.bind_singleton, hI, filter_val, Multiset.bind_filter]
    --> ⊢ … = (γ.fib v).val.bind fun a => if f (γ.f (opp a)) < f v then {f (γ.f (opp a))} else 0
    refine Multiset.bind_congr fun p j => ?_
    --> p : Port n;  j : p ∈ (γ.fib v).val
    --> ⊢ labIn (lab K (f (γ.f p)) (f (γ.f (opp p)))) = if f (γ.f (opp p)) < f v then {f (γ.f (opp p))} else 0
    rw [γ.mem_fib.1 j, lab, if_neg (mt (L.zero v).1 i)]
    --> ⊢ labIn (if f (γ.f (opp p)) < f v then Sum.inr (Sum.inl (Fin.ofNat (K + 1) (f (γ.f (opp p))))) else Sum.inr (Sum.inr (Fin.ofNat (K + 1) (f v)))) = …
    split_ifs <;> simp [labIn]; /-> h✝ : f (γ.f (opp p)) < f v  ⊢ f (γ.f (opp p)) ≤ K -/ omega]
  --> ⊢ 1 ≤ inW K s (↑(Fin.ofNat (K + 1) (f v))) (Multiset.map (fun p => f (γ.f (opp p))) I.val)
  replace hI (p) : p ∈ I ↔ γ.f p = v ∧ f (γ.f (opp p)) < f v := by simp [I]
  clear_value I
  rcases Nat.le_succ_iff.1 le with l | e
  --> l : f v ≤ K
  · obtain ⟨a, b, ne, e, x⟩ := L.low nh hK i l
    --> a b : Port n;  ne : a ≠ b;  e : f v = f (γ.f (opp a)) + f (γ.f (opp b)) + 1
    --> x : ∀ (c : Port n), γ.f c = v ∧ f (γ.f (opp c)) ≤ f v ↔ c = a ∨ c = b
    obtain rfl : I = {a, b} := by ext c; have := x c; have := hI c; clear x hI; /-> c : Port n;  this✝ : γ.f c = v ∧ f (γ.f (opp c)) ≤ f v ↔ c = a ∨ c = b;  this : c ∈ I ↔ γ.f c = v ∧ f (γ.f (opp c)) < f v  ⊢ c ∈ I ↔ c ∈ {a, b} -/ grind
    --> ⊢ 1 ≤ inW K s (↑(Fin.ofNat (K + 1) (f v))) (Multiset.map (fun p => f (γ.f (opp p))) {a, b}.val)
    simp [inW, ne, Nat.mod_eq_of_lt (Nat.lt_succ_of_le l), ← e, (by omega : f (γ.f (opp a)) + f (γ.f (opp b)) < K)]
  --> e : f v = K.succ
  rw [inW, if_pos, if_pos]
  --> ⊢ ….card < 3 ∨ ∀ t ∈ Multiset.powersetCard 3 (Multiset.map (fun p => f (γ.f (opp p))) I.val), s ≤ t.sum + 1
  · refine .inr fun t m => ?_
    --> t : Multiset ℕ;  m : t ∈ Multiset.powersetCard 3 (Multiset.map (fun p => f (γ.f (opp p))) I.val)
    simp only [Multiset.powersetCard_map, ← map_val_val_powersetCard, Multiset.mem_map, mem_val, mem_powersetCard, card_eq_three] at m
    --> m : ∃ a, (∃ a_1, (a_1 ⊆ I ∧ ∃ x y z, x ≠ y ∧ x ≠ z ∧ y ≠ z ∧ a_1 = {x, y, z}) ∧ a_1.val = a) ∧ Multiset.map (fun p => f (γ.f (opp p))) a = t
    obtain ⟨_, ⟨_, ⟨x, a, b, c, p, q, r, rfl⟩, rfl⟩, rfl⟩ := m
    --> a b c : Port n;  p : a ≠ b;  q : a ≠ c;  r : b ≠ c;  x : {a, b, c} ⊆ I
    --> ⊢ s ≤ (Multiset.map (fun p => f (γ.f (opp p))) {a, b, c}.val).sum + 1
    simp only [insert_subset_iff, singleton_subset_iff, hI] at x
    --> x : (γ.f a = v ∧ f (γ.f (opp a)) < f v) ∧ (γ.f b = v ∧ f (γ.f (opp b)) < f v) ∧ γ.f c = v ∧ f (γ.f (opp c)) < f v
    simpa [p, q, r, add_assoc] using L.triple nh i x.1 x.2.1 (by omega) (by omega) ⟨p, q, r⟩
  --> ⊢ ↑(Fin.ofNat (K + 1) (f v)) = if ….card = 2 ∧ (Multiset.map (fun p => f (γ.f (opp p))) I.val).sum < K then (Multiset.map (fun p => f (γ.f (opp p))) I.val).sum + 1 else 0
  rw [if_neg, e]; /-> ⊢ ↑(Fin.ofNat (K + 1) K.succ) = 0 -/ · simp
  --> ⊢ ¬((Multiset.map (fun p => f (γ.f (opp p))) I.val).card = 2 ∧ (Multiset.map (fun p => f (γ.f (opp p))) I.val).sum < K)
  rw [Multiset.card_map, ← card_def, card_eq_two, sum_map_val]
  --> ⊢ ¬((∃ x y, x ≠ y ∧ I = {x, y}) ∧ ∑ a ∈ I, f (γ.f (opp a)) < K)
  rintro ⟨⟨a, b, ne, rfl⟩, l⟩
  --> a b : Port n;  ne : a ≠ b;  hI : ∀ (p : Port n), p ∈ {a, b} ↔ γ.f p = v ∧ f (γ.f (opp p)) < f v
  --> l : ∑ a ∈ {a, b}, f (γ.f (opp a)) < K  ⊢ False
  have := L.pair v a b ((hI a).1 (by simp)).1 ((hI b).1 (by simp)).1 ne
  --> this : f v ≤ f (γ.f (opp a)) + f (γ.f (opp b)) + 1
  rw [sum_pair ne] at l; /-> l : f (γ.f (opp a)) + f (γ.f (opp b)) < K -/ omega

noncomputable def ws (K : ℕ) (w f : ℕ → ℝ) : ℝ := ∑ i ∈ range K, w i * f i

noncomputable def helpZ (s K : ℕ) (x y : ℕ → ℝ) : ℝ :=
  let t (n) := ws (K + 1) x fun k => if s ≤ n + k + 1 then 1 else 0
  y 0 ^ 4 / 24 + y 0 ^ 3 * ws (K + 1) x (fun _ => 1) / 6 + ws (K + 1) x fun i => ws (K + 1) x fun j =>
    y (if i + j < K then i + j + 1 else 0) ^ 2 / 4 + t (i + j) * ((4 * y 0 + t (i + j)) / 24)

def labZ (x y : ℕ → ℝ) : Lab K → ℝ := Sum.elim 0 (Sum.elim (x ·) (y ·))

lemma DD_lab {x y : ℕ → ℝ} (h : ∀ i, 0 ≤ x i) : DD univ (labZ x y) 4 (∑ o : Fin (K + 1), labW o (inW K s o) ·) / 24 ≤ helpZ s K x y := by
  have lin {Λ ι : Type} (L : Finset Λ) (z k) (I : Finset ι) (c : ι → ℝ) (g : ι → _ → ℝ) :
      DD L z k (∑ i ∈ I, c i * g i ·) = ∑ i ∈ I, c i * DD L z k (g i) := by
    induction k generalizing g with
    --> ⊢ (DD L z 0 fun x => ∑ i ∈ I, c i * g i x) = ∑ i ∈ I, c i * DD L z 0 (g i)
    | zero => rfl
    --> ih : ∀ (g : ι → Multiset Λ → ℝ), (DD L z k fun x => ∑ i ∈ I, c i * g i x) = ∑ i ∈ I, c i * DD L z k (g i)
    --> ⊢ (DD L z (k + 1) fun x => ∑ i ∈ I, c i * g i x) = ∑ i ∈ I, c i * DD L z (k + 1) (g i)
    | succ k ih => simp only [DD, ih, mul_sum, mul_left_comm]; /-> ⊢ ∑ x ∈ L, ∑ i ∈ I, z x * (c i * DD L z k fun x_1 => g i (x ::ₘ x_1)) = ∑ i ∈ I, ∑ x ∈ L, z x * (c i * DD L z k fun m => g i (x ::ₘ m)) -/ exact sum_comm
  have bin (o : Fin (K + 1)) (k F) : DD univ (labZ x y) k (labW o F) =
      ∑ i ∈ antidiagonal k, k.choose i.1 * (y o ^ i.1 * DD (range (K + 1)) x i.2 F) := by
    induction k generalizing F with
    --> ⊢ DD univ (labZ x y) 0 (labW o F) = ∑ i ∈ HasAntidiagonal.antidiagonal 0, ↑(Nat.choose 0 i.1) * …
    | zero => simp [DD, labW]
    | succ k ih =>
      --> ih : ∀ (F : Multiset ℕ → ℝ), DD univ (labZ x y) k (labW o F) = ∑ i ∈ HasAntidiagonal.antidiagonal k, ↑(k.choose i.1) * (y ↑o ^ i.1 * DD (range (K + 1)) x i.2 F)
      --> ⊢ DD univ (labZ x y) (k + 1) (labW o F) = ∑ i ∈ HasAntidiagonal.antidiagonal (k + 1), ↑((k + 1).choose i.1) * …
      have a (j) : (fun m => labW o F (.inr (.inl j) ::ₘ m)) = labW o fun m => F (j ::ₘ m) := by ext; /-> x✝ : Multiset (Lab K)  ⊢ labW o F (Sum.inr (Sum.inl j) ::ₘ x✝) = labW o (fun m => F (↑j ::ₘ m)) x✝ -/ simp [labW, labIn]
      have b (j) : DD univ (labZ x y) k (fun m => labW o F (.inr (.inr j) ::ₘ m)) = if j = o then DD univ (labZ x y) k (labW o F) else 0 := by
        split_ifs with h
        --> h : j = o
        --> ⊢ (DD univ (labZ x y) k fun m => labW o F (Sum.inr (Sum.inr j) ::ₘ m)) = DD univ (labZ x y) k (labW o F)
        · congr; ext; /-> x✝ : Multiset (Lab K)  ⊢ labW o F (Sum.inr (Sum.inr j) ::ₘ x✝) = labW o F x✝ -/ simp [labW, h, labIn]
        --> h : ¬j = o  ⊢ (DD univ (labZ x y) k fun m => labW o F (Sum.inr (Sum.inr j) ::ₘ m)) = 0
        · simpa [labW, h] using lin (ι := ℕ) univ (labZ (K := K) x y) k ∅ 0 0
      rw [sum_antidiagonal_choose_succ_mul fun i j => y o ^ i * DD (range (K + 1)) x j F]
      --> ⊢ … = ∑ ij ∈ HasAntidiagonal.antidiagonal k, ↑(k.choose ij.1) * (y ↑o ^ ij.1 * DD (range (K + 1)) x (ij.2 + 1) F) + ∑ ij ∈ HasAntidiagonal.antidiagonal k, ↑(k.choose ij.2) * (y ↑o ^ (ij.1 + 1) * DD (range (K + 1)) x ij.2 F)
      simp only [DD, Fintype.sum_sum_type, a, b, ih, sum_range]
      simp [labZ]
      --> ⊢ ∑ x_1, x ↑x_1 * ∑ i ∈ HasAntidiagonal.antidiagonal k, ↑(k.choose i.1) * (y ↑o ^ i.1 * DD (range (K + 1)) x i.2 fun m => F (↑x_1 ::ₘ m)) + y ↑o * ∑ i ∈ HasAntidiagonal.antidiagonal k, ↑(k.choose i.1) * (y ↑o ^ i.1 * DD (range (K + 1)) x i.2 F) = ∑ x_1 ∈ HasAntidiagonal.antidiagonal k, ↑(k.choose x_1.1) * (y ↑o ^ x_1.1 * ∑ i, x ↑i * DD (range (K + 1)) x x_1.2 fun m => F (↑i ::ₘ m)) + …
      simp only [mul_sum]
      --> ⊢ ∑ x_1, ∑ i ∈ HasAntidiagonal.antidiagonal k, x ↑x_1 * (↑(k.choose i.1) * …) + ∑ i ∈ HasAntidiagonal.antidiagonal k, y ↑o * (↑(k.choose i.1) * …) = ∑ x_1 ∈ HasAntidiagonal.antidiagonal k, ∑ i, ↑(k.choose x_1.1) * (y ↑o ^ x_1.1 * (x ↑i * …)) + …
      rw [sum_comm]
      --> ⊢ ∑ y_1 ∈ HasAntidiagonal.antidiagonal k, ∑ x_1, x ↑x_1 * (↑(k.choose y_1.1) * (y ↑o ^ y_1.1 * DD (range (K + 1)) x y_1.2 fun m => F (↑x_1 ::ₘ m))) + … = …
      congr! 2 with _ _ i h
      --> x✝ : ℕ × ℕ;  a✝ : x✝ ∈ HasAntidiagonal.antidiagonal k
      --> ⊢ ∑ x_1, x ↑x_1 * (↑(k.choose x✝.1) * (y ↑o ^ x✝.1 * DD (range (K + 1)) x x✝.2 fun m => F (↑x_1 ::ₘ m))) = ∑ i, ↑(k.choose x✝.1) * (y ↑o ^ x✝.1 * (x ↑i * DD (range (K + 1)) x x✝.2 fun m => F (↑i ::ₘ m)))
      · congr! 1; /-> a✝¹ : x✝¹ ∈ HasAntidiagonal.antidiagonal k;  a✝ : x✝ ∈ univ  ⊢ x ↑x✝ * (↑(k.choose x✝¹.1) * (y ↑o ^ x✝¹.1 * DD (range (K + 1)) x x✝¹.2 fun m => F (↑x✝ ::ₘ m))) = ↑(k.choose x✝¹.1) * (y ↑o ^ x✝¹.1 * (x ↑x✝ * DD (range (K + 1)) x x✝¹.2 fun m => F (↑x✝ ::ₘ m))) -/ ring
      --> i : ℕ × ℕ;  h : i ∈ HasAntidiagonal.antidiagonal k
      --> ⊢ … = ↑(k.choose i.2) * (y ↑o ^ (i.1 + 1) * DD (range (K + 1)) x i.2 F)
      · rw [Nat.choose_symm_of_eq_add (HasAntidiagonal.mem_antidiagonal.1 h).symm]; /-> ⊢ y ↑o * (↑(k.choose i.2) * …) = … -/ ring
  have := lin univ (labZ x y) 4 univ 1 fun o : Fin (K + 1) => labW o (inW K s o)
  --> this : (DD univ (labZ x y) 4 fun x => ∑ i, 1 i * labW i (inW K s ↑i) x) = ∑ i, 1 i * DD univ (labZ x y) 4 (labW i (inW K s ↑i))
  simp only [Pi.one_apply, one_mul, bin] at this
  --> this : (DD univ (labZ x y) 4 fun x => ∑ x_1, labW x_1 (inW K s ↑x_1) x) = ∑ x_1, ∑ i ∈ HasAntidiagonal.antidiagonal 4, ↑(Nat.choose 4 i.1) * (y ↑x_1 ^ i.1 * DD (range (K + 1)) x i.2 (inW K s ↑x_1))
  rw [this, sum_comm]
  --> ⊢ (∑ y_1 ∈ HasAntidiagonal.antidiagonal 4, ∑ x_1, ↑(Nat.choose 4 y_1.1) * (y ↑x_1 ^ y_1.1 * DD (range (K + 1)) x y_1.2 (inW K s ↑x_1))) / 24 ≤ helpZ s K x y
  simp only [← mul_sum, ← lin, fun (i : ℕ) m => (sum_range (n := K + 1) fun o => y o ^ i * inW K s o m).symm]
  --> ⊢ (∑ x_1 ∈ HasAntidiagonal.antidiagonal 4, ↑(Nat.choose 4 x_1.1) * DD (range (K + 1)) x x_1.2 fun x => ∑ i ∈ range (K + 1), y i ^ x_1.1 * inW K s i x) / 24 ≤ helpZ s K x y
  have e (m : Multiset ℕ) : (if m.card = 2 ∧ m.sum < K then m.sum + 1 else 0) ∈ range (K + 1) := by clear * -; grind
  simp only [inW, mul_comm (y _ ^ _), ite_mul, zero_mul, sum_ite_eq', e, if_true]
  --> ⊢ (∑ x_1 ∈ HasAntidiagonal.antidiagonal 4, ↑(Nat.choose 4 x_1.1) * DD (range (K + 1)) x x_1.2 fun x => if x.card < 3 ∨ ∀ t ∈ Multiset.powersetCard 3 x, s ≤ t.sum + 1 then 1 * y (if x.card = 2 ∧ x.sum < K then x.sum + 1 else 0) ^ x_1.1 else 0) / 24 ≤ helpZ s K x y
  simp only [Nat.sum_antidiagonal_succ, DD, pow_zero, mul_one, one_mul, ← boole_mul _ (y _ ^ (0 + 1))]
  grw [show ∀ a b c d, (if (a ::ₘ b ::ₘ c ::ₘ d ::ₘ 0).card < 3 ∨ ∀ t ∈ (a ::ₘ b ::ₘ c ::ₘ d ::ₘ 0).powersetCard 3, s ≤ t.sum + 1 then 1 else 0 : ℝ) ≤
    (if s ≤ a + b + c + 1 then 1 else 0) * if s ≤ a + b + d + 1 then 1 else 0 from fun a b c d => ?_]
  any_goals apply h
  · have (a b c : ℕ) : (a ::ₘ b ::ₘ c ::ₘ 0).powersetCard 3 = {a ::ₘ b ::ₘ c ::ₘ 0} := rfl
    simp only [this, Multiset.card_cons]
    simp [DD, helpZ, ws, Nat.choose, -Multiset.cons_zero, -Multiset.mem_powersetCard, -mul_ite, -ite_mul, ← add_assoc]
    have a (f : ℕ → ℝ) (a) : ∑ i ∈ range (K + 1), x i * (f i * a) = (∑ i ∈ range (K + 1), x i * f i) * a := by simp only [sum_mul, mul_assoc]
    have b (f : ℕ → ℝ) (a) : ∑ i ∈ range (K + 1), x i * (a * f i) = a * ∑ i ∈ range (K + 1), x i * f i := by simp only [mul_sum, mul_left_comm]
    simp only [← mul_div_assoc, mul_add, sum_add_distrib, ← sum_div]
    simp only [a, b, ← sum_mul]; linarith
  --> h : ∀ (i : ℕ), 0 ≤ x✝³ i
  --> bin : ∀ (o : Fin (K + 1)) (k : ℕ) (F : Multiset ℕ → ℝ), DD univ (labZ x✝³ y) k (labW o F) = ∑ i ∈ HasAntidiagonal.antidiagonal k, ↑(k.choose i.1) * (y ↑o ^ i.1 * DD (range (K + 1)) x✝³ i.2 F)
  --> this : (DD univ (labZ x✝³ y) 4 …) = ∑ x, ∑ i ∈ HasAntidiagonal.antidiagonal 4, ↑(Nat.choose 4 i.1) * (y ↑x ^ i.1 * DD (range (K + 1)) x✝³ i.2 (inW K s ↑x))
  --> a✝³ : x✝² ∈ range (K + 1);  a✝² : x✝¹ ∈ range (K + 1);  a✝¹ : x✝ ∈ range (K + 1);  x : ℕ
  --> a✝ : x ∈ range (K + 1);  a b c d : ℕ
  --> ⊢ (if (a ::ₘ b ::ₘ c ::ₘ d ::ₘ 0).card < 3 ∨ ∀ t ∈ Multiset.powersetCard 3 (a ::ₘ b ::ₘ c ::ₘ d ::ₘ 0), s ≤ t.sum + 1 then 1 else 0) ≤ (if s ≤ a + b + c + 1 then 1 else 0) * if s ≤ a + b + d + 1 then 1 else 0
  split; swap; /-> h✝ : ¬((a ::ₘ b ::ₘ c ::ₘ d ::ₘ 0).card < 3 ∨ ∀ t ∈ Multiset.powersetCard 3 (a ::ₘ b ::ₘ c ::ₘ d ::ₘ 0), s ≤ t.sum + 1)  ⊢ 0 ≤ (if s ≤ a + b + c + 1 then 1 else 0) * if s ≤ a + b + d + 1 then 1 else 0 -/ positivity
  --> h✝ : (a ::ₘ b ::ₘ c ::ₘ d ::ₘ 0).card < 3 ∨ ∀ t ∈ Multiset.powersetCard 3 (a ::ₘ b ::ₘ c ::ₘ d ::ₘ 0), s ≤ t.sum + 1
  --> ⊢ 1 ≤ (if s ≤ a + b + c + 1 then 1 else 0) * if s ≤ a + b + d + 1 then 1 else 0
  rename_i k; simp [-Multiset.cons_zero, -Multiset.mem_powersetCard, ← add_assoc] at k
  --> k : ∀ (t : Multiset ℕ), ((((((∃ a ∈ Multiset.powersetCard 1 0, b ::ₘ c ::ₘ a = t) ∨ t = b ::ₘ c ::ₘ d ::ₘ 0) ∨ ∃ a_1 ∈ Multiset.powersetCard 1 0, a ::ₘ c ::ₘ a_1 = t) ∨ t = a ::ₘ c ::ₘ d ::ₘ 0) ∨ ∃ a_1 ∈ Multiset.powersetCard 1 0, a ::ₘ b ::ₘ a_1 = t) ∨ t = a ::ₘ b ::ₘ d ::ₘ 0) ∨ t = a ::ₘ b ::ₘ c ::ₘ 0 → s ≤ t.sum + 1
  have x := k _ (.inr rfl); have y := k _ (.inl (.inr rfl))
  --> h : ∀ (i : ℕ), 0 ≤ x✝⁴ i
  --> bin : ∀ (o : Fin (K + 1)) (k : ℕ) (F : Multiset ℕ → ℝ), DD univ (labZ x✝⁴ y✝) k (labW o F) = ∑ i ∈ HasAntidiagonal.antidiagonal k, ↑(k.choose i.1) * (y✝ ↑o ^ i.1 * DD (range (K + 1)) x✝⁴ i.2 F)
  --> this : (DD univ (labZ x✝⁴ y✝) 4 …) = ∑ x, ∑ i ∈ HasAntidiagonal.antidiagonal 4, ↑(Nat.choose 4 i.1) * (y✝ ↑x ^ i.1 * DD (range (K + 1)) x✝⁴ i.2 (inW K s ↑x))
  --> a✝³ : x✝³ ∈ range (K + 1);  x : s ≤ (a ::ₘ b ::ₘ c ::ₘ 0).sum + 1
  --> y : s ≤ (a ::ₘ b ::ₘ d ::ₘ 0).sum + 1
  simp [← add_assoc] at x y; /-> x : s ≤ a + b + c + 1;  y : s ≤ a + b + d + 1 -/ simp [x, y]

def Dual (s K : ℕ) (u z c D : ℝ) : Prop := ∀ μ : ℕ → ℝ, (∀ j, 0 ≤ μ j) → μ = 0 ∨ ∑ j ∈ range K, μ j = 1 →
  ∃ x y, x 0 = u ∧ y 0 = z ∧ (∀ j, 0 < y (j + 1)) ∧ (∀ j, x (j + 1) = μ j * c / y (j + 1)) ∧ helpZ s K x y ≤ D

def HelpLe (s K : ℕ) (b m v t : ℝ) : Prop := ∃ u z c D, 0 < u ∧ 0 < z ∧ 0 < c ∧ Dual s K u z c D ∧
  D + (xl b - b * log u) + (xl m - m * log c) + (xl v / 2 - v * log z) ≤ t

theorem rare_help (hK : 2 * K < s) {Q : ∀ n, Gr n → VS n → Prop} {m0 m1 : ℝ}
    (h : ∀ᶠ n : ℕ in atTop, ∀ G A, Q n G A → ∀ m v : ℝ, 0 ≤ m → 0 ≤ v → G.inn Aᶜ / n = 2 * m + v → m0 ≤ m ∧ m ≤ m1 →
      ∃ t, AB (Q n) (G.cut A / n) (G.inn A / n - 3 * (G.cut A / n)) t ∧ HelpLe s K (G.cut A / n) m v (s0 - t - 13 * eps)) :
    Rare fun n G => ∃ A, Q n G A ∧ G.NoHelp A s ∧ ∃ N, G.Reach A K N ∧ n * m0 ≤ 2 * N ∧ 2 * N ≤ n * m1 := by
  apply rare_of_labels (labOpp (K := K))
  --> ⊢ ∀ᶠ (n : ℕ) in atTop, ∃ W, (∀ (γ : Cfg n), (∃ A, Q n γ.gr A ∧ γ.gr.NoHelp A s ∧ ∃ N, γ.gr.Reach A K N ∧ ↑n * m0 ≤ 2 * ↑N ∧ 2 * ↑N ≤ ↑n * m1) → ∃ l, W l γ) ∧ ∀ (l : Port n → Lab K) (γ : Cfg n), W l γ → (∀ (p : Port n), l (opp p) = labOpp (l p)) ∧ NN univ (W l) ≤ rexp (↑n * (s0 - 4 * eps + (∑ a, xl (↑(cnt l univ a) / ↑n)) / 2))
  filter_upwards [h, static (Lab K), eventually_gt_atTop 0] with n h hs hn
  --> n : ℕ
  --> h : ∀ (G : Gr n) (A : Finset (Fin n)), Q n G A → ∀ (m v : ℝ), 0 ≤ m → 0 ≤ v → ↑(G.inn Aᶜ) / ↑n = 2 * m + v → m0 ≤ m ∧ m ≤ m1 → ∃ t, AB (Q n) (↑(G.cut A) / ↑n) (↑(G.inn A) / ↑n - 3 * (↑(G.cut A) / ↑n)) t ∧ HelpLe s K (↑(G.cut A) / ↑n) m v (s0 - t - 13 * eps)
  --> hn : 0 < n
  refine ⟨fun l γ => ∃ A f, l = (fun p => lab K (f (γ.f p)) (f (γ.f (opp p)))) ∧ Level γ A K f ∧ Q n γ.gr A ∧ γ.gr.NoHelp A s ∧
    ∃ N, #{v | f v ≤ K} = #A + N ∧ n * m0 ≤ 2 * N ∧ 2 * N ≤ n * m1,
    fun γ ⟨A, q, nh, N, ⟨_, f, e, L, x⟩, y⟩ => ⟨_, A, f, rfl, L.congr e, q, nh, N, x, y⟩, fun l γ ⟨A, f, el, L, q, nh, N, b1, b2⟩ => ?_⟩
  --> l : Port n → Lab K;  γ : Cfg n
  --> x✝ : (fun l γ => ∃ A f, (l = fun p => lab K (f (γ.f p)) (f (γ.f (opp p)))) ∧ Level γ A K f ∧ Q n γ.gr A ∧ γ.gr.NoHelp A s ∧ ∃ N, #{v | f v ≤ K} = #A + N ∧ ↑n * m0 ≤ 2 * ↑N ∧ 2 * ↑N ≤ ↑n * m1) l γ
  --> A : Finset (Fin n);  f : Fin n → ℕ;  el : l = fun p => lab K (f (γ.f p)) (f (γ.f (opp p)))
  --> L : Level γ A K f;  q : Q n γ.gr A;  nh : γ.gr.NoHelp A s;  N : ℕ;  b1 : #{v | f v ≤ K} = #A + N
  --> b2 : ↑n * m0 ≤ 2 * ↑N ∧ 2 * ↑N ≤ ↑n * m1
  --> ⊢ … ∧ NN univ ((fun l γ => ∃ A f, (l = fun p => lab K (f (γ.f p)) (f (γ.f (opp p)))) ∧ Level γ A K f ∧ Q n γ.gr A ∧ γ.gr.NoHelp A s ∧ ∃ N, #{v | f v ≤ K} = #A + N ∧ ↑n * m0 ≤ 2 * ↑N ∧ 2 * ↑N ≤ ↑n * m1) l) ≤ …
  have z {a} (h : a ≤ K + 1) : Fin.ofNat (K + 1) a = 0 ↔ a = 0 ∨ a = K + 1 := by
    rcases h.eq_or_lt with rfl | h
    --> h : K + 1 ≤ K + 1  ⊢ Fin.ofNat (K + 1) (K + 1) = 0 ↔ K + 1 = 0 ∨ K + 1 = K + 1
    · simp
    --> h : a < K + 1
    · rw [Fin.ext_iff, Fin.val_ofNat, Nat.mod_eq_of_lt h]; /-> ⊢ a = ↑0 ↔ a = 0 ∨ a = K + 1 -/ simp [h.ne]
  have op (p) : l (opp p) = labOpp (l p) := by
    have : f (γ.f p) ≠ 0 → f (γ.f p) ≤ K → f (γ.f p) ≠ f (γ.f (opp p)) := fun x y => by
      --> x : f (γ.f p) ≠ 0;  y : f (γ.f p) ≤ K  ⊢ f (γ.f p) ≠ f (γ.f (opp p))
      obtain ⟨a, b, -, e, z⟩ := L.low nh hK (mt (L.zero _).2 x) y
      --> a b : Port n;  e : f (γ.f p) = f (γ.f (opp a)) + f (γ.f (opp b)) + 1
      --> z : ∀ (c : Port n), γ.f c = γ.f p ∧ f (γ.f (opp c)) ≤ f (γ.f p) ↔ c = a ∨ c = b
      replace z := z p; clear * - e z; /-> z : γ.f p = γ.f p ∧ f (γ.f (opp p)) ≤ f (γ.f p) ↔ p = a ∨ p = b -/ grind
    have x := L.le (γ.f p); have y := L.le (γ.f (opp p))
    --> x : f (γ.f p) ≤ K + 1;  y : f (γ.f (opp p)) ≤ K + 1
    have u := z x; have v := z y
    --> u : Fin.ofNat (K + 1) (f (γ.f p)) = 0 ↔ f (γ.f p) = 0 ∨ f (γ.f p) = K + 1
    --> v : Fin.ofNat (K + 1) (f (γ.f (opp p))) = 0 ↔ f (γ.f (opp p)) = 0 ∨ f (γ.f (opp p)) = K + 1
    simp only [el, opp_opp, lab]; clear * - x y u v this; grind [labOpp]
  have eP {γ : Cfg n} {A f} (el : l = fun p => lab K (f (γ.f p)) (f (γ.f (opp p)))) (L : Level γ A K f) (p) :
      p ∈ γ.ports A ↔ (l p).isLeft := by
    simp only [el, lab, γ.mem_ports, ← L.zero]; clear * -; /-> ⊢ f (γ.f p) = 0 ↔ Sum.isLeft (if f (γ.f p) = 0 then Sum.inl (decide (f (γ.f (opp p)) = 0)) else if f (γ.f (opp p)) < f (γ.f p) then Sum.inr (Sum.inl (Fin.ofNat (K + 1) (f (γ.f (opp p))))) else Sum.inr (Sum.inr (Fin.ofNat (K + 1) (f (γ.f p))))) = true -/ grind
  have c1 (a) : cnt l univ (labOpp a) = cnt l univ a := card_opp fun p => by
    --> a : Lab K;  p : Port n  ⊢ p ∈ {p | l p = labOpp a} ↔ opp p ∈ {p | l p = a}
    simp only [mem_filter_univ, op]
    --> ⊢ l p = labOpp a ↔ labOpp (l p) = a
    refine (Function.Involutive.eq_iff ?_).symm; clear * -; /-> ⊢ Function.Involutive labOpp -/ rintro (a | a | a) <;> grind [labOpp]
  have c2 : cnt l univ (.inl true) = γ.gr.inn A ∧ cnt l univ (.inl false) = γ.gr.cut A := by
    rw [← γ.card_inn, ← γ.card_bd]
    --> ⊢ cnt l univ (Sum.inl true) = #(inn (γ.ports A)) ∧ cnt l univ (Sum.inl false) = #(bd (γ.ports A))
    constructor <;> refine congrArg card (ext fun p => ?_) <;> simp [el, lab, L.zero] <;> clear * - <;> grind
  have c3 : cnt l univ (.inr (.inl 0)) = _ := (c1 _).trans c2.2
  --> c3 : cnt l univ (Sum.inr (Sum.inl 0)) = γ.gr.cut A
  obtain ⟨μ, μ0, c4⟩ : ∃ μ : ℕ → ℝ, (∀ j, 0 ≤ μ j) ∧ ∀ j : Fin K, cnt l univ (.inr (.inl j.succ)) / n = μ j :=
    ⟨fun j => if h : j < K then cnt l univ (.inr (.inl (.succ ⟨j, h⟩))) / n else 0,
      fun _ => dite_nonneg (fun _ => by positivity) (by simp), fun j => by simp⟩
  have c5 (j : Fin K) : cnt l univ (.inr (.inr j.succ)) / n = μ j := by rw [← c1, ← c4]; /-> ⊢ ↑(cnt l univ (labOpp (Sum.inr (Sum.inr j.succ)))) / ↑n = ↑(cnt l univ (Sum.inr (Sum.inl j.succ))) / ↑n -/ simp [labOpp]
  have c6 (a) : cnt l (γ.ports A)ᶜ a = if a.isLeft then 0 else cnt l univ a := by
    have := eP el L
    --> this : ∀ (p : Port n), p ∈ γ.ports A ↔ Sum.isLeft (l p) = true
    split_ifs with x <;> clear * - this x
    --> x : Sum.isLeft a = true  ⊢ cnt l (γ.ports A)ᶜ a = 0
    exacts [card_filter_eq_zero_iff.2 (by simp only [mem_compl]; grind), congrArg card (by ext; simp; /-> x : ¬Sum.isLeft a = true;  a✝ : Port n  ⊢ l a✝ = a → γ.f a✝ ∉ A -/ grind)]
  have tot := cnt_total l hn
  --> tot : ∑ a, ↑(cnt l univ a) / ↑n = 4
  simp only [Fintype.sum_sum_type, Fintype.sum_bool, Fin.sum_univ_succ, c2, c3, c4, c5, ← sum_range] at tot
  --> tot : ↑(γ.gr.inn A) / ↑n + ↑(γ.gr.cut A) / ↑n + (↑(γ.gr.cut A) / ↑n + ∑ i ∈ range K, μ i + (↑(cnt l univ (Sum.inr (Sum.inr 0))) / ↑n + ∑ i ∈ range K, μ i)) = 4
  have m0 := sum_nonneg (s := range K) fun j _ => μ0 j
  --> h✝ : ∀ᶠ (n : ℕ) in atTop, ∀ (G : Gr n) (A : Finset (Fin n)), Q n G A → ∀ (m v : ℝ), 0 ≤ m → 0 ≤ v → ↑(G.inn Aᶜ) / ↑n = 2 * m + v → m0✝ ≤ m ∧ m ≤ m1 → ∃ t, AB (Q n) (↑(G.cut A) / ↑n) (↑(G.inn A) / ↑n - 3 * (↑(G.cut A) / ↑n)) t ∧ HelpLe s K (↑(G.cut A) / ↑n) m v (s0 - t - 13 * eps)
  --> h : ∀ (G : Gr n) (A : Finset (Fin n)), Q n G A → ∀ (m v : ℝ), 0 ≤ m → 0 ≤ v → ↑(G.inn Aᶜ) / ↑n = 2 * m + v → m0✝ ≤ m ∧ m ≤ m1 → …
  --> x✝ : (fun l γ => ∃ A f, … ∧ Level γ A K f ∧ Q n γ.gr A ∧ γ.gr.NoHelp A s ∧ ∃ N, #{v | f v ≤ K} = #A + N ∧ ↑n * m0✝ ≤ 2 * ↑N ∧ 2 * ↑N ≤ ↑n * m1) l γ
  --> b2 : ↑n * m0✝ ≤ 2 * ↑N ∧ 2 * ↑N ≤ ↑n * m1;  m0 : 0 ≤ ∑ i ∈ range K, μ i
  --> ⊢ … ∧ NN univ ((fun l γ => ∃ A f, … ∧ Level γ A K f ∧ Q n γ.gr A ∧ γ.gr.NoHelp A s ∧ ∃ N, #{v | f v ≤ K} = #A + N ∧ ↑n * m0✝ ≤ 2 * ↑N ∧ 2 * ↑N ≤ ↑n * m1) l) ≤ …
  have b3 : n * ∑ j ∈ range K, μ j + 2 * #A = 2 * (#A + N) := by
    simp only [sum_range, ← c5, ← sum_div]; field_simp; norm_cast
    --> ⊢ ∑ x, cnt l univ (Sum.inr (Sum.inr x.succ)) + 2 * #A = 2 * (#A + N)
    rw [← b1, ← (L.slab nh hK mem_filter_univ).2, ← sum_image (f := cnt l univ) (g := fun j : Fin K => .inr (.inr j.succ)) (by simp [Function.Injective])]
    --> ⊢ ∑ x ∈ image (fun j => Sum.inr (Sum.inr j.succ)) univ, cnt l univ x + 2 * #A = #({p ∈ γ.ports ({v | f v ≤ K} \ A) | f (γ.f p) ≤ f (γ.f (opp p))}) + 2 * #A
    simp only [cnt, sum_card_fiberwise_eq_card_filter]
    --> ⊢ #{i | l i ∈ …} + 2 * #A = …
    congr 2; ext p; simp only [mem_filter, el, lab]
    --> p : Port n
    --> ⊢ p ∈ univ ∧ (if f (γ.f p) = 0 then Sum.inl (decide (f (γ.f (opp p)) = 0)) else if f (γ.f (opp p)) < f (γ.f p) then Sum.inr (Sum.inl (Fin.ofNat (K + 1) (f (γ.f (opp p))))) else Sum.inr (Sum.inr (Fin.ofNat (K + 1) (f (γ.f p))))) ∈ … ↔ p ∈ γ.ports ({v | f v ≤ K} \ A) ∧ f (γ.f p) ≤ f (γ.f (opp p))
    have x := L.le (γ.f p); have y := z x
    --> x : f (γ.f p) ≤ K + 1;  y : Fin.ofNat (K + 1) (f (γ.f p)) = 0 ↔ f (γ.f p) = 0 ∨ f (γ.f p) = K + 1
    split_ifs <;> simp [← L.zero, -Fin.ofNat_eq_cast, y] <;> omega
  generalize em : ∑ j ∈ range K, μ j = m at tot m0 b3
  --> m : ℝ;  em : ∑ j ∈ range K, μ j = m;  tot : … + (↑(γ.gr.cut A) / ↑n + m + (… + m)) = 4;  m0 : 0 ≤ m
  --> b3 : ↑n * m + 2 * ↑(#A) = 2 * (↑(#A) + ↑N)
  obtain ⟨t, ab, u, z, c, D, u0, z0, c0, d, le⟩ := h _ _ q m (cnt l univ (.inr (.inr 0)) / n) m0 (by positivity)
    (by field_simp at tot ⊢; linarith [γ.gr.inn_total A]) (by constructor <;> exact le_of_mul_le_mul_left (by linarith) (Nat.cast_pos.2 hn))
  --> t : ℝ;  ab : AB (Q n) (↑(γ.gr.cut A) / ↑n) (↑(γ.gr.inn A) / ↑n - 3 * (↑(γ.gr.cut A) / ↑n)) t
  --> u z c D : ℝ;  u0 : 0 < u;  z0 : 0 < z;  c0 : 0 < c;  d : Dual s K u z c D
  --> le : D + (xl (↑(γ.gr.cut A) / ↑n) - ↑(γ.gr.cut A) / ↑n * log u) + (xl m - m * log c) + (xl (↑(cnt l univ (Sum.inr (Sum.inr 0))) / ↑n) / 2 - ↑(cnt l univ (Sum.inr (Sum.inr 0))) / ↑n * log z) ≤ s0 - t - 13 * eps
  obtain ⟨x, y, rfl, rfl, y0, ex, hD⟩ := d (μ · / m) (fun j => by have := μ0 j; /-> j : ℕ;  this : 0 ≤ μ j  ⊢ 0 ≤ μ j / m -/ positivity)
    (by by_cases e : m = 0 <;> simp [← sum_div, em, e, funext_iff])
  --> z : ∀ {a : ℕ}, a ≤ K + 1 → (Fin.ofNat (K + 1) a = 0 ↔ a = 0 ∨ a = K + 1);  x y : ℕ → ℝ;  u0 : 0 < x 0
  --> z0 : 0 < y 0;  d : Dual s K (x 0) (y 0) c D
  --> le : D + (xl (↑(γ.gr.cut A) / ↑n) - ↑(γ.gr.cut A) / ↑n * log (x 0)) + (xl m - m * log c) + (… - … * log (y 0)) ≤ s0 - t - 13 * eps
  --> y0 : ∀ (j : ℕ), 0 < y (j + 1);  ex : ∀ (j : ℕ), x (j + 1) = μ j / m * c / y (j + 1)
  --> hD : helpZ s K x y ≤ D
  have x0 : ∀ j, 0 ≤ x j := fun | 0 => u0.le | j + 1 => by have := μ0 j; have := y0 j; rw [ex]; /-> j : ℕ;  this✝ : 0 ≤ μ j;  this : 0 < y (j + 1)  ⊢ 0 ≤ μ j / m * c / y (j + 1) -/ positivity
  have m1 (j : Fin K) : μ j ≤ m := em ▸ single_le_sum (fun j _ => μ0 j) (by simp)
  --> ⊢ … ∧ NN univ ((fun l γ => ∃ A f, … ∧ Level γ A K f ∧ Q n γ.gr A ∧ γ.gr.NoHelp A s ∧ ∃ N, #{v | f v ≤ K} = #A + N ∧ ↑n * m0✝ ≤ 2 * ↑N ∧ 2 * ↑N ≤ ↑n * m1✝) l) ≤ …
  refine ⟨op, ?_⟩
  --> ⊢ NN univ ((fun l γ => ∃ A f, (l = fun p => lab K (f (γ.f p)) (f (γ.f (opp p)))) ∧ Level γ A K f ∧ Q n γ.gr A ∧ γ.gr.NoHelp A s ∧ ∃ N, #{v | f v ≤ K} = #A + N ∧ ↑n * m0✝ ≤ 2 * ↑N ∧ 2 * ↑N ≤ ↑n * m1✝) l) ≤ rexp (↑n * (s0 - 4 * eps + (∑ a, xl (↑(cnt l univ a) / ↑n)) / 2))
  grw [NN_split (subset_univ (γ.ports A)), ← compl_eq_univ_sdiff,
    hs _ _ l (labZ x y) _ 0 _ fun m => sum_nonneg (s := univ) fun o _ => labW_nonneg s o m,
    (NN_mono ?_).trans (ab (γ.ports A) (by rw [γ.card_bd]) (by rw [γ.card_inn]))]
  --> ⊢ rexp (↑n * (0 + (DD univ (labZ x y) 4 fun m => ∑ i, labW i (inW K s ↑i) m) / 24 + ∑ a, (xl (↑(cnt l (γ.ports A)ᶜ a) / ↑n) - ↑(cnt l (γ.ports A)ᶜ a) / ↑n * log (labZ x y a)) + eps)) * rexp (↑n * (xl (↑(#(inn (γ.ports A))) / ↑n) / 2 + xl (↑(γ.gr.cut A) / ↑n) + t + 4 * eps)) ≤ …
  · grw [← exp_add, ← mul_add, DD_lab x0, hD, γ.card_inn]
    --> ⊢ rexp (↑n * (0 + D + … + eps + (xl (↑(γ.gr.inn A) / ↑n) / 2 + xl (↑(γ.gr.cut A) / ↑n) + t + 4 * eps))) ≤ …
    gcongr exp (_ * ?_)
    --> ⊢ … + … ≤ s0 - 4 * eps + …
    have this (j : Fin K) : xl (μ j) - μ j * log (x (j + 1)) - μ j * log (y (j + 1)) = μ j * (log m - 1 - log c) := by
      rcases (μ0 j).eq_or_lt' with e | e
      --> e : μ ↑j = 0
      · simp [e]
      --> e : 0 < μ ↑j
      have := e.trans_le (m1 j); have := y0 j
      --> this✝ : 0 < m;  this : 0 < y (↑j + 1)
      simp (disch := positivity) only [ex, log_div, log_mul, xl]; /-> ⊢ μ ↑j * log (μ ↑j) - μ ↑j - μ ↑j * (log (μ ↑j) - log m + log c - log (y (↑j + 1))) - μ ↑j * log (y (↑j + 1)) = μ ↑j * (log m - 1 - log c) -/ ring
    replace this := Fintype.sum_congr _ _ this
    --> this : ∑ a, (xl (μ ↑a) - μ ↑a * log (x (↑a + 1)) - μ ↑a * log (y (↑a + 1))) = ∑ a, μ ↑a * (log m - 1 - log c)
    rw [← sum_mul, ← sum_range, em, sum_sub_distrib, sum_sub_distrib] at this
    --> this : ∑ x, xl (μ ↑x) - ∑ x_1, μ ↑x_1 * log (x (↑x_1 + 1)) - ∑ x, μ ↑x * log (y (↑x + 1)) = m * (log m - 1 - log c)
    simp [c6, Fin.sum_univ_succ, c2, c3, c4, c5, labZ]
    rw [xl.eq_1 m] at le; /-> le : … + (m * log m - m - m * log c) + … ≤ s0 - t - 13 * eps  ⊢ (long) -/ linarith [eps_pos]
  --> ⊢ ∀ (γ_1 : Cfg n), … l γ_1 → ∃ A_1, γ_1.ports A_1 = γ.ports A ∧ Q n γ_1.gr A_1
  · exact fun γ ⟨A, f, e, M, q, _⟩ => ⟨A, by ext; rw [eP e M, eP el L], q⟩
  --> ⊢ 0 ≤ NN (γ.ports A) …
  · exact NN_nonneg
  pick_goal 3
  --> ⊢ ∀ (a : Lab K), 0 ≤ labZ x y a
  · simp [labZ, Fin.forall_fin_succ, x0, z0.le, (y0 _).le]
  --> ⊢ ∀ p ∈ (γ.ports A)ᶜ, 0 < labZ x y (l p)
  · intro p i
    --> p : Port n;  i : p ∈ (γ.ports A)ᶜ
    have := cnt_pos l i
    --> this : 0 < cnt l (γ.ports A)ᶜ (l p)
    rw [c6] at this; revert this; generalize l p = a; revert a
    --> ⊢ ∀ (a : Lab K), (0 < if Sum.isLeft a = true then 0 else cnt l univ a) → 0 < labZ x y a
    simp [labZ, Fin.forall_fin_succ, u0, z0, ex, y0, c0]
    --> ⊢ ∀ (i : Fin K), 0 < cnt l univ (Sum.inr (Sum.inl i.succ)) → 0 < μ ↑i / m
    intro j h
    --> j : Fin K;  h : 0 < cnt l univ (Sum.inr (Sum.inl j.succ))  ⊢ 0 < μ ↑j / m
    have : 0 < μ j := by rw [← c4]; /-> ⊢ 0 < ↑(cnt l univ (Sum.inr (Sum.inl j.succ))) / ↑n -/ positivity
    exact div_pos this (this.trans_le (m1 j))
  --> ⊢ ∀ (γ_1 : Cfg n), … l γ_1 → ∃ S, γ_1.ports S = (γ.ports A)ᶜ ∧ 1 ≤ rexp (↑n * 0) * ∏ v ∈ S, ∑ i, labW i (inW K s ↑i) (Multiset.map l (γ_1.fib v).val)
  · refine fun γ ⟨A, f, e, M, _, nh, _⟩ => ⟨Aᶜ, by ext; simp only [γ.ports_compl, mem_compl, eP e M, eP el L], ?_⟩
    --> x✝¹ : (fun l γ => ∃ A f, (l = fun p => lab K (f (γ.f p)) (f (γ.f (opp p)))) ∧ Level γ A K f ∧ Q n γ.gr A ∧ γ.gr.NoHelp A s ∧ ∃ N, #{v | f v ≤ K} = #A + N ∧ ↑n * m0✝ ≤ 2 * ↑N ∧ 2 * ↑N ≤ ↑n * m1✝) l γ✝
    --> el : l = fun p => lab K (f✝ (γ✝.f p)) (f✝ (γ✝.f (opp p)));  L : Level γ✝ A✝ K f✝;  q : Q n γ✝.gr A✝
    --> nh✝ : γ✝.gr.NoHelp A✝ s;  b1 : #{v | f✝ v ≤ K} = #A✝ + N
    --> c2 : cnt l univ (Sum.inl true) = γ✝.gr.inn A✝ ∧ cnt l univ (Sum.inl false) = γ✝.gr.cut A✝
    --> c3 : cnt l univ (Sum.inr (Sum.inl 0)) = γ✝.gr.cut A✝
    --> c6 : ∀ (a : Lab K), cnt l (γ✝.ports A✝)ᶜ a = if Sum.isLeft a = true then 0 else cnt l univ a
    --> tot : ↑(γ✝.gr.inn A✝) / ↑n + ↑(γ✝.gr.cut A✝) / ↑n + (↑(γ✝.gr.cut A✝) / ↑n + m + …) = 4
    --> b3 : ↑n * m + 2 * ↑(#A✝) = 2 * (↑(#A✝) + ↑N)
    --> ab : AB (Q n) (↑(γ✝.gr.cut A✝) / ↑n) (↑(γ✝.gr.inn A✝) / ↑n - 3 * (↑(γ✝.gr.cut A✝) / ↑n)) t
    --> le : D + (xl (↑(γ✝.gr.cut A✝) / ↑n) - ↑(γ✝.gr.cut A✝) / ↑n * log (x 0)) + (xl m - m * log c) + … ≤ s0 - t - 13 * eps
    --> e : l = fun p => lab K (f (γ.f p)) (f (γ.f (opp p)));  M : Level γ A K f
    --> right✝ : ∃ N, #{v | f v ≤ K} = #A + N ∧ ↑n * m0✝ ≤ 2 * ↑N ∧ 2 * ↑N ≤ ↑n * m1✝
    --> ⊢ 1 ≤ rexp (↑n * 0) * ∏ v ∈ Aᶜ, ∑ i, labW i (inW K s ↑i) (Multiset.map l (γ.fib v).val)
    rw [mul_zero, exp_zero, one_mul, e]
    --> ⊢ 1 ≤ ∏ v ∈ Aᶜ, ∑ i, labW i (inW K s ↑i) (Multiset.map (fun p => lab K (f (γ.f p)) (f (γ.f (opp p)))) (γ.fib v).val)
    exact one_le_prod fun v i => M.weight nh hK (mem_compl.1 i)

-- Left out here: 102 repetitive declarations (Lip1, comp, Sat, …, card_breaks).
end CS
namespace CS
open Finset Real Filter Numerics
variable {n s k : ℕ} {u x y a b d m u0 u1 x0 x1 y0 y1 : ℝ}
section
variable {K : ℕ} {w v f g : ℕ → ℝ}

lemma ws_lin : ws K w (fun a => f a + g a) = ws K w f + ws K w g ∧ ws K w (fun a => f a - g a) = ws K w f - ws K w g := by
  simp [ws, mul_add, mul_sub, sum_add_distrib]
lemma ws_mul : ws K w (x * f ·) = x * ws K w f ∧ ws K w (f · * x) = ws K w f * x ∧ ws K w (f · / x) = ws K w f / x ∧ ws K (x * w ·) f = x * ws K w f := by
  simp [ws, mul_sum, sum_mul, sum_div, mul_assoc, mul_left_comm, mul_div_assoc]
lemma ws_sub : ws K (w - v) f = ws K w f - ws K v f := by simp [ws, sub_mul]
lemma ws_const (h : ∑ a ∈ range K, w a = 1) (x) : ws K w (fun _ => x) = x := by rw [ws, ← sum_mul, h, one_mul]
lemma ws_comm (F : ℕ → ℕ → ℝ) : ws K w (fun a => ws K v (F a)) = ws K v fun b => ws K w (F · b) := by
  simp only [ws, mul_sum]; rw [sum_comm]; /-> ⊢ ∑ y ∈ range K, ∑ x ∈ range K, w x * (v y * F x y) = ∑ x ∈ range K, ∑ i ∈ range K, v x * (w i * F i x) -/ simp only [mul_left_comm]
lemma ws_mono (h : ∀ a, 0 ≤ w a) (l : ∀ a < K, f a ≤ g a) : ws K w f ≤ ws K w g := by unfold ws; gcongr with a i; /-> a : ℕ;  i : a ∈ range K  ⊢ 0 ≤ w a -/ exacts [h a, l a (mem_range.1 i)]

lemma near_gram {M R : ℕ → ℕ → ℝ} (h : ∀ a < K, ∀ b < K,
    |M a b - (if a = b then K * x else 0) - if min a b ≤ max a b then ∑ i ∈ range (min a b + 1), R i (min a b) * R i (max a b) else 0| ≤ x) (v) : 0 ≤ ws K v fun a => ws K v (M a) := by
  let r (i a) := if i ≤ a then v a * R i a else 0
  simp only [ws, mul_sum]
  --> ⊢ 0 ≤ ∑ i ∈ range K, ∑ i_1 ∈ range K, v i * (v i_1 * M i i_1)
  refine le_trans (b := ∑ a ∈ range K, ∑ b ∈ range K, (∑ i ∈ range K, r i a * r i b + (if a = b then K * x * v a ^ 2 else 0) - x * (v a ^ 2 + v b ^ 2) / 2)) ?_ ?_
  --> ⊢ 0 ≤ ∑ a ∈ range K, ∑ b ∈ range K, ((∑ i ∈ range K, r i a * r i b + if a = b then ↑K * x * v a ^ 2 else 0) - x * (v a ^ 2 + v b ^ 2) / 2)
  · have := sum_nonneg (s := range K) fun i _ => mul_self_nonneg (∑ a ∈ range K, r i a)
    --> this : 0 ≤ ∑ i ∈ range K, (∑ a ∈ range K, r i a) * ∑ a ∈ range K, r i a
    simp only [sum_mul_sum] at this
    --> this : 0 ≤ ∑ x ∈ range K, ∑ i ∈ range K, ∑ j ∈ range K, r x i * r x j
    rw [← sum_comm_cycle] at this
    --> this : 0 ≤ ∑ x ∈ range K, ∑ y ∈ range K, ∑ z ∈ range K, r z x * r z y
    simp [sum_add_distrib, ← mul_sum _ _ x, ← mul_sum _ (v · ^ 2), ← sum_div, -mem_range]; /-> ⊢ x * (↑K * ∑ x ∈ range K, v x ^ 2 + ↑K * ∑ x ∈ range K, v x ^ 2) / 2 ≤ ∑ x ∈ range K, ∑ x_1 ∈ range K, ∑ i ∈ range K, r i x * r i x_1 + ↑K * x * ∑ x ∈ range K, v x ^ 2 -/ linarith
  --> ⊢ ∑ a ∈ range K, ∑ b ∈ range K, ((∑ i ∈ range K, r i a * r i b + if a = b then ↑K * x * v a ^ 2 else 0) - x * (v a ^ 2 + v b ^ 2) / 2) ≤ …
  gcongr with a i b j
  --> a : ℕ;  i : a ∈ range K;  b : ℕ;  j : b ∈ range K
  --> ⊢ … - x * (v a ^ 2 + v b ^ 2) / 2 ≤ v a * (v b * M a b)
  obtain ⟨p, q⟩ := abs_le.1 (h a (mem_range.1 i) b (mem_range.1 j))
  --> p : -x ≤ (M a b - if a = b then ↑K * x else 0) - if min a b ≤ max a b then ∑ i ∈ range (min a b + 1), R i (min a b) * R i (max a b) else 0
  --> q : ((M a b - if a = b then ↑K * x else 0) - if min a b ≤ max a b then ∑ i ∈ range (min a b + 1), R i (min a b) * R i (max a b) else 0) ≤ x
  simp only [fn_min_mul_fn_max, min_le_max, if_true, sum_filter, show range (min a b + 1) = {i ∈ range K | i ≤ a ∧ i ≤ b} by clear * - i; grind] at p q
  --> p : -x ≤ … - ∑ a_1 ∈ range K, if a_1 ≤ a ∧ a_1 ≤ b then R a_1 a * R a_1 b else 0
  --> q : (… - ∑ a_1 ∈ range K, if a_1 ≤ a ∧ a_1 ≤ b then R a_1 a * R a_1 b else 0) ≤ x
  rw [show ∑ i ∈ range K, r i a * r i b = v a * v b * ∑ i ∈ range K, if i ≤ a ∧ i ≤ b then R i a * R i b else 0 by
    simp only [r, ite_zero_mul_ite_zero]; /-> ⊢ (∑ x ∈ range K, if x ≤ a ∧ x ≤ b then v a * R x a * (v b * R x b) else 0) = … -/ simp [mul_sum, mul_mul_mul_comm],
    show ite (a = b) _ _ = v a * v b * if a = b then K * x else 0 by clear * -; grind]
  --> ⊢ ((v a * v b * ∑ i ∈ range K, if i ≤ a ∧ i ≤ b then R i a * R i b else 0) + v a * v b * if a = b then ↑K * x else 0) - x * (v a ^ 2 + v b ^ 2) / 2 ≤ v a * (v b * M a b)
  linear_combination (v a + v b) ^ 2 / 4 * p + (v a - v b) ^ 2 / 4 * q

lemma cubic_le {T S : ℕ → ℕ → ℕ → ℝ} (w0 : ∀ a, 0 ≤ w a) (w1 : ∑ a ∈ range K, w a = 1) (v1 : ∑ a ∈ range K, v a = 1)
    (e : S = fun k a b => T k a b + T k b a + T a k b + T a b k + T b k a + T b a k)
    (h : ∀ k < K, 3 * ws K v (fun a => ws K v (S k a)) - 2 * ws K v (fun k => ws K v fun a => ws K v (S k a)) ≤ x)
    (i : ∀ k < K, 0 ≤ ws K (w - v) fun a => ws K (w - v) fun b => 30000 - S k a b - 2 * ws K v (S a b)) :
    6 * ws K w (fun k => ws K w fun a => ws K w (T k a)) ≤ x := by
  have s (u v w) (T : ℕ → ℕ → ℕ → ℝ) := And.intro (ws_comm (K := K) (w := u) (v := v) fun k a => ws K w (T k a))
    (congrArg (ws K u) (funext fun k => ws_comm (K := K) (w := v) (v := w) (T k)))
  --> s : ∀ (u v w : ℕ → ℝ) (T : ℕ → ℕ → ℕ → ℝ), ((ws K u fun a => ws K v fun a_1 => ws K w (T a a_1)) = ws K v fun b => ws K u fun x => ws K w (T x b)) ∧ (ws K u fun k => ws K v fun a => ws K w (T k a)) = ws K u fun k => ws K w fun b => ws K v fun x => T k x b
  have t (u v w) := s u v w S
  --> t : ∀ (u v w : ℕ → ℝ), ((ws K u fun a => ws K v fun a_1 => ws K w (S a a_1)) = ws K v fun b => ws K u fun x => ws K w (S x b)) ∧ (ws K u fun k => ws K v fun a => ws K w (S k a)) = ws K u fun k => ws K w fun b => ws K v fun x => S k x b
  conv at t => intro u v w; congr <;> enter [2, 3, a, 3, b, 3, c] <;> equals S a b c => rw [e]; ring
  --> t : ∀ (u v w : ℕ → ℝ), (… = ws K v fun a => ws K u fun b => ws K w (S a b)) ∧ … = ws K u fun a => ws K w fun b => ws K v (S a b)
  replace h := ws_mono w0 h; replace i := ws_mono w0 i
  --> h : (ws K w fun a => (3 * ws K v fun a_1 => ws K v (S a a_1)) - …) ≤ ws K w fun a => x
  --> i : (ws K w fun a => 0) ≤ ws K w fun a => ws K (w - v) fun a_1 => ws K (w - v) fun b => 30000 - S a a_1 b - 2 * ws K v (S a_1 b)
  simp only [ws_sub, ws_lin, ws_mul, ws_const w1, ws_const v1] at h i
  --> h : ((3 * ws K w …) - 2 * ws K v fun k => ws K v fun a => ws K v (S k a)) ≤ x
  replace e := congr(ws K w fun k => ws K w fun a => ws K w ($e k a))
  --> e : (ws K w fun k => ws K w fun a => ws K w (S k a)) = ws K w fun k => ws K w fun a => ws K w ((fun k a b => …) k a)
  simp only [ws_lin] at e
  --> e : … = (((((ws K w fun a => ws K w fun a_1 => ws K w (T a a_1)) + ws K w fun a => ws K w fun a_1 => ws K w fun a_2 => T a a_2 a_1) + ws K w fun a => ws K w fun a_1 => ws K w (T a_1 a)) + ws K w fun a => ws K w fun a_1 => ws K w fun a_2 => T a_1 a_2 a) + ws K w fun a => ws K w fun a_1 => ws K w fun a_2 => T a_2 a a_1) + ws K w fun a => ws K w fun a_1 => ws K w fun a_2 => T a_2 a_1 a
  linarith [t w w v, t w v w, t w v v, s w w w T, s w w w fun k a b => T k b a, s w w w fun k a b => T a k b, s w w w fun k a b => T b a k]

lemma cert_ok {o c D} (h : certOk s o u c D d ≠ 0) (u0 : 0 < u) (c0 : 0 < c) : Dual (s + 1) (levels s) u 1 c D := by
  unfold certOk at h; extract_lets -underBinder K mass p X top x Z tri C T S A L V cc at h
  --> K : ℕ;  mass : ℝ;  p X : ℕ → ℝ;  top : ℝ;  x Z : ℕ → ℕ → ℝ;  tri : ℕ → ℝ;  C : ℕ → ℕ → ℝ
  --> T S : ℕ → ℕ → ℕ → ℝ;  A : ℕ → ℕ → ℝ;  L : ℕ → ℝ;  V : ℝ;  cc : ℕ → ℕ
  --> h : (if 1 / 24 + u / 6 + u * (u * ((if K = 0 then 1 else Numerics.eps) ^ 2 / 4 + u * tri 0 * ((4 + u * tri 0) / 24))) ≤ D ∧ ∀ k < K, 3 * L k - 2 * V ≤ 6 * D - 1 / 4 ∧ X k ≤ top ∧ cc k ≠ 0 then 1 else 0) ≠ 0
  obtain ⟨h0, h⟩ := (ite_ne_right_iff.1 h).1
  --> h0 : 1 / 24 + u / 6 + u * (u * ((if K = 0 then 1 else Numerics.eps) ^ 2 / 4 + u * tri 0 * ((4 + u * tri 0) / 24))) ≤ D
  --> h : ∀ k < K, 3 * L k - 2 * V ≤ 6 * D - 1 / 4 ∧ X k ≤ top ∧ cc k ≠ 0
  rintro w w0 (rfl | w1)
  --> w0 : ∀ (j : ℕ), 0 ≤ 0 j
  --> ⊢ ∃ x y, x 0 = u ∧ y 0 = 1 ∧ (∀ (j : ℕ), 0 < y (j + 1)) ∧ (∀ (j : ℕ), x (j + 1) = 0 j * c / y (j + 1)) ∧ helpZ (s + 1) (levels s) x y ≤ D
  · refine ⟨(if · = 0 then u else 0), (if · = 0 then 1 else Numerics.eps), rfl, rfl, fun _ => eps_pos, by simp, ?_⟩
    --> ⊢ (helpZ (s + 1) (levels s) (fun x => if x = 0 then u else 0) fun x => if x = 0 then 1 else Numerics.eps) ≤ D
    simpa [helpZ, ws, tri, K, -mul_ite] using h0
  --> w : ℕ → ℝ;  w0 : ∀ (j : ℕ), 0 ≤ w j;  w1 : ∑ j ∈ range (levels s), w j = 1
  --> ⊢ ∃ x y, x 0 = u ∧ y 0 = 1 ∧ (∀ (j : ℕ), 0 < y (j + 1)) ∧ (∀ (j : ℕ), x (j + 1) = w j * c / y (j + 1)) ∧ helpZ (s + 1) (levels s) x y ≤ D
  let xs (k) : ℕ → ℝ := fun | 0 => u | a + 1 => w a * x k a
  let ys (k) : ℕ → ℝ := fun | 0 => 1 | a + 1 => c / x k a
  have ne := nonempty_of_sum_ne_zero (w1.trans_ne one_ne_zero)
  --> ne : (range (levels s)).Nonempty
  obtain ⟨k, -, m⟩ := exists_min_image _ (fun k => helpZ (s + 1) K (xs k) (ys k)) ne
  --> k : ℕ;  m : ∀ x' ∈ range (levels s), helpZ (s + 1) K (xs k) (ys k) ≤ helpZ (s + 1) K (xs x') (ys x')
  refine ⟨xs k, ys k, rfl, rfl, fun _ => div_pos c0 (by positivity), fun _ => by simp [xs, ys, field],
    (ws_const w1 _).ge.trans ((ws_mono w0 fun a l => m a (mem_range.2 l)).trans ?_)⟩
  --> ⊢ (ws (levels s) w fun a => helpZ (s + 1) K (xs a) (ys a)) ≤ D
  have cu := cubic_le (K := K) (T := T) (S := S) (v := p) w0 w1 ((sum_div ..).symm.trans (div_self (by positivity))) rfl (h · · |>.1)
    fun k l => near_gram (ite_ne_right_iff.1 (h k l).2.2).1 _
  --> cu : (6 * ws K w fun k => ws K w fun a => ws K w (T k a)) ≤ 6 * D - 1 / 4
  have co := ws_const (K := K) w1
  --> co : ∀ (x : ℝ), (ws K w fun x_1 => x) = x
  have e (k f) : ws (K + 1) (xs k) f = ws K w fun a => u * f 0 + x k a * f (a + 1) := by
    rw [ws_lin.1, co]; /-> ⊢ ws (K + 1) (xs k) f = u * f 0 + ws K w fun a => x k a * f (a + 1) -/ simp [ws, sum_range_succ', xs, mul_assoc, add_comm (u * _)]
  have le (k a) : x k a ≤ X a := div_le_self (by positivity) (le_add_of_nonneg_right (by positivity))
  let t (k n) := ws K w fun a => u * tri n + x k a * tri (n + (a + 1))
  have t0 (k n) : 0 ≤ t k n := (co 0).ge.trans (ws_mono w0 fun _ _ => by positivity)
  have t1 (k n) : t k n * ((4 + t k n) / 24) ≤ ws K w (C · n) := by
    have : t k n ≤ _ := (ws_mono w0 fun a l => by
      --> a : ℕ;  l : a < K  ⊢ u * tri n + x k a * tri (n + (a + 1)) ≤ u * tri n + top
      gcongr _ + ?_; grw [le, ← (h a l).2.1, show ∀ n, tri n ≤ 1 from fun n => by unfold tri; split <;> simp, mul_one]).trans (co (u * tri n + top)).le
    --> this : t k n ≤ u * tri n + top
    rw [ws_mul.2.1]; have z := t0 k n; have := z.trans this
    --> z : 0 ≤ t k n;  this : 0 ≤ u * tri n + top
    --> ⊢ t k n * ((4 + t k n) / 24) ≤ (ws K w fun x => u * tri n + X x * tri (n + (x + 1))) * ((4 + (u * tri n + top)) / 24)
    exact mul_le_mul_of_nonneg (ws_mono w0 fun _ _ => by grw [le]) (by linarith) z (by positivity)
  let P (x f : ℕ → ℝ) := ws K w fun a => ws K w fun b => pairs u (x a) (x b) (f 0) (f (a + 1)) (f (b + 1)) (f (a + 1 + (b + 1)))
  refine (ws_mono (K := K) (g := fun k => 1 / 24 + ws K w (u + x k ·) / 6 + P (x k) (Z k) + P X fun n => ws K w (C · n)) w0 fun k _ => ?_).trans ?_
  --> m : ∀ x' ∈ range (levels s), helpZ (s + 1) K (xs k✝) (ys k✝) ≤ helpZ (s + 1) K (xs x') (ys x')
  --> x✝ : k < K
  --> ⊢ helpZ (s + 1) K (xs k) (ys k) ≤ 1 / 24 + (ws K w fun x_1 => u + x k x_1) / 6 + P (x k) (Z k) + P X fun n => ws K w fun x => C x n
  · grw [← show P (x k) (fun n => t k n * ((4 + t k n) / 24)) ≤ P X (fun n => ws K w (C · n)) from ws_mono w0 fun a _ => ws_mono w0 fun b _ => ?_]
    --> ⊢ helpZ (s + 1) K (xs k) (ys k) ≤ … + P (x k) fun n => t k n * ((4 + t k n) / 24)
    · have y (n) : ys k (if n < K then n + 1 else 0) ^ 2 / 4 = Z k n := by rw [apply_ite (ys k)]
      have r (n) : ws (K + 1) (xs k) (fun k => if s + 1 ≤ n + k + 1 then 1 else 0) = t k n := by simp [e, t, tri]
      simp only [helpZ, y, r]
      --> ⊢ (ys k 0 ^ 4 / 24 + (ys k 0 ^ 3 * ws (K + 1) (xs k) fun x => 1) / 6 + ws (K + 1) (xs k) fun i => ws (K + 1) (xs k) fun j => Z k (i + j) + t k (i + j) * ((4 * ys k 0 + t k (i + j)) / 24)) ≤ …
      simp only [e, P, pairs, ys, mul_one, zero_add, add_zero, mul_add, ws_lin, ws_mul, co]; linarith
    --> a : ℕ;  x✝¹ : a < K;  b : ℕ;  x✝ : b < K
    --> ⊢ pairs u (x k a) (x k b) ((fun n => t k n * ((4 + t k n) / 24)) 0) ((fun n => t k n * ((4 + t k n) / 24)) (a + 1)) ((fun n => t k n * ((4 + t k n) / 24)) (b + 1)) ((fun n => t k n * ((4 + t k n) / 24)) (a + 1 + (b + 1))) ≤ pairs u (X a) (X b) ((fun n => ws K w fun x => C x n) 0) ((fun n => ws K w fun x => C x n) (a + 1)) ((fun n => ws K w fun x => C x n) (b + 1)) ((fun n => ws K w fun x => C x n) (a + 1 + (b + 1)))
    have := t0 k (b + 1); have := t0 k (a + 1); have := t0 k (a + 1 + (b + 1))
    --> this✝¹ : 0 ≤ t k (b + 1);  this✝ : 0 ≤ t k (a + 1);  this : 0 ≤ t k (a + 1 + (b + 1))
    unfold pairs; /-> ⊢ u * (u * … 0 + x k b * … (b + 1)) + x k a * (u * … (a + 1) + x k b * … (a + 1 + (b + 1))) ≤ u * (u * (fun n => ws K w fun x => C x n) 0 + X b * (fun n => ws K w fun x => C x n) (b + 1)) + X a * (u * (fun n => ws K w fun x => C x n) (a + 1) + X b * (fun n => ws K w fun x => C x n) (a + 1 + (b + 1))) -/ gcongr u * (u * ?_ + ?_ * ?_) + ?_ * (u * ?_ + ?_ * ?_) <;> first | apply le | apply t1
  --> ⊢ (ws K w fun k => 1 / 24 + (ws K w fun x_1 => u + x k x_1) / 6 + P (x k) (Z k) + P X fun n => ws K w fun x => C x n) ≤ D
  have a : P X (fun n => ws K w (C · n)) = ws K w fun k => P X (C k) := by
    unfold P; symm; rw [ws_comm]; congr 1; ext; rw [ws_comm]; congr 1; ext; /-> ⊢ (ws K w fun x => pairs u (X x✝¹) (X x✝) (C x 0) (C x (x✝¹ + 1)) (C x (x✝ + 1)) (C x (x✝¹ + 1 + (x✝ + 1)))) = pairs u (X x✝¹) (X x✝) ((fun n => ws K w fun x => C x n) 0) ((fun n => ws K w fun x => C x n) (x✝¹ + 1)) ((fun n => ws K w fun x => C x n) (x✝ + 1)) ((fun n => ws K w fun x => C x n) (x✝¹ + 1 + (x✝ + 1))) -/ simp only [pairs, ws_lin, ws_mul]
  have b := ws_mono (K := K) w0 fun a _ => ws_mono (K := K) w0 fun b _ => (by positivity : 0 ≤ if a = b then 0 else |d|)
  --> b : (ws K w fun a => ws K w fun b => 0) ≤ ws K w fun a => ws K w fun b => if a = b then 0 else |d|
  rw [a]; simp only [T, P, ws_lin, ws_mul, co] at cu b ⊢; /-> b : 0 ≤ ws K w fun a => ws K w fun b => if a = b then 0 else |d|  ⊢ ((1 / 24 + (u + ws K w fun a => ws K w (x a)) / 6 + ws K w fun a => ws K w fun a_1 => ws K w fun b => pairs u (x a a_1) (x a b) (Z a 0) (Z a (a_1 + 1)) (Z a (b + 1)) (Z a (a_1 + 1 + (b + 1)))) + ws K w fun k => ws K w fun a => ws K w fun b => pairs u (X a) (X b) (C k 0) (C k (a + 1)) (C k (b + 1)) (C k (a + 1 + (b + 1)))) ≤ D -/ linarith

end

lemma class_ok (h : classOk s ≠ 0) {z : ℝ} (z0 : 0 < z) {i} (hk : certs s 0 + i % (certs s 1 + 1) = k) :
    Dual (s + 1) (levels s) (exp (cert k 0) * z) z (exp (cert k 1) * z ^ 2) (z ^ 4 * exp (cert k 2)) := fun μ a b => by
  --> ⊢ ∃ x y, x 0 = rexp (cert k 0) * z ∧ y 0 = z ∧ (∀ (j : ℕ), 0 < y (j + 1)) ∧ (∀ (j : ℕ), x (j + 1) = μ j * (rexp (cert k 1) * z ^ 2) / y (j + 1)) ∧ helpZ (s + 1) (levels s) x y ≤ z ^ 4 * rexp (cert k 2)
  obtain ⟨x, y, x0, y0, y1, x1, l⟩ := cert_ok (hk ▸ (ite_ne_right_iff.1 h).1.2 _ (i.mod_lt (by simp)) : certAt s k ≠ 0) (exp_pos _) (exp_pos _) μ a b
  --> x y : ℕ → ℝ;  x0 : x 0 = rexp (cert k 0);  y0 : y 0 = 1;  y1 : ∀ (j : ℕ), 0 < y (j + 1)
  --> x1 : ∀ (j : ℕ), x (j + 1) = μ j * rexp (cert k 1) / y (j + 1)
  --> l : helpZ (s + 1) (levels s) x y ≤ rexp (cert k 2)
  refine ⟨(z * x ·), (z * y ·), by simp [x0, mul_comm], by simp [y0], by simp [y1, z0], fun j => by simp [x1, field], ?_⟩
  --> ⊢ (helpZ (s + 1) (levels s) (fun x_1 => z * x x_1) fun x => z * y x) ≤ z ^ 4 * rexp (cert k 2)
  have e (a t : ℝ) : (z * a) ^ 2 / 4 + z * t * ((4 * (z * y 0) + z * t) / 24) = z ^ 2 * (a ^ 2 / 4 + t * ((4 * y 0 + t) / 24)) := by ring
  grw [← l]; simp only [helpZ, ws_mul, e]; linarith

def Kind (d : ℝ) (s : ℕ) (G : Gr n) (A : VS n) : Prop := G.Core A ∧ (0 < d → G.Side cutMax 1 innMin d s A)

lemma le_ends' (c) (ha : 0 ≤ a) (h0 : 0 ≤ x) (h : x0 ≤ x ∧ x ≤ x1) : a * xl x + c * x ≤ ends a c (max 0 x0) x1 :=
  le_ends c ha ⟨le_max_left .., max_le h0 h.1, h.2⟩

lemma entropy_ok (h : Facts) (s) : ∀ᶠ n : ℕ in atTop, ∀ (P : PS n) (u x c u0 u1 x0 x1 : ℝ),
    #(bd P) / n = u → #(inn P) / n = 4 * x - u → u0 ≤ u ∧ u ≤ u1 → x0 ≤ x ∧ x ≤ x1 → NN P (Has (Kind d s) P) ≤ exp (n * (xl (#(inn P) / n) / 2 + xl u +
      (entropy (pickGoal (min s 255) d u0 u1 x0 x1) (min s 255) c u0 u1 x0 x1 +
      slopeU (pickGoal (min s 255) d u0 u1 x0 x1) ((u0 + u1) / 2) ((x0 + x1) / 2) * u - c * x) + 4 * eps)) := by
  filter_upwards [root gap s, core_count] with n ro co P u x c u0 u1 x0 x1 eu ei hu hx
  --> n : ℕ
  --> ro : ∀ (b x e d c u p t : ℝ), 0 ≤ c → 2 * c + 1e-9 ≤ d → d < e → gap ≤ e - 4 * d - 3 * b → Game gap c s u p t → AB (fun x_1 => x_1.Side b x e d s) u p t
  --> co : ∀ (P : Finset (Port n)) (Q : Cfg n → Prop) (δ x z : ℝ), 0 < δ → δ ≤ 1 → 0 < x → 0 < z → (∀ (γ : Cfg n), Q γ → ∃ S, γ.ports S = P ∧ ↑(γ.gr.unst S) ≤ ↑n * δ) → NN P Q ≤ rexp (↑n * (coreZ δ x z + (xl (↑(#(bd P)) / ↑n) - ↑(#(bd P)) / ↑n * log x) + (xl (↑(#(inn P)) / ↑n) - ↑(#(inn P)) / ↑n * log z) + eps))
  --> P : Finset (Port n);  u x c u0 u1 x0 x1 : ℝ;  eu : ↑(#(bd P)) / ↑n = u
  --> ei : ↑(#(inn P)) / ↑n = 4 * x - u;  hu : u0 ≤ u ∧ u ≤ u1;  hx : x0 ≤ x ∧ x ≤ x1
  have i0 : 0 ≤ 4 * x - u := by rw [← ei]; /-> ⊢ 0 ≤ ↑(#(inn P)) / ↑n -/ positivity
  have l (c) := le_ends' c le_rfl (by linarith [(by positivity : (0 : ℝ) ≤ #(bd P) / n)]) hx
  --> l : ∀ (c : ℝ), 0 * xl x + c * x ≤ ends 0 c (max 0 x0) x1
  have this (g b v s) (l : g ≤ goals) (h : b < goals → fits b d u0 u1 x0 x1 ≠ 0) :
      bestGoal g b v s d u0 u1 x0 x1 < goals → fits (bestGoal g b v s d u0 u1 x0 x1) d u0 u1 x0 x1 ≠ 0 := by
    induction g generalizing b v with rw [bestGoal]
    --> l : 0 ≤ goals  ⊢ (long)
    | zero => exact h
    --> ih : ∀ (b : ℕ) (v : ℝ), g ≤ goals → (b < goals → fits b d u0 u1 x0 x1 ≠ 0) → bestGoal g b v s d u0 u1 x0 x1 < goals → fits (bestGoal g b v s d u0 u1 x0 x1) d u0 u1 x0 x1 ≠ 0
    --> l : g + 1 ≤ goals  ⊢ (long)
    | succ g ih => rw [if_neg g.succ_ne_zero]; split_ifs with c; exacts [ih _ _ (by omega) fun _ => c.1, ih _ _ (by omega) h]
  unfold entropy slopeU; split_ifs with lt
  --> lt : pickGoal (min s 255) d u0 u1 x0 x1 < goals
  --> ⊢ NN P (Has (Kind d s) P) ≤ rexp (↑n * (xl (↑(#(inn P)) / ↑n) / 2 + xl u + ((have u := (u0 + u1) / 2; have x := (x0 + x1) / 2; goalA … (min s 255) + ends 0 (goalX … 2 + c) (max 0 x0) x1) + goalU (pickGoal (min s 255) d u0 u1 x0 x1) 2 * u - c * x) + 4 * eps))
  · obtain ⟨a1, a2, a3, a4, a5, a6, a7, a8⟩ := (ite_ne_right_iff.1 (show fits (pickGoal ..) .. ≠ 0 from this _ _ _ _ le_rfl (by simp) lt)).1
    --> a1 : goalX (pickGoal (min s 255) d u0 u1 x0 x1) 0 ≤ x0
    --> a2 : x1 + 12 * Numerics.eps ≤ goalX (pickGoal (min s 255) d u0 u1 x0 x1) 1
    --> a3 : goalU (pickGoal (min s 255) d u0 u1 x0 x1) 0 ≤ u0
    --> a4 : u1 ≤ goalU (pickGoal (min s 255) d u0 u1 x0 x1) 1
    --> a5 : 0 ≤ goalC (pickGoal (min s 255) d u0 u1 x0 x1)
    --> a6 : 2 * goalC (pickGoal (min s 255) d u0 u1 x0 x1) + 1e-9 ≤ d;  a7 : d < innMin
    --> a8 : gap ≤ innMin - 4 * d - 3 * cutMax
    refine (NN_mono fun γ ⟨A, e, k⟩ => ⟨A, e, k.2 (by linarith)⟩).trans ((ro _ 1 _ d _ _ _ _ a5 a6 a7 a8
      (game_of_goal h lt ⟨a3.trans hu.1, hu.2.trans a4⟩ ⟨a1.trans hx.1, by grw [hx.2]; exact a2⟩ s) P eu (by linarith)).trans ?_)
    --> ⊢ rexp (↑n * (xl (↑(#(inn P)) / ↑n) / 2 + xl u + (… + … + goalX (pickGoal (min s 255) d u0 u1 x0 x1) 2 * x) + 4 * eps)) ≤ rexp (↑n * (xl (↑(#(inn P)) / ↑n) / 2 + xl u + ((have u := (u0 + u1) / 2; have x := (x0 + x1) / 2; goalA (pickGoal (min s 255) d u0 u1 x0 x1) (min s 255) + ends 0 (goalX (pickGoal (min s 255) d u0 u1 x0 x1) 2 + c) (max 0 x0) x1) + goalU (pickGoal (min s 255) d u0 u1 x0 x1) 2 * u - c * x) + 4 * eps))
    grw [← l]; gcongr exp (_ * ?_); /-> ⊢ … + 4 * eps ≤ xl (↑(#(inn P)) / ↑n) / 2 + xl u + (… + (0 * xl x + … * x) + … - c * x) + 4 * eps -/ linarith
  --> lt : ¬pickGoal (min s 255) d u0 u1 x0 x1 < goals  ⊢ (long)
  rw [show Numerics.coreZ = coreZ from rfl]
  dsimp only
  generalize logX _ _ = X, logZ _ _ = Z
  --> X Z : ℝ
  --> ⊢ NN P (Has (Kind d s) P) ≤ rexp (↑n * (xl (↑(#(inn P)) / ↑n) / 2 + xl u + (coreZ 1e-12 (rexp X) (rexp Z) + ends (1 / 2) (-logI ((u0 + u1) / 2) ((x0 + x1) / 2)) (max 0 (4 * x0 - u1)) (4 * x1 - u0) + ends 0 (4 * (logI ((u0 + u1) / 2) ((x0 + x1) / 2) - Z) + c) (max 0 x0) x1 + (Z - logI ((u0 + u1) / 2) ((x0 + x1) / 2) - X) * u - c * x) + 4 * eps))
  grw [co P (Has _ P) 0.000000000001 _ _ (by norm_num) (by norm_num) (exp_pos X) (exp_pos Z) fun γ ⟨A, e, k⟩ => ⟨A, e, by norm_num [k.1.unst]⟩, ← l,
    ← le_ends' _ (by simp) i0 (by constructor <;> linarith), eu, ei, log_exp, log_exp]
  --> ⊢ rexp (↑n * (coreZ 1e-12 (rexp X) (rexp Z) + (xl u - u * X) + (xl (4 * x - u) - (4 * x - u) * Z) + eps)) ≤ rexp (↑n * (xl (4 * x - u) / 2 + xl u + (coreZ 1e-12 (rexp X) (rexp Z) + (1 / 2 * xl (4 * x - u) + -… * (4 * x - u)) + (0 * xl x + … * x) + … - c * x) + 4 * eps))
  gcongr exp (_ * ?_); /-> ⊢ … + eps ≤ … + 4 * eps -/ linarith [eps_pos]

lemma solid_ok (h : solid k s a b u0 u1 x0 x1 y0 y1 ≠ 0) (hu : u0 ≤ u ∧ u ≤ u1) (hx : x0 ≤ x ∧ x ≤ x1) (hy : y0 ≤ y ∧ y ≤ y1)
    (l : u ≤ x) (hm : s = 0 → x + y ≤ 1) : ∃ u0 u1 x0 x1 y0 y1, (u0 ≤ u ∧ u ≤ u1) ∧ (x0 ≤ x ∧ x ≤ x1) ∧ (y0 ≤ y ∧ y ≤ y1) ∧
    (if s = 0 then cover a b u0 u1 x0 x1 y0 y1 else lone (s - 1) a b u0 u1 x0 x1 y0 y1) + 20 * eps ≤ s0 := by
  have mid {a x b : ℝ} (h : a ≤ x ∧ x ≤ b) := (le_total x ((a + b) / 2)).imp (And.intro h.1) (And.intro · h.2)
  --> mid : ∀ {a x b : ℝ}, a ≤ x ∧ x ≤ b → a ≤ x ∧ x ≤ (a + b) / 2 ∨ (a + b) / 2 ≤ x ∧ x ≤ b
  induction k generalizing u0 u1 x0 x1 y0 y1 with rw [solid] at h
  | zero => exact (h rfl).elim
  | succ k ih =>
    --> ih : ∀ {u0 u1 x0 x1 y0 y1 : ℝ}, solid k s a b u0 u1 x0 x1 y0 y1 ≠ 0 → u0 ≤ u ∧ u ≤ u1 → x0 ≤ x ∧ x ≤ x1 → y0 ≤ y ∧ y ≤ y1 → ∃ u0 u1 x0 x1 y0 y1, (u0 ≤ u ∧ u ≤ u1) ∧ (x0 ≤ x ∧ x ≤ x1) ∧ (y0 ≤ y ∧ y ≤ y1) ∧ (if s = 0 then cover a b u0 u1 x0 x1 y0 y1 else lone (s - 1) a b u0 u1 x0 x1 y0 y1) + 20 * eps ≤ s0
    rw [if_neg k.succ_ne_zero] at h
    by_cases c : rareBox s a b u0 u1 x0 x1 y0 y1 ≠ 0
    --> c : rareBox s a b u0 u1 x0 x1 y0 y1 ≠ 0
    · exact ⟨_, _, _, _, _, _, hu, hx, hy, ((ite_ne_right_iff.1 c).1.resolve_left (by linarith)).resolve_left fun c => by linarith [hm c.1]⟩
    --> c : ¬rareBox s a b u0 u1 x0 x1 y0 y1 ≠ 0
    rw [if_neg c] at h
    generalize (if s = 0 then 0.02 else 0 : ℝ) = z, (if s = 0 then 1.001 else 4.001 : ℝ) = w at h
    --> z w : ℝ
    replace h := (ite_ne_left_iff.1 h).2.symm
    split_ifs at h
    --> h✝ : (x1 - x0) ^ 2 / x1 * w + (y1 - y0) ^ 2 / y1 < (u1 - u0) * (4.002 * (u1 - u0) / u1 + z)
    --> h : solid (k + 1 - 1) s a b u0 ((u0 + u1) / 2) x0 x1 y0 y1 * solid (k + 1 - 1) s a b ((u0 + u1) / 2) u1 x0 x1 y0 y1 ≠ 0
    all_goals rw [mul_ne_zero_iff] at h
    --> h : solid (k + 1 - 1) s a b u0 ((u0 + u1) / 2) x0 x1 y0 y1 ≠ 0 ∧ solid (k + 1 - 1) s a b ((u0 + u1) / 2) u1 x0 x1 y0 y1 ≠ 0
    exacts [(mid hu).elim (ih h.1 · hx hy) (ih h.2 · hx hy), (mid hx).elim (ih h.1 hu · hy) (ih h.2 hu · hy), (mid hy).elim (ih h.1 hu hx) (ih h.2 hu hx)]

lemma inn_div (G : Gr n) (A) : (G.inn A / n : ℝ) = 4 * (#A / n) - G.cut A / n := by rw [G.inn_eq]; /-> ⊢ (4 * ↑(#A) - ↑(G.cut A)) / ↑n = 4 * (↑(#A) / ↑n) - ↑(G.cut A) / ↑n -/ ring
lemma cut_div {G : Gr n} {A} (h : G.Core A) : (G.cut A / n : ℝ) ≤ #A / n := by
  grw [Gr.cut, sum_le_card_nsmul _ _ 1 fun v i => by have := h v i; have := G.deg_compl A v; omega]; /-> ⊢ ↑(#A • 1) / ↑n ≤ ↑(#A) / ↑n -/ simp

theorem rare_lone (h : Facts) (c : classOk s ≠ 0) (so : solid k (s + 1) d b 0 u1 x0 x1 y0 y1 ≠ 0) : Rare fun n G => ∃ A,
    (Kind d (if s < b then s + 1 else 10 ^ 13) G A ∧ G.cut A ≤ n * u1 ∧ n * x0 ≤ #A ∧ #A ≤ n * x1) ∧ G.NoHelp A (s + 1) ∧
    ∃ N, G.Reach A (levels s) N ∧ n * y0 ≤ 2 * N ∧ 2 * N ≤ n * y1 := by
  refine rare_help (Nat.lt_succ_of_le (ite_ne_right_iff.1 c).1.1) ?_
  --> ⊢ ∀ᶠ (n : ℕ) in atTop, ∀ (G : Gr n) (A : Finset (Fin n)), … ∧ … → ∀ (m v : ℝ), 0 ≤ m → 0 ≤ v → ↑(G.inn Aᶜ) / ↑n = 2 * m + v → y0 ≤ m ∧ m ≤ y1 → ∃ t, AB (fun G A => Kind d (if ↑s < b then s + 1 else 10 ^ 13) G A ∧ ↑(G.cut A) ≤ ↑n * u1 ∧ ↑n * x0 ≤ ↑(#A) ∧ ↑(#A) ≤ ↑n * x1) (↑(G.cut A) / ↑n) (↑(G.inn A) / ↑n - 3 * (↑(G.cut A) / ↑n)) t ∧ HelpLe s.succ (levels s) (↑(G.cut A) / ↑n) m v (s0 - t - 13 * eps)
  filter_upwards [entropy_ok (d := d) h (if s < b then s + 1 else 10 ^ 13), eventually_gt_atTop 0]
    with n en hn G A ⟨q, q1, q2⟩ y v y0 v0 e hy
  --> so : solid k (s + 1) d b 0 u1 x0 x1 y0✝ y1 ≠ 0;  n : ℕ;  hn : 0 < n;  G : Gr n;  A : Finset (Fin n)
  --> q : Kind d (if ↑s < b then s + 1 else 10 ^ 13) G A;  q1 : ↑(G.cut A) ≤ ↑n * u1
  --> q2 : ↑n * x0 ≤ ↑(#A) ∧ ↑(#A) ≤ ↑n * x1;  y v : ℝ;  y0 : 0 ≤ y;  v0 : 0 ≤ v
  --> e : ↑(G.inn Aᶜ) / ↑n = 2 * y + v;  hy : y0✝ ≤ y ∧ y ≤ y1
  --> ⊢ ∃ t, … ∧ HelpLe s.succ (levels s) (↑(G.cut A) / ↑n) y v (s0 - t - 13 * eps)
  obtain ⟨u0, u1, x0, x1, m0, m1, hu, hx, hy, l⟩ := solid_ok so ⟨by positivity, by field_simp; exact q1⟩ (by field_simp; /-> ⊢ x0 * ↑n ≤ ↑(#A) ∧ ↑(#A) ≤ ↑n * x1 -/ constructor <;> linarith)
    hy (cut_div q.1) (by simp)
  --> so : solid k (s + 1) d b 0 u1✝ x0✝ x1✝ y0✝ y1 ≠ 0;  q1 : ↑(G.cut A) ≤ ↑n * u1✝
  --> q2 : ↑n * x0✝ ≤ ↑(#A) ∧ ↑(#A) ≤ ↑n * x1✝;  u0 m0 m1 : ℝ
  --> hu : u0 ≤ ↑(G.cut A) / ↑n ∧ ↑(G.cut A) / ↑n ≤ u1;  hx : x0 ≤ ↑(#A) / ↑n ∧ ↑(#A) / ↑n ≤ x1
  --> hy : m0 ≤ y ∧ y ≤ m1
  --> l : (if s + 1 = 0 then cover d b u0 u1 x0 x1 m0 m1 else lone (s + 1 - 1) d b u0 u1 x0 x1 m0 m1) + 20 * eps ≤ s0
  --> ⊢ ∃ t, AB (fun G A => … ∧ ↑(G.cut A) ≤ ↑n * u1✝ ∧ ↑n * x0✝ ≤ ↑(#A) ∧ ↑(#A) ≤ ↑n * x1✝) (↑(G.cut A) / ↑n) … t ∧ …
  rw [if_neg s.succ_ne_zero, Nat.add_sub_cancel] at l
  --> l : lone s d b u0 u1 x0 x1 m0 m1 + 20 * eps ≤ s0
  unfold lone at l; extract_lets u x t g k z w at l
  --> so : solid k✝ (s + 1) d b 0 u1✝ x0✝ x1✝ y0✝ y1 ≠ 0;  u x : ℝ;  t g : ℕ;  z w : ℝ
  --> l : rexp z ^ 4 * rexp (cert k 2) + ends (1 / 2) (-w) (max 0 (4 - 4 * x1 - u1 - 2 * m1)) (max 0 (4 - 4 * x0 - u0 - 2 * m0)) + 4 * (w - z) + ends 1 (slopeU g u x - cert k 0 - w) (max 0 u0) u1 + ends 1 (-cert k 1 - 2 * w) (max 0 m0) m1 + entropy g t (4 * (z - w)) u0 u1 x0 x1 + 20 * eps ≤ s0
  refine ⟨_, fun P a b => (NN_mono fun γ ⟨A, e, q⟩ => ⟨A, e, q.1⟩).trans (en P _ _ (4 * (z - w)) _ _ _ _ a (by linarith [inn_div G A]) hu hx),
    _, _, _, _, by positivity, exp_pos z, by positivity, class_ok (k := k) c (exp_pos z) rfl, ?_⟩
  obtain rfl : v = 4 - 4 * (#A / n) - G.cut A / n - 2 * y := by field_simp at e ⊢; /-> e : ↑(G.inn Aᶜ) = ↑n * (2 * y + v)  ⊢ ↑n * v = 4 * (↑n - ↑(#A)) - ↑(G.cut A) - ↑n * 2 * y -/ linarith [G.inn_total A, G.inn_eq A]
  grw [← le_ends' _ (by simp) y0 hy, ← le_ends' _ (by simp) (by positivity) hu, ← le_ends' _ (by simp) v0 ⟨by linarith, le_max_of_le_right (by linarith)⟩] at l
  --> l : rexp z ^ 4 * rexp (cert k 2) + (1 / 2 * xl (4 - 4 * (↑(#A) / ↑n) - ↑(G.cut A) / ↑n - 2 * y) + -w * (4 - 4 * (↑(#A) / ↑n) - ↑(G.cut A) / ↑n - 2 * y)) + 4 * (w - z) + (1 * xl (↑(G.cut A) / ↑n) + (slopeU g u x - cert k 0 - w) * (↑(G.cut A) / ↑n)) + (1 * xl y + (-cert k 1 - 2 * w) * y) + … + 20 * eps ≤ s0
  --> ⊢ (long)
  rw [show min (ite ..) 255 = t by unfold t; /-> ⊢ min (if ↑s < b then s + 1 else 10 ^ 13) 255 = min (if ↑s < b then s + 1 else 255) 255 -/ split <;> rfl]
  simp (disch := positivity) only [log_mul, log_pow, log_exp]
  linear_combination l + 7 * eps_pos

lemma slab_near : ∀ᶠ n : ℕ in atTop, ∀ R (P : PS n) (Q : Cfg n → Prop) (s : ℝ), (∀ γ, Q γ → ∃ S F T, γ.ports S = P ∧ #F ≤ n * (1e-20 : ℝ) ∧
    γ.gr.Stuck 1e-12 (S \ F) T ∧ R γ.gr T ∧ SlabLe R 1e-12 (γ.gr.cut (S \ F) / n) (γ.gr.inn (S \ F) / n) (γ.gr.inn T / n) (s - 2 * eps)) →
    NN P Q ≤ exp (n * (s + 4 * eps)) := by
  filter_upwards [slab_count 1e-12, free_count] with n hs hf R P Q s h
  --> n : ℕ
  --> hs : ∀ (R : Gr n → Finset (Fin n) → Prop) (P : Finset (Port n)) (Q : Cfg n → Prop) (s : ℝ), (∀ (γ : Cfg n), Q γ → ∃ S T, γ.ports S = P ∧ γ.gr.Stuck 1e-12 S T ∧ R γ.gr T ∧ SlabLe R 1e-12 (↑(γ.gr.cut S) / ↑n) (↑(γ.gr.inn S) / ↑n) (↑(γ.gr.inn T) / ↑n) s) → NN P Q ≤ rexp (↑n * (s + 4 * eps))
  --> hf : ∀ (P : Finset (Port n)) (Q : Cfg n → Prop), (∀ (γ : Cfg n), Q γ → ∃ A, γ.ports A = P) → NN P Q ≤ rexp (↑n * (3 / 4 * xl (↑(#P) / ↑n) - ↑(#P) / ↑n * (log 6 / 4) + eps))
  --> R : Gr n → Finset (Fin n) → Prop;  P : Finset (Port n);  Q : Cfg n → Prop;  s : ℝ
  --> h : ∀ (γ : Cfg n), Q γ → ∃ S F T, γ.ports S = P ∧ ↑(#F) ≤ ↑n * 1e-20 ∧ γ.gr.Stuck 1e-12 (S \ F) T ∧ R γ.gr T ∧ SlabLe R 1e-12 (↑(γ.gr.cut (S \ F)) / ↑n) (↑(γ.gr.inn (S \ F)) / ↑n) (↑(γ.gr.inn T) / ↑n) (s - 2 * eps)
  have n0 := n.cast_nonneg (α := ℝ)
  --> n0 : 0 ≤ ↑n
  choose! S F T e f st using h
  --> S F T : Cfg n → Finset (Fin n);  e : ∀ (γ : Cfg n), Q γ → γ.ports (S γ) = P
  --> f : ∀ (γ : Cfg n), Q γ → ↑(#(F γ)) ≤ ↑n * 1e-20
  --> st : ∀ (γ : Cfg n), Q γ → γ.gr.Stuck 1e-12 (S γ \ F γ) (T γ) ∧ R γ.gr (T γ) ∧ SlabLe R 1e-12 (↑(γ.gr.cut (S γ \ F γ)) / ↑n) (↑(γ.gr.inn (S γ \ F γ)) / ↑n) (↑(γ.gr.inn (T γ)) / ↑n) (s - 2 * eps)
  refine (NN_union {X : PS n | #X ≤ n * (4e-20 : ℝ)} (fun X γ => Q γ ∧ γ.ports (F γ) = X) fun γ q => ⟨_, by simp; linarith [f γ q], q, rfl⟩).trans ?_
  --> ⊢ (∑ i with ↑(#i) ≤ ↑n * 4e-20, NN P fun γ => Q γ ∧ γ.ports (F γ) = i) ≤ rexp (↑n * (s + 4 * eps))
  grw [sum_le_sum (g := fun X => exp (n * (s + 3.5 * eps)) * (exp (-1) ^ 100) ^ #X) fun X i => ?_, sum_le_univ_sum_of_nonneg fun _ => by positivity]
  --> ⊢ ∑ x, rexp (↑n * (s + 3.5 * eps)) * (rexp (-1) ^ 100) ^ #x ≤ rexp (↑n * (s + 4 * eps))
  · have := Fintype.sum_pow_mul_eq_add_pow (Port n) (exp (-1) ^ 100) 1
    --> this : ∑ s, (rexp (-1) ^ 100) ^ #s * 1 ^ (Fintype.card (Port n) - #s) = (rexp (-1) ^ 100 + 1) ^ Fintype.card (Port n)
    simp only [one_pow, mul_one] at this
    --> this : ∑ x, (rexp (-1) ^ 100) ^ #x = (rexp (-1) ^ 100 + 1) ^ Fintype.card (Port n)
    grw [← mul_sum, this, card_port, exp_neg_one_lt_half, add_one_le_exp, ← exp_nat_mul, ← exp_add, exp_le_exp, eps]; push_cast; /-> ⊢ ↑n * (s + 3.5 * (1 / 10 ^ 14)) + 4 * ↑n * (1 / 2) ^ 100 ≤ ↑n * (s + 4 * (1 / 10 ^ 14)) -/ linarith
  --> X : Finset (Port n);  i : X ∈ {X | ↑(#X) ≤ ↑n * 4e-20}
  --> ⊢ (NN P fun γ => Q γ ∧ γ.ports (F γ) = X) ≤ rexp (↑n * (s + 3.5 * eps)) * (rexp (-1) ^ 100) ^ #X
  grw [NN_split (inter_subset_left (s₂ := X)), hf (P ∩ X) _ fun γ ⟨q, x⟩ => ⟨S γ ∩ F γ, by ext; /-> γ : Cfg n;  x✝ : Q γ ∧ γ.ports (F γ) = X;  q : Q γ;  x : γ.ports (F γ) = X;  a✝ : Port n  ⊢ a✝ ∈ γ.ports (S γ ∩ F γ) ↔ a✝ ∈ P ∩ X -/ simp [← x, ← e γ q]⟩,
    hs R _ _ _ fun γ ⟨q, x⟩ => ⟨_, _, by ext; simp [← x, ← e γ q], st γ q⟩]
  swap; /-> ⊢ 0 ≤ NN (P \ (P ∩ X)) fun γ => Q γ ∧ γ.ports (F γ) = X -/ exact NN_nonneg
  --> ⊢ rexp (↑n * (s - 2 * eps + 4 * eps)) * rexp (↑n * (3 / 4 * xl (↑(#(P ∩ X)) / ↑n) - ↑(#(P ∩ X)) / ↑n * (log 6 / 4) + eps)) ≤ …
  rw [mem_filter_univ] at i
  --> i : ↑(#X) ≤ ↑n * 4e-20
  grw [xl, mul_log_nonpos (by positivity) (div_le_one_of_le₀ (by grw [inter_subset_right]; linarith) n0), ← (by positivity : (0 : ℝ) ≤ #(P ∩ X) / n)]
  --> ⊢ rexp (↑n * (s - 2 * eps + 4 * eps)) * rexp (↑n * (3 / 4 * (0 - ↑(#(P ∩ X)) / ↑n) - 0 * (log 6 / 4) + eps)) ≤ …
  simp only [← exp_nat_mul, ← exp_add, exp_le_exp, eps]; push_cast; /-> ⊢ ↑n * (s - 2 * (1 / 10 ^ 14) + 4 * (1 / 10 ^ 14)) + ↑n * (… + 1 / 10 ^ 14) ≤ ↑n * (s + 3.5 * (1 / 10 ^ 14)) + ↑(#X) * (100 * -1) -/ linarith [(by positivity : (0 : ℝ) ≤ n * (#(P ∩ X) / n))]

theorem rare_cover (h : Facts) (so : solid k 0 a b 0 u1 x0 x1 (1 / 4) 1.25 ≠ 0) : Rare fun n G =>
    G.Cover (fun G A => Kind a (10 ^ 30) G A ∧ G.cut A ≤ n * u1 ∧ n * x0 ≤ #A ∧ #A ≤ n * x1) fun G B => Kind b (10 ^ 30) G B ∧ (n : ℝ) ≤ G.inn B := by
  refine (rare_pair (Q := fun n v G A => Kind a (10 ^ 30) G A ∧ G.cut A ≤ n * u1 ∧ n * x0 ≤ #A ∧ #A ≤ n * x1)
    (R := fun n v G S => ∃ B F : VS n, G.inn B = v ∧ #F ≤ n * (1e-20 : ℝ) ∧ G.Stuck 1e-12 (S \ F) B ∧ Kind b (10 ^ 30) G B ∧ (n : ℝ) ≤ v) ?_).mono
    (.of_forall fun n G ⟨A, B, F, f, s, q, r⟩ => ⟨A, B, q, B, F, rfl, f, s, r⟩)
  filter_upwards [entropy_ok (d := a) h (10 ^ 30), entropy_ok (d := b) h (10 ^ 30),
    slab_near, eventually_gt_atTop 0] with n ea eb sl hn γ A v ⟨q, q1, q2⟩ ⟨B, _, ev, _, st, _, q3⟩
  --> n : ℕ
  --> ea : ∀ (P : Finset (Port n)) (u x c u0 u1 x0 x1 : ℝ), ↑(#(bd P)) / ↑n = u → ↑(#(inn P)) / ↑n = 4 * x - u → u0 ≤ u ∧ u ≤ u1 → x0 ≤ x ∧ x ≤ x1 → NN P (Has (Kind a (10 ^ 30)) P) ≤ rexp (↑n * (xl (↑(#(inn P)) / ↑n) / 2 + xl u + (entropy (pickGoal (min (10 ^ 30) 255) a u0 u1 x0 x1) (min (10 ^ 30) 255) c u0 u1 x0 x1 + slopeU (pickGoal (min (10 ^ 30) 255) a u0 u1 x0 x1) ((u0 + u1) / 2) ((x0 + x1) / 2) * u - c * x) + 4 * eps))
  --> eb : ∀ (P : Finset (Port n)) (u x c u0 u1 x0 x1 : ℝ), ↑(#(bd P)) / ↑n = u → ↑(#(inn P)) / ↑n = 4 * x - u → u0 ≤ u ∧ u ≤ u1 → x0 ≤ x ∧ x ≤ x1 → NN P (Has (Kind b (10 ^ 30)) P) ≤ rexp (↑n * (xl (↑(#(inn P)) / ↑n) / 2 + xl u + (entropy (pickGoal (min (10 ^ 30) 255) b u0 u1 x0 x1) (min (10 ^ 30) 255) c u0 u1 x0 x1 + slopeU (pickGoal (min (10 ^ 30) 255) b u0 u1 x0 x1) ((u0 + u1) / 2) ((x0 + x1) / 2) * u - c * x) + 4 * eps))
  --> sl : ∀ (R : Gr n → Finset (Fin n) → Prop) (P : Finset (Port n)) (Q : Cfg n → Prop) (s : ℝ), (∀ (γ : Cfg n), Q γ → ∃ S F T, γ.ports S = P ∧ ↑(#F) ≤ ↑n * 1e-20 ∧ γ.gr.Stuck 1e-12 (S \ F) T ∧ R γ.gr T ∧ SlabLe R 1e-12 (↑(γ.gr.cut (S \ F)) / ↑n) (↑(γ.gr.inn (S \ F)) / ↑n) (↑(γ.gr.inn T) / ↑n) (s - 2 * eps)) → NN P Q ≤ rexp (↑n * (s + 4 * eps))
  --> hn : 0 < n;  γ : Cfg n;  A : Finset (Fin n);  v : ℕ;  q : Kind a (10 ^ 30) γ.gr A
  --> q1 : ↑(γ.gr.cut A) ≤ ↑n * u1;  q2 : ↑n * x0 ≤ ↑(#A) ∧ ↑(#A) ≤ ↑n * x1;  B w✝ : Finset (Fin n)
  --> ev : γ.gr.inn B = v;  left✝¹ : ↑(#w✝) ≤ ↑n * 1e-20;  st : γ.gr.Stuck 1e-12 (Aᶜ \ w✝) B
  --> left✝ : Kind b (10 ^ 30) γ.gr B;  q3 : ↑n ≤ ↑v
  --> ⊢ ∃ t, NN (γ.ports A) (Has … (γ.ports A)) ≤ rexp (↑n * t) ∧ NN (γ.ports Aᶜ) (Has (fun G S => ∃ B F, G.inn B = v ∧ ↑(#F) ≤ ↑n * 1e-20 ∧ G.Stuck 1e-12 (S \ F) B ∧ Kind b (10 ^ 30) G B ∧ ↑n ≤ ↑v) (γ.ports Aᶜ)) ≤ rexp (↑n * (s0 + (xl (↑(γ.gr.inn A) / ↑n) / 2 + xl (↑(γ.gr.inn Aᶜ) / ↑n) / 2 + xl (↑(γ.gr.cut A) / ↑n)) - t - 9 * eps + 4 * eps))
  have q4 : (v : ℝ) ≤ γ.gr.inn Aᶜ := mod_cast ev ▸ γ.gr.inn_mono (st.1.trans sdiff_subset)
  have p (k : ℕ) : (0 : ℝ) ≤ k := k.cast_nonneg
  have tot := γ.gr.inn_total A; rw [γ.gr.inn_eq A] at tot
  --> tot : 4 * ↑(#A) - ↑(γ.gr.cut A) + ↑(γ.gr.inn Aᶜ) + 2 * ↑(γ.gr.cut A) = 4 * ↑n
  obtain ⟨u0, u1, x0, x1, y0, y1, hu, hx, hy, l⟩ := solid_ok (y := (v + γ.gr.cut A) / n / 4) so ⟨by positivity, by field_simp; /-> ⊢ ↑(γ.gr.cut A) ≤ ↑n * u1 -/ exact q1⟩
    (by field_simp; constructor <;> linarith) (by field_simp; constructor <;> linarith [p (γ.gr.cut A)]) (cut_div q.1) fun _ => by field_simp; /-> x✝ : 0 = 0  ⊢ ↑(#A) * 4 + (↑v + ↑(γ.gr.cut A)) ≤ ↑n * 4 -/ linarith
  --> so : solid k 0 a b 0 u1✝ x0✝ x1✝ (1 / 4) 1.25 ≠ 0;  q1 : ↑(γ.gr.cut A) ≤ ↑n * u1✝
  --> q2 : ↑n * x0✝ ≤ ↑(#A) ∧ ↑(#A) ≤ ↑n * x1✝;  u0 y0 y1 : ℝ
  --> hu : u0 ≤ ↑(γ.gr.cut A) / ↑n ∧ ↑(γ.gr.cut A) / ↑n ≤ u1;  hx : x0 ≤ ↑(#A) / ↑n ∧ ↑(#A) / ↑n ≤ x1
  --> hy : y0 ≤ (↑v + ↑(γ.gr.cut A)) / ↑n / 4 ∧ (↑v + ↑(γ.gr.cut A)) / ↑n / 4 ≤ y1
  --> l : (if 0 = 0 then cover a b u0 u1 x0 x1 y0 y1 else lone (0 - 1) a b u0 u1 x0 x1 y0 y1) + 20 * eps ≤ s0
  --> ⊢ ∃ t, NN (γ.ports A) (Has (fun G A => Kind a (10 ^ 30) G A ∧ ↑(G.cut A) ≤ ↑n * u1✝ ∧ ↑n * x0✝ ≤ ↑(#A) ∧ ↑(#A) ≤ ↑n * x1✝) (γ.ports A)) ≤ rexp (↑n * t) ∧ …
  rw [if_pos rfl] at l
  --> l : cover a b u0 u1 x0 x1 y0 y1 + 20 * eps ≤ s0
  unfold cover at l; extract_lets δ u ga gb c w t s at l
  --> δ u : ℝ;  ga gb : ℕ;  c w t s : ℝ
  --> l : (if c ≤ 1 / 2 ∧ (u1 + δ) * t ≤ c * (1 - c) then entropy ga 255 (2 * w) u0 u1 x0 x1 + entropy gb 255 (2 * w) (u0 - δ) (u1 + δ) (y0 - δ) (y1 + δ) - 2 * w + ends 1 (s + slopeU gb ((u0 - δ + (u1 + δ)) / 2) ((y0 - δ + (y1 + δ)) / 2)) (max 0 (u0 - δ)) (u1 + δ) + (-(c * (1 - c) * log (1 - c)) - c ^ 2 / 2) / t + (|s| + |w| + log 100000 / 10) * δ else 0) + 20 * eps ≤ s0
  split at l; swap; /-> h✝ : ¬(c ≤ 1 / 2 ∧ (u1 + δ) * t ≤ c * (1 - c));  l : 0 + 20 * eps ≤ s0 -/ · rw [s0] at l; /-> l : 0 + 20 * eps ≤ log (2 / 3) - 1 -/ linarith [eps_pos, log_le_self (x := 2 / 3) (by norm_num)]
  --> h✝ : c ≤ 1 / 2 ∧ (u1 + δ) * t ≤ c * (1 - c);  l : … + 20 * eps ≤ s0
  obtain ⟨c1, c2⟩ := ‹c ≤ _ ∧ _›
  --> c1 : c ≤ 1 / 2;  c2 : (u1 + δ) * t ≤ c * (1 - c)
  refine ⟨_, (NN_mono fun γ ⟨A, e, q⟩ => ⟨A, e, q.1⟩).trans (ea _ _ _ (2 * w) _ _ _ _ (by rw [γ.card_bd]) (by rw [γ.card_inn, inn_div]) hu hx),
    sl _ _ _ _ fun ψ ⟨S, e, B, F, ev, hF, st, kb⟩ => ⟨S, F, B, e, hF, st, kb.1, ?_⟩⟩
  --> ev✝ : γ.gr.inn B✝ = v;  st✝ : γ.gr.Stuck 1e-12 (Aᶜ \ w✝) B✝;  left✝ : Kind b (10 ^ 30) γ.gr B✝
  --> ψ : Cfg n
  --> x✝ : Has (fun G S => ∃ B F, G.inn B = v ∧ ↑(#F) ≤ ↑n * 1e-20 ∧ G.Stuck 1e-12 (S \ F) B ∧ Kind b (10 ^ 30) G B ∧ ↑n ≤ ↑v) (γ.ports Aᶜ) ψ
  --> S : Finset (Fin n);  e : ψ.ports S = γ.ports Aᶜ;  F : Finset (Fin n);  ev : ψ.gr.inn B = v
  --> hF : ↑(#F) ≤ ↑n * 1e-20;  st : ψ.gr.Stuck 1e-12 (S \ F) B;  kb : Kind b (10 ^ 30) ψ.gr B ∧ ↑n ≤ ↑v
  --> ⊢ (long)
  obtain ⟨e1, e2⟩ := Cfg.ports_congr e
  --> e1 : ψ.gr.cut S = γ.gr.cut Aᶜ;  e2 : ψ.gr.inn S = γ.gr.inn Aᶜ  ⊢ (long)
  have i1 := ψ.gr.inn_mono st.1; have i2 := ψ.gr.inn_mono (sdiff_subset : S \ F ⊆ S)
  --> i1 : ψ.gr.inn B ≤ ψ.gr.inn (S \ F);  i2 : ψ.gr.inn (S \ F) ≤ ψ.gr.inn S  ⊢ (long)
  have i3 := @card_le_card_sdiff_add_card _ S F _
  --> i3 : #S ≤ #(S \ F) + #F  ⊢ (long)
  have i4 := ψ.gr.inn_eq S; have i5 := ψ.gr.inn_eq (S \ F); have i6 := (ψ.gr.red_sdiff S F).cut
  --> i4 : ↑(ψ.gr.inn S) = 4 * ↑(#S) - ↑(ψ.gr.cut S)
  --> i5 : ↑(ψ.gr.inn (S \ F)) = 4 * ↑(#(S \ F)) - ↑(ψ.gr.cut (S \ F))
  --> i6 : ψ.gr.cut (S \ F) ≤ ψ.gr.cut S + 4 * #F  ⊢ (long)
  simp only [e1, e2, ev, Gr.cut_compl, γ.card_inn] at i1 i2 i4 i6 ⊢
  --> i1 : v ≤ ψ.gr.inn (S \ F);  i2 : ψ.gr.inn (S \ F) ≤ γ.gr.inn Aᶜ
  --> i4 : ↑(γ.gr.inn Aᶜ) = 4 * ↑(#S) - ↑(γ.gr.cut A);  i6 : ψ.gr.cut (S \ F) ≤ γ.gr.cut A + 4 * #F
  --> ⊢ SlabLe (Kind b (10 ^ 30)) 1e-12 (↑(ψ.gr.cut (S \ F)) / ↑n) (↑(ψ.gr.inn (S \ F)) / ↑n) (↑v / ↑n) (… - (xl (↑(γ.gr.inn A) / ↑n) / 2 + xl (↑(γ.gr.cut A) / ↑n) + (entropy (pickGoal (min (10 ^ 30) 255) a u0 u1 x0 x1) (min (10 ^ 30) 255) (2 * w) u0 u1 x0 x1 + slopeU (pickGoal (min (10 ^ 30) 255) a u0 u1 x0 x1) ((u0 + u1) / 2) ((x0 + x1) / 2) * (↑(γ.gr.cut A) / ↑n) - 2 * w * (↑(#A) / ↑n)) + 4 * eps) - 9 * eps - 2 * eps)
  clear q1 q2 q4; rify at i1 i2 i3 i6
  --> i1 : ↑v ≤ ↑(ψ.gr.inn (S \ F));  i2 : ↑(ψ.gr.inn (S \ F)) ≤ ↑(γ.gr.inn Aᶜ)
  --> i3 : ↑(#S) ≤ ↑(#(S \ F)) + ↑(#F);  i6 : ↑(ψ.gr.cut (S \ F)) ≤ ↑(γ.gr.cut A) + 4 * ↑(#F)
  have hδ : δ = 1e-11 := rfl
  have d1 : |(γ.gr.cut A / n - ψ.gr.cut (S \ F) / n : ℝ)| ≤ 1e-12 := by rw [abs_le]; field_simp; /-> ⊢ -(1e-12 * ↑n) ≤ ↑(γ.gr.cut A) - ↑(ψ.gr.cut (S \ F)) ∧ ↑(γ.gr.cut A) - ↑(ψ.gr.cut (S \ F)) ≤ 1e-12 * ↑n -/ constructor <;> linarith
  have d2 : |(4 - 4 * (#A / n) - γ.gr.cut A / n - ψ.gr.inn (S \ F) / n : ℝ)| ≤ 1e-12 := by rw [abs_le]; field_simp; /-> ⊢ -(1e-12 * ↑n) ≤ 4 * (↑n - ↑(#A)) - ↑(γ.gr.cut A) - ↑(ψ.gr.inn (S \ F)) ∧ 4 * (↑n - ↑(#A)) - ↑(γ.gr.cut A) - ↑(ψ.gr.inn (S \ F)) ≤ 1e-12 * ↑n -/ constructor <;> linarith
  have d3 : xl (ψ.gr.inn (S \ F) / n) ≤ xl (γ.gr.inn Aᶜ / n) := by
    have l := (one_le_div (by positivity)).2 (q3.trans i1); have := log_nonneg l
    --> l : 1 ≤ ↑(ψ.gr.inn (S \ F)) / ↑n;  this : 0 ≤ log (↑(ψ.gr.inn (S \ F)) / ↑n)
    grw [← xl_ge (x := γ.gr.inn Aᶜ / n) (by positivity) (one_pos.trans_le l), ← i2, xl]
  rw [abs_le] at d1 d2
  --> d1 : -1e-12 ≤ ↑(γ.gr.cut A) / ↑n - ↑(ψ.gr.cut (S \ F)) / ↑n ∧ ↑(γ.gr.cut A) / ↑n - ↑(ψ.gr.cut (S \ F)) / ↑n ≤ 1e-12
  --> d2 : -1e-12 ≤ … ∧ 4 - 4 * (↑(#A) / ↑n) - ↑(γ.gr.cut A) / ↑n - ↑(ψ.gr.inn (S \ F)) / ↑n ≤ 1e-12
  refine ⟨_, c, exp_pos w, c1, by grw [← c2]; gcongr; linarith, fun P e p q => ?_⟩
  --> P : Finset (Port n);  e : ↑(#(inn P)) / ↑n = ↑v / ↑n
  --> p : ↑(ψ.gr.cut (S \ F)) / ↑n - 1e-12 ≤ ↑(#(bd P)) / ↑n
  --> q : ↑(#(bd P)) / ↑n ≤ ↑(ψ.gr.cut (S \ F)) / ↑n
  --> ⊢ NN P (Has (Kind b (10 ^ 30)) P) ≤ rexp (↑n * (… - 2 * eps + eps + xl (↑v / ↑n) / 2 - xl (↑(ψ.gr.inn (S \ F)) / ↑n) / 2 + (↑(ψ.gr.inn (S \ F)) / ↑n - ↑v / ↑n) / 2 * log (rexp w) - 1e-12 * log 100000 - slabG c / ((rexp w + 8 / 100000 ^ 2) ^ 2 / 2)))
  have hu' : u0 - δ ≤ #(bd P) / n ∧ #(bd P) / n ≤ u1 + δ := by constructor <;> linarith
  rw [add_div] at hy
  --> hy : y0 ≤ (↑v / ↑n + ↑(γ.gr.cut A) / ↑n) / 4 ∧ (↑v / ↑n + ↑(γ.gr.cut A) / ↑n) / 4 ≤ y1
  grw [eb P _ ((v / n + #(bd P) / n) / 4) (2 * w) _ _ (y0 - δ) (y1 + δ) rfl (by linarith) hu' (by constructor <;> linarith), e, d3, log_exp]
  have this (a x : ℝ) (h : -δ ≤ x ∧ x ≤ δ) : a * x ≤ |a| * δ := by grw [← abs_le.2 h, ← abs_mul, ← le_abs_self]
  grw [← le_ends' _ (by simp) (by positivity) hu', add_mul (_ + _), add_mul |s|, ← this s (γ.gr.cut A / n - #(bd P) / n) (by constructor <;> linarith),
    ← this w ((4 - 4 * (#A / n) - #(bd P) / n - ψ.gr.inn (S \ F) / n) / 2) (by constructor <;> linarith)] at l
  --> l : … + (1 * xl (↑(#(bd P)) / ↑n) + … * (↑(#(bd P)) / ↑n)) + … + (s * (↑(γ.gr.cut A) / ↑n - ↑(#(bd P)) / ↑n) + w * ((4 - 4 * (↑(#A) / ↑n) - ↑(#(bd P)) / ↑n - ↑(ψ.gr.inn (S \ F)) / ↑n) / 2) + log 100000 / 10 * δ) + 20 * eps ≤ s0
  --> ⊢ (long)
  gcongr exp (_ * ?_)
  rw [show min (10 ^ 30) 255 = 255 from rfl, slabG]
  linear_combination l + 2 * eps_pos - log 100000 / 10 * hδ

theorem whp_cost (h : Facts) : ∀ᶠ x : Σ n, Problem.RegularGraph n in Whp, ∀ A B : VS x.1, Disjoint A B → #A ≤ x.1 * sideMax → #B ≤ x.1 * sideMax →
    (ofPerm x.2).price A ≤ x.1 * (cutMax - 4e-7) + (ofPerm x.2).cost B → (ofPerm x.2).price B ≤ x.1 * (cutMax - 4e-7) + (ofPerm x.2).cost A →
    (ofPerm x.2).cost univ ≤ x.1 * (cutMax + budget + 1e-7) := by
  have ⟨_, _, h1, ⟨e1, c0, m0, h2⟩, h4, _⟩ := h
  --> left✝¹ : 0 < nodes ∧ ∀ g < goals, goalD g ≤ 12 ∧ g < 65536 ∧ goalU g 1 ≤ goalX g 0 ∧ 4 * (goalX g 1 - goalU g 0) < gap + 4 * ∑ j ∈ range (goalD g), (steps g j - Numerics.eps)
  --> left✝ : ∀ e < nodes, if axis e = 16 then wonLeaf e (cell e 14 0) (cell e 15 0) ≠ 0 else e < child e ∧ child e + 1 < nodes ∧ ∀ c < 2, ∀ s < 2, ∀ k < 16, cell (child e + c) k s = if k = axis e ∧ c ≠ s then plane e else cell e k s
  --> h1 : ∀ s < classes + 1, classOk s ≠ 0 ∧ levels (s - 1) ≤ levels s ∧ levels s ≤ levels (s - 1) + 1 ∧ solid 120 (s + 1) budget (↑classes) 0 cutMax (1 / 4) sideMax 0 slabMax ≠ 0 ∧ solid 120 (s + 1) budget 0 0 cutMax (1 / 4) sideMax slabMax (slabMax + cutMax) ≠ 0
  --> e1 : 1 ≤ innMin;  c0 : 0 ≤ budget;  m0 : 0 ≤ slabMax
  --> h2 : solid 120 1 0 0 0 cutAll 1e-8 ((innMin + cutAll) / 4) 0 Numerics.eps ≠ 0
  --> h4 : ∀ i < shares + 1, solid 120 0 (share i) (share (shares - i)) 0 cutMax (1 / 4) 1.25 (1 / 4) 1.25 ≠ 0
  --> right✝ : (0 < bet 0 ∧ 0 < limit ∧ ∀ i < trials, missing i ≤ block ∧ 2500 + 944e-4 * ↑(block + missing i) ≤ bet 0 ^ 2) ∧ ((∀ i < 70000, tailOk ((↑i + 1) / 1000) ≠ 0) ∧ 1 / 4 ≤ cutMax ∧ ↑(half + 1) ≤ ↑block * sideMax) ∧ cutMax + budget + 2e-7 ≤ 4 * 6689856e-8 ∧ 1 / 10 ^ 9 < Chance.law.real {d | Passes d} ∧ True
  simp only [Nat.lt_succ_iff] at h1 h4
  --> h1 : ∀ s ≤ classes, …
  --> h4 : ∀ i ≤ shares, solid 120 0 (share i) (share (shares - i)) 0 cutMax (1 / 4) 1.25 (1 / 4) 1.25 ≠ 0
  filter_upwards [whp_n (eventually_ge_atTop (10 ^ 30)), (Rare.exists_le _ fun s l => rare_lone h (h1 s l).1 (h1 s l).2.2.2.1).whp,
    (rare_lone h (h1 0 (by simp)).1 h2).whp, (Rare.exists_le _ fun s l => rare_lone h (h1 s l).1 (h1 s l).2.2.2.2).whp,
    (Rare.exists_le _ fun i l => rare_cover h (h4 i l)).whp] with ⟨n, ω⟩
  --> n : ℕ;  ω : Problem.RegularGraph n  ⊢ (long)
  have re := exists_reach ω
  --> re : ∀ (A : Finset (Fin n)) (K : ℕ), ∃ N, (ofPerm ω).Reach A K N  ⊢ (long)
  dsimp only; generalize ofPerm ω = G at re
  --> G : Gr n;  re : ∀ (A : Finset (Fin n)) (K : ℕ), ∃ N, G.Reach A K N  ⊢ (long)
  have zero {A N} (r : G.Reach A (levels 0) N) := ((by simpa using (ite_ne_right_iff.1 (h1 0 (by simp)).1).1.1 : levels 0 = 0) ▸ r).zero
  --> zero : ∀ {A : Finset (Fin n)} {N : ℕ}, G.Reach A (levels 0) N → N = 0  ⊢ (long)
  intro hn lone mid thin cov A B
  --> hn : 10 ^ 30 ≤ n
  --> lone : ¬∃ i ≤ classes, ∃ A, (Kind budget (if ↑i < ↑classes then i + 1 else 10 ^ 13) G A ∧ ↑(G.cut A) ≤ ↑n * cutMax ∧ ↑n * (1 / 4) ≤ ↑(#A) ∧ ↑(#A) ≤ ↑n * sideMax) ∧ G.NoHelp A (i + 1) ∧ ∃ N, G.Reach A (levels i) N ∧ ↑n * 0 ≤ 2 * ↑N ∧ 2 * ↑N ≤ ↑n * slabMax
  --> mid : ¬∃ A, (Kind 0 (if ↑0 < 0 then 0 + 1 else 10 ^ 13) G A ∧ ↑(G.cut A) ≤ ↑n * cutAll ∧ ↑n * 1e-8 ≤ ↑(#A) ∧ ↑(#A) ≤ ↑n * ((innMin + cutAll) / 4)) ∧ G.NoHelp A (0 + 1) ∧ ∃ N, G.Reach A (levels 0) N ∧ ↑n * 0 ≤ 2 * ↑N ∧ 2 * ↑N ≤ ↑n * Numerics.eps
  --> thin : ¬∃ i ≤ classes, ∃ A, (Kind budget (if ↑i < 0 then i + 1 else 10 ^ 13) G A ∧ ↑(G.cut A) ≤ ↑n * cutMax ∧ ↑n * (1 / 4) ≤ ↑(#A) ∧ ↑(#A) ≤ ↑n * sideMax) ∧ G.NoHelp A (i + 1) ∧ ∃ N, G.Reach A (levels i) N ∧ ↑n * slabMax ≤ 2 * ↑N ∧ 2 * ↑N ≤ ↑n * (slabMax + cutMax)
  --> cov : ¬∃ i ≤ shares, G.Cover (fun G A => Kind (share i) (10 ^ 30) G A ∧ ↑(G.cut A) ≤ ↑n * cutMax ∧ ↑n * (1 / 4) ≤ ↑(#A) ∧ ↑(#A) ≤ ↑n * 1.25) fun G B => Kind (share (shares - i)) (10 ^ 30) G B ∧ ↑n ≤ ↑(G.inn B)
  --> A B : Finset (Fin n)
  --> ⊢ Disjoint A B → ↑(#A) ≤ ↑n * sideMax → ↑(#B) ≤ ↑n * sideMax → ↑(G.price A) ≤ ↑n * (cutMax - 4e-7) + ↑(G.cost B) → ↑(G.price B) ≤ ↑n * (cutMax - 4e-7) + ↑(G.cost A) → ↑(G.cost univ) ≤ ↑n * (cutMax + budget + 1e-7)
  have p (k : ℕ) : (0 : ℝ) ≤ k := k.cast_nonneg
  have le (A : VS n) : (#A : ℝ) ≤ n := by simpa using card_le_univ A
  have side {x d s A} (h : G.Side cutMax x innMin d s A) (d0 : 0 ≤ d) {t} (l : s ≤ t) : Kind d t G A ∧ (n : ℝ) ≤ G.inn A ∧ n * (1 / 4 : ℝ) ≤ #A := by
    have := h.2.1 A 0 .refl (by push_cast; positivity) h.1.1
    --> this : ↑n * innMin ≤ ↑(G.inn A)
    grw [← e1] at this
    --> this : ↑n * 1 ≤ ↑(G.inn A)
    exact ⟨⟨h.1.1, fun _ => ⟨by grw [Gr.Tight, ← l]; exact h.1, h.2.1, h.2.2.1, by linarith [le A]⟩⟩, by linarith, by linarith [G.inn_eq A, p (G.cut A)]⟩
  refine Gr.cost_of_split (e := innMin) (J := cutAll) (k := shares) (d := budget / (shares + 1 : ℕ)) (fun ⟨A, a, b, c, d⟩ => mid ⟨A, ⟨⟨a, by simp⟩, b,
    d, by linarith [G.inn_eq A]⟩, G.noHelp_one A, (re _ _).imp fun N r => ⟨r, by simp [zero r, Numerics.eps]⟩⟩) hn le_rfl (by positivity) (by push_cast; field_simp; rfl) ?_ ?_
  --> ⊢ ¬G.Lone cutMax sideMax innMin budget
  · rintro ⟨s, l, A, a, b⟩
    --> s : ℕ;  l : s ≤ 10 ^ 13;  a : G.Side cutMax sideMax innMin budget s A;  b : G.NoHelp A s  ⊢ False
    obtain ⟨k, i, j⟩ := side a c0 (t := if min (s - 1) classes < classes then min (s - 1) classes + 1 else 10 ^ 13) (by split <;> omega)
    --> k : Kind budget (if min (s - 1) classes < classes then min (s - 1) classes + 1 else 10 ^ 13) G A
    --> i : ↑n ≤ ↑(G.inn A);  j : ↑n * (1 / 4) ≤ ↑(#A)
    have nh (t) (l : t ≤ s - 1) : G.NoHelp A (t + 1) := fun B x y => by have := b B x y; have := G.noHelp_one A B x y; /-> t : ℕ;  l : t ≤ s - 1;  x : A ⊆ B;  y : G.cut B + 2 ≤ G.cut A;  this✝ : #A + s ≤ #B;  this : #A + 1 ≤ #B  ⊢ #A + (t + 1) ≤ #B -/ omega
    suffices ∀ t ≤ min (s - 1) classes, ∀ N, G.Reach A (levels t) N → 2 * N ≤ n * slabMax from
      lone ⟨_, min_le_right .., A, ⟨mod_cast k, a.2.2.1, j, a.2.2.2⟩, nh _ (by simp), (re _ _).imp fun N r => ⟨r, by simp, this _ le_rfl N r⟩⟩
    --> ⊢ ∀ t ≤ min (s - 1) classes, ∀ (N : ℕ), G.Reach A (levels t) N → 2 * ↑N ≤ ↑n * slabMax
    intro t l
    --> t : ℕ;  l : t ≤ min (s - 1) classes
    induction t with intro N r
    --> l : 0 ≤ min (s - 1) classes;  N : ℕ;  r : G.Reach A (levels 0) N
    | zero => simp [zero r]; /-> ⊢ 0 ≤ ↑n * slabMax -/ positivity
    | succ t ih =>
      --> ih : t ≤ min (s - 1) classes → ∀ (N : ℕ), G.Reach A (levels t) N → 2 * ↑N ≤ ↑n * slabMax
      --> l : t + 1 ≤ min (s - 1) classes;  N : ℕ;  r : G.Reach A (levels (t + 1)) N
      refine le_of_not_ge fun x => thin ⟨t + 1, by omega, A, ⟨(side a c0 (by rwa [if_neg (p _).not_gt])).1, a.2.2.1, j, a.2.2.2⟩, nh _ (by omega), N, r, x, ?_⟩
      --> x : ↑n * slabMax ≤ 2 * ↑N  ⊢ 2 * ↑N ≤ ↑n * (slabMax + cutMax)
      obtain ⟨x, y, z, -⟩ := h1 (t + 1) (by omega)
      --> x : classOk (t + 1) ≠ 0;  y : levels (t + 1 - 1) ≤ levels (t + 1)
      --> z : levels (t + 1) ≤ levels (t + 1 - 1) + 1
      replace x := (ite_ne_right_iff.1 x).1.1
      --> x : 2 * levels (t + 1) ≤ t + 1
      obtain e | e : levels (t + 1) = levels t ∨ levels (t + 1) = levels t + 1 := by simp at y z; /-> y : levels t ≤ levels (t + 1);  z : levels (t + 1) ≤ levels t + 1 -/ omega
      · linarith [ih (by omega) N (e ▸ r), a.2.2, p (G.cut A)]
      obtain ⟨M, r, y⟩ := (e ▸ r).step (nh t (by omega)) (by omega)
      --> M : ℕ;  r : G.Reach A (levels t) M;  y : 2 * N ≤ 2 * M + G.cut A
      rify at y; /-> y : 2 * ↑N ≤ 2 * ↑M + ↑(G.cut A) -/ linarith [ih (by omega) M r, a.2.2]
  --> ⊢ ∀ (i j : ℕ), i + j = shares → ¬G.Cover (fun x => x.Side cutMax 1 innMin (↑i * (budget / ↑(shares + 1)) + 1e-8) (10 ^ 30)) fun x => x.Side cutMax 1 innMin (↑j * (budget / ↑(shares + 1)) + 1e-8) (10 ^ 30)
  rintro i j e ⟨A, B, F, f, st, a, b⟩
  --> i j : ℕ;  e : i + j = shares;  F : Finset (Fin n);  f : ↑(#F) ≤ ↑n * 1e-20
  --> st : G.Stuck 1e-12 (Aᶜ \ F) B
  --> a : G.Side cutMax 1 innMin (↑i * (budget / ↑(shares + 1)) + 1e-8) (10 ^ 30) A
  --> b : G.Side cutMax 1 innMin (↑j * (budget / ↑(shares + 1)) + 1e-8) (10 ^ 30) B  ⊢ False
  obtain ⟨ka, -, x⟩ := side a (by positivity) le_rfl
  --> ka : Kind (↑i * (budget / ↑(shares + 1)) + 1e-8) (10 ^ 30) G A;  x : ↑n * (1 / 4) ≤ ↑(#A)
  obtain ⟨kb, y, -⟩ := side b (by positivity) le_rfl
  --> kb : Kind (↑j * (budget / ↑(shares + 1)) + 1e-8) (10 ^ 30) G B;  y : ↑n ≤ ↑(G.inn B)
  obtain rfl : j = shares - i := by omega
  exact cov ⟨i, by omega, A, B, F, f, st, ⟨ka, a.2.2.1, x, by linarith [le A, p n]⟩, kb, y⟩

end CS

end

section -- U.Chain


/-! The spin system on the path. A state `a` is an early, middle or late vertex (`a / 2`), and `a % 2` says whether the
previous vertex is earlier. The spin of a port says whether the other end is expected to be earlier. -/
namespace CS
open Finset Function Equiv Filter
open scoped BigOperators

def pcost (s x : ℕ) : ℕ := if x = 0 then 2 - s else s
def lcost (s b : ℕ) : ℕ := if b % 2 = 1 then b / 2 - s + 3 * (s - b / 2) else s - b / 2 + 3 * (b / 2 - s)
def vcost (a b x y : ℕ) : ℕ := pcost (a / 2) x + pcost (a / 2) y + lcost (a / 2) b +
  if a / 2 = 1 then 2 * (x + y + a % 2 - (1 + b % 2) + (1 + b % 2 - (x + y + a % 2))) else 0

def side (e : Bool) (a : Fin 6) : ℕ := if a.1 / 2 = 2 * e.toNat then 1 else 0
def sides (n : ℕ) (y : ℕ → Fin 6) (e : Bool) : ℕ := ∑ i : Fin n, side e (y i)

variable {n X Z : ℕ}

def energy (y : ℕ → Fin 6) (x : Fin n × Bool → Bool) : ℕ := ∑ i : Fin n, vcost (y i) (y (i + 1)) (x (i, false)).toNat (x (i, true)).toNat
def Sized (n X Z : ℕ) (y : ℕ → Fin 6) : Prop := sides n y false ≤ X ∧ sides n y true ≤ X ∧ sides n y false + sides n y true ≤ Z
noncomputable def ham (n X Z : ℕ) (x : Fin n × Bool → Bool) : ℕ := sInf {c | ∃ y, Sized n X Z y ∧ energy y x ≤ 2 * c}

lemma ham_le {x y c} (h : Sized n X Z y) (l : energy y x ≤ 2 * c) : ham n X Z x ≤ c := Nat.sInf_le ⟨y, h, l⟩

lemma ham_triv (x : Fin n × Bool → Bool) : ∃ y, Sized n X Z y ∧ energy y x ≤ 2 * (2 * n) :=
  ⟨fun _ => 2, by simp [Sized, sides, side], (sum_le_card_nsmul _ _ 4 fun i _ => by
    --> ⊢ vcost (↑((fun x => 2) ↑i)) (↑((fun x => 2) (↑i + 1))) (x (i, false)).toNat (x (i, true)).toNat ≤ 4
    cases x (i, false) <;> cases x (i, true) <;> dsimp only <;> decide).trans (by simp; /-> ⊢ n * 4 ≤ 2 * (2 * n) -/ omega)⟩

lemma ham_eq (n X Z x) : ∃ y, Sized n X Z y ∧ energy y x ≤ 2 * ham n X Z x :=
  Nat.sInf_mem (s := {c | ∃ y, Sized n X Z y ∧ energy y x ≤ 2 * c}) ⟨_, ham_triv x⟩

lemma ham_lip : Lip1 (ham n X Z) := fun x ⟨v, c⟩ b => by
  --> ⊢ ham n X Z (update x (v, c) b) ≤ ham n X Z x + 1
  obtain ⟨y, s, l⟩ := ham_eq n X Z x
  --> y : ℕ → Fin 6;  s : Sized n X Z y;  l : energy y x ≤ 2 * ham n X Z x
  refine ham_le s ?_
  --> ⊢ energy y (update x (v, c) b) ≤ 2 * (ham n X Z x + 1)
  grw [mul_add_one, ← l, ← Fintype.sum_ite_eq' v fun _ => 2, energy, energy, ← sum_add_distrib]
  --> ⊢ ∑ i, vcost (↑(y ↑i)) (↑(y (↑i + 1))) (update x (v, c) b (i, false)).toNat (update x (v, c) b (i, true)).toNat ≤ ∑ x_1, (vcost (↑(y ↑x_1)) (↑(y (↑x_1 + 1))) (x (x_1, false)).toNat (x (x_1, true)).toNat + if x_1 = v then 2 else 0)
  gcongr with i
  --> i : Fin n;  a✝ : i ∈ univ
  --> ⊢ … ≤ vcost (↑(y ↑i)) (↑(y (↑i + 1))) (x (i, false)).toNat (x (i, true)).toNat + if i = v then 2 else 0
  by_cases e : i = v <;> simp [update_apply, e]
  --> e : i = v
  --> ⊢ vcost (↑(y ↑v)) (↑(y (↑v + 1))) (if c = false then b else x (v, false)).toNat (if c = true then b else x (v, true)).toNat ≤ vcost (↑(y ↑v)) (↑(y (↑v + 1))) (x (v, false)).toNat (x (v, true)).toNat + 2
  generalize y v = p, y (v + 1) = q, x (v, false) = r, x (v, true) = t
  --> p q : Fin 6;  r t : Bool
  --> ⊢ vcost (↑p) (↑q) (if c = false then b else r).toNat (if c = true then b else t).toNat ≤ vcost (↑p) (↑q) r.toNat t.toNat + 2
  clear * -; decide +revert

lemma ham_swp (s x) : ham n X Z (x ∘ swp s) = ham n X Z x := by
  have this (y) : energy y (x ∘ swp s) = energy y x := sum_congr rfl fun i _ => by
    --> y : ℕ → Fin 6;  i : Fin n;  x✝ : i ∈ univ
    --> ⊢ vcost (↑(y ↑i)) (↑(y (↑i + 1))) ((x ∘ ⇑(swp s)) (i, false)).toNat ((x ∘ ⇑(swp s)) (i, true)).toNat = vcost (↑(y ↑i)) (↑(y (↑i + 1))) (x (i, false)).toNat (x (i, true)).toNat
    cases e : s i <;> simp [swp_apply, e, vcost, add_comm]
  simp only [ham, this]

lemma balance {a : ℕ → Bool → ℕ} {z} (h : ∀ k, a k false + a k true ≤ 2 * z) (K) : ∃ ε : ℕ → Bool, ∑ k ∈ range K, a k (ε k) ≤ K * z + z ∧
    ∑ k ∈ range K, a k (!ε k) ≤ K * z + z ∧ ∑ k ∈ range K, a k (ε k) + ∑ k ∈ range K, a k (!ε k) ≤ 2 * (K * z) := by
  induction K with
  --> ⊢ ∃ ε, ∑ k ∈ range 0, a k (ε k) ≤ 0 * z + z ∧ (∑ k ∈ range 0, a k !ε k) ≤ 0 * z + z ∧ (∑ k ∈ range 0, a k (ε k) + ∑ k ∈ range 0, a k !ε k) ≤ 2 * (0 * z)
  | zero => simp
  | succ K ih =>
    --> ih : ∃ ε, ∑ k ∈ range K, a k (ε k) ≤ K * z + z ∧ (∑ k ∈ range K, a k !ε k) ≤ K * z + z ∧ (∑ k ∈ range K, a k (ε k) + ∑ k ∈ range K, a k !ε k) ≤ 2 * (K * z)
    --> ⊢ ∃ ε, ∑ k ∈ range (K + 1), a k (ε k) ≤ (K + 1) * z + z ∧ (∑ k ∈ range (K + 1), a k !ε k) ≤ (K + 1) * z + z ∧ (∑ k ∈ range (K + 1), a k (ε k) + ∑ k ∈ range (K + 1), a k !ε k) ≤ 2 * ((K + 1) * z)
    obtain ⟨ε, l⟩ := ih
    --> ε : ℕ → Bool
    --> l : ∑ k ∈ range K, a k (ε k) ≤ K * z + z ∧ (∑ k ∈ range K, a k !ε k) ≤ K * z + z ∧ (∑ k ∈ range K, a k (ε k) + ∑ k ∈ range K, a k !ε k) ≤ 2 * (K * z)
    have e (b) (f : Bool → Bool) : ∑ k ∈ range (K + 1), a k (f (update ε K b k)) = ∑ k ∈ range K, a k (f (ε k)) + a K (f b) := by
      rw [sum_range_succ, update_self, sum_congr rfl fun k i => by rw [update_of_ne (mem_range.1 i).ne]]
    by_contra! c
    --> c : ∀ (ε : ℕ → Bool), ∑ k ∈ range (K + 1), a k (ε k) ≤ (K + 1) * z + z → (∑ k ∈ range (K + 1), a k !ε k) ≤ (K + 1) * z + z → 2 * ((K + 1) * z) < ∑ k ∈ range (K + 1), a k (ε k) + ∑ k ∈ range (K + 1), a k !ε k
    --> ⊢ False
    replace c b := c (update ε K b)
    --> c : ∀ (b : Bool), ∑ k ∈ range (K + 1), a k (update ε K b k) ≤ (K + 1) * z + z → (∑ k ∈ range (K + 1), a k !update ε K b k) ≤ (K + 1) * z + z → 2 * ((K + 1) * z) < ∑ k ∈ range (K + 1), a k (update ε K b k) + ∑ k ∈ range (K + 1), a k !update ε K b k
    simp only [e _ not, e _ (·), Bool.forall_bool, add_one_mul K, Bool.not_true, Bool.not_false] at c
    --> c : (∑ k ∈ range K, a k (ε k) + a K false ≤ K * z + z + z → (∑ k ∈ range K, a k !ε k) + a K true ≤ K * z + z + z → 2 * (K * z + z) < ∑ k ∈ range K, a k (ε k) + a K false + ((∑ k ∈ range K, a k !ε k) + a K true)) ∧ (∑ k ∈ range K, a k (ε k) + a K true ≤ K * z + z + z → (∑ k ∈ range K, a k !ε k) + a K false ≤ K * z + z + z → 2 * (K * z + z) < ∑ k ∈ range K, a k (ε k) + a K true + ((∑ k ∈ range K, a k !ε k) + a K false))
    have := h K; /-> this : a K false + a K true ≤ 2 * z -/ omega

lemma ham_glue {B} (z) (hB : 0 < B) (x : ℕ → Bool → Bool) {K} (hK : n ≤ B * K) : ∃ ε : ℕ → Bool,
    ham n (K * z + z) (2 * (K * z)) (fun a => x a.1 a.2 ^^ ε (a.1 / B)) ≤ ∑ k ∈ range K, (ham B (2 * z) (2 * z) (fun a => x (B * k + a.1) a.2) + 3) := by
  choose y s l using fun k => ham_eq B (2 * z) (2 * z) fun a => x (B * k + a.1) a.2
  --> y : ℕ → ℕ → Fin 6;  s : ∀ (k : ℕ), Sized B (2 * z) (2 * z) (y k)
  --> l : ∀ (k : ℕ), (energy (y k) fun a => x (B * k + ↑a.1) a.2) ≤ 2 * ham B (2 * z) (2 * z) fun a => x (B * k + ↑a.1) a.2
  obtain ⟨ε, b⟩ := balance (a := fun k => sides B (y k)) (fun k => (s k).2.2) K
  --> ε : ℕ → Bool
  --> b : ∑ k ∈ range K, sides B (y k) (ε k) ≤ K * z + z ∧ (∑ k ∈ range K, sides B (y k) !ε k) ≤ K * z + z ∧ (∑ k ∈ range K, sides B (y k) (ε k) + ∑ k ∈ range K, sides B (y k) !ε k) ≤ 2 * (K * z)
  have blk (f : ℕ → ℕ) : ∑ i : Fin n, f i ≤ ∑ k ∈ range K, ∑ i : Fin B, f (B * k + i) := by
    grw [← sum_range, hK]; clear * -
    --> ⊢ ∑ i ∈ range (B * K), f i ≤ ∑ k ∈ range K, ∑ i, f (B * k + ↑i)
    induction K with
    --> ⊢ ∑ i ∈ range (B * 0), f i ≤ ∑ k ∈ range 0, ∑ i, f (B * k + ↑i)
    | zero => simp
    --> ih : ∑ i ∈ range (B * K), f i ≤ ∑ k ∈ range K, ∑ i, f (B * k + ↑i)
    --> ⊢ ∑ i ∈ range (B * (K + 1)), f i ≤ ∑ k ∈ range (K + 1), ∑ i, f (B * k + ↑i)
    | succ K ih => grw [mul_add_one, sum_range_add, sum_range_succ, ih, sum_range (n := B)]
  obtain ⟨Y, e⟩ : ∃ Y : ℕ → Fin 6, ∀ k i, i < B → Y (B * k + i) = if ε k then (y k i).rev else y k i :=
    ⟨fun i => if ε (i / B) then (y (i / B) (i % B)).rev else y (i / B) (i % B), fun k i h => by
      --> k i : ℕ;  h : i < B
      --> ⊢ (fun i => if ε (i / B) = true then (y (i / B) (i % B)).rev else y (i / B) (i % B)) (B * k + i) = if ε k = true then (y k i).rev else y k i
      simp only [Nat.mul_add_div hB, Nat.div_eq_of_lt h, Nat.mul_add_mod, Nat.mod_eq_of_lt h, add_zero]⟩
  have sd (c) : sides n Y c ≤ ∑ k ∈ range K, sides B (y k) (c ^^ ε k) := by
    refine (blk fun i => side c (Y i)).trans (sum_le_sum fun k _ => sum_le_sum fun i _ => ?_)
    --> k : ℕ;  x✝¹ : k ∈ range K;  i : Fin B;  x✝ : i ∈ univ
    --> ⊢ side c (Y (B * k + ↑i)) ≤ side (c ^^ ε k) (y k ↑i)
    rw [e k i i.2]; generalize y k i = p, ε k = q; clear * -; /-> p : Fin 6;  q : Bool  ⊢ side c (if q = true then p.rev else p) ≤ side (c ^^ q) p -/ decide +revert
  refine ⟨ε, ham_le (y := Y) (by grw [Sized, sd false, sd true]; simpa using b) ?_⟩
  --> ⊢ (energy Y …) ≤ 2 * …
  rw [mul_sum]
  --> ⊢ … ≤ ∑ i ∈ range K, 2 * ((ham B (2 * z) (2 * z) fun a => x (B * i + ↑a.1) a.2) + 3)
  refine (blk fun i => vcost (Y i) (Y (i + 1)) (x i false ^^ ε (i / B)).toNat (x i true ^^ ε (i / B)).toNat).trans (sum_le_sum fun k _ => ?_)
  --> k : ℕ;  x✝ : k ∈ range K
  --> ⊢ ∑ i, vcost (↑(Y (B * k + ↑i))) (↑(Y (B * k + ↑i + 1))) (x (B * k + ↑i) false ^^ ε ((B * k + ↑i) / B)).toNat (x (B * k + ↑i) true ^^ ε ((B * k + ↑i) / B)).toNat ≤ 2 * ((ham B (2 * z) (2 * z) fun a => x (B * k + ↑a.1) a.2) + 3)
  grw [mul_add, ← l, ← Fintype.sum_ite_eq' (⟨B - 1, by omega⟩ : Fin B) fun _ => 2 * 3, energy, ← sum_add_distrib]
  --> ⊢ … ≤ ∑ x_1, (vcost (↑(y k ↑x_1)) (↑(y k (↑x_1 + 1))) (x (B * k + ↑(x_1, false).1) (x_1, false).2).toNat (x (B * k + ↑(x_1, true).1) (x_1, true).2).toNat + if x_1 = ⟨B - 1, ⋯⟩ then 2 * 3 else 0)
  gcongr with i
  --> i : Fin B;  a✝ : i ∈ univ
  --> ⊢ … ≤ vcost (↑(y k ↑i)) (↑(y k (↑i + 1))) (x (B * k + ↑(i, false).1) (i, false).2).toNat (x (B * k + ↑(i, true).1) (i, true).2).toNat + if i = ⟨B - 1, ⋯⟩ then 2 * 3 else 0
  have := e k (i + 1)
  --> this : ↑i + 1 < B → Y (B * k + (↑i + 1)) = if ε k = true then (y k (↑i + 1)).rev else y k (↑i + 1)
  rw [e k i i.2, Nat.mul_add_div hB, Nat.div_eq_of_lt i.2, add_zero, add_assoc, if_congr (P := i = _) (Q := ¬i.1 + 1 < B) (by simp only [Fin.ext_iff]; omega) rfl rfl]
  --> ⊢ vcost (↑(if ε k = true then (y k ↑i).rev else y k ↑i)) (↑(Y (B * k + (↑i + 1)))) (x (B * k + ↑i) false ^^ ε k).toNat (x (B * k + ↑i) true ^^ ε k).toNat ≤ … + if ¬↑i + 1 < B then 2 * 3 else 0
  revert this
  --> ⊢ (↑i + 1 < B → Y (B * k + (↑i + 1)) = if ε k = true then (y k (↑i + 1)).rev else y k (↑i + 1)) → …
  generalize y k i = p, y k (i + 1) = q, Y (B * k + (i + 1)) = r, ε k = t, x (B * k + i) false = u, x (B * k + i) true = v
  --> p q r : Fin 6;  t u v : Bool
  --> ⊢ (↑i + 1 < B → r = if t = true then q.rev else q) → vcost (↑(if t = true then p.rev else p)) (↑r) (u ^^ t).toNat (v ^^ t).toNat ≤ vcost (↑p) (↑q) u.toNat v.toNat + if ¬↑i + 1 < B then 2 * 3 else 0
  by_cases h : i.1 + 1 < B <;> simp only [h] <;> clear * - <;> decide +revert

lemma ham_mean {B} (z) (hB : 0 < B) {b : ℝ} (b0 : 0 ≤ b) (h : pit^[2 * B] (slack (ham B (2 * z) (2 * z))) 0 + 3 ≤ B * b) :
    ∃ C, ∀ n, fb (ham n ((n / B + 1) * z + z) (2 * ((n / B + 1) * z))) 0 ≤ n * b + C := by
  refine ⟨2 * B + 3 + ∑ t ∈ range (2 * B + 1), |pit^[t] (slack (ham B (2 * z) (2 * z))) 0|, fun n => ?_⟩
  --> n : ℕ
  --> ⊢ … ≤ ↑n * b + (2 * ↑B + 3 + ∑ t ∈ range (2 * B + 1), |pit^[t] (slack (ham B (2 * z) (2 * z))) 0|)
  let c (a : Fin n × Bool) := a.1.1 / B
  have := (stab_ne (c := c)).to_subtype
  --> this : Nonempty ↥(stab c)
  rw [fb, symmetrize (fun s : stab c => .mulRight s.1) (by simp)]
  --> ⊢ 𝔼 i, 𝔼 s, sgs … (pat 0 on ⇑((Equiv.mulRight ↑s) i)) ≤ …
  refine expect_le univ_nonempty fun g _ => ?_
  --> g : Perm (Fin n × Bool);  x✝ : g ∈ univ  ⊢ 𝔼 s, sgs … (pat 0 on ⇑((Equiv.mulRight ↑s) g)) ≤ …
  let ι : Fin (n / B) × Fin B × Bool ↪ Fin n × Bool := (prodAssoc ..).symm.toEmbedding.trans
    ((finProdFinEquiv.toEmbedding.trans (Fin.castLEEmb (Nat.div_mul_le_self n B))).prodMap (.refl _))
  refine le_trans (by simp only [Phi, expect_eq_sum_div_card, ← sum_coe_sort (stab c), card_univ, Fintype.card_coe]; /-> ⊢ (∑ s, …) / ↑(#(stab c)) ≤ (∑ i, sgs (ham n ?m.267 ?m.268) (pat 0 on ⇑g on ⇑↑i)) / ↑(#(stab c)) -/ rfl)
    ((to_blocks (r := pat 0 on g) (c := c) (C := 3 * (n / B : ℕ) + (2 * B + 3)) ham_lip (@ham_lip B (2 * z) (2 * z)) ι (fun k a => ?_)
    (fun a => Nat.div_le_div_right a.1.2.le) (fun k => ?_) (fun x => ?_) ?_).trans ?_)
  --> k : Fin (n / B);  a : Fin n × Bool  ⊢ c a = ↑k ↔ ∃ b, ι (k, b) = a
  · refine ⟨fun e => ⟨(⟨a.1 % B, Nat.mod_lt _ hB⟩, a.2), by ext <;> simp [ι, ← e, c, Nat.mod_add_div]⟩, ?_⟩
    --> ⊢ (∃ b, ι (k, b) = a) → c a = ↑k
    rintro ⟨a, rfl⟩; /-> a : Fin B × Bool  ⊢ c (ι (k, a)) = ↑k -/ simp [ι, c, Nat.add_mul_div_left, hB]
  --> k : ℕ  ⊢ cnt c univ k ≤ 2 * B
  · refine (card_le_card_of_injOn (t := univ ×ˢ range B) (fun a => (a.2, a.1 % B)) (fun _ _ => by simp [Nat.mod_lt, hB])
      fun p x q y e => ?_).trans (by simp)
    --> p : Fin n × Bool;  x : p ∈ ↑{p | c p = k};  q : Fin n × Bool;  y : q ∈ ↑{p | c p = k}
    --> e : (fun a => (a.2, ↑a.1 % B)) p = (fun a => (a.2, ↑a.1 % B)) q  ⊢ p = q
    simp [c] at x y e
    --> x : ↑p.1 / B = k;  y : ↑q.1 / B = k;  e : p.2 = q.2 ∧ ↑p.1 % B = ↑q.1 % B
    exact Prod.ext (Fin.ext (Nat.ext_div_mod (x.trans y.symm) e.2)) e.1
  --> x : Fin n × Bool → Bool
  --> ⊢ ∃ ε, ↑(ham n ((n / B + 1) * z + z) (2 * ((n / B + 1) * z)) fun a => x a ^^ ε (c a)) ≤ 3 * ↑(n / B) + (2 * ↑B + 3) + ∑ k, ↑(ham B (2 * z) (2 * z) fun b => x (ι (k, b)))
  · obtain ⟨x, rfl⟩ : ∃ y : ℕ → Bool → Bool, (fun a => y a.1 a.2) = x := ⟨fun i b => if h : i < n then x (⟨i, h⟩, b) else b, by simp⟩
    --> ⊢ ∃ ε, ↑(ham n ((n / B + 1) * z + z) (2 * ((n / B + 1) * z)) fun a => (fun a => x (↑a.1) a.2) a ^^ ε (c a)) ≤ 3 * ↑(n / B) + (2 * ↑B + 3) + ∑ k, ↑(ham B (2 * z) (2 * z) fun b => (fun a => x (↑a.1) a.2) (ι (k, b)))
    refine (ham_glue z hB x (Nat.lt_mul_div_succ n hB).le).imp fun ε l => ?_
    --> ε : ℕ → Bool
    --> l : (ham n ((n / B + 1) * z + z) (2 * ((n / B + 1) * z)) fun a => x (↑a.1) a.2 ^^ ε (↑a.1 / B)) ≤ ∑ k ∈ range (n / B + 1), ((ham B (2 * z) (2 * z) fun a => x (B * k + ↑a.1) a.2) + 3)
    norm_cast
    --> ⊢ … ≤ 3 * (n / B) + (2 * B + 3) + ∑ x_1, ham B (2 * z) (2 * z) fun b => (fun a => x (↑a.1) a.2) (ι (x_1, b))
    grw [l, sum_range_succ, show ham B (2 * z) (2 * z) (fun a => x (B * (n / B) + a.1) a.2) ≤ 2 * B from Nat.sInf_le (ham_triv _), sum_range]
    --> ⊢ ∑ i, ((ham B (2 * z) (2 * z) fun a => x (B * ↑i + ↑a.1) a.2) + 3) + (2 * B + 3) ≤ …
    simp [sum_add_distrib, ι, add_comm (B * _)]; /-> ⊢ (∑ x_1, ham B (2 * z) (2 * z) fun a => x (↑a.1 + B * ↑x_1) a.2) + n / B * 3 + (2 * B + 3) ≤ 3 * (n / B) + (2 * B + 3) + ∑ x_1, ham B (2 * z) (2 * z) fun b => x (↑b.1 + B * ↑x_1) b.2 -/ omega
  --> ⊢ Mat (pat 0 on ⇑g) ∅
  · exact ⟨fun a b h => ((mat_pat n 0).symm _ _ h).imp_right (ne_of_apply_ne g), fun _ _ _ h i => g.injective (h.2.trans i.2.symm),
      fun a => iff_of_false (by simp) fun h => h _ ⟨by simp, g.apply_symm_apply _⟩⟩
  --> ⊢ 3 * ↑(n / B) + (2 * ↑B + 3) + ↑(n / B) * pit^[2 * B] (slack (ham B (2 * z) (2 * z))) 0 + … ≤ ↑n * b + (2 * ↑B + 3 + ∑ t ∈ range (2 * B + 1), |pit^[t] (slack (ham B (2 * z) (2 * z))) 0|)
  have := Nat.div_mul_le_self n B
  --> this : n / B * B ≤ n
  generalize n / B = K at this; rify at this
  --> K : ℕ;  this : ↑K * ↑B ≤ ↑n  ⊢ 3 * ↑K + (2 * ↑B + 3) + ↑K * … + … ≤ …
  linear_combination (K : ℝ) * h + b * this

lemma Gr.order_cost (G : Gr n) {κ : Type} [LinearOrder κ] {k : Fin n → κ} (inj : Injective k) {U B : VS n} (s : B ⊆ U)
    (hU : ∀ v ∈ U, ∀ u, k v < k u → u ∈ U) (hB : ∀ v ∉ B, ∀ u ∈ B, k v < k u) :
    (2 * G.cost U + G.cut U : ℤ) ≤ 2 * G.cost B + G.cut B + ∑ v ∈ U \ B, |(G.deg {u | k u < k v} v - G.deg {u | k v < k u} v : ℤ)| := by
  induction U using Finset.strongInduction with | H U ih
  --> ih : ∀ t ⊂ U, B ⊆ t → (∀ v ∈ t, ∀ (u : Fin n), k v < k u → u ∈ t) → 2 * ↑(G.cost t) + ↑(G.cut t) ≤ 2 * ↑(G.cost B) + ↑(G.cut B) + ∑ v ∈ t \ B, |↑(G.deg {u | k u < k v} v) - ↑(G.deg {u | k v < k u} v)|
  by_cases e : U ⊆ B
  --> e : U ⊆ B
  · simp [e.antisymm s]
  --> e : ¬U ⊆ B
  obtain ⟨v, i, m⟩ := exists_min_image _ k (sdiff_nonempty.2 e)
  --> v : Fin n;  i : v ∈ U \ B;  m : ∀ x' ∈ U \ B, k v ≤ k x'
  rw [← sum_erase_add _ _ i, ← erase_sdiff_comm]
  --> ⊢ 2 * ↑(G.cost U) + ↑(G.cut U) ≤ 2 * ↑(G.cost B) + ↑(G.cut B) + (∑ x ∈ U.erase v \ B, |↑(G.deg {u | k u < k x} x) - ↑(G.deg {u | k x < k u} x)| + …)
  simp only [Finset.mem_sdiff] at i m
  --> i : v ∈ U ∧ v ∉ B;  m : ∀ (x' : Fin n), x' ∈ U ∧ x' ∉ B → k v ≤ k x'
  have a : U.erase v = ({u | k v < k u} : VS n) := by
    ext u; have := m u; have := hB v i.2 u; have := hU v i.1 u; have := @inj u v; clear ih m hB hU; /-> u : Fin n;  this✝² : u ∈ U ∧ u ∉ B → k v ≤ k u;  this✝¹ : u ∈ B → k v < k u;  this✝ : k v < k u → u ∈ U;  this : k u = k v → u = v  ⊢ u ∈ U.erase v ↔ u ∈ {u | k v < k u} -/ grind
  have b : Uᶜ = ({u | k u < k v} : VS n) := by
    ext u; have := Finset.ext_iff.1 a u; have := @inj u v; clear ih m hB hU a; rw [mem_compl]; /-> u : Fin n;  this✝ : u ∈ U.erase v ↔ u ∈ {u | k v < k u};  this : k u = k v → u = v  ⊢ u ∉ U ↔ u ∈ {u | k u < k v} -/ grind
  replace ih := ih _ (erase_ssubset i.1) (subset_erase.2 ⟨s, i.2⟩) (by simpa [a] using fun u (x : k v < k u) w => x.trans (c := k w))
  --> ih : 2 * ↑(G.cost (U.erase v)) + ↑(G.cut (U.erase v)) ≤ 2 * ↑(G.cost B) + ↑(G.cut B) + ∑ v ∈ U.erase v \ B, …
  have := G.cost_le U v; have := G.cut_erase i.1; have := G.deg_compl U v
  --> this✝¹ : G.cost U ≤ G.cost (U.erase v) + (G.cut (U.erase v) - G.cut U)
  --> this✝ : G.cut (U.erase v) + 4 + G.m v v = G.cut U + 2 * G.deg U v;  this : G.deg U v + G.deg Uᶜ v = 4
  have : _ + G.deg (U.erase v) v = G.deg U v := add_sum_erase U _ i.1
  --> this : G.m v v + G.deg (U.erase v) v = G.deg U v
  rw [← a, ← b, abs_eq_max_neg]; /-> ⊢ 2 * ↑(G.cost U) + ↑(G.cut U) ≤ 2 * ↑(G.cost B) + ↑(G.cut B) + (… + max (↑(G.deg Uᶜ v) - ↑(G.deg (U.erase v) v)) (-(↑(G.deg Uᶜ v) - ↑(G.deg (U.erase v) v)))) -/ omega

lemma exists_key (ρ : Perm (Fin n)) (y : ℕ → Fin 6) : ∃ (κ : Type) (_ : LinearOrder κ) (k : Fin n → κ), Injective k ∧
    (∀ v u, (y (ρ v)).1 / 2 < (y (ρ u)).1 / 2 → k v < k u) ∧
    ∀ v u, (ρ u).1 = ρ v + 1 → (y (ρ v)).1 / 2 = (y (ρ u)).1 / 2 → if (y (ρ u)).1 % 2 = 1 then k v < k u else k u < k v := by
  refine ⟨_, inferInstance, fun v => toLex ((y (ρ v)).1 / 2, toLex (∑ i ∈ range (ρ v), if (y (i + 1)).1 % 2 = 1 then (1 : ℤ) else -1, v)),
    fun _ _ => by simp, by simp +contextual [Prod.Lex.lt_iff], fun v u a b => ?_⟩
  --> v u : Fin n;  a : ↑(ρ u) = ↑(ρ v) + 1;  b : ↑(y ↑(ρ v)) / 2 = ↑(y ↑(ρ u)) / 2  ⊢ (long)
  simp only [b]; simp only [a, sum_range_succ]
  split_ifs <;> simp [Prod.Lex.lt_iff]

def charge (s t : ℕ) (e : ℤ) (c : ℕ) : ℕ := if s = 1 then (e + 1 - 2 * c).natAbs else if t = s then 0 else 1

theorem exists_split (ω : Problem.RegularGraph n) {ρ : Perm (Fin n)} {c} (h : Fit (ham n X Z) (ρ * ω.2 * ρ⁻¹) c) :
    ∃ A B : VS n, Disjoint A B ∧ #A ≤ X ∧ #B ≤ X ∧
      (ofPerm ω).price A ≤ c + 2 * #{v | (ρ (ω.1 v)).1 ≠ ρ v + 1} + (ofPerm ω).cost B ∧
      (ofPerm ω).price B ≤ c + 2 * #{v | (ρ (ω.1 v)).1 ≠ ρ v + 1} + (ofPerm ω).cost A := by
  obtain ⟨x, hx, hc⟩ := h
  --> x : Fin n × Bool → Bool;  hx : ∀ (v : Fin n), x ((ρ * ω.2 * ρ⁻¹) v, true) = x (v, false)
  --> hc : ↑(ham n X Z x) ≤ c
  obtain ⟨y, ⟨sa, sb, -⟩, en⟩ := ham_eq n X Z x
  --> y : ℕ → Fin 6;  en : energy y x ≤ 2 * ham n X Z x;  sa : sides n y false ≤ X;  sb : sides n y true ≤ X
  obtain ⟨κ, _, k, inj, k1, k2⟩ := exists_key ρ y
  --> κ : Type;  w✝ : LinearOrder κ;  k : Fin n → κ;  inj : Injective k
  --> k1 : ∀ (v u : Fin n), ↑(y ↑(ρ v)) / 2 < ↑(y ↑(ρ u)) / 2 → k v < k u
  --> k2 : ∀ (v u : Fin n), ↑(ρ u) = ↑(ρ v) + 1 → ↑(y ↑(ρ v)) / 2 = ↑(y ↑(ρ u)) / 2 → if ↑(y ↑(ρ u)) % 2 = 1 then k v < k u else k u < k v
  obtain ⟨s, hs⟩ : ∃ s : Fin n → ℕ, ∀ v, (y (ρ v)).1 / 2 = s v := ⟨_, fun _ => rfl⟩
  have s3 (v) : s v < 3 := by rw [← hs]; /-> ⊢ ↑(y ↑(ρ v)) / 2 < 3 -/ omega
  rw [sides, ← ρ.sum_comp _ _ (by simp)] at sa sb
  --> sa : ∑ x, side false (y ↑(ρ x)) ≤ X;  sb : ∑ x, side true (y ↑(ρ x)) ≤ X
  rw [energy, ← ρ.sum_comp _ _ (by simp)] at en
  --> en : ∑ x_1, vcost (↑(y ↑(ρ x_1))) (↑(y (↑(ρ x_1) + 1))) (x (ρ x_1, false)).toNat (x (ρ x_1, true)).toNat ≤ 2 * ham n X Z x
  simp only [hs, side, vcost, ← card_filter] at k1 k2 sa sb en
  --> k1 : ∀ (v u : Fin n), s v < s u → k v < k u
  --> k2 : ∀ (v u : Fin n), ↑(ρ u) = ↑(ρ v) + 1 → s v = s u → if ↑(y ↑(ρ u)) % 2 = 1 then k v < k u else k u < k v
  --> sa : #{i | s i = 2 * false.toNat} ≤ X;  sb : #{i | s i = 2 * true.toNat} ≤ X
  --> en : ∑ x_1, (pcost (s x_1) (x (ρ x_1, false)).toNat + pcost (s x_1) (x (ρ x_1, true)).toNat + lcost (s x_1) ↑(y (↑(ρ x_1) + 1)) + if s x_1 = 1 then 2 * ((x (ρ x_1, false)).toNat + (x (ρ x_1, true)).toNat + ↑(y ↑(ρ x_1)) % 2 - (1 + ↑(y (↑(ρ x_1) + 1)) % 2) + (1 + ↑(y (↑(ρ x_1) + 1)) % 2 - ((x (ρ x_1, false)).toNat + (x (ρ x_1, true)).toNat + ↑(y ↑(ρ x_1)) % 2))) else 0) ≤ 2 * ham n X Z x
  obtain ⟨e, he⟩ : ∃ e : Fin n → Fin n → ℤ, ∀ v u, e v u = (if k u < k v then 1 else 0) - if k v < k u then 1 else 0 := ⟨_, fun _ _ => rfl⟩
  have ee (v u) : e u v = -e v u ∧ -1 ≤ e v u ∧ e v u ≤ 1 ∧ (s v < s u → e v u = -1) ∧ (s u < s v → e v u = 1) ∧ s v < 3 ∧ s u < 3 := by
    have a := k1 v u; have b := k1 u v; simp only [he, s3]; clear * - a b; /-> a : s v < s u → k v < k u;  b : s u < s v → k u < k v  ⊢ (long) -/ grind
  have tel (f : Perm (Fin n)) {a b c d : Fin n → ℕ} (h : ∀ v, a v + b (f v) ≤ c v + d (f v)) : ∑ v, a v + ∑ v, b v ≤ ∑ v, c v + ∑ v, d v := by
    simpa only [sum_add_distrib, Equiv.sum_comp] using sum_le_sum (s := univ) fun v _ => h v
  let ch (v u) := charge (s v) (s u) (e v u)
  have t1 : ∑ v, ch v (ω.1 v) (1 - y (ρ v + 1) % 2) + ∑ v, ch v (ω.1.symm v) (y (ρ v) % 2) ≤
      ∑ v, (lcost (s v) (y (ρ v + 1)) + 4 * if (ρ (ω.1 v)).1 ≠ ρ v + 1 then 1 else 0) + ∑ _ : Fin n, 0 := tel ω.1 fun v => by
    --> v : Fin n
    --> ⊢ ch v (ω.1 v) (1 - ↑(y (↑(ρ v) + 1)) % 2) + ch (ω.1 v) ((Equiv.symm ω.1) (ω.1 v)) (↑(y ↑(ρ (ω.1 v))) % 2) ≤ (lcost (s v) ↑(y (↑(ρ v) + 1)) + 4 * if ↑(ρ (ω.1 v)) ≠ ↑(ρ v) + 1 then 1 else 0) + 0
    have a := ee v (ω.1 v)
    --> a : e (ω.1 v) v = -e v (ω.1 v) ∧ -1 ≤ e v (ω.1 v) ∧ e v (ω.1 v) ≤ 1 ∧ (s v < s (ω.1 v) → e v (ω.1 v) = -1) ∧ (s (ω.1 v) < s v → e v (ω.1 v) = 1) ∧ s v < 3 ∧ s (ω.1 v) < 3
    simp only [ch, symm_apply_apply, charge, lcost]
    --> ⊢ ((if s v = 1 then (e v (ω.1 v) + 1 - 2 * ↑(1 - ↑(y (↑(ρ v) + 1)) % 2)).natAbs else if s (ω.1 v) = s v then 0 else 1) + if s (ω.1 v) = 1 then (e (ω.1 v) v + 1 - 2 * ↑(↑(y ↑(ρ (ω.1 v))) % 2)).natAbs else if s v = s (ω.1 v) then 0 else 1) ≤ ((if ↑(y (↑(ρ v) + 1)) % 2 = 1 then ↑(y (↑(ρ v) + 1)) / 2 - s v + 3 * (s v - ↑(y (↑(ρ v) + 1)) / 2) else s v - ↑(y (↑(ρ v) + 1)) / 2 + 3 * (↑(y (↑(ρ v) + 1)) / 2 - s v)) + …) + 0
    generalize ω.1 v = u at a
    --> u : Fin n
    --> a : e u v = -e v u ∧ -1 ≤ e v u ∧ e v u ≤ 1 ∧ (s v < s u → e v u = -1) ∧ (s u < s v → e v u = 1) ∧ s v < 3 ∧ s u < 3
    --> ⊢ ((if s v = 1 then (e v u + 1 - 2 * ↑(1 - ↑(y (↑(ρ v) + 1)) % 2)).natAbs else if s u = s v then 0 else 1) + if s u = 1 then (e u v + 1 - 2 * ↑(↑(y ↑(ρ u)) % 2)).natAbs else if s v = s u then 0 else 1) ≤ (… + 4 * if ↑(ρ u) ≠ ↑(ρ v) + 1 then 1 else 0) + 0
    by_cases g : (ρ u).1 = ρ v + 1
    --> g : ↑(ρ u) = ↑(ρ v) + 1
    · have b (z : s v = s u) : e v u = 1 - 2 * ((y (ρ u)).1 % 2) := by have := k2 v u g z; rw [he]; clear * - this; /-> this : if ↑(y ↑(ρ u)) % 2 = 1 then k v < k u else k u < k v  ⊢ ((if k u < k v then 1 else 0) - if k v < k u then 1 else 0) = 1 - 2 * (↑↑(y ↑(ρ u)) % 2) -/ grind
      rw [← g, hs]; clear * - a b; /-> ⊢ ((if s v = 1 then (e v u + 1 - 2 * ↑(1 - ↑(y ↑(ρ u)) % 2)).natAbs else if s u = s v then 0 else 1) + …) ≤ ((if ↑(y ↑(ρ u)) % 2 = 1 then s u - s v + 3 * (s v - s u) else s v - s u + 3 * (s u - s v)) + 4 * if ↑(ρ u) ≠ ↑(ρ u) then 1 else 0) + 0 -/ split_ifs <;> omega
    --> g : ¬↑(ρ u) = ↑(ρ v) + 1
    · rw [if_pos g]; clear * - a; /-> ⊢ … ≤ … + 4 * 1 + 0 -/ split_ifs <;> omega
  --> t1 : ∑ v, ch v (ω.1 v) (1 - ↑(y (↑(ρ v) + 1)) % 2) + ∑ v, ch v ((Equiv.symm ω.1) v) (↑(y ↑(ρ v)) % 2) ≤ ∑ v, (lcost (s v) ↑(y (↑(ρ v) + 1)) + 4 * if ↑(ρ (ω.1 v)) ≠ ↑(ρ v) + 1 then 1 else 0) + ∑ x, 0
  have t2 : ∑ v, ch v (ω.2 v) (x (ρ v, false)).toNat + ∑ v, ch v (ω.2.symm v) (x (ρ v, true)).toNat ≤
      ∑ v, pcost (s v) (x (ρ v, false)).toNat + ∑ v, pcost (s v) (x (ρ v, true)).toNat := tel ω.2 fun v => by
    --> v : Fin n
    --> ⊢ ch v (ω.2 v) (x (ρ v, false)).toNat + ch (ω.2 v) ((Equiv.symm ω.2) (ω.2 v)) (x (ρ (ω.2 v), true)).toNat ≤ pcost (s v) (x (ρ v, false)).toNat + pcost (s (ω.2 v)) (x (ρ (ω.2 v), true)).toNat
    have a := ee v (ω.2 v); have b := (x (ρ v, false)).toNat_le
    --> a : e (ω.2 v) v = -e v (ω.2 v) ∧ -1 ≤ e v (ω.2 v) ∧ e v (ω.2 v) ≤ 1 ∧ (s v < s (ω.2 v) → e v (ω.2 v) = -1) ∧ (s (ω.2 v) < s v → e v (ω.2 v) = 1) ∧ s v < 3 ∧ s (ω.2 v) < 3
    --> b : (x (ρ v, false)).toNat ≤ 1
    have := hx (ρ v); simp at this
    --> this : x (ρ (ω.2 v), true) = x (ρ v, false)
    simp only [ch, symm_apply_apply, charge, pcost, this]; clear * - a b; /-> ⊢ ((if s v = 1 then (e v (ω.2 v) + 1 - 2 * ↑(x (ρ v, false)).toNat).natAbs else if s (ω.2 v) = s v then 0 else 1) + if s (ω.2 v) = 1 then (e (ω.2 v) v + 1 - 2 * ↑(x (ρ v, false)).toNat).natAbs else if s v = s (ω.2 v) then 0 else 1) ≤ (if (x (ρ v, false)).toNat = 0 then 2 - s v else s v) + if (x (ρ v, false)).toNat = 0 then 2 - s (ω.2 v) else s (ω.2 v) -/ split_ifs <;> omega
  have key : ((ofPerm ω).cut {v | s v = 0} + (ofPerm ω).cut {v | s v = 2} + ∑ v with s v = 1,
      |((ofPerm ω).deg {u | k u < k v} v - (ofPerm ω).deg {u | k v < k u} v : ℤ)| : ℤ) ≤ 2 * ham n X Z x + 4 * #{v | (ρ (ω.1 v)).1 ≠ ρ v + 1} := by
    refine le_trans (?_ : _ ≤ ((∑ v, (ch v (ω.1 v) (1 - y (ρ v + 1) % 2) + ch v (ω.1.symm v) (y (ρ v) % 2) + ch v (ω.2 v) (x (ρ v, false)).toNat +
      ch v (ω.2.symm v) (x (ρ v, true)).toNat + (vcost (y (ρ v)) (y (ρ v + 1)) (x (ρ v, false)).toNat (x (ρ v, true)).toNat -
      (pcost (s v) (x (ρ v, false)).toNat + pcost (s v) (x (ρ v, true)).toNat + lcost (s v) (y (ρ v + 1))))) : ℕ) : ℤ)) ?_
    --> ⊢ … ≤ ↑(∑ v, (ch v (ω.1 v) (1 - ↑(y (↑(ρ v) + 1)) % 2) + ch v ((Equiv.symm ω.1) v) (↑(y ↑(ρ v)) % 2) + ch v (ω.2 v) (x (ρ v, false)).toNat + ch v ((Equiv.symm ω.2) v) (x (ρ v, true)).toNat + (vcost (↑(y ↑(ρ v))) (↑(y (↑(ρ v) + 1))) (x (ρ v, false)).toNat (x (ρ v, true)).toNat - (pcost (s v) (x (ρ v, false)).toNat + pcost (s v) (x (ρ v, true)).toNat + lcost (s v) ↑(y (↑(ρ v) + 1))))))
    · simp only [Gr.cut, sum_filter, Nat.cast_sum, ← sum_add_distrib, deg_perms, mem_compl, mem_filter_univ, vcost, hs, Nat.add_sub_cancel_left]
      refine sum_le_sum fun v _ => ?_
      --> v : Fin n;  x✝ : v ∈ univ  ⊢ (long)
      obtain a | a | a : s v = 0 ∨ s v = 2 ∨ s v = 1 := by have := s3 v; /-> this : s v < 3 -/ omega
      all_goals simp [ch, charge, a]
      --> a : s v = 1  ⊢ (long)
      grw [← abs_add_le, ← abs_add_le, ← abs_add_le, ← sub_le_iff_le_add', abs_sub_abs_le_abs_sub]
      simp only [he]; ring_nf; rw [abs_le]; clear * -; omega
    --> ⊢ ↑(∑ v, (ch v (ω.1 v) (1 - ↑(y (↑(ρ v) + 1)) % 2) + ch v ((Equiv.symm ω.1) v) (↑(y ↑(ρ v)) % 2) + ch v (ω.2 v) (x (ρ v, false)).toNat + ch v ((Equiv.symm ω.2) v) (x (ρ v, true)).toNat + (vcost (↑(y ↑(ρ v))) (↑(y (↑(ρ v) + 1))) (x (ρ v, false)).toNat (x (ρ v, true)).toNat - (pcost (s v) (x (ρ v, false)).toNat + pcost (s v) (x (ρ v, true)).toNat + lcost (s v) ↑(y (↑(ρ v) + 1)))))) ≤ …
    simp only [vcost, hs, Nat.add_sub_cancel_left, sum_add_distrib, ← mul_sum, ← card_filter, sum_const_zero] at t1 en ⊢
    --> t1 : … ≤ ∑ x, lcost (s x) ↑(y (↑(ρ x) + 1)) + 4 * #{i | ↑(ρ (ω.1 i)) ≠ ↑(ρ i) + 1} + 0
    --> en : (∑ x_1, … + ∑ x_1, … + ∑ x, lcost (s x) ↑(y (↑(ρ x) + 1)) + ∑ x_1, …) ≤ 2 * ham n X Z x
    --> ⊢ (long)
    omega
  clear t1 t2 tel en ee he k2
  refine ⟨({v | s v = 0} : VS n), ({v | s v = 2} : VS n), by simp +contextual [disjoint_filter], sa, sb, ?_⟩
  --> ⊢ ↑((ofPerm ω).price {v | s v = 0}) ≤ … + ↑((ofPerm ω).cost {v | s v = 2}) ∧ ↑((ofPerm ω).price {v | s v = 2}) ≤ … + ↑((ofPerm ω).cost {v | s v = 0})
  have a := (ofPerm ω).order_cost (U := ({v | s v = 0} : VS n)ᶜ) (B := {v | s v = 2}) inj (by simp +contextual [subset_iff])
    (fun v i u => by have := k1 u v; simp at i ⊢; grind) fun v i u j => k1 _ _ (by have := s3 v; /-> v : Fin n;  i : v ∉ {v | s v = 2};  u : Fin n;  j : u ∈ {v | s v = 2};  this : s v < 3  ⊢ s v < s u -/ grind)
  --> a : 2 * ↑((ofPerm ω).cost {v | s v = 0}ᶜ) + ↑((ofPerm ω).cut {v | s v = 0}ᶜ) ≤ 2 * ↑((ofPerm ω).cost {v | s v = 2}) + ↑((ofPerm ω).cut {v | s v = 2}) + ∑ v ∈ {v | s v = 0}ᶜ \ {v | s v = 2}, |↑((ofPerm ω).deg {u | k u < k v} v) - ↑((ofPerm ω).deg {u | k v < k u} v)|
  have b := (ofPerm ω).order_cost (U := ({v | s v = 2} : VS n)ᶜ) (B := {v | s v = 0}) (OrderDual.toDual.injective.comp inj)
    (by simp +contextual [subset_iff]) (fun v i u => by have := k1 v u; have := s3 v; simp at i ⊢; grind) fun v i u j => k1 _ _ (by grind)
  --> b : 2 * ↑((ofPerm ω).cost {v | s v = 2}ᶜ) + ↑((ofPerm ω).cut {v | s v = 2}ᶜ) ≤ 2 * ↑((ofPerm ω).cost {v | s v = 0}) + ↑((ofPerm ω).cut {v | s v = 0}) + ∑ v ∈ {v | s v = 2}ᶜ \ {v | s v = 0}, |↑((ofPerm ω).deg {u | (⇑OrderDual.toDual ∘ k) u < (⇑OrderDual.toDual ∘ k) v} v) - ↑((ofPerm ω).deg {u | (⇑OrderDual.toDual ∘ k) v < (⇑OrderDual.toDual ∘ k) u} v)|
  rw [show _ \ _ = ({v | s v = 1} : VS n) by ext v; have := s3 v; simp; omega, Gr.cut_compl] at a b
  --> a : … + ↑((ofPerm ω).cut {v | s v = 0}) ≤ … + ∑ v with s v = 1, …
  --> b : … + ↑((ofPerm ω).cut {v | s v = 2}) ≤ … + ∑ v with s v = 1, …
  simp only [comp, OrderDual.toDual_lt_toDual, abs_sub_comm] at a b key
  --> b : … ≤ … + ∑ x with s x = 1, |↑((ofPerm ω).deg {x_1 | k x_1 < k x} x) - ↑((ofPerm ω).deg {x_1 | k x < k x_1} x)|
  grw [← hc]; unfold Gr.price; norm_cast; simp only [ne_eq] at key; /-> key : … ≤ 2 * ↑(ham n X Z x) + 4 * ↑(#{x | ¬↑(ρ (ω.1 x)) = ↑(ρ x) + 1})  ⊢ (ofPerm ω).cut {v | s v = 0} + (ofPerm ω).cost {v | s v = 0}ᶜ ≤ ham n X Z x + 2 * #{x | ¬↑(ρ (ω.1 x)) = ↑(ρ x) + 1} + (ofPerm ω).cost {v | s v = 2} ∧ (ofPerm ω).cut {v | s v = 2} + (ofPerm ω).cost {v | s v = 2}ᶜ ≤ ham n X Z x + 2 * #{x | ¬↑(ρ (ω.1 x)) = ↑(ρ x) + 1} + (ofPerm ω).cost {v | s v = 0} -/ omega

end CS

end

section -- U.Prob



/-! The Monte Carlo test: if the mean energy were too high, a product of stakes would rarely be large. -/
namespace CS
open Finset Function Equiv MeasureTheory ProbabilityTheory Chance
open scoped BigOperators ENNReal

variable {B : ℕ}

def Sorts (M : ℕ) (g : Perm (Fin B × Bool)) : Set Draw := {d | ∀ a b, enc a < enc b → randint d (enc (g a)) M < randint d (enc (g b)) M}
def Signs (j : Fin B → Bool) : Set Draw := ⋂ i : Fin B, {d | randint d i 2 = (j i).toNat}

lemma meas_sorts (M g) : MeasurableSet (@Sorts B M g) := measurableSet_setOf.2 (by fun_prop)

lemma law_sorts (M g) : law (@Sorts B M g) ≤ .ofReal (Fintype.card (Perm (Fin B × Bool)) : ℝ)⁻¹ := by
  have e (g) : law (@Sorts B M g) = law (@Sorts B M 1) := by
    have : law.map _ = law := Measure.map_infinitePi_infinitePi_of_inj (injective_id.prodMap (g.viaEmbedding enc).injective)
    --> this : Measure.map (fun ω i => ω (Prod.map id (⇑(g.viaEmbedding enc)) i)) law = law
    conv_rhs => rw [← this, Measure.map_apply (by fun_prop) (meas_sorts M 1)]
    --> ⊢ law (Sorts M g) = law ((fun ω i => ω (Prod.map id (⇑(g.viaEmbedding enc)) i)) ⁻¹' Sorts M 1)
    simp only [Sorts, randint, uniform, Set.preimage_setOf_eq, Prod.map, Perm.viaEmbedding_apply]; rfl
  have := prob_le_one (μ := law) (s := ⋃ g, @Sorts B M g)
  --> this : law (⋃ g, Sorts M g) ≤ 1
  rw [measure_iUnion (fun g k ne => Set.disjoint_left.2 fun d x y => ne (Equiv.ext fun a => ?_)) (meas_sorts M)] at this
  --> this : ∑' (i : Fin B × Bool ≃ Fin B × Bool), law (Sorts M i) ≤ 1
  · simpa [e, ENNReal.ofReal_inv_of_pos, Fintype.card_pos, ENNReal.le_inv_iff_mul_le, mul_comm] using this
  --> g k : Fin B × Bool ≃ Fin B × Bool;  ne : g ≠ k;  d : Draw;  x : d ∈ Sorts M g;  y : d ∈ Sorts M k
  --> a : Fin B × Bool  ⊢ g a = k a
  induction a using (measure enc).wf.induction with | h a ih
  --> ih : ∀ (y : Fin B × Bool), WellFoundedRelation.rel y a → g y = k y
  have {g k : Perm _} (x : d ∈ Sorts M g) (ih : ∀ b, enc b < enc a → g b = k b) (ne : g a ≠ k a) := x a (g.symm (k a)) (by
    --> ne✝ : g✝ ≠ k✝;  x✝ : d ∈ Sorts M g✝;  y : d ∈ Sorts M k✝
    --> ih✝ : ∀ (y : Fin B × Bool), WellFoundedRelation.rel y a → g✝ y = k✝ y;  g k : Perm (Fin B × Bool)
    --> ih : ∀ (b : Fin B × Bool), enc b < enc a → g b = k b;  ne : g a ≠ k a
    --> ⊢ enc a < enc ((Equiv.symm g) (k a))
    have : a ≠ g.symm (k a) := by rwa [Ne, eq_symm_apply]
    exact (enc.injective.ne this).lt_of_le (not_lt.1 fun l => this (by simpa using ih _ l)))
  --> this : ∀ {g k : Perm (Fin B × Bool)}, d ∈ Sorts M g → (∀ (b : Fin B × Bool), enc b < enc a → g b = k b) → g a ≠ k a → randint d (enc (g a)) M < randint d (enc (g ((Equiv.symm g) (k a)))) M
  simp only [apply_symm_apply] at this
  --> this : ∀ {g k : Perm (Fin B × Bool)}, d ∈ Sorts M g → … → g a ≠ k a → randint d (enc (g a)) M < randint d (enc (k a)) M
  exact by_contra fun ne => (this x ih ne).not_gt (this y (fun b l => (ih b l).symm) (Ne.symm ne))

lemma law_signs (j) : law (@Signs B j) = .ofReal (Fintype.card (Fin B → Bool) : ℝ)⁻¹ := by
  refine (((indep_uniform.comp (fun _ u => ⌊(2 : ℕ) * u⌋₊ % 2) fun _ => (measurable_from_nat (f := … (left out)
  --> ⊢ ∏ i, law {d | randint d (↑i) 2 = (j i).toNat} = ENNReal.ofReal (↑(Fintype.card (Fin B → Bool)))⁻¹
  rw [prod_congr rfl fun i _ => by rw [← ofReal_measureReal, law_randint _ (j i).toNat_lt], ← ENNReal.ofReal_prod_of_nonneg (by simp)]
  --> ⊢ ENNReal.ofReal (∏ i, 1 / ↑2) = ENNReal.ofReal (↑(Fintype.card (Fin B → Bool)))⁻¹
  congr 1; /-> ⊢ ∏ i, 1 / ↑2 = (↑(Fintype.card (Fin B → Bool)))⁻¹ -/ simp

lemma prod_parts {Z : ℕ → Draw → ℝ≥0∞} (h : ∀ i, Measurable (Z i)) (R) :
    ∫⁻ d, ∏ i ∈ range R, Z i (part d i) ∂law = ∏ i ∈ range R, ∫⁻ d, Z i d ∂law :=
  (lintegral_prod_eq_prod_lintegral_of_indepFun _ _ (indep_part.comp Z h) fun i => (h i).comp (measurable_part i)).trans
    (prod_congr rfl fun i _ => (law_part i).lintegral_comp (h i))

def Wins (M : ℕ) (F : Signed B → ℕ) (d : Draw) (t : ℕ) : Prop := t = 0 ∨ ∃ z, part d 0 ∈ Sorts M z.1 ∧ part d 1 ∈ Signs z.2 ∧ t ≤ F z

lemma wins_rare {M R} {F : ℕ → _} {trial : ℕ → Draw → ℕ} {ρ : ℝ} (w : ∀ i d, @Wins B M (F i) d (trial i d)) (ρ0 : 0 < ρ)
    (h : ∏ i ∈ range R, 𝔼 z, (F i z : ℝ) ≤ ρ) : law.real {d | 1000000000 * ρ ≤ ∏ i ∈ range R, (trial i (part d i) : ℝ)} ≤ 1 / 10 ^ 9 := by
  let S (x : Signed B) (i : ℕ) : Set Draw := if i = 0 then Sorts M x.1 else Signs x.2
  have ms (x i) : Measurable ((S x i).indicator (1 : Draw → ℝ≥0∞)) := measurable_one.indicator (by
    --> x : Signed B;  i : ℕ  ⊢ MeasurableSet (S x i)
    unfold S; split_ifs
    --> h✝ : i = 0  ⊢ MeasurableSet (Sorts M x.1)
    exacts [meas_sorts .., .iInter fun i => measurable_randint i 2 (.singleton _)])
  let Z (k d) := ∑ x, .ofReal (F k x) * ∏ i ∈ range 2, (S x i).indicator (1 : Draw → ℝ≥0∞) (part d i)
  have mp {Z : ℕ → Draw → ℝ≥0∞} (h : ∀ i, Measurable (Z i)) (R) : Measurable fun d => ∏ i ∈ range R, Z i (part d i) :=
    measurable_prod _ fun i _ => (h i).comp (measurable_part i)
  have mz (k) : Measurable (Z k) := measurable_sum _ fun x _ => (mp (ms x) 2).const_mul _
  have a (k d) : .ofReal (trial k d) ≤ Z k d := by
    obtain e | ⟨z, a, b, e⟩ := w k d
    --> e : trial k d = 0
    · simp [e]
    --> z : Signed B;  a : part d 0 ∈ Sorts M z.1;  b : part d 1 ∈ Signs z.2;  e : trial k d ≤ F k z
    refine le_trans ?_ (single_le_sum_of_canonicallyOrdered (mem_univ z))
    --> ⊢ ENNReal.ofReal ↑(trial k d) ≤ ENNReal.ofReal ↑(F k z) * ∏ i ∈ range 2, (S z i).indicator 1 (part d i)
    grw [e]; /-> ⊢ ENNReal.ofReal ↑(F k z) ≤ ENNReal.ofReal ↑(F k z) * ∏ i ∈ range 2, (S z i).indicator 1 (part d i) -/ simp [prod_range_succ, S, a, b]
  have b (k) : ∫⁻ d, Z k d ∂law ≤ .ofReal (𝔼 z, (F k z : ℝ)) := by
    rw [lintegral_finset_sum _ fun x _ => (mp (ms x) 2).const_mul _, Fintype.expect_eq_sum_div_card, sum_div,
      ENNReal.ofReal_sum_of_nonneg fun x _ => by positivity]
    --> ⊢ ∑ b, ∫⁻ (a : Draw), ENNReal.ofReal ↑(F k b) * ∏ i ∈ range 2, (S b i).indicator 1 (part a i) ∂law ≤ ∑ i, ENNReal.ofReal (↑(F k i) / ↑(Fintype.card (Signed B)))
    gcongr with x
    --> x : Signed B;  a✝ : x ∈ univ
    --> ⊢ ∫⁻ (a : Draw), ENNReal.ofReal ↑(F k x) * ∏ i ∈ range 2, (S x i).indicator 1 (part a i) ∂law ≤ ENNReal.ofReal (↑(F k x) / ↑(Fintype.card (Signed B)))
    rw [lintegral_const_mul _ (mp (ms x) 2), prod_parts (ms x)]
    --> ⊢ ENNReal.ofReal ↑(F k x) * ∏ i ∈ range 2, ∫⁻ (d : Draw), (S x i).indicator 1 d ∂law ≤ …
    grw [lintegral_indicator_one_le]
    --> ⊢ ENNReal.ofReal ↑(F k x) * ∏ i ∈ range 2, law (S x i) ≤ ENNReal.ofReal (↑(F k x) / ↑(Fintype.card (Signed B)))
    simp only [prod_range_succ, prod_range_zero, S, reduceIte, Nat.reduceEqDiff]
    --> ⊢ ENNReal.ofReal ↑(F k x) * (1 * law (Sorts M x.1) * law (Signs x.2)) ≤ …
    grw [law_sorts, law_signs, one_mul, ← ENNReal.ofReal_mul' (by positivity), ← ENNReal.ofReal_mul (by positivity)]
    --> ⊢ ENNReal.ofReal (↑(F k x) * ((↑(Fintype.card (Perm (Fin B × Bool))))⁻¹ * (↑(Fintype.card (Fin B → Bool)))⁻¹)) ≤ …
    exact ENNReal.ofReal_le_ofReal (le_of_eq (by rw [Fintype.card_prod, Nat.cast_mul]; /-> ⊢ ↑(F k x) * … = ↑(F k x) / (↑(Fintype.card (Perm (Fin B × Bool))) * ↑(Fintype.card (Fin B → Bool))) -/ ring))
  refine ENNReal.toReal_le_of_le_ofReal (by simp) (le_trans (measure_mono fun d l => ?_)
    ((meas_ge_le_lintegral_div (ε := .ofReal (1000000000 * ρ)) (mp mz R).aemeasurable (by positivity) ENNReal.ofReal_ne_top).trans ?_))
  --> d : Draw;  l : d ∈ {d | 1000000000 * ρ ≤ ∏ i ∈ range R, ↑(trial i (part d i))}
  --> ⊢ d ∈ {x | ENNReal.ofReal (1000000000 * ρ) ≤ ∏ i ∈ range R, Z i (part x i)}
  · grw [Set.mem_setOf, l.out, ENNReal.ofReal_prod_of_nonneg (by simp), a]
  --> ⊢ (∫⁻ (a : Draw), ∏ i ∈ range R, Z i (part a i) ∂law) / ENNReal.ofReal (1000000000 * ρ) ≤ ENNReal.ofReal (1 / 10 ^ 9)
  grw [prod_parts mz, b, ← ENNReal.ofReal_prod_of_nonneg fun _ _ => by positivity, h, ← ENNReal.ofReal_div_of_pos (by positivity)]
  --> ⊢ ENNReal.ofReal (ρ / (1000000000 * ρ)) ≤ ENNReal.ofReal (1 / 10 ^ 9)
  exact ENNReal.ofReal_le_ofReal (by field_simp; /-> ⊢ 10 ^ 9 ≤ 1000000000 -/ norm_num)

lemma wins_of_witness {M z m q W d} (s x y : ℕ → ℕ) {c : Prop} {_ : Decidable c}
    (h : c → (∀ i < 2 * B, s i < 2 * B ∧ (i = 0 ∨ randint (part d 0) (s (i - 1)) M < randint (part d 0) (s i) M)) ∧
      (∀ i < B, i < m ∨ (x (s (2 * i)) + x (s (2 * i + 1))) % 2 = randint (part d 1) i 2) ∧
      (∑ i ∈ range B, if y i % 6 / 2 = 1 then 0 else 1) ≤ 2 * z) :
    Wins M (fun g => min (q - gx (ham B (2 * z) (2 * z)) m g.1 g.2) W) d (if c then
      min (q - (∑ i ∈ range B, vcost (y i % 6) (y (i + 1) % 6) (x (2 * i) % 2) (x (2 * i + 1) % 2) + 1) / 2) W else 0) := by
  split_ifs with k; swap; /-> k : ¬c  ⊢ Wins M (fun g => min (q - gx (ham B (2 * z) (2 * z)) m g.1 g.2) W) d 0 -/ · simp [Wins]
  --> k : c  ⊢ Wins M … d (min … W)
  obtain ⟨h4, h5, h6⟩ := h k
  --> h4 : ∀ i < 2 * B, s i < 2 * B ∧ (i = 0 ∨ randint (part d 0) (s (i - 1)) M < randint (part d 0) (s i) M)
  --> h5 : ∀ i < B, i < m ∨ (x (s (2 * i)) + x (s (2 * i + 1))) % 2 = randint (part d 1) i 2
  --> h6 : (∑ i ∈ range B, if y i % 6 / 2 = 1 then 0 else 1) ≤ 2 * z
  clear h k
  have lt (a : Fin B × Bool) : enc a < 2 * B := by have := a.2.toNat_lt; rw [enc_apply]; /-> this : a.2.toNat < 2  ⊢ 2 * ↑a.1 + a.2.toNat < 2 * B -/ omega
  have mo (i j) (a : i < j) (b : j < 2 * B) : randint (part d 0) (s i) M < randint (part d 0) (s j) M := by
    induction a with have := (h4 _ b).2.resolve_left (by simp)
    --> b : i.succ < 2 * B;  this : randint (part d 0) (s (i.succ - 1)) M < randint (part d 0) (s i.succ) M
    --> ⊢ randint (part d 0) (s i) M < randint (part d 0) (s i.succ) M
    | refl => exact this
    --> a✝ : i.succ.le m✝;  ih : m✝ < 2 * B → randint (part d 0) (s i) M < randint (part d 0) (s m✝) M
    --> b : m✝.succ < 2 * B;  this : randint (part d 0) (s (m✝.succ - 1)) M < randint (part d 0) (s m✝.succ) M
    --> ⊢ randint (part d 0) (s i) M < randint (part d 0) (s m✝.succ) M
    | step _ ih => exact (ih (by omega)).trans this
  have bit (k : ℕ) : (decide (k % 2 = 1)).toNat = k % 2 := by rcases k.mod_two_eq_zero_or_one with h | h <;> simp [h]
  have this (a : Fin B × Bool) : ∃ b : Fin B × Bool, enc b = s (enc a) :=
    ⟨(⟨_, Nat.div_lt_of_lt_mul (h4 _ (lt a)).1⟩, s (enc a) % 2 = 1), by rw [enc_apply (_, _), bit, Nat.div_add_mod]⟩
  choose g hg using this
  --> g : Fin B × Bool → Fin B × Bool;  hg : ∀ (a : Fin B × Bool), enc (g a) = s (enc a)
  have inj : Injective g := fun a b e => enc.injective (by
    --> a b : Fin B × Bool;  e : g a = g b  ⊢ enc a = enc b
    have x := mo (enc a) (enc b); have y := mo (enc b) (enc a)
    --> h5 : ∀ i < B, i < m ∨ (x✝¹ (s (2 * i)) + x✝¹ (s (2 * i + 1))) % 2 = randint (part d 1) i 2
    --> h6 : (∑ i ∈ range B, if y✝ i % 6 / 2 = 1 then 0 else 1) ≤ 2 * z
    --> x : enc a < enc b → enc b < 2 * B → randint (part d 0) (s (enc a)) M < randint (part d 0) (s (enc b)) M
    --> y : enc b < enc a → enc a < 2 * B → randint (part d 0) (s (enc b)) M < randint (part d 0) (s (enc a)) M
    simp [← hg, e, lt] at x y; /-> x : enc b ≤ enc a;  y : enc a ≤ enc b -/ omega)
  refine .inr ⟨(.ofBijective g inj.bijective_of_finite, (randint (part d 1) · 2 % 2 = 1)),
    fun a b l => by simpa [hg] using mo _ _ l (lt b), by simp [Signs, bit]; simp [randint], min_le_min_right _ (Nat.sub_le_sub_left ?_ _)⟩
  --> ⊢ gx (ham B (2 * z) (2 * z)) m (ofBijective g ⋯, fun x => decide (randint (part d 1) (↑x) 2 % 2 = 1)).1 (ofBijective g ⋯, fun x => decide (randint (part d 1) (↑x) 2 % 2 = 1)).2 ≤ …
  refine (gx_le (x := fun a => x (enc a) % 2 = 1) fun i l => ?_).trans (ham_le (y := fun i => .ofNat 6 (y i)) ?_ ?_)
  --> i : Fin B;  l : m ≤ ↑i  ⊢ par … (fun a => decide (x (enc a) % 2 = 1)) i = … i
  · have := h5 i i.2
    --> this : ↑i < m ∨ (x (s (2 * ↑i)) + x (s (2 * ↑i + 1))) % 2 = randint (part d 1) (↑i) 2
    simp only [par, ofBijective_apply, hg]; rw [← this.resolve_left l.not_gt, Nat.add_mod]
    --> ⊢ (decide (x (s (enc (i, false))) % 2 = 1) ^^ decide (x (s (enc (i, true))) % 2 = 1)) = decide ((x (s (2 * ↑i)) % 2 + x (s (2 * ↑i + 1)) % 2) % 2 % 2 = 1)
    exact (by decide : ∀ a < 2, ∀ b < 2, (a = 1 ^^ b = 1) = decide ((a + b) % 2 % 2 = 1)) _ (by omega) _ (by omega)
  --> ⊢ Sized B (2 * z) (2 * z) fun i => Fin.ofNat 6 (y i)
  · suffices sides B (fun i => .ofNat 6 (y i)) false + sides B (fun i => .ofNat 6 (y i)) true ≤ 2 * z by unfold Sized; /-> this : sides B (fun i => Fin.ofNat 6 (y i)) false + sides B (fun i => Fin.ofNat 6 (y i)) true ≤ 2 * z  ⊢ sides B (fun i => Fin.ofNat 6 (y i)) false ≤ 2 * z ∧ sides B (fun i => Fin.ofNat 6 (y i)) true ≤ 2 * z ∧ sides B (fun i => Fin.ofNat 6 (y i)) false + sides B (fun i => Fin.ofNat 6 (y i)) true ≤ 2 * z -/ omega
    grw [← h6, sum_range, sides, sides, ← sum_add_distrib]
    --> ⊢ ∑ x, (side false (Fin.ofNat 6 (y ↑x)) + side true (Fin.ofNat 6 (y ↑x))) ≤ ∑ i, if y ↑i % 6 / 2 = 1 then 0 else 1
    gcongr with i; simp [side]; /-> i : Fin B;  a✝ : i ∈ univ  ⊢ ((if y ↑i % 6 ≤ 1 then 1 else 0) + if y ↑i % 6 / 2 = 2 then 1 else 0) ≤ if y ↑i % 6 / 2 = 1 then 0 else 1 -/ split_ifs <;> omega
  --> ⊢ (energy (fun i => Fin.ofNat 6 (y i)) fun a => decide (x (enc a) % 2 = 1)) ≤ 2 * (… / 2)
  · simp only [energy, bit]; simp [sum_range, enc_apply]; /-> ⊢ ∑ x_1, vcost (y ↑x_1 % 6) (y (↑x_1 + 1) % 6) (x (2 * ↑x_1) % 2) (x (2 * ↑x_1 + 1) % 2) ≤ 2 * ((∑ x_1, vcost (y ↑x_1 % 6) (y (↑x_1 + 1) % 6) (x (2 * ↑x_1) % 2) (x (2 * ↑x_1 + 1) % 2) + 1) / 2) -/ omega

theorem mean_of_test (tail : TailOk) {M R W H} {m q : ℕ → ℕ} {cum : ℕ → ℝ} {trial : ℕ → Draw → ℕ} {a s b x : ℝ} (lip : Lip1 H)
    (w : ∀ i d, @Wins B M (fun g => min (q i - gx H (m i) g.1 g.2) W) d (trial i d)) (hc : ∀ k, cum k ≤ ∑ m ∈ range k, pitW B m)
    (hx : x = ∑ i ∈ range R, (q i + m i / 2 : ℝ) + (∑ k ∈ range B, max ((∑ i ∈ range R, if m i ≤ k then 1 else 0 : ℕ) - R * cum (k + 1)) 0) / 2)
    (h : 1 / 10 ^ 9 < law.real {d | 1000000000 * Real.exp (R * s + (x - R * (b + Real.exp s - a * (Real.log W - s))) / (a + Real.exp s)) ≤
      ∏ i ∈ range R, (trial i (part d i) : ℝ)})
    (ok : 0 < a ∧ 0 < W ∧ ∀ i < R, m i ≤ B ∧ 2500 + 0.0944 * (B + m i : ℕ) ≤ a ^ 2) : pit^[2 * B] (slack H) 0 ≤ b := by
  obtain ⟨a0, W0, k⟩ := ok
  --> a0 : 0 < a;  W0 : 0 < W;  k : ∀ i < R, m i ≤ B ∧ 2500 + 944e-4 * ↑(B + m i) ≤ a ^ 2
  refine le_of_not_ge fun l => h.not_ge (wins_rare w (by positivity) ?_)
  --> l : b ≤ pit^[2 * B] (slack H) 0
  --> ⊢ ∏ i ∈ range R, 𝔼 z, ↑(min (q i - gx H (m i) z.1 z.2) W) ≤ Real.exp (↑R * s + (x - ↑R * (b + Real.exp s - a * (Real.log ↑W - s))) / (a + Real.exp s))
  grw [prod_le_prod (fun _ _ => by positivity) fun i j => stake_mean tail (s := s) lip _ _ a0 W0 (k i (mem_range.1 j)).2, ← Real.exp_sum]
  --> ⊢ Real.exp (∑ x ∈ range R, (s + (↑(q x) - fb H (m x) - Real.exp s + a * (Real.log ↑W - s)) / (a + Real.exp s))) ≤ …
  have := stratify lip (k · · |>.1) hc
  --> this : ↑R * pit^[2 * B] (slack H) 0 ≤ ∑ i ∈ range R, (fb H (m i) + ↑(m i) / 2) + (∑ k ∈ range B, max (↑(∑ i ∈ range R, if m i ≤ k then 1 else 0) - ↑R * cum (k + 1)) 0) / 2
  simp only [sum_add_distrib, sum_sub_distrib, ← sum_div, sum_const, card_range, nsmul_eq_mul] at this hx ⊢
  --> this : ↑R * pit^[2 * B] (slack H) 0 ≤ ∑ x ∈ range R, fb H (m x) + (∑ i ∈ range R, ↑(m i)) / 2 + …
  --> hx : x = ∑ x ∈ range R, ↑(q x) + (∑ i ∈ range R, ↑(m i)) / 2 + …
  --> ⊢ Real.exp (↑R * s + (∑ x ∈ range R, ↑(q x) - ∑ x ∈ range R, fb H (m x) - ↑R * Real.exp s + ↑R * (a * (Real.log ↑W - s))) / (a + Real.exp s)) ≤ …
  gcongr Real.exp (_ + ?_ / _)
  --> ⊢ … + ↑R * (a * (Real.log ↑W - s)) ≤ x - …
  linear_combination this - hx + (R : ℝ) * l

end CS

end

section -- U.Main



namespace CS
open Finset Filter Numerics

lemma cum_eq (k) : cum k = ∑ m ∈ range k, pitW block m := by
  induction k with rw [cum]
  --> ⊢ (if 0 = 0 then 0 else cum (0 - 1) + Numerics.pitW (0 - 1)) = ∑ m ∈ range 0, pitW block m
  | zero => simp
  --> ih : cum k = ∑ m ∈ range k, pitW block m
  --> ⊢ (if k + 1 = 0 then 0 else cum (k + 1 - 1) + Numerics.pitW (k + 1 - 1)) = ∑ m ∈ range (k + 1), pitW block m
  | succ k ih => rw [sum_range_succ, ← ih]; /-> ⊢ (if k + 1 = 0 then 0 else cum (k + 1 - 1) + Numerics.pitW (k + 1 - 1)) = cum k + pitW block k -/ simp [pitW, Numerics.pitW]

lemma trial_wins (d m q k) : Wins 18446744073709551615 (fun g => min (q - gx (ham block (2 * half) (2 * half)) m g.1 g.2) limit) d (trial d m q k) := by
  unfold trial
  extract_lets -merge -underBinder
  --> key✝ sort✝ s✝ bucket✝ near✝ link✝ state✝ spin✝ : ℕ → ℕ;  report✝ : ℝ
  --> ⊢ Wins 18446744073709551615 … d (if (∀ i < 2 * block, s✝ i < 2 * block ∧ (i = 0 ∨ key✝ (s✝ (i - 1)) < key✝ (s✝ i))) ∧ (∀ i < block, i < m ∨ (spin✝ (s✝ (2 * i)) + spin✝ (s✝ (2 * i + 1))) % 2 = Chance.randint signs✝ i 2) ∧ size✝ ≤ 2 * half then min (q - energy✝) limit else 0)
  expose_names
  --> keys signs : Chance.Draw;  fresh : ℕ;  key sort s bucket near link : ℕ → ℕ;  last : ℕ
  --> state spin : ℕ → ℕ;  short size energy : ℕ;  report : ℝ
  --> ⊢ Wins 18446744073709551615 … d (if (∀ i < 2 * block, s i < 2 * block ∧ (i = 0 ∨ key (s (i - 1)) < key (s i))) ∧ (∀ i < block, i < m ∨ (spin (s (2 * i)) + spin (s (2 * i + 1))) % 2 = Chance.randint signs i 2) ∧ size ≤ 2 * half then min (q - energy) limit else 0)
  exact wins_of_witness (B := block) (m := m) s spin (trial.kind state spin short) id

lemma attempt_eq (k d m q) : ∃ j, attempt k d m q = trial d m q j := by
  induction k with rw [attempt]
  --> ⊢ ∃ j, (if 0 = 0 ∨ trial d m q 0 ≠ 0 then trial d m q 0 else attempt (0 - 1) d m q) = trial d m q j
  | zero => exact ⟨_, if_pos (.inl rfl)⟩
  --> ih : ∃ j, attempt k d m q = trial d m q j
  --> ⊢ ∃ j, (if k + 1 = 0 ∨ trial d m q (k + 1) ≠ 0 then trial d m q (k + 1) else attempt (k + 1 - 1) d m q) = trial d m q j
  | succ k ih => split; /-> h✝ : k + 1 = 0 ∨ trial d m q (k + 1) ≠ 0  ⊢ ∃ j, trial d m q (k + 1) = trial d m q j -/ exacts [⟨_, rfl⟩, ih]

theorem upper_of_facts (h : Facts) {U : ℝ} (l : cutMax + budget + 0.0000002 ≤ 4 * U) : Upper U := by
  have ⟨_, _, _, ⟨_, c0, _⟩, _, ok, ⟨t, b0, z⟩, _, p, _⟩ := h
  --> left✝⁵ : 0 < nodes ∧ ∀ g < goals, goalD g ≤ 12 ∧ g < 65536 ∧ goalU g 1 ≤ goalX g 0 ∧ 4 * (goalX g 1 - goalU g 0) < gap + 4 * ∑ j ∈ range (goalD g), (steps g j - Numerics.eps)
  --> left✝⁴ : ∀ e < nodes, if axis e = 16 then wonLeaf e (cell e 14 0) (cell e 15 0) ≠ 0 else e < child e ∧ child e + 1 < nodes ∧ ∀ c < 2, ∀ s < 2, ∀ k < 16, cell (child e + c) k s = if k = axis e ∧ c ≠ s then plane e else cell e k s
  --> left✝³ : ∀ s < classes + 1, classOk s ≠ 0 ∧ levels (s - 1) ≤ levels s ∧ levels s ≤ levels (s - 1) + 1 ∧ solid 120 (s + 1) budget (↑classes) 0 cutMax (1 / 4) sideMax 0 slabMax ≠ 0 ∧ solid 120 (s + 1) budget 0 0 cutMax (1 / 4) sideMax slabMax (slabMax + cutMax) ≠ 0
  --> left✝² : 1 ≤ innMin;  c0 : 0 ≤ budget
  --> right✝¹ : 0 ≤ slabMax ∧ solid 120 1 0 0 0 cutAll 1e-8 ((innMin + cutAll) / 4) 0 Numerics.eps ≠ 0
  --> left✝¹ : ∀ i < shares + 1, solid 120 0 (share i) (share (shares - i)) 0 cutMax (1 / 4) 1.25 (1 / 4) 1.25 ≠ 0
  --> ok : 0 < bet 0 ∧ 0 < limit ∧ ∀ i < trials, missing i ≤ block ∧ 2500 + 944e-4 * ↑(block + missing i) ≤ bet 0 ^ 2
  --> t : ∀ i < 70000, tailOk ((↑i + 1) / 1000) ≠ 0;  b0 : 1 / 4 ≤ cutMax
  --> z : ↑(half + 1) ≤ ↑block * sideMax;  left✝ : cutMax + budget + 2e-7 ≤ 4 * 6689856e-8
  --> p : 1 / 10 ^ 9 < Chance.law.real {d | Passes d};  right✝ : True
  have tail : TailOk := fun i l => have ⟨a, b, c⟩ := (ite_ne_right_iff.1 (t i l)).1; ⟨_, _, _, _, rfl, rfl, rfl, rfl, a, b, _, rfl, c⟩
  obtain ⟨C, m⟩ := ham_mean (B := block) half (by decide) (b := cutMax - 4.1e-7) (by linarith)
    (le_sub_iff_add_le.1 (mean_of_test tail (cum := fun k => cum (min k 15999)) (x := excess) ham_lip (fun i d => (attempt_eq 25 d (missing i) (target i)).elim fun _ e => (congrArg _ e).mpr (trial_wins ..))
      (fun k => (cum_eq _).trans_le (sum_le_sum_of_subset_of_nonneg (by simp) fun _ _ _ => pitW_nonneg)) (by rw [excess])
      (by simpa only [Passes, and_true] using p) ok))
  --> C : ℝ
  --> m : ∀ (n : ℕ), fb (ham n ((n / block + 1) * half + half) (2 * ((n / block + 1) * half))) 0 ≤ ↑n * (cutMax - 41e-8) + C
  have big (c : ℝ) := tendsto_natCast_atTop_atTop.eventually_ge_atTop c
  --> big : ∀ (c : ℝ), ∀ᶠ (x : ℕ) in atTop, c ≤ ↑x
  refine upper_of_whp (by linarith) ?_
  --> ⊢ ∀ᶠ (x : (n : ℕ) × Problem.RegularGraph n) in Whp, ↑(Problem.smallest x.snd) ≤ ↑x.fst * U
  filter_upwards [whp_cost h, whp_fit (d := 5e-9) (fun _ => ham_lip) (fun _ => ham_swp) (by norm_num) m, whp_weights (d := 1e-9) (by norm_num),
    whp_n (big (2 * half * block))] with ⟨n, ω⟩ cost ⟨ρ, r, f⟩ ⟨μ, μ0, μ1, μ2⟩ hn
  --> n : ℕ;  ω : Problem.RegularGraph n
  --> cost : ∀ (A B : Finset (Fin ⟨n, ω⟩.fst)), Disjoint A B → ↑(#A) ≤ ↑⟨n, ω⟩.fst * sideMax → ↑(#B) ≤ ↑⟨n, ω⟩.fst * sideMax → ↑((ofPerm ⟨n, ω⟩.snd).price A) ≤ ↑⟨n, ω⟩.fst * (cutMax - 4e-7) + ↑((ofPerm ⟨n, ω⟩.snd).cost B) → ↑((ofPerm ⟨n, ω⟩.snd).price B) ≤ ↑⟨n, ω⟩.fst * (cutMax - 4e-7) + ↑((ofPerm ⟨n, ω⟩.snd).cost A) → ↑((ofPerm ⟨n, ω⟩.snd).cost univ) ≤ ↑⟨n, ω⟩.fst * (cutMax + budget + 1e-7)
  --> ρ : Equiv.Perm (Fin ⟨n, ω⟩.fst);  r : ∀ (v : Fin ⟨n, ω⟩.fst), ↑(ρ (⟨n, ω⟩.snd.1 v)) ≤ ↑(ρ v) + 1
  --> f : Fit (ham ⟨n, ω⟩.fst ((⟨n, ω⟩.fst / block + 1) * half + half) (2 * ((⟨n, ω⟩.fst / block + 1) * half))) (ρ * ⟨n, ω⟩.snd.2 * ρ⁻¹) (↑⟨n, ω⟩.fst * (cutMax - 41e-8 + 5e-9))
  --> μ : Fin ⟨n, ω⟩.fst → ℝ;  μ0 : ∀ (v : Fin ⟨n, ω⟩.fst), 0 ≤ μ v
  --> μ1 : ∀ (X : Finset (Fin ⟨n, ω⟩.fst)), (ofPerm ⟨n, ω⟩.snd).Dense X → 1 ≤ ∑ v ∈ X, μ v
  --> μ2 : ∑ v, μ v ≤ ↑⟨n, ω⟩.fst * (2 * 1e-9);  hn : 2 * ↑half * ↑block ≤ ↑⟨n, ω⟩.fst
  --> ⊢ ↑(Problem.smallest ⟨n, ω⟩.snd) ≤ ↑⟨n, ω⟩.fst * U
  obtain ⟨A, B, d, a, b, x, y⟩ := exists_split ω f
  --> A B : Finset (Fin n);  d : Disjoint A B;  a : #A ≤ (⟨n, ω⟩.fst / block + 1) * half + half
  --> b : #B ≤ (⟨n, ω⟩.fst / block + 1) * half + half
  --> x : ↑((ofPerm ω).price A) ≤ ↑⟨n, ω⟩.fst * (cutMax - 41e-8 + 5e-9) + 2 * ↑(#{v | ↑(ρ (ω.1 v)) ≠ ↑(ρ v) + 1}) + ↑((ofPerm ω).cost B)
  --> y : ↑((ofPerm ω).price B) ≤ ↑⟨n, ω⟩.fst * (cutMax - 41e-8 + 5e-9) + 2 * ↑(#{v | ↑(ρ (ω.1 v)) ≠ ↑(ρ v) + 1}) + ↑((ofPerm ω).cost A)
  obtain ⟨S, s, t⟩ := Gr.exists_seeds _ μ0 μ1
  --> S : Finset (Fin ⟨n, ω⟩.fst);  s : (ofPerm ⟨n, ω⟩.snd).Peels Sᶜ ∅
  --> t : 4 * ↑(#S) ≤ ↑((ofPerm ⟨n, ω⟩.snd).cost univ) + 10 * ∑ v, μ v
  have := card_breaks ω r μ0 μ1
  --> this : ↑(#{v | ↑(ρ (ω.1 v)) ≠ ↑(ρ v) + 1}) ≤ ∑ v, μ v
  have := n.cast_nonneg (α := ℝ)
  --> this : 0 ≤ ↑n
  dsimp only at *
  --> cost : ∀ (A B : Finset (Fin n)), Disjoint A B → ↑(#A) ≤ ↑n * sideMax → ↑(#B) ≤ ↑n * sideMax → ↑((ofPerm ω).price A) ≤ ↑n * (cutMax - 4e-7) + ↑((ofPerm ω).cost B) → ↑((ofPerm ω).price B) ≤ ↑n * (cutMax - 4e-7) + ↑((ofPerm ω).cost A) → ↑((ofPerm ω).cost univ) ≤ ↑n * (cutMax + budget + 1e-7)
  --> r : ∀ (v : Fin n), ↑(ρ (ω.1 v)) ≤ ↑(ρ v) + 1
  --> f : Fit (ham n ((n / block + 1) * half + half) (2 * ((n / block + 1) * half))) (ρ * ω.2 * ρ⁻¹) (↑n * (cutMax - 41e-8 + 5e-9))
  --> μ0 : ∀ (v : Fin n), 0 ≤ μ v;  μ1 : ∀ (X : Finset (Fin n)), (ofPerm ω).Dense X → 1 ≤ ∑ v ∈ X, μ v
  --> μ2 : ∑ v, μ v ≤ ↑n * (2 * 1e-9);  hn : 2 * ↑half * ↑block ≤ ↑n
  --> a : #A ≤ (n / block + 1) * half + half;  b : #B ≤ (n / block + 1) * half + half
  --> x : ↑((ofPerm ω).price A) ≤ ↑n * (cutMax - 41e-8 + 5e-9) + … + ↑((ofPerm ω).cost B)
  --> y : ↑((ofPerm ω).price B) ≤ ↑n * (cutMax - 41e-8 + 5e-9) + … + ↑((ofPerm ω).cost A)
  --> s : (ofPerm ω).Peels Sᶜ ∅;  t : 4 * ↑(#S) ≤ ↑((ofPerm ω).cost univ) + 10 * ∑ v, μ v
  --> ⊢ ↑(Problem.smallest ω) ≤ ↑n * U
  have size : ((n / block + 1) * half + half : ℕ) ≤ n * sideMax := by
    push_cast; grw [Nat.cast_div_le]; unfold block at hn z ⊢; push_cast at hn z ⊢; /-> hn : 2 * ↑half * 1048576 ≤ ↑n;  z : ↑half + 1 ≤ 1048576 * sideMax  ⊢ (↑n / 1048576 + 1) * ↑half + ↑half ≤ ↑n * sideMax -/ nlinarith only [hn, z]
  grw [smallest_le s]
  --> ⊢ ↑(#S) ≤ ↑n * U
  linarith [cost A B d (by grw [a, size]) (by grw [b, size]) (by linarith) (by linarith), mul_le_mul_of_nonneg_left l n.cast_nonneg]

end CS

theorem main : Facts → Upper (0.06689856) := fun h => CS.upper_of_facts h h.2.2.2.2.2.2.2.1

end
```
